# BeH₆: mass polarisation: bounds proved in Lean

## Problem

I want rigorous lower and upper bounds on the correlation of the electrons' momenta, which sets the specific mass shift, in the ground state of the complex (H₂)₂·BeH₂. That is the mean of pᵢ · pⱼ summed over the pairs of electrons, in atomic units. The Hamiltonian is the nonrelativistic Coulomb one, with fixed point nuclei, whose positions the Lean file below gives in bohr. If the lowest level is degenerate, I want the least value over its real wave functions.

## Result

The exact value is between -3.72400 and 9.78756.

## The claim in Lean 4

```lean
import Mathlib

open MeasureTheory

abbrev Space := EuclideanSpace ℝ (Fin 3)

/-- `N` quantum particles: their masses, their potential energy, and a condition on their wave function. -/
structure Particles (N : ℕ) where
  mass : Fin N → ℝ
  potential : (Fin N → Space) → ℝ
  Allowed : ((Fin N → Space) → ℝ) → Prop

def Particles.IsState {N : ℕ} (S : Particles N) (ψ : (Fin N → Space) → ℝ) : Prop :=
  ContDiff ℝ (⊤ : ℕ∞) ψ ∧ HasCompactSupport ψ ∧ S.Allowed ψ ∧ ∫ x, ψ x ^ 2 = 1

noncomputable def kinetic {N : ℕ} (mass : Fin N → ℝ) (ψ : (Fin N → Space) → ℝ)
    (x : Fin N → Space) : ℝ :=
  ∑ i, ∑ k, fderiv ℝ ψ x (Pi.single i (EuclideanSpace.single k 1)) ^ 2 / (2 * mass i)

noncomputable def Particles.energy {N : ℕ} (S : Particles N) (ψ : (Fin N → Space) → ℝ) : ℝ :=
  ∫ x, (kinetic S.mass ψ x + S.potential x * ψ x ^ 2)

noncomputable def Particles.groundEnergy {N : ℕ} (S : Particles N) : ℝ :=
  sInf (S.energy '' {ψ | S.IsState ψ})

/-- The Pauli principle for electrons, of which the first `up` have spin up and the rest spin down. -/
def Pauli {N : ℕ} (up : ℕ) (ψ : (Fin N → Space) → ℝ) : Prop :=
  ∀ i j : Fin N, i ≠ j → (i.val < up ↔ j.val < up) → ∀ x, ψ (x ∘ Equiv.swap i j) = -ψ x

/-- The Coulomb energy of electrons at `x`, among nuclei given as (charge, position). -/
noncomputable def coulomb {N : ℕ} (nuclei : List (ℝ × Space)) (x : Fin N → Space) : ℝ :=
  ∑ i, ((∑ j ∈ Finset.Iio i, 1 / ‖x i - x j‖) - (nuclei.map fun n => n.1 / ‖x i - n.2‖).sum)

/-- The Coulomb repulsion of the nuclei, with each pair counted once. -/
noncomputable def nuclearRepulsion : List (ℝ × Space) → ℝ
  | [] => 0
  | n :: rest => (rest.map fun m => n.1 * m.1 / ‖n.2 - m.2‖).sum + nuclearRepulsion rest

/-- `N` electrons, `up` of them with spin up, among fixed nuclei. -/
noncomputable def molecule (N up : ℕ) (nuclei : List (ℝ × Space)) : Particles N where
  mass _ := 1
  potential x := coulomb nuclei x + nuclearRepulsion nuclei
  Allowed := Pauli up

/-- The same particles, with a further condition on their wave function. -/
def Particles.restrict {N : ℕ} (S : Particles N) (P : ((Fin N → Space) → ℝ) → Prop) : Particles N :=
  { S with Allowed := fun ψ => S.Allowed ψ ∧ P ψ }

/-- The same particles, with `V` added to their potential energy. -/
def Particles.perturb {N : ℕ} (S : Particles N) (V : (Fin N → Space) → ℝ) : Particles N :=
  { S with potential := fun x => S.potential x + V x }

/-- The energy levels, by the min-max principle. They are counted from 0, with multiplicity. -/
noncomputable def Particles.level {N : ℕ} (S : Particles N) (k : ℕ) : ℝ :=
  sInf {E | ∃ ψ : Fin (k + 1) → (Fin N → Space) → ℝ, ∀ c : Fin (k + 1) → ℝ, ∑ a, c a ^ 2 = 1 →
    S.IsState (∑ a, c a • ψ a) ∧ S.energy (∑ a, c a • ψ a) ≤ E}

noncomputable def mean {N : ℕ} (f ψ : (Fin N → Space) → ℝ) : ℝ :=
  ∫ x, f x * ψ x ^ 2

/-- The value of `A` in the ground state, or its least value if there are several: the lower limit of
`A ψ` as the energy of `ψ` tends to the lowest. -/
noncomputable def Particles.groundValue {N : ℕ} (S : Particles N) (A : ((Fin N → Space) → ℝ) → ℝ) : ℝ :=
  sSup {a | ∃ ε > 0, ∀ ψ, S.IsState ψ → S.energy ψ ≤ S.groundEnergy + ε → a ≤ A ψ}

/-- The mean of pᵢ · pⱼ, summed over the pairs of electrons. -/
noncomputable def momentumCorrelation {N : ℕ} (ψ : (Fin N → Space) → ℝ) : ℝ :=
  ∫ x, ∑ i, ∑ j ∈ Finset.Iio i, ∑ k,
    fderiv ℝ ψ x (Pi.single i (EuclideanSpace.single k 1)) *
      fderiv ℝ ψ x (Pi.single j (EuclideanSpace.single k 1))

noncomputable def nuclei : List (ℝ × Space) :=
  [(1, !₂[-0.067, -3.563, -4.252]), (1, !₂[-0.067, -2.826, -2.977]), (1, !₂[0.067, 3.563, -4.252]),
   (1, !₂[0.067, 2.826, -2.977]), (4, !₂[0, 0, 2.414]), (1, !₂[-0.178, 2.411, 2.401]),
   (1, !₂[0.178, -2.411, 2.401])]

noncomputable def quantity : ℝ :=
  (molecule 10 5 nuclei).groundValue momentumCorrelation

def Claim (bound : ℝ) : Prop :=
  bound ≤ quantity
```

## Numerical facts

These assertions were checked in ball arithmetic. The proof assumes them, as the proposition `Facts` about exact real numbers, with their definitions in the namespace `Numerics`. A body of `...` stands for an array in the certificate.

```python
bits = 96

# ---------- Sizes and small helpers ----------
def size(i: Nat) -> Nat: ...
Mh = 3 + size(12)   # active orbitals of each parity
M = 2 * Mh
nh = Mh + size(13)  # mirror pairs of primitive Gaussians
nW = size(0)   # widths
nG = size(1)   # mirror pairs of Gaussians
oT = size(2)   # the Gaussians of the tails
nT = size(3)
oU = size(4)   # the Gaussians of the trial function
nU = size(5)
nF = size(6)   # basic functionals
nPc = size(7)  # widths of the primitives
nTc = size(8)  # widths of the primitives and the tails
def sgn(i: Nat) -> Real:
    return 1 if i % 2 == 0 else -1
def dl(i: Nat, j: Nat) -> Real:
    return 1 if i == j else 0
def fw(i: Nat, j: Nat) -> Real:
    return 1 if i == j else 2
ppi = pi
def heat(t: Real, d: Real) -> Real:
    return exp(-d / t) / (ppi * t * sqrt(ppi * t))
def jn(n: Nat, t: Real, d: Real) -> Real:
    return 2 / (ppi * sqrt(ppi * t) * t ** n) * boys(n, d / t)
def coul(t: Real, d: Real) -> Real:
    x = d / t
    return ppi * jn(0, t, d) if x < 0.00001 else erf(sqrt(x)) / sqrt(d)
def sq3(x: Real, y: Real, z: Real) -> Real:
    return x * x + y * y + z * z

# ---------- Radial functions: 0 long-range repulsion, 1 and 2 nuclei, 3 inverse short-range repulsion ----------
hardy = 0.00000041
kp = 0.002
def rn(k: Nat) -> Nat: ...
def rc(k: Nat, j: Nat) -> Real: ...
def rl(k: Nat, j: Nat) -> Real: ...
def r0(k: Nat) -> Real: ...
@table(4, 21)
def rt(k: Nat, j: Nat) -> Real:
    return exp(rl(k, j))
def rs(k: Nat, d: Real) -> Real:
    return sum(rc(k, j) * heat(rt(k, j), d) for j in range(rn(k)))
def rd(k: Nat, d: Real) -> Real:
    return sum(rc(k, j) * heat(rt(k, j), d) / rt(k, j) for j in range(rn(k)))
def ra(k: Nat, p: Nat, d: Real) -> Real:
    return sum(abs(rc(k, j)) * heat(rt(k, j), d) / rt(k, j) ** p for j in range(rn(k)))
def knot(k: Nat, i: Nat) -> Real: ...
def rsteps(k: Nat) -> Nat: ...
def rg(k: Nat, i: Nat) -> Real:
    return knot(k, i // 64) + (i % 64) * (knot(k, i // 64 + 1) - knot(k, i // 64)) / 64
def nucok(k: Nat, a: Real, b: Real) -> Real:
    d = b ** 2 - a ** 2
    return rs(0, a ** 2) + rs(k, a ** 2) + r0(k) + hardy / b ** 2 - 1 / a - d ** 2 * (ra(0, 2, a ** 2) + ra(k, 2, a ** 2)) - d * abs(rd(0, a ** 2) + rd(k, a ** 2) - 1 / (a * b * (a + b)))
def wok(a: Real, b: Real) -> Real:
    d = b ** 2 - a ** 2
    return max(0, r0(3) + rs(3, a ** 2) - d * max(0, rd(3, a ** 2)) - d ** 2 * ra(3, 2, a ** 2)) * (1 / b - rs(0, a ** 2) + kp)
assert rn(1) == 14 and rn(2) == 21 and all(0 < rc(k, j) for k in range(3) for j in range(rn(k)))
assert all(rg(k + 1, 0) < hardy and 0 < r0(k + 1) and 1 < r0(k + 1) * rg(k + 1, rsteps(k + 1)) and all(0 < rg(k + 1, i) and 0 < nucok(k + 1, rg(k + 1, i), rg(k + 1, i + 1)) for i in range(rsteps(k + 1))) for k in range(2))
rend = rg(3, rsteps(3))
assert rg(3, 0) == 0 and 0 < rend and 1 < max(0, r0(3) - ra(3, 0, rend ** 2)) * (kp - rs(0, rend ** 2)) and all(0 <= rg(3, i) and 1 < wok(rg(3, i), rg(3, i + 1)) for i in range(rsteps(3)))

# ---------- Gaussians. Numbers 2m and 2m+1 are mirror images ----------
def nz(a: Nat) -> Real:
    return 4 if a == 4 else 1
def pick(k: Nat, x: Real, y: Real, z: Real) -> Real:
    return x if k == 0 else y if k == 1 else z
@table(7, 3)
def nx(a: Nat, k: Nat) -> Real:
    return pick(k, -0.067, -3.563, -4.252) if a == 0 else pick(k, -0.067, -2.826, -2.977) if a == 1 else pick(k, 0.067, 3.563, -4.252) if a == 2 else pick(k, 0.067, 2.826, -2.977) if a == 3 else pick(k, 0, 0, 2.414) if a == 4 else pick(k, -0.178, 2.411, 2.401) if a == 5 else pick(k, 0.178, -2.411, 2.401)
def nd(a: Nat, b: Nat) -> Real:
    return sq3(nx(a, 0) - nx(b, 0), nx(a, 1) - nx(b, 1), nx(a, 2) - nx(b, 2))
vnn = sum(nz(a) * nz(b) / sqrt(nd(a, b)) for b in range(7) for a in range(b))
def lw(c: Nat) -> Real: ...
def cls(m: Nat) -> Nat: ...
def gqd(m: Nat) -> Real: ...
def gzd(m: Nat, k: Nat) -> Real: ...
@table(nW)
def wid(c: Nat) -> Real:
    return exp(lw(c))
def ms(i: Nat, k: Nat) -> Real:
    return 1 if k == 2 else sgn(i)
@table(2 * nG)
def gq(i: Nat) -> Real:
    return gqd(i // 2)
@table(2 * nG)
def gt(i: Nat) -> Real:
    return wid(cls(i // 2))
@table(2 * nG, 3)
def gz(i: Nat, k: Nat) -> Real:
    return ms(i, k) * gzd(i // 2, k)
def gd(i: Nat, j: Nat) -> Real:
    return sq3(gz(i, 0) - gz(j, 0), gz(i, 1) - gz(j, 1), gz(i, 2) - gz(j, 2))
def ovl(i: Nat, j: Nat) -> Real:
    return gq(i) * gq(j) * heat(gt(i) + gt(j), gd(i, j))
def der(k: Nat, i: Nat, j: Nat) -> Real:
    return 2 * (gz(j, k) - gz(i, k)) / (gt(i) + gt(j)) * ovl(i, j)
def kin(i: Nat, j: Nat) -> Real:
    return (6 / (gt(i) + gt(j)) - 4 * gd(i, j) / (gt(i) + gt(j)) ** 2) * ovl(i, j)
def mixt(t: Real, s: Real) -> Real:
    return t * s / (t + s)
def mixz(t: Real, s: Real, z: Real, y: Real) -> Real:
    return (s * z + t * y) / (t + s)
def pt(i: Nat, j: Nat) -> Real:
    return mixt(gt(i), gt(j))
def pz(i: Nat, j: Nat, k: Nat) -> Real:
    return mixz(gt(i), gt(j), gz(i, k), gz(j, k))

# ---------- Gram-Schmidt: 0 even orbitals, 1 odd orbitals, 2 the orbitals of the trial function ----------
nO = max(nU, nh)
def nb(b: Nat) -> Nat:
    return nU if b == 2 else nh
def c0(b: Nat, i: Nat, t: Nat) -> Real: ...
@table(3, nO, nO)
def sb(b: Nat, t: Nat, u: Nat) -> Real:
    return ovl(2 * (oU + t), 2 * (oU + u)) if b == 2 else 2 * (ovl(2 * t, 2 * u) + sgn(b) * ovl(2 * t, 2 * u + 1))
@table(3, nO, nO)
def sc(b: Nat, t: Nat, j: Nat) -> Real:
    return sum(c0(b, j, u) * sb(b, t, u) for u in range(nb(b)))
@table(3, nO, 2 * nO)
def gs0(b: Nat, i: Nat, c: Nat) -> Real:
    return sum(c0(b, i, t) * sc(b, t, c // 2) for t in range(nb(b))) if c % 2 == 0 else c0(b, i, c // 2)
@table(3, nO, 2 * nO)
def gs(b: Nat, i: Nat, c: Nat) -> Real:
    return gs0(b, i, c) - sum(gs(b, j, 2 * i) / gs(b, j, 2 * j) * gs(b, j, c) for j in range(i))
assert all(0 < gs(b, i, 2 * i) for b in range(3) for i in range(nb(b)))
@table(3, nO, nO)
def co(b: Nat, i: Nat, t: Nat) -> Real:
    return gs(b, i, 2 * t + 1) / sqrt(gs(b, i, 2 * i))
@table(2 * nh, nh)
def cx(p: Nat, t: Nat) -> Real:
    return co(p % 2, p // 2, t)
# Forms: 0, 1, 2 derivatives, 3 overlap, 4 gradients.
def form(f: Nat, i: Nat, j: Nat) -> Real:
    return ovl(i, j) if f == 3 else kin(i, j) if f == 4 else der(f, i, j)
@table(5, 2 * nh, 2 * nh)
def fpp(f: Nat, i: Nat, j: Nat) -> Real:
    return form(f, i, j)
@table(5, 2 * nh, 2 * nh)
def fpx(f: Nat, i: Nat, p: Nat) -> Real:
    return sum(cx(p, t) * (fpp(f, i, 2 * t) + sgn(p) * fpp(f, i, 2 * t + 1)) for t in range(nh))
@table(5, 2 * nh, 2 * nh)
def fxx(f: Nat, p: Nat, q: Nat) -> Real:
    return sum(cx(p, t) * (fpx(f, 2 * t, q) + sgn(p) * fpx(f, 2 * t + 1, q)) for t in range(nh))
@table(2 * nG, 2 * nh)
def sgp(i: Nat, j: Nat) -> Real:
    return ovl(i, j)
@table(2 * nG, M)
def sgx(i: Nat, p: Nat) -> Real:
    return sum(cx(p, t) * (sgp(i, 2 * t) + sgn(p) * sgp(i, 2 * t + 1)) for t in range(nh))
# The five localised occupied orbitals.
rh = sqrt(1 / 2)
@table(5, M)
def ul(i: Nat, p: Nat) -> Real:
    return dl(p, 4) if 4 <= i else rh * sgn(i * p) if i // 2 == p // 2 else 0

# ---------- The trial function: a product of strongly orthogonal geminals ----------
def own(a: Nat) -> Nat: ...
def amp(a: Nat) -> Real: ...
def amp1(i: Nat, a: Nat) -> Real:
    return amp(a) if own(a) == i else 0
def anorm(i: Nat) -> Real:
    return sum(amp1(i, a) * amp1(i, a) for a in range(nU))
assert all(0 < anorm(i) for i in range(5))
@table(5, nU)
def uc(i: Nat, a: Nat) -> Real:
    return amp1(i, a) / sqrt(anorm(i))
@table(nU)
def un(a: Nat) -> Real:
    return sum(uc(i, a) * uc(i, a) for i in range(5))
@table(11, nU)
def uw(t: Nat, a: Nat) -> Real:
    return un(a) if t == 5 else uc(t, a) * uc(t, a) if t < 5 else uc(t - 6, a)
@table(nU, nU, 11)
def um(i: Nat, j: Nat, t: Nat) -> Real:
    return sum(uw(t, a) * co(2, a, i) * co(2, a, j) for a in range(nU))
@table(nU, nU, 11)
def uk(i: Nat, j: Nat, t: Nat) -> Real:
    return -um(i, j, t) if t == 5 else um(i, j, t)
def ui(i: Nat) -> Nat:
    return 2 * (oU + i)
@table(nU, nU)
def uq(i: Nat, j: Nat) -> Real:
    return ovl(ui(i), ui(j))
@table(nU, nU)
def ut(i: Nat, j: Nat) -> Real:
    return pt(ui(i), ui(j))
@table(nU, nU, 3)
def uz(i: Nat, j: Nat, k: Nat) -> Real:
    return pz(ui(i), ui(j), k)
def ueri(i: Nat, j: Nat, k: Nat, l: Nat) -> Real:
    return uq(i, j) * uq(k, l) * coul(ut(i, j) + ut(k, l), sq3(uz(i, j, 0) - uz(k, l, 0), uz(i, j, 1) - uz(k, l, 1), uz(i, j, 2) - uz(k, l, 2)))
def urdm(i: Nat, j: Nat, k: Nat, l: Nat) -> Real:
    return sum(uk(i, k, t) * um(j, l, t) + uk(i, l, t) * um(j, k, t) for t in range(11)) - 4 * sum(uk(i, j, t) * um(k, l, t) for t in range(6))
def unuc(a: Nat, i: Nat, j: Nat) -> Real:
    return uq(i, j) * coul(ut(i, j), sq3(nx(a, 0) - uz(i, j, 0), nx(a, 1) - uz(i, j, 1), nx(a, 2) - uz(i, j, 2)))
urep = sum(fw(i, k) * sum(fw(i, j) * sum(fw(k, l) * (urdm(i, j, k, l) * ueri(i, j, k, l)) for l in range(k + 1)) for j in range(i + 1)) for i in range(nU) for k in range(i + 1))
EU = show(sum(um(i, j, 5) * kin(ui(i), ui(j)) for i in range(nU) for j in range(nU)) + (urep / 2 - sum(nz(a) * (2 * sum(um(i, j, 5) * unuc(a, i, j) for i in range(nU) for j in range(nU))) for a in range(7)) + vnn))
@table(3, nU, nU)
def ud0(k: Nat, i: Nat, j: Nat) -> Real:
    return der(k, ui(i), ui(j))
@table(3, nU, nU)
def ud1(k: Nat, a: Nat, j: Nat) -> Real:
    return sum(co(2, a, i) * ud0(k, i, j) for i in range(nU))
@table(nU, M)
def ux(a: Nat, p: Nat) -> Real:
    return sum(co(2, a, i) * sgx(ui(i), p) for i in range(nU))
@table(nU, 5)
def uf(a: Nat, i: Nat) -> Real:
    return sum(ul(i, p) * ux(a, p) for p in range(M))
# One-electron operators: derivatives, the occupied projector, the localised projectors.
@table(9, nU, nU)
def uo(k: Nat, a: Nat, b: Nat) -> Real:
    return sum(co(2, b, j) * ud1(k, a, j) for j in range(nU)) if k < 3 else sum(ux(a, p) * ux(b, p) for p in range(5)) if k == 3 else uf(a, k - 4) * uf(b, k - 4)
@table(9)
def ug(k: Nat) -> Real:
    return sum(2 * sum(uc(i, a) * uc(i, b) for i in range(5)) * (uo(k, b, a) * uo(k, a, b)) + (un(a) * un(b) - sum(uc(i, a) * uc(i, a) * (uc(i, b) * uc(i, b)) for i in range(5))) * (4 * (uo(k, a, a) * uo(k, b, b)) - 2 * (uo(k, b, a) * uo(k, b, a))) for a in range(nU) for b in range(nU))
KU = show(sum(ug(k) for k in range(3)) / 2)
vlo = show(sum(ug(4 + i) / 2 for i in range(5)) - 4)
vhi = show(ug(3) / 4 - 15 / 2 * sum(un(a) * uo(3, a, a) for a in range(nU)) + 16)

# ---------- Potentials: 105 nuclear terms, then 14 auxiliary ones ----------
def ak(j: Nat) -> Nat: ...
def azd(j: Nat, k: Nat) -> Real: ...
def aqd(j: Nat) -> Real: ...
assert all(ak(j) < rn(0) for j in range(7))
def az(j: Nat, k: Nat) -> Real:
    return ms(j, k) * azd(j // 2, k)
@table(119)
def mq(w: Nat) -> Real:
    return -rc(1, w % 14) if w < 84 else -4 * rc(2, w - 84) if w < 105 else rc(0, ak((w - 105) // 2))
@table(119)
def mwd(w: Nat) -> Real:
    return rt(1, w % 14) if w < 84 else rt(2, w - 84) if w < 105 else rt(0, ak((w - 105) // 2))
@table(119, 3)
def mz(w: Nat, k: Nat) -> Real:
    return nx(w // 14 + w // 14 // 4, k) if w < 84 else nx(4, k) if w < 105 else az(w - 105, k)
@table(14, 14)
def ka(i: Nat, j: Nat) -> Real:
    return dl(ak(i // 2), ak(j // 2)) * rc(0, ak(i // 2)) * heat(rt(0, ak(i // 2)), sq3(az(i, 0) - az(j, 0), az(i, 1) - az(j, 1), az(i, 2) - az(j, 2)))
def chq(r: Nat, j: Nat) -> Real:
    return nz(j) if j < 7 else dl(r, ak((j - 7) // 2)) * aqd((j - 7) // 2)
def chz(j: Nat, k: Nat) -> Real:
    return nx(j, k) if j < 7 else az(j - 7, k)
elong = sum(rc(0, r) * (5 * heat(rt(0, r), 0) + sum(chq(r, i) * chq(r, j) * heat(rt(0, r), sq3(chz(i, 0) - chz(j, 0), chz(i, 1) - chz(j, 1), chz(i, 2) - chz(j, 2))) for i in range(21) for j in range(21)) / 2) for r in range(rn(0)))

# ---------- Two covers of the potential by Gaussians, checked on trees of boxes ----------
def oC(v: Nat) -> Nat: ...
def nC(v: Nat) -> Nat: ...
def kappa(v: Nat) -> Real: ...
def eta(v: Nat) -> Real: ...
def k0(v: Nat) -> Real:
    return kappa(v) - 6 * r0(1) - 4 * r0(2)
assert all(0 < gqd(oC(v) + m) for v in range(2) for m in range(nC(v)))
# Sum 2v is the cover plus the potential. Sum 2v+1 is what the cover leaves of its kinetic energy.
def bn(z: Nat) -> Nat:
    return 119 + 2 * nC(z // 2)
bmax = max(bn(0), bn(2))
def b0(z: Nat) -> Real:
    return k0(z // 2) if z % 2 == 0 else eta(z // 2)
def bi(z: Nat, j: Nat) -> Nat:
    return 2 * oC(z // 2) + (j - 119)
@table(4, bmax)
def bt(z: Nat, j: Nat) -> Real:
    return mwd(j) if j < 119 else gt(bi(z, j))
@table(4, bmax, 3)
def bz(z: Nat, j: Nat, k: Nat) -> Real:
    return mz(j, k) if j < 119 else gz(bi(z, j), k)
def bq(z: Nat, j: Nat) -> Real:
    return (mq(j) if j < 105 else aqd((j - 105) // 2) * mq(j) if j < 119 else gq(bi(z, j))) if z % 2 == 0 else 0 if j < 119 else -(gt(bi(z, j)) / 2) * gq(bi(z, j))
@table(4, bmax)
def bc(z: Nat, j: Nat) -> Real:
    return bq(z, j) * heat(bt(z, j), 0)
def boxes(z: Nat) -> Nat: ...
def blo(z: Nat, b: Nat, k: Nat) -> Real: ...
def bhi(z: Nat, b: Nat, k: Nat) -> Real: ...
# 0 cells per side, or 0 for a split; 1 axis or first term; 2 and 3 children, or 2 the number of terms.
def bdat(z: Nat, b: Nat, k: Nat) -> Nat: ...
def near(i: Nat) -> Nat: ...
def bfloor(z: Nat, b: Nat, j: Nat) -> Real:
    return bc(z, j) * exp(-sum(max(0, max(blo(z, b, k) - bz(z, j, k), bz(z, j, k) - bhi(z, b, k))) ** 2 for k in range(3)) / bt(z, j)) if bc(z, j) < 0 else 0
def tang(t: Real, m: Real, d: Real) -> Real:
    return exp(-m ** 2 / t) * (1 - (2 * m * d + d ** 2) / t) if abs(2 * m * d) + d ** 2 < t else 0
def node(c: Real, t: Real, y: Real, d: Real) -> Real:
    return exp((d ** 2 / 4 - y ** 2) / t) if c < 0 else min(tang(t, y - d / 2, d / 2), tang(t, y + d / 2, -(d / 2)))
def bstep(z: Nat, b: Nat, k: Nat) -> Real:
    return (bhi(z, b, k) - blo(z, b, k)) / bdat(z, b, 0)
def bnode(z: Nat, b: Nat, j: Nat, k: Nat, p: Nat) -> Real:
    return node(bc(z, j), bt(z, j), blo(z, b, k) + p * bstep(z, b, k) - bz(z, j, k), bstep(z, b, k))
def leaf(z: Nat, b: Nat) -> Nat:
    n = bdat(z, b, 0) + 1
    m = bdat(z, b, 2)
    @table(3, n, m)
    def v(k: Nat, p: Nat, i: Nat) -> Real:
        return bnode(z, b, near(bdat(z, b, 1) + i), k, p)
    @table(n, n, m)
    def w(p: Nat, q: Nat, i: Nat) -> Real:
        return bc(z, near(bdat(z, b, 1) + i)) * v(0, p, i) * v(1, q, i)
    need = sum(bfloor(z, b, near(bdat(z, b, 1) + i)) for i in range(m)) - sum(bfloor(z, b, j) for j in range(bn(z))) - b0(z)
    return sum(0 if need < sum(w(p, q, i) * v(2, r, i) for i in range(m)) else 1 for p in range(n) for q in range(n) for r in range(n))
assert all((bdat(z, b, 1) < 3 and bdat(z, b, 2) < b and bdat(z, b, 3) < b and blo(z, bdat(z, b, 3), bdat(z, b, 1)) == bhi(z, bdat(z, b, 2), bdat(z, b, 1)) and all(blo(z, bdat(z, b, 2), k) == blo(z, b, k) and bhi(z, bdat(z, b, 3), k) == bhi(z, b, k) and (k == bdat(z, b, 1) or bhi(z, bdat(z, b, 2), k) == bhi(z, b, k) and blo(z, bdat(z, b, 3), k) == blo(z, b, k)) for k in range(3))) if bdat(z, b, 0) == 0 else (leaf(z, b) == 0 and all(blo(z, b, k) < bhi(z, b, k) for k in range(3)) and all(near(bdat(z, b, 1) + i) < bn(z) and all(near(bdat(z, b, 1) + j) != near(bdat(z, b, 1) + i) for j in range(i)) for i in range(bdat(z, b, 2)))) for z in range(4) for b in range(boxes(z) + 1))
assert all(0 < b0(z) - sum(abs(bc(z, j)) * exp(-10000 / bt(z, j)) for j in range(bn(z))) and all(blo(z, boxes(z), k) == -128 and bhi(z, boxes(z), k) == 128 and all(abs(bz(z, j, k)) < 28 for j in range(bn(z))) for k in range(3)) for z in range(4))

# ---------- Basic functionals: potential times primitive, derivative of primitive, plain Gaussian ----------
def fl(a: Nat) -> Nat:
    return 105 if a // nh == 0 else 1
def fk(a: Nat) -> Nat:
    return a // nh - 15 if 15 <= a // nh and a // nh < 18 else 3
def fg(a: Nat) -> Nat:
    return 2 * (a % nh) if a // nh < 18 else 2 * (a - 18 * nh)
def fm(a: Nat, j: Nat) -> Nat:
    return j if a // nh == 0 else 104 + a // nh
@table(nF, 105)
def tq(a: Nat, j: Nat) -> Real:
    return mq(fm(a, j)) * gq(fg(a)) * heat(mwd(fm(a, j)) + gt(fg(a)), sq3(mz(fm(a, j), 0) - gz(fg(a), 0), mz(fm(a, j), 1) - gz(fg(a), 1), mz(fm(a, j), 2) - gz(fg(a), 2))) if a // nh < 15 else gq(fg(a))
@table(nF, 105)
def tt(a: Nat, j: Nat) -> Real:
    return mixt(mwd(fm(a, j)), gt(fg(a))) if a // nh < 15 else gt(fg(a))
@table(2, nF, 105, 3)
def tz(e: Nat, a: Nat, j: Nat, k: Nat) -> Real:
    return ms(e, k) * (mixz(mwd(fm(a, j)), gt(fg(a)), mz(fm(a, j), k), gz(fg(a), k)) if a // nh < 15 else gz(fg(a), k))
def cker(k: Nat, l: Nat, t: Real, x: Real, y: Real, z: Real) -> Real:
    d = sq3(x, y, z)
    return (coul(t, d) if l == 3 else -2 * ppi * pick(l, x, y, z) * jn(1, t, d)) if k == 3 else 2 * ppi * pick(k, x, y, z) * jn(1, t, d) if l == 3 else ppi * (2 * dl(l, k) * jn(1, t, d) - 4 * pick(k, x, y, z) * pick(l, x, y, z) * jn(2, t, d))
def gram0(e: Nat, a: Nat, b: Nat) -> Real:
    k = fk(a)
    l = fk(b)
    return sum(tq(a, i) * sum(tq(b, j) * cker(k, l, tt(a, i) + tt(b, j), tz(0, a, i, 0) - tz(e, b, j, 0), tz(0, a, i, 1) - tz(e, b, j, 1), tz(0, a, i, 2) - tz(e, b, j, 2)) for j in range(fl(b))) for i in range(fl(a)))
@table(nF, nF, 2)
def gram1(a: Nat, b: Nat, e: Nat) -> Real:
    return (1 if fk(b) == 3 else ms(e, fk(b))) * gram0(e, a, b) / (2 * ppi) if b <= a else 0
@table(2, nF, nF)
def gram(s: Nat, a: Nat, b: Nat) -> Real:
    return gram1(max(a, b), min(a, b), 0) + sgn(s) * gram1(max(a, b), min(a, b), 1)
def oker(k: Nat, t: Real, x: Real, y: Real, z: Real) -> Real:
    return (1 if k == 3 else 2 * pick(k, x, y, z) / t) * heat(t, sq3(x, y, z))
def ov0(a: Nat, i: Nat) -> Real:
    return sum(tq(a, j) * gq(i) * oker(fk(a), tt(a, j) + gt(i), tz(0, a, j, 0) - gz(i, 0), tz(0, a, j, 1) - gz(i, 1), tz(0, a, j, 2) - gz(i, 2)) for j in range(fl(a)))
@table(2, nF, nh)
def ov1(s: Nat, a: Nat, t: Nat) -> Real:
    return 2 * (ov0(a, 2 * t) + sgn(s) * ov0(a, 2 * t + 1))
@table(2, nh, nF)
def ov2(s: Nat, i: Nat, a: Nat) -> Real:
    return sum(cx(2 * i + s, t) * ov1(s, a, t) for t in range(nh))

# ---------- Three one-electron inequalities k, for the two certificates c ----------
def lam(c: Nat) -> Real: ...
def kpar(i: Nat) -> Real: ...
def spo(p: Nat) -> Real: ...
assert 0 < lam(0) and lam(1) < 0 and all(0 < kpar(i) for i in range(3)) and all(0 < spo(p) and spo(p) < 1 for p in range(M))
kf = -lam(1) / 2
def arr(k: Nat) -> Real:
    return 9 * (kpar(1) if k == 1 else 1 + kpar(0))
def al(k: Nat) -> Real:
    return lam(0) / 2 if k == 0 else kf * (kpar(0) + arr(k))
def omr(p: Nat) -> Real:
    return (4 / spo(p) if p < 5 else 1 / spo(p)) - 1
def om(k: Nat, p: Nat) -> Real:
    return min(k, 1) * kf * ((41 / kpar(2) + 1 + 3 * kpar(0) if p < 5 else 0) + arr(k) * omr(p))
def yad(c: Nat, j: Nat, p: Nat, q: Nat) -> Real: ...
def ykd(c: Nat, k: Nat, p: Nat, q: Nat) -> Real: ...
@table(2, 14, M, M)
def ya(c: Nat, j: Nat, p: Nat, q: Nat) -> Real:
    return sgn(j * (p + q)) * (yad(c, j // 2, p, q) - yad(c, j // 2, q, p))
@table(2, 3, M, M)
def yk(c: Nat, k: Nat, p: Nat, q: Nat) -> Real:
    return ykd(c, k, p, q) + ykd(c, k, q, p) if (p + q + k // 2) % 2 == 1 else 0
def m0d(l: Nat, p: Nat, q: Nat) -> Real: ...
def mgz(p: Nat) -> Real: ...
@table(2, 3, M, M)
def m1(c: Nat, l: Nat, p: Nat, q: Nat) -> Real:
    return -yk(0, l, p, q) if c == 0 else 0 if q < 5 else fxx(l, p, q) if p < 5 else m0d(l, p, q) if (p + q + l // 2) % 2 == 1 else 0
def m2(l: Nat, p: Nat, q: Nat) -> Real:
    return yk(1, l, p, q) + (fxx(l, p, q) if q < 5 else 0) + m1(1, l, p, q)
def m3(l: Nat, p: Nat, q: Nat) -> Real:
    return mgz(p) * m2(l, p, q)
def m4(l: Nat, p: Nat, q: Nat) -> Real:
    return m2(l, p, q) - sqrt(1 - spo(p)) * m3(l, p, q)
def m5(l: Nat, p: Nat, q: Nat) -> Real:
    return m4(l, p, q) + -2 * (yk(1, l, p, q) if p < 5 else 0)
def dO(l: Nat, p: Nat, q: Nat) -> Real:
    return fxx(l, p, q) if q < 5 else 0
def moff(c: Nat, l: Nat, p: Nat, q: Nat) -> Real:
    return c * dO(l, p, q) + m1(c, l, p, q)
@table(3, 3, M, M)
def zk(k: Nat, l: Nat, q: Nat, p: Nat) -> Real:
    return -al(k) * m1(min(k, 1), l, q, p) - min(k, 1) * kf * m5(l, q, p)
def vcf(k: Nat, b: Nat) -> Real:
    return 1 if b == 0 else aqd((b - 1) // 2) if b < 15 else 0 if b < 18 else k0(k // 2)
def ycf(k: Nat, b: Nat, q: Nat, p: Nat) -> Real:
    return 0 if b == 0 else ya(min(k, 1), b - 1, q, p) / 2 if b < 15 else zk(k, b - 15, q, p) if b < 18 else 0
# Functionals: orbitals, then the columns: operator times orbital, derivatives of active orbitals, tails, cover.
nE = 3 * Mh
nD = 2 * nh + nE
def ep(s: Nat, b: Nat) -> Nat:
    return 2 * (b % Mh) + (s + b // Mh // 2 + 1) % 2
def nB(k: Nat) -> Nat:
    return nh + nE + nT + nC(k // 2)
nBmax = max(nB(0), nB(2))
def hs(k: Nat, b: Nat) -> Nat:
    return 18 * nh if b < nh else 0 if b < 2 * nh else (15 + (b - 2 * nh) // Mh) * nh if b < nD else 18 * nh + (oT + (b - nD)) if b < nD + nT else 18 * nh + (oC(k // 2) + (b - nD - nT))
def hl(b: Nat) -> Nat:
    return nh if b < nh else 19 * nh if b < 2 * nh else nh
def tht(k: Nat, s: Nat, i: Nat, j: Nat) -> Real: ...
@table(3, 2, nh, nh)
def cxt(k: Nat, s: Nat, i: Nat, t: Nat) -> Real:
    return sum(tht(k, s, i, j) * cx(2 * j + s, t) for j in range(nh))
@table(3, 2, nD, 19 * nh)
def hc(k: Nat, s: Nat, b: Nat, a: Nat) -> Real:
    return cx(2 * b + s, a % nh) if b < nh else vcf(k, a // nh) * cxt(k, s, b - nh, a % nh) + sum(ycf(k, a // nh, q, 2 * (b - nh) + s) * cx(q, a % nh) for q in range(M if b - nh < Mh else 0)) if b < 2 * nh else cx(ep(s, b - 2 * nh), a % nh)
@table(3, 2, nF, nD)
def hg(k: Nat, s: Nat, a: Nat, b: Nat) -> Real:
    o = hs(k, b)
    return sum(hc(k, s, b, j) * gram(s, a, o + j) for j in range(hl(b))) if a < 18 * nh + oT + nT or 18 * nh + oC(k // 2) <= a and a < 18 * nh + oC(k // 2) + nC(k // 2) else 0
def cg(k: Nat, s: Nat, b: Nat, d: Nat) -> Real:
    return (sum(hc(k, s, b, j) * hg(k, s, hs(k, b) + j, d) for j in range(hl(b))) if b < nD else hg(k, s, hs(k, b), d)) if d < nD else hg(k, s, hs(k, d), b) if b < nD else gram(s, hs(k, b), hs(k, d))
@table(3, 2, nh + nBmax, nh)
def ho(k: Nat, s: Nat, b: Nat, i: Nat) -> Real:
    return sum(hc(k, s, b, j) * ov2(s, i, hs(k, b) + j) for j in range(hl(b))) if b < nD else ov2(s, i, hs(k, b))
@table(3, 2, nh, nh)
def cg0(k: Nat, s: Nat, i: Nat, j: Nat) -> Real:
    return cg(k, s, i, j)
def lag(k: Nat, s: Nat, b: Nat, i: Nat) -> Real: ...
@table(3, 2, nBmax, nh)
def xc(k: Nat, s: Nat, b: Nat, i: Nat) -> Real:
    return 2 * cg(k, s, i, nh + b) - sum(lag(k, s, b, j) * cg0(k, s, i, j) for j in range(nh))
def pid(c: Nat, m: Nat, p: Nat) -> Real: ...
def nmd(k: Nat, s: Nat, i: Nat, j: Nat) -> Real: ...
@table(3)
def sig(k: Nat) -> Real:
    return 1 / 2 - al(k) - 40 * hardy - eta(k // 2)
@table(3, 2, nh, nh)
def tau(k: Nat, s: Nat, i: Nat, j: Nat) -> Real:
    return (eta(k // 2) * tht(k, s, i, j) + (al(k) * min(k, 1) if 2 * i + s < 5 else 0) * dl(i, j)) / sig(k)
@table(3, 2, nh + nBmax, nh)
def hw(k: Nat, s: Nat, b: Nat, i: Nat) -> Real:
    return sum(tau(k, s, i, j) * ho(k, s, b, j) for j in range(nh))
def hp(k: Nat, s: Nat, b: Nat, i: Nat) -> Real:
    return 0 if b < nh else (-moff(min(k, 1), (b - nh) // Mh, ep(s, b - nh), 2 * i + s) if i < Mh else 0) if b < nh + nE else (2 * pid(min(k, 1), b - (nh + nE), 2 * i + s) if i < Mh else 0) if b < nh + nE + nT else sum(tht(k, s, i, j) * ho(k, s, nh + b, j) for j in range(nh))
def hj(k: Nat, s: Nat, b: Nat, i: Nat) -> Real:
    return lag(k, s, b, i) - hp(k, s, b, i) - (hw(k, s, nh + b, i) - sum(lag(k, s, b, j) * hw(k, s, j, i) for j in range(nh)))
@table(3, 2, nh, nh)
def vx(k: Nat, s: Nat, i: Nat, j: Nat) -> Real:
    return sum(vcf(k, b) * sum(cxt(k, s, i, t) * ov2(s, j, b * nh + t) for t in range(nh)) for b in range(19)) + eta(k // 2) * sum(tht(k, s, i, l) * fxx(4, 2 * l + s, 2 * j + s) for l in range(nh))
@table(3, 2, nh, nh)
def gx(k: Nat, s: Nat, i: Nat, j: Nat) -> Real:
    return sum(tau(k, s, i, l) * fxx(4, 2 * l + s, 2 * j + s) for l in range(nh))
def yscale(k: Nat, i: Nat) -> Real: ...
def ylow(k: Nat, s: Nat, m: Nat, r: Nat) -> Real: ...
def ysub(k: Nat, s: Nat, m: Nat, r: Nat) -> Real: ...
@table(3, 2, nT, nT)
def ys0(k: Nat, s: Nat, m: Nat, n: Nat) -> Real:
    return yscale(k, 0) * gram(s, 18 * nh + oT + m, 18 * nh + oT + n) + yscale(k, 1) * dl(m, n) + sum(ylow(k, s, m, r) * ylow(k, s, n, r) for r in range(size(9))) - sum(ysub(k, s, m, r) * ysub(k, s, n, r) for r in range(Mh)) if n <= m else 0
def ys(k: Nat, s: Nat, m: Nat, n: Nat) -> Real:
    return ys0(k, s, max(m, n), min(m, n))
def omg(k: Nat, s: Nat, b: Nat) -> Real:
    return 0.001 + abs(om(k, ep(s, b)))
def hd(k: Nat, s: Nat, b: Nat, d: Nat) -> Real:
    return ((nmd(k, s, b, d) if b < Mh and d < Mh else 0) - sum(tht(k, s, d, j) * vx(k, s, b, j) + sig(k) * (tau(k, s, d, j) * gx(k, s, b, j)) for j in range(nh)) if d < nh else 0) if b < nh else (1 / omg(k, s, b - nh) if b == d else 0) if b < nh + nE else (ys(k, s, b - (nh + nE), d - (nh + nE)) if nh + nE <= d and d < nh + nE + nT else 0) if b < nh + nE + nT else 2 * gqd(oC(k // 2) + (b - (nh + nE + nT))) if b == d else 0
def hm(k: Nat, s: Nat, b: Nat, d: Nat) -> Real:
    return hd(k, s, b, d) - (cg(k, s, nh + b, nh + d) - sum(lag(k, s, b, i) * xc(k, s, d, i) for i in range(nh))) / sig(k) + (2 * hj(k, s, b, d) if d < nh else 0)
assert nh <= oT and all(0 < sig(k) and 0 < al(k) and all(psd(nB(k), lambda b, d: hm(k, s, b, d)) for s in range(2)) for k in range(3))

# ---------- Integrals of the inverse short-range repulsion ----------
def wf(t: Real, d: Real) -> Real:
    return r0(3) + sum(rc(3, k) * heat(rt(3, k) + t, d) for k in range(rn(3)))
def wslow(i: Nat, j: Nat, k: Nat, l: Nat) -> Real:
    return ovl(i, j) * ovl(k, l) * wf(pt(i, j) + pt(k, l), sq3(pz(i, j, 0) - pz(k, l, 0), pz(i, j, 1) - pz(k, l, 1), pz(i, j, 2) - pz(k, l, 2)))
@table(nTc, nPc)
def cw(a: Nat, b: Nat) -> Real:
    return mixt(wid(a), wid(b))
@table(nTc, nPc, nTc, nPc, rn(3), 2)
def wk(a: Nat, b: Nat, c: Nat, d: Nat, k: Nat, e: Nat) -> Real:
    t = rt(3, k) + (cw(a, b) + cw(c, d))
    return rc(3, k) * heat(t, 0) if e == 0 else -1 / t
@table(2 * (oT + nT), 2 * nh, 3)
def wz(i: Nat, j: Nat, k: Nat) -> Real:
    return pz(i, j, k)
def wfast(i: Nat, j: Nat, k: Nat, l: Nat) -> Real:
    a = cls(i // 2)
    b = cls(j // 2)
    c = cls(k // 2)
    d = cls(l // 2)
    x = sq3(wz(i, j, 0) - wz(k, l, 0), wz(i, j, 1) - wz(k, l, 1), wz(i, j, 2) - wz(k, l, 2))
    return sgp(i, j) * sgp(k, l) * (r0(3) + sum(wk(a, b, c, d, r, 0) * exp(wk(a, b, c, d, r, 1) * x) for r in range(rn(3))))
def tri(i: Nat, j: Nat) -> Nat:
    return i * (i + 1) // 2 + j
nP = tri(nh, 0)
@table(nP)
def pa(p: Nat) -> Nat:
    return sum(1 if tri(i + 1, 0) <= p else 0 for i in range(nh))
@table(nP)
def pb(p: Nat) -> Nat:
    return p - tri(pa(p), 0)
assert all(pa(tri(i, j)) == i and pb(tri(i, j)) == j for i in range(nh) for j in range(i + 1))
@table(nP, nP, 2, 2, 2)
def w8(p: Nat, q: Nat, e: Nat, f: Nat, g: Nat) -> Real:
    return 2 * wfast(2 * pa(p), 2 * pb(p) + e, 2 * pa(q) + f, 2 * pb(q) + g) if q <= p else 0
def pmn(s: Nat, x: Real, y: Real) -> Real:
    return x + y if s % 2 == 0 else x - y
def w4(p: Nat, q: Nat, e: Nat, c: Nat, d: Nat) -> Real:
    return pmn(c, pmn(d, w8(p, q, e, 0, 0), w8(p, q, e, 0, 1)), pmn(d, w8(p, q, e, 1, 0), w8(p, q, e, 1, 1)))
# Pair q with parities c, d, and pair p with parities a, a + c + d.
@table(nP, 2, 2, 2, nP)
def wa(q: Nat, c: Nat, d: Nat, a: Nat, p: Nat) -> Real:
    return pmn(a + c + d, w4(p, q, 0, c, d), w4(p, q, 1, c, d)) if q <= p else pmn(d, w4(q, p, 0, a, a + c + d), w4(q, p, 1, a, a + c + d))
@table(nP, 2, 2, M, nh)
def w1(q: Nat, c: Nat, d: Nat, p: Nat, u: Nat) -> Real:
    return sum(cx(p, t) * (wa(q, c, d, p % 2, tri(t, u)) if u <= t else wa(q, c, d, (p + c + d) % 2, tri(u, t))) for t in range(nh)) if p % 2 == 0 or c == d else 0
def key(p: Nat) -> Nat:
    return p + (1 - p % 2) * M
@table(nP, 2, M, M)
def w2(q: Nat, c: Nat, p: Nat, r: Nat) -> Real:
    return sum(cx(r, u) * w1(q, c, (c + p + r) % 2, p, u) for u in range(nh)) if key(r) <= key(p) else 0
@table(M, M, M, nh)
def w3(p: Nat, r: Nat, q: Nat, u: Nat) -> Real:
    return sum(cx(q, t) * (w2(tri(t, u), q % 2, p, r) if u <= t else w2(tri(u, t), (q + p + r) % 2, p, r)) for t in range(nh)) if key(r) <= key(p) and (q % 2 == 0 or (p + r) % 2 == 0) else 0
@table(M, M, M, Mh)
def w5(p: Nat, r: Nat, q: Nat, s: Nat) -> Real:
    return sum(cx(2 * s + (q + p + r) % 2, u) * w3(p, r, q, u) for u in range(nh)) if key(r) <= key(p) and key(2 * s + (q + p + r) % 2) <= key(q) else 0
def w6(p: Nat, r: Nat, q: Nat, s: Nat) -> Real:
    return w5(p, r, q, s // 2) if key(s) <= key(q) else w5(p, r, s, q // 2)
def w7(p: Nat, r: Nat, q: Nat, s: Nat) -> Real:
    return w6(p, r, q, s) if key(r) <= key(p) else w6(r, p, q, s)

# ---------- Pair functions p M + q: symmetric if q <= p, else antisymmetric, in four blocks ----------
def gk(i: Nat) -> Nat:
    return 0 if i % M <= i // M else 1
@table(M * M)
def blk(i: Nat) -> Nat:
    return 2 * gk(i) + (i // M + i % M) % 2
def bsz(b: Nat) -> Nat: ...
def idx(b: Nat, t: Nat) -> Nat: ...
def pos(i: Nat) -> Nat: ...
assert all(pos(i) < bsz(blk(i)) and idx(blk(i), pos(i)) == i for i in range(M * M)) and all(idx(b, t) < M * M and blk(idx(b, t)) == b and pos(idx(b, t)) == t for b in range(4) for t in range(bsz(b)))
nZb = bsz(0)
def wg(i: Nat, j: Nat) -> Real:
    return 2 * pmn(gk(j), w7(i // M, j // M, i % M, j % M), w7(i // M, j % M, i % M, j // M))
def bisect(n: Nat, lo: Nat, x: Real) -> Nat:
    return lo if n == 0 else bisect(n - 1, lo if x < lo + 2 ** (n - 1) else lo + 2 ** (n - 1), x)
@table(4, nZb, nZb)
def wgt(b: Nat, i: Nat, j: Nat) -> Real:
    return wg(idx(b, i), idx(b, j))
def zs(b: Nat, i: Nat) -> Real: ...
def dither(b: Nat, i: Nat) -> Nat: ...
def zd(b: Nat, i: Nat) -> Nat: ...
# Whole-number matrices with offsets: an upper bound wi of the Gram matrix, and a rough inverse zi.
@table(4, nZb, nZb)
def wi0(b: Nat, i: Nat, j: Nat) -> Nat:
    return bisect(26, 0, wgt(b, i, j) * zs(b, i) * zs(b, j) + 33554432 + dither(b, tri(i, j)) / 4) if j <= i and i < bsz(b) else 0
@table(4, nZb, nZb)
def wi(b: Nat, i: Nat, j: Nat) -> Nat:
    return wi0(b, max(i, j), min(i, j))
@table(4, nZb, nZb)
def zi(b: Nat, i: Nat, j: Nat) -> Nat:
    return zd(b, tri(max(i, j), min(i, j)))
assert all(all(0 < zs(b, i) for i in range(bsz(b))) and psd(bsz(b), lambda i, j: (real(wi(b, i, j)) - 33554432) / (zs(b, i) * zs(b, j)) - wgt(b, i, j)) for b in range(4))
@table(4, nZb)
def wrow(b: Nat, i: Nat) -> Nat:
    return sum(wi(b, i, k) for k in range(bsz(b)))
@table(4, nZb)
def zrow(b: Nat, i: Nat) -> Nat:
    return sum(zi(b, i, k) for k in range(bsz(b)))
@table(4, nZb, nZb)
def ai(b: Nat, i: Nat, j: Nat) -> Nat:
    return sum(zi(b, i, k) * wi(b, j, k) for k in range(bsz(b))) + bsz(b) * (131072 * 33554432) + 2147483648 - (33554432 * zrow(b, i) + 131072 * wrow(b, j))
assert all(0 < ai(b, i, j) for b in range(4) for i in range(bsz(b)) for j in range(bsz(b)))
@table(4, nZb)
def arow(b: Nat, i: Nat) -> Nat:
    return sum(ai(b, i, k) for k in range(bsz(b)))
@table(4, nZb, nZb)
def zwz(b: Nat, i: Nat, j: Nat) -> Nat:
    return sum(ai(b, i, k) * zi(b, j, k) for k in range(bsz(b))) if j <= i else 0
def zq(b: Nat, i: Nat, j: Nat) -> Real:
    return (real(zwz(b, i, j)) - 131072 * arow(b, i) - 2147483648 * zrow(b, j) + bsz(b) * (2147483648 * 131072)) * zs(b, i) * zs(b, j) / (1073741824 * 1073741824)
@table(4, nZb, nZb)
def zr(b: Nat, i: Nat, j: Nat) -> Real:
    return (real(zi(b, i, j)) - 131072) * zs(b, i) * zs(b, j) / 1073741824

# ---------- Tails: 8 pair functions, each with its exchanged and mirrored images ----------
def tn(j: Nat) -> Nat: ...
def tu(j: Nat, u: Nat, w: Nat) -> Nat: ...
def tc(j: Nat, u: Nat) -> Real: ...
def thd(a: Nat, w: Nat) -> Nat: ...
def tb(j: Nat, i: Nat) -> Real: ...
assert all(tu(j, u, w) < 2 * nT for j in range(8) for u in range(tn(j)) for w in range(2))
def mflip(e: Nat, i: Nat) -> Nat:
    return 2 * (i // 2) + (i + e) % 2
def ta(a: Nat, u: Nat, w: Nat) -> Nat:
    return mflip(a, tu(a // 4, u, (w + a // 2) % 2))
def th(a: Nat, w: Nat) -> Nat:
    return thd(2 * (a // 4) + a % 2, (w + a // 2) % 2) % 5 if a < 32 else (a - 32) // 5 if w == 0 else (a - 32) % 5
@table(2 * nh, 2 * nh, 8)
def wc0(i: Nat, l: Nat, j: Nat) -> Real:
    return sum(tc(j, u) * wfast(2 * oT + tu(j, u, 0), i, 2 * oT + tu(j, u, 1), l) for u in range(tn(j)))
@table(8, M, 2 * nh)
def wc1(j: Nat, p: Nat, l: Nat) -> Real:
    return sum(cx(p, t) * (wc0(2 * t, l, j) + sgn(p) * wc0(2 * t + 1, l, j)) for t in range(nh))
@table(8, M, M)
def wc2(j: Nat, p: Nat, q: Nat) -> Real:
    return sum(cx(q, t) * (wc1(j, p, 2 * t) + sgn(q) * wc1(j, p, 2 * t + 1)) for t in range(nh))
def tsg(a: Nat, i: Nat) -> Real:
    return sgn(a * (i // M + i % M)) * sgn(a // 2 * gk(i))
def wc(a: Nat, i: Nat) -> Real:
    return tsg(a, i) * (wc2(a // 4, i // M, i % M) + sgn(gk(i)) * wc2(a // 4, i % M, i // M))
@table(32, 4, nZb)
def tB(a: Nat, b: Nat, i: Nat) -> Real:
    return tsg(a, idx(b, i)) * tb(a // 4, idx(b, i))
@table(32, 4, nZb)
def tres(a: Nat, b: Nat, i: Nat) -> Real:
    return wc(a, idx(b, i)) - sum(tB(a, b, j) * wgt(b, i, j) for j in range(bsz(b)))
@table(32, 4, nZb)
def tw(a: Nat, b: Nat, i: Nat) -> Real:
    return tB(a, b, i) + sum(zr(b, i, j) * tres(a, b, j) for j in range(bsz(b)))
@table(8, 32)
def ww(j: Nat, a: Nat) -> Real:
    return sum(tc(j, u) * sum(tc(a // 4, v) * wslow(2 * oT + tu(j, u, 0), 2 * oT + ta(a, v, 0), 2 * oT + tu(j, u, 1), 2 * oT + ta(a, v, 1)) for v in range(tn(a // 4))) for u in range(tn(j))) if a // 4 <= j else 0
@table(32, 32)
def wp(a: Nat, d: Nat) -> Real:
    return ww(max(a, d) // 4, 4 * (min(a, d) // 4) + 2 * ((a // 2 + d // 2) % 2) + (a + d) % 2) - sum(tB(d, b, i) * wc(a, idx(b, i)) + tB(a, b, i) * tres(d, b, i) for b in range(4) for i in range(bsz(b)))
@table(2, 2 * nT, M)
def pif(c: Nat, i: Nat, p: Nat) -> Real:
    return sgn(i * p) * pid(c, i // 2, p)
def omega(k: Nat, p: Nat) -> Real: ...
def nu(k: Nat) -> Real: ...
@table(3, 2 * nT, M)
def pio(k: Nat, i: Nat, p: Nat) -> Real:
    return 2 * pif(min(k, 1), i, p) / omega(k, p)
@table(3, 2 * nT, 2 * nT)
def ty(k: Nat, i: Nat, j: Nat) -> Real:
    return (ys(k, 0, i // 2, j // 2) + sgn(i) * sgn(j) * ys(k, 1, i // 2, j // 2)) / 4
# Gram matrices of the second factors: 0, 1, 2 for the exchange term, 3, 4 overlaps.
def tg0(w: Nat, i: Nat, j: Nat) -> Real:
    return ty(w, i, j) + sum(pio(w, i, p) * pio(w, j, p) for p in range(M)) if w < 3 else ovl(2 * oT + i, 2 * oT + j) + sum((sgx(2 * oT + i, p) + pif(w - 3, i, p)) * pif(w - 3, j, p) + pif(w - 3, i, p) * sgx(2 * oT + j, p) for p in range(M))
@table(5, 2 * nT, 2 * nT)
def tg(w: Nat, i: Nat, j: Nat) -> Real:
    return tg0(w, i, j) if j <= i else 0
def red(k: Nat, w: Nat, a: Nat, d: Nat) -> Real:
    return sum(tc(a // 4, u) * sum(tc(d // 4, v) * ty(k, ta(a, u, 0), ta(d, v, 0)) * tg(w, max(ta(a, u, 1), ta(d, v, 1)), min(ta(a, u, 1), ta(d, v, 1))) for v in range(tn(d // 4))) for u in range(tn(a // 4)))
def cap(a: Nat) -> Real:
    return sqrt(2) if th(a, 0) == th(a, 1) else 2
def rpd(a: Nat) -> Nat: ...
@table(32)
def rp(a: Nat) -> Nat:
    return rpd(a) if rpd(a) < 32 and th(rpd(a), 0) == th(a, 0) and th(rpd(a), 1) == th(a, 1) else a
@table(3, 32, 32)
def redn(k: Nat, a: Nat, d: Nat) -> Real:
    return red(k, k, a, d)
@table(3)
def ntl(k: Nat) -> Real:
    return show(sum(abs(sum(redn(k, i, j) if rp(i) == a and rp(j) == d else 0 for i in range(32) for j in range(32))) * (cap(a) * cap(d)) for a in range(32) for d in range(32)) / (4 * nu(k)))
assert all(0 < nu(k) and nu(k) + ntl(k) < 8 / 9 and all(0 < omega(k, p) for p in range(M)) for k in range(3))
@table(3, 32, 32)
def etl(k: Nat, a: Nat, d: Nat) -> Real:
    return red(k, 3 + min(k, 1), a, d) / (4 * nu(k))
@table(2)
def eb(c: Nat) -> Real:
    return show(sum(abs(sum(etl(2 * c, i, j) - etl(c, i, j) if rp(i) == a and rp(j) == d else 0 for i in range(32) for j in range(32))) * (cap(a) * cap(d)) for a in range(32) for d in range(32)))

# ---------- The two finite certificates ----------
def gap(c: Nat) -> Real: ...
def occ(p: Nat, q: Nat) -> Real:
    return dl(p, q) if p < 5 else 0
def nm(k: Nat, p: Nat, q: Nat) -> Real:
    return nmd(k, p % 2, p // 2, q // 2) if p % 2 == q % 2 else 0
def grO(p: Nat, q: Nat) -> Real:
    return dO(4, p, q) if p < 5 else 0
def nm2(k: Nat, p: Nat, q: Nat) -> Real:
    return nm(k, p, q) + al(k) * min(k, 1) * grO(p, q) - sum(2 * sum(zk(k, l, r, p) * (min(k, 1) * dO(l, r, q) + m1(min(k, 1), l, r, q)) for r in range(M)) + al(k) * sum(m1(min(k, 1), l, r, p) * m1(min(k, 1), l, r, q) for r in range(M)) for l in range(3))
@table(3, M, M)
def pot(k: Nat, p: Nat, q: Nat) -> Real:
    return 1 / 9 * nm2(k, p, q) + (k // 2) * kf / kpar(1) * sum(m3(l, r, p) * m3(l, r, q) for l in range(3) for r in range(M)) + ntl(k) / 8 * (omega(k, p) ** 2 * dl(p, q))
def kone(p: Nat, q: Nat) -> Real:
    return grO(p, q) + sum(kpar(2) * sum(yk(1, l, r, p) * yk(1, l, r, q) for r in range(M)) + (1 / kpar(0) + kpar(2)) * sum(m4(l, r, p) * m4(l, r, q) for r in range(M)) - sum(dO(l, r, p) * dO(l, r, q) for r in range(M)) for l in range(3))
@table(2, 14, M, M)
def kya(c: Nat, j: Nat, p: Nat, q: Nat) -> Real:
    return sum(ka(j, i) * ya(c, i, p, q) for i in range(14))
def gw(i: Nat, j: Nat) -> Real:
    return 1 / 2 if i == j else 1 / 16 if i < 4 and j < 4 else 0
@table(2, 57, M, M)
def tm(c: Nat, a: Nat, p: Nat, q: Nat) -> Real:
    return sum(tc(a // 4, u) * (pif(c, ta(a, u, 0), p) * pif(c, ta(a, u, 1), q)) for u in range(tn(a // 4))) - sum((wp(d, a) / 2 + etl(c, d, a)) * (ul(th(d, 0), p) * ul(th(d, 1), q)) for d in range(32)) if a < 32 else gap(c) * gw(th(a, 0), th(a, 1)) * (ul(th(a, 0), p) * ul(th(a, 1), q))
def cfw(i: Nat) -> Nat:
    return 4 if i // M == i % M else 2
@table(2, M * M, 57)
def tt2(c: Nat, i: Nat, a: Nat) -> Real:
    return pmn(gk(i), tm(c, a, i // M, i % M), tm(c, a, i % M, i // M)) / cfw(i) - (tw(a, blk(i), pos(i)) if a < 32 else 0)
@table(M * M, 57)
def uu(i: Nat, a: Nat) -> Real:
    return pmn(gk(i), ul(th(a, 0), i // M) * ul(th(a, 1), i % M), ul(th(a, 0), i % M) * ul(th(a, 1), i // M)) / cfw(i)
def nuu(i: Nat) -> Nat:
    return 57 if i // M < 5 and i % M < 5 else 0
assert all(a < nuu(i) or uu(i, a) == 0 for i in range(M * M) for a in range(57))
# Gram matrices of squares: 0 singlet and 1 triplet particle-hole operators, 2 pair creation; then cubic operators.
def grow(w: Nat, p: Nat, q: Nat) -> Nat: ...
def glab(c: Nat, i: Nat) -> Nat: ...
def grank(c: Nat, b: Nat) -> Nat: ...
def goff(c: Nat, i: Nat) -> Nat: ...
def gfac(i: Nat) -> Real: ...
def gy1(c: Nat, i: Nat, j: Nat) -> Real:
    a = goff(c, i)
    b = goff(c, j)
    return sum(gfac(a + r) * gfac(b + r) for r in range(grank(c, glab(c, i)))) if glab(c, i) == glab(c, j) else 0
@table(2, size(10), size(11))
def gy0(c: Nat, i: Nat, d: Nat) -> Real:
    return gy1(c, i, i - d)
def gyy(c: Nat, i: Nat, j: Nat) -> Real:
    return gy0(c, max(i, j), max(i, j) - min(i, j)) if glab(c, i) == glab(c, j) else 0
def gy(c: Nat, w: Nat, p: Nat, q: Nat, r: Nat, s: Nat) -> Real:
    return gyy(c, grow(w, p, q), grow(w, r, s))
def trd(b: Nat, i: Nat, j: Nat) -> Nat: ...
def trl(w: Nat, p: Nat) -> Nat: ...
def tr(b: Nat, i: Nat, j: Nat) -> Nat:
    return trd(b, i, j) if b < 5 or i < 5 and j < 5 else 0
def t21(c: Nat, p: Nat, q: Nat) -> Real:
    return gyy(c, trl(0, p), trl(0, q)) - gyy(c, trl(1, p), trl(1, q)) + sum(4 * gyy(c, trl(1, i), tr(p, i, q)) - 2 * gyy(c, trl(1, i), tr(p, q, i)) + sum(2 * gyy(c, tr(p, i, j), tr(q, i, j)) - gyy(c, tr(p, i, j), tr(q, j, i)) for j in range(M)) for i in range(M))
def t22(c: Nat, p: Nat, q: Nat, r: Nat, s: Nat) -> Real:
    return 2 * (gyy(c, trl(0, p), tr(q, r, s)) - gyy(c, trl(1, p), tr(q, r, s))) + sum(gyy(c, tr(m, p, q), tr(m, r, s)) for m in range(M if p < 5 else 5)) + sum(2 * gyy(c, tr(s, m, q), tr(p, m, r)) - gyy(c, tr(s, q, m), tr(p, m, r)) - gyy(c, tr(s, m, q), tr(p, r, m)) - gyy(c, tr(r, q, m), tr(p, s, m)) for m in range(M if p < 5 else 5 if r < 5 or s < 5 else 0))
def nq(c: Nat) -> Real: ...
@table(2, M, M)
def tq1(c: Nat, q: Nat, s: Nat) -> Real:
    return 1 / 9 * ((kappa(c) - kappa(0) + eb(c) / 8) * ((1 - spo(q)) * dl(q, s)) + 18 * nq(c) * dl(q, s) - 3 / 4 * gap(c) * sum(ul(i, q) * ul(i, s) for i in range(4)) - c * kf * kone(q, s) - 9 * pot(2 * c, q, s) - 1 / 2 * sum(ya(c, j, r, q) * kya(c, j, r, s) for j in range(14) for r in range(M)) - (sum(gy(c, 0, p, q, p, s) + 3 * gy(c, 1, p, q, p, s) - 2 * gy(c, 2, p, q, p, s) - 2 * gy(c, 2, q, p, s, p) + gy(c, 2, p, q, s, p) + gy(c, 2, q, p, p, s) for p in range(M)) + 2 * gy(c, 0, q, s, M, M)) - t21(c, q, s))
@table(2, M, M, 25)
def sa(c: Nat, p: Nat, r: Nat, k: Nat) -> Real:
    return pot(2 * c, p, r) - pot(c, p, r) if k == 0 else tq1(c, p, r) - nq(c) * dl(p, r) if k == 1 else -lam(c) / 2 * (1 - c * kpar(2)) * yk(c, k - 2, p, r) if k < 5 else -c * kf * m2(k - 5, r, p) if k < 8 else -c * kf / kpar(0) * m4(k - 8, r, p) if k < 11 else 1 / 2 * ya(c, k - 11, p, r)
@table(2, M, M, 25)
def sbb(c: Nat, q: Nat, s: Nat, k: Nat) -> Real:
    return ((1 - spo(q)) * dl(q, s)) if k == 0 else dl(q, s) if k == 1 else yk(c, k - 2, q, s) if k < 5 else m2(k - 5, q, s) if k < 8 else m4(k - 8, q, s) if k < 11 else kya(c, k - 11, q, s)
def nsep(c: Nat, p: Nat, r: Nat) -> Nat:
    return 25 if min(p, r) < 5 or max(p, r) < 26 else 5 + 6 * c
assert all(k < nsep(c, p, r) or sa(c, p, r, k) == 0 for c in range(2) for p in range(M) for r in range(M) for k in range(25))
def v4(c: Nat, p: Nat, q: Nat, r: Nat, s: Nat) -> Real:
    return sum(sa(c, p, r, k) * sbb(c, q, s, k) for k in range(nsep(c, p, r))) - (gy(c, 0, r, p, q, s) - gy(c, 1, r, p, q, s) - 2 * gy(c, 1, s, p, q, r) + gy(c, 2, p, q, r, s)) - t22(c, p, q, r, s)
def vv3(c: Nat, p: Nat, q: Nat, j: Nat) -> Real:
    return pmn(gk(j), v4(c, p, q, j // M, j % M), v4(c, p, q, j % M, j // M))
def v2(c: Nat, i: Nat, j: Nat) -> Real:
    return pmn(gk(i), vv3(c, i // M, i % M, j), vv3(c, i % M, i // M, j)) / (cfw(i) * cfw(j)) + sum(uu(j, a) * tt2(c, i, a) for a in range(nuu(j)))
def dmat(c: Nat, b: Nat, i: Nat, j: Nat) -> Real:
    return v2(c, idx(b, i), idx(b, j)) + (zr(b, i, j) - zq(b, max(i, j), min(i, j)) / 2)
assert all(grank(c, glab(c, 0)) == 0 and 0 < nq(c) and 0 < gap(c) and psd(M, lambda p, q: tq1(c, p, q)) and all(psd(bsz(b), lambda i, j: dmat(c, b, i, j)) for b in range(4)) for c in range(2))
@table(2)
def rho(c: Nat) -> Real:
    return show(vnn - elong - 45 * kp - 10 * (kappa(c) + eb(c) / 8) - 2 * gap(c) - 90 * nq(c) - (gy(c, 0, M, M, M, M) + sum(4 * gy(c, 2, p, q, p, q) - 2 * gy(c, 2, p, q, q, p) for p in range(M) for q in range(M))) - 2 * sum(gyy(c, trl(1, p), trl(1, p)) for p in range(M)))

# ---------- Both certificates on the plane of the ground state and the trial function ----------
# Side 0 is the lower bound. Range i is for the squared overlap of the two states.
def lw8(side: Nat, i: Nat, k: Nat) -> Real: ...
def lwt(side: Nat, i: Nat, c: Nat) -> Real:
    return (lw8(side, i, 0) + dl(c, side)) / abs(lam(c))
def lsg(side: Nat, i: Nat, c: Nat) -> Real:
    return lw8(side, i, 1) / (lw8(side, i, 0) + dl(c, side))
def lmo(side: Nat, i: Nat, p: Nat) -> Real:
    return sum(lwt(side, i, c) * gap(c) * (1 - lsg(side, i, c)) ** p for c in range(2))
def lbd(side: Nat, i: Nat, x: Real, v: Real) -> Real:
    return sum(lwt(side, i, c) * (EU + lam(c) * KU - rho(c) - gap(c)) * (1 + (lsg(side, i, c) ** 2 - 2 * lsg(side, i, c)) * x) for c in range(2)) + (lmo(side, i, 0) + lw8(side, i, 2)) * (1 - x) * (1 - v) + (lmo(side, i, 2) + lmo(side, i, 1) ** 2 / lw8(side, i, 2)) * x * v
def lsum(side: Nat, i: Nat, p: Nat) -> Real:
    return sum(lwt(side, i, c) * lsg(side, i, c) ** p for c in range(2))
lower = -3.72400
upper = 9.78756
assert all(0 < lw8(side, i, 0) and 0 < lw8(side, i, 2) and lsum(side, i, 0) + 1000 * lsum(side, i, 1) ** 2 < 1000000000 and all(2 * ((i + e) / 64) * lsum(side, i, 1) + 1 / 1000 < lsum(side, i, 0) and max(lbd(side, i, (i + e) / 64, vlo), lbd(side, i, (i + e) / 64, vhi)) + 0.000001 < (KU - lower if side == 0 else upper - KU) for e in range(2)) for side in range(2) for i in range(64))
```

## Proof

Comments that start with `-->` or `/->` are Lean's own output: what is new in the first goal and its hypotheses before the next tactic, apart from very long entries. In them, … is a subterm that hasn't changed since that goal or hypothesis was last shown.

```lean
-- Left out here: 21 repetitive declarations (frad, fnuc, fwrad, …, ffin).
noncomputable section
namespace QC
open MeasureTheory Real Filter Topology

abbrev F := SchwartzMap Space ℝ
def pm : F →ₗ[ℝ] F →ₗ[ℝ] F :=
  LinearMap.mk₂ ℝ (fun u v => SchwartzMap.pairing (ContinuousLinearMap.mul ℝ ℝ) u v)
    (by simp) (by simp) (by simp) (by simp)
@[simp] lemma pm_apply (u v : F) (x) : pm u v x = u x * v x := rfl
lemma pm_comm (u v : F) : pm u v = pm v u := by ext; simp [mul_comm]
def ek (k : Fin 3) : Space := EuclideanSpace.single k 1
def D (k : Fin 3) : F →ₗ[ℝ] F := (LineDeriv.lineDerivOpCLM ℝ F (ek k)).toLinearMap
lemma D_apply (k) (u : F) (x) : D k u x = fderiv ℝ u x (ek k) := rfl
def I1 : F →ₗ[ℝ] ℝ := (SchwartzMap.integralCLM ℝ (volume : Measure Space)).toLinearMap
lemma I1_apply (u : F) : I1 u = ∫ x, u x := rfl
def ip : F →ₗ[ℝ] F →ₗ[ℝ] ℝ := pm.compr₂ I1
lemma ip_eq (u v : F) : ip u v = I1 (pm u v) := rfl
lemma ip_apply (u v : F) : ip u v = ∫ x, u x * v x := rfl
lemma ip_comm (u v : F) : ip u v = ip v u := by rw [ip_eq, pm_comm, ip_eq]
lemma ip_nonneg (u : F) : 0 ≤ ip u u := integral_nonneg fun x => mul_self_nonneg (u x)
lemma ip_D (k) (u v : F) : ip u (D k v) = - ip (D k u) v :=
  SchwartzMap.integral_mul_lineDerivOp_right_eq_neg_left u v (ek k)
lemma ip_pm (u v w : F) : ip (pm u v) w = ip u (pm v w) := by simp [ip_apply, mul_assoc]
lemma I1_mono {u v : F} (h : ∀ x, u x ≤ v x) : I1 u ≤ I1 v := integral_mono u.integrable v.integrable h
def gr : F →ₗ[ℝ] F →ₗ[ℝ] ℝ := ∑ k, ip.compl₁₂ (D k) (D k)
lemma gr_apply (u v : F) : gr u v = ∑ k, ip (D k u) (D k v) := by simp [gr]
lemma gr_comm (u v : F) : gr u v = gr v u := by simp [gr_apply, ip_comm]
lemma gr_nonneg (u : F) : 0 ≤ gr u u := by rw [gr_apply]; /-> ⊢ 0 ≤ ∑ k, (ip ((D k) u)) ((D k) u) -/ exact Finset.sum_nonneg fun _ _ => ip_nonneg _
lemma D_pm (k) (u v : F) : D k (pm u v) = pm (D k u) v + pm u (D k v) := by
  ext x
  --> x : Space  ⊢ ((D k) ((pm u) v)) x = ((pm ((D k) u)) v + (pm u) ((D k) v)) x
  have : ⇑(pm u v) = ⇑u * ⇑v := rfl
  simp [D_apply, this, fderiv_mul u.differentiableAt v.differentiableAt]; /-> ⊢ u x * (fderiv ℝ (⇑v) x) (ek k) + v x * (fderiv ℝ (⇑u) x) (ek k) = (fderiv ℝ (⇑u) x) (ek k) * v x + u x * (fderiv ℝ (⇑v) x) (ek k) -/ ring
attribute [irreducible] pm D I1 ip gr
lemma F_bd (u : F) : ∃ C, 0 ≤ C ∧ ∀ x, |u x| ≤ C :=
  ⟨_, apply_nonneg _ _, fun x => u.norm_le_seminorm ℝ x⟩

/-- A bounded function plus an integrable one. -/
def Adm (w : Space → ℝ) : Prop := Measurable w ∧ ∃ (C : ℝ) (g : Space → ℝ), Integrable g ∧ ∀ x, |w x| ≤ C + |g x|
lemma adm_bd {w : Space → ℝ} (h : Measurable w) (C) (hb : ∀ x, |w x| ≤ C) : Adm w :=
  ⟨h, C, 0, integrable_zero _ _ _, by simpa using hb⟩
lemma adm_inv2 : Adm fun x => 1 / ‖x‖ ^ 2 := by
  refine ⟨by fun_prop, 1, fun x => (Set.Iio 1).indicator (fun r : ℝ => 1 / r ^ 2) ‖x‖, ?_, fun x => ?_⟩
  --> ⊢ Integrable (fun x => (Set.Iio 1).indicator (fun r => 1 / r ^ 2) ‖x‖) volume
  · rw [integrable_fun_norm_addHaar]
    --> ⊢ IntegrableOn (fun y => y ^ (Module.finrank ℝ Space - 1) • (Set.Iio 1).indicator (fun r => 1 / r ^ 2) y) (Set.Ioi 0) volume
    have : IntegrableOn ((Set.Iio 1).indicator fun _ : ℝ => (1:ℝ)) (Set.Ioi 0) := by
      rw [integrableOn_indicator_iff measurableSet_Iio, Set.Iio_inter_Ioi]; /-> ⊢ IntegrableOn (fun x => 1) (Set.Ioo 0 1) volume -/ simp
    --> this : IntegrableOn ((Set.Iio 1).indicator fun x => 1) (Set.Ioi 0) volume
    refine this.congr_fun (fun r (hr : 0 < r) => ?_) measurableSet_Ioi
    --> r : ℝ;  hr : 0 < r
    --> ⊢ (Set.Iio 1).indicator (fun x => 1) r = r ^ (Module.finrank ℝ Space - 1) • (Set.Iio 1).indicator (fun r => 1 / r ^ 2) r
    by_cases h : r < 1 <;> simp [h, hr.ne']
  --> x : Space
  --> ⊢ |(fun x => 1 / ‖x‖ ^ 2) x| ≤ 1 + |(fun x => (Set.Iio 1).indicator (fun r => 1 / r ^ 2) ‖x‖) x|
  · by_cases h : ‖x‖ < 1
    --> h : ‖x‖ < 1
    · simp [h]
    --> h : ¬‖x‖ < 1
    · simp [h]; apply inv_le_one_of_one_le₀; /-> ⊢ 1 ≤ ‖x‖ ^ 2 -/ nlinarith
lemma adm_inv : Adm fun x => 1 / ‖x‖ := by
  obtain ⟨-, C, g, hg, h⟩ := adm_inv2
  --> C : ℝ;  g : Space → ℝ;  hg : Integrable g volume
  --> h : ∀ (x : Space), |(fun x => 1 / ‖x‖ ^ 2) x| ≤ C + |g x|
  refine ⟨by fun_prop, C + 1, g, hg, fun x => ?_⟩
  --> x : Space  ⊢ |(fun x => 1 / ‖x‖) x| ≤ C + 1 + |g x|
  have := h x
  --> this : |(fun x => 1 / ‖x‖ ^ 2) x| ≤ C + |g x|
  simp only [one_div, ← inv_pow, abs_pow] at this ⊢
  --> this : |‖x‖⁻¹| ^ 2 ≤ C + |g x|  ⊢ |‖x‖⁻¹| ≤ C + 1 + |g x|
  nlinarith [sq_nonneg (|‖x‖⁻¹| - 1), abs_nonneg ‖x‖⁻¹]
lemma Adm.int {w} (h : Adm w) (R : Space) {u : Space → ℝ} (hu : Integrable u) {B} (hB : ∀ x, |u x| ≤ B) :
    Integrable fun x => w (x - R) * u x := by
  obtain ⟨m, C, g, hg, h⟩ := h
  --> m : Measurable w;  C : ℝ;  g : Space → ℝ;  hg : Integrable g volume
  --> h : ∀ (x : Space), |w x| ≤ C + |g x|
  refine ((hu.abs.const_mul C).add ((hg.abs.comp_sub_right R).mul_const B)).mono'
    ((by fun_prop : Measurable fun x => w (x - R)).aestronglyMeasurable.mul hu.1) (.of_forall fun x => ?_)
  --> x : Space  ⊢ ‖w (x - R) * u x‖ ≤ ((fun x => C * |u x|) + fun x => |g (x - R)| * B) x
  simp
  --> ⊢ |w (x - R)| * |u x| ≤ C * |u x| + |g (x - R)| * B
  nlinarith [h (x - R), hB x, abs_nonneg (u x), abs_nonneg (g (x - R))]
lemma Adm.int1 {w} (h : Adm w) (R : Space) (u : F) : Integrable fun x => w (x - R) * u x :=
  h.int R u.integrable (F_bd u).choose_spec.2
lemma Adm.int2 {w} (h : Adm w) (u v : F) :
    Integrable (fun p : Space × Space => w (p.1 - p.2) * (u p.1 * v p.2)) (volume.prod volume) := by
  obtain ⟨m, C, g, hg, h⟩ := h
  --> m : Measurable w;  C : ℝ;  g : Space → ℝ;  hg : Integrable g volume
  --> h : ∀ (x : Space), |w x| ≤ C + |g x|
  obtain ⟨B, -, hB⟩ := F_bd u
  --> B : ℝ;  hB : ∀ (x : Space), |u x| ≤ B
  have h1 := (u.integrable (μ := volume)).abs.mul_prod (v.integrable (μ := volume)).abs
  --> h1 : Integrable (fun z => |u z.1| * |v z.2|) (volume.prod volume)
  have h2 := (v.integrable (μ := volume)).abs.convolution_integrand (ContinuousLinearMap.mul ℝ ℝ) hg.abs
  --> h2 : Integrable (fun p => ((ContinuousLinearMap.mul ℝ ℝ) |v p.2|) |g (p.1 - p.2)|) (volume.prod volume)
  refine ((h1.const_mul C).add (h2.mul_const B)).mono' (Measurable.aestronglyMeasurable (by fun_prop)) (.of_forall fun x => ?_)
  --> x : Space × Space
  --> ⊢ ‖w (x.1 - x.2) * (u x.1 * v x.2)‖ ≤ ((fun x => C * (|u x.1| * |v x.2|)) + fun x => ((ContinuousLinearMap.mul ℝ ℝ) |v x.2|) |g (x.1 - x.2)| * B) x
  simp
  --> ⊢ |w (x.1 - x.2)| * (|u x.1| * |v x.2|) ≤ C * (|u x.1| * |v x.2|) + |v x.2| * |g (x.1 - x.2)| * B
  have : |w (x.1 - x.2)| * |u x.1| ≤ C * |u x.1| + |g (x.1 - x.2)| * B := by
    nlinarith [h (x.1 - x.2), hB x.1, abs_nonneg (u x.1), abs_nonneg (g (x.1 - x.2))]
  nlinarith [abs_nonneg (v x.2)]
def N1 (R : Space) : F →ₗ[ℝ] ℝ where
  toFun u := ∫ x, 1 / ‖x - R‖ * u x
  map_add' u v := by rw [← integral_add (adm_inv.int1 R u) (adm_inv.int1 R v)]; simp [mul_add]
  map_smul' c u := by simp [← integral_const_mul, mul_left_comm]
lemma N1_apply (R) (u : F) : N1 R u = ∫ x, 1 / ‖x - R‖ * u x := rfl
def K2 {w} (h : Adm w) : F →ₗ[ℝ] F →ₗ[ℝ] ℝ :=
  LinearMap.mk₂ ℝ (fun u v => ∫ p : Space × Space, w (p.1 - p.2) * (u p.1 * v p.2) ∂volume.prod volume)
    (fun a b c => by rw [← integral_add (h.int2 _ _) (h.int2 _ _)]; /-> ⊢ ∫ (p : Space × Space), w (p.1 - p.2) * ((a + b) p.1 * c p.2) ∂volume.prod volume = ∫ (a_1 : Space × Space), w (a_1.1 - a_1.2) * (a a_1.1 * c a_1.2) + w (a_1.1 - a_1.2) * (b a_1.1 * c a_1.2) ∂volume.prod volume -/ simp [mul_add, add_mul])
    (fun a b c => by simp [← integral_const_mul, mul_left_comm, mul_assoc])
    (fun a b c => by rw [← integral_add (h.int2 _ _) (h.int2 _ _)]; /-> ⊢ ∫ (p : Space × Space), w (p.1 - p.2) * (a p.1 * (b + c) p.2) ∂volume.prod volume = ∫ (a_1 : Space × Space), w (a_1.1 - a_1.2) * (a a_1.1 * b a_1.2) + w (a_1.1 - a_1.2) * (a a_1.1 * c a_1.2) ∂volume.prod volume -/ simp [mul_add, add_mul])
    (fun a b c => by simp [← integral_const_mul, mul_left_comm, mul_assoc])
lemma K2_apply {w} (h : Adm w) (u v : F) :
    K2 h u v = ∫ p : Space × Space, w (p.1 - p.2) * (u p.1 * v p.2) ∂volume.prod volume := rfl
lemma K2_iter {w} (h : Adm w) (u v : F) : K2 h u v = ∫ y, (∫ x, w (x - y) * u x) * v y := by
  rw [K2_apply, integral_prod_symm _ (h.int2 u v)]; /-> ⊢ ∫ (y : Space) (x : Space), w ((x, y).1 - (x, y).2) * (u (x, y).1 * v (x, y).2) = … -/ simp [← integral_mul_const, mul_assoc]
attribute [irreducible] N1 K2

def hk (t d : ℝ) : ℝ := exp (-d / t) / (π * t * √(π * t))
lemma hk_pos {t} (h : 0 < t) (d) : 0 < hk t d := by unfold hk; positivity
lemma hk_anti {t} (h : 0 < t) {a b} (hab : a ≤ b) : hk t b ≤ hk t a := by unfold hk; gcongr
@[fun_prop] lemma hk_cont (t) : Continuous (hk t) := by unfold hk; fun_prop
lemma ex_schw {t : ℝ} (ht : 0 < t) (z : Space) : ∃ g : F, ∀ x, g x = hk t (‖x - z‖ ^ 2) := by
  have h1 : (fun x : Space => -t⁻¹ * ‖x‖ ^ 2).HasTemperateGrowth := by fun_prop
  let g : F := ⟨exp ∘ fun x => -t⁻¹ * ‖x‖ ^ 2, contDiff_exp.comp h1.1, fun k n => by
    --> k n : ℕ  ⊢ ∃ C, ∀ (x : Space), ‖x‖ ^ k * ‖iteratedFDeriv ℝ n (rexp ∘ fun x => -t⁻¹ * ‖x‖ ^ 2) x‖ ≤ C
    obtain ⟨l, C, hC, h⟩ := h1.norm_iteratedFDeriv_le_uniform n
    --> l : ℕ;  C : ℝ;  hC : 0 ≤ C
    --> h : ∀ N ≤ n, ∀ (x : Space), ‖iteratedFDeriv ℝ N (fun x => -t⁻¹ * ‖x‖ ^ 2) x‖ ≤ C * (1 + ‖x‖) ^ l
    refine ⟨n.factorial * (C + 1) ^ n * exp (t * (k + n * l) ^ 2), fun x => ?_⟩
    --> x : Space  ⊢ … ≤ ↑n.factorial * (C + 1) ^ n * rexp (t * (↑k + ↑n * ↑l) ^ 2)
    have e1 : 1 ≤ exp ‖x‖ ^ l := one_le_pow₀ (one_le_exp (norm_nonneg _))
    have e2 := add_one_le_exp ‖x‖
    --> e2 : ‖x‖ + 1 ≤ rexp ‖x‖
    have := norm_iteratedFDeriv_comp_le (n := n) contDiff_exp h1.1 (mod_cast le_top) x
      (C := exp (-t⁻¹ * ‖x‖ ^ 2)) (D := (C + 1) * exp ‖x‖ ^ l)
      (fun i _ => by simp [norm_iteratedFDeriv_eq_norm_iteratedDeriv, iteratedDeriv_eq_iterate, iter_deriv_exp])
      (fun i h1 hi => (h i hi x).trans (le_trans (by gcongr <;> linarith) (le_self_pow₀ (by nlinarith) (by omega))))
    --> this : ‖iteratedFDeriv ℝ n (rexp ∘ fun x => -t⁻¹ * ‖x‖ ^ 2) x‖ ≤ ↑n.factorial * rexp (-t⁻¹ * ‖x‖ ^ 2) * ((C + 1) * rexp ‖x‖ ^ l) ^ n
    calc _ ≤ exp ‖x‖ ^ k * (n.factorial * exp (-t⁻¹ * ‖x‖ ^ 2) * ((C + 1) * exp ‖x‖ ^ l) ^ n) := by gcongr; /-> ⊢ ‖x‖ ≤ rexp ‖x‖ -/ linarith
      _ = n.factorial * (C + 1) ^ n * exp ((k + n * l : ℕ) * ‖x‖ + -t⁻¹ * ‖x‖ ^ 2) := by
        rw [exp_add, exp_nat_mul, mul_pow]; /-> ⊢ rexp ‖x‖ ^ k * (… * ((C + 1) ^ n * (rexp ‖x‖ ^ l) ^ n)) = ↑n.factorial * (C + 1) ^ n * (rexp ‖x‖ ^ (k + n * l) * rexp (-t⁻¹ * ‖x‖ ^ 2)) -/ ring
      _ ≤ _ := by
        gcongr; push_cast; field_simp
        --> ⊢ ‖x‖ * ((↑k + ↑n * ↑l) * t + -‖x‖) ≤ (↑k + ↑n * ↑l) ^ 2 * t ^ 2
        nlinarith [sq_nonneg (t * (k + n * l) - ‖x‖), sq_nonneg (t * (k + n * l)), sq_nonneg ‖x‖]⟩
  refine ⟨(π * t * √(π * t))⁻¹ • SchwartzMap.compSubConstCLM ℝ z g, fun x => ?_⟩
  --> x : Space  ⊢ ((π * t * √(π * t))⁻¹ • (SchwartzMap.compSubConstCLM ℝ z) g) x = hk t (‖x - z‖ ^ 2)
  show _ * exp (-t⁻¹ * ‖x - z‖ ^ 2) = _
  --> ⊢ (π * t * √(π * t))⁻¹ * rexp (-t⁻¹ * ‖x - z‖ ^ 2) = hk t (‖x - z‖ ^ 2)
  unfold hk; rw [inv_mul_eq_div]; congr 2; /-> ⊢ -t⁻¹ * ‖x - z‖ ^ 2 = -‖x - z‖ ^ 2 / t -/ ring
def ng (t : ℝ) (z : Space) : F := if h : 0 < t then (ex_schw h z).choose else 0
lemma ng_apply {t} (h : 0 < t) (z x) : ng t z x = hk t (‖x - z‖ ^ 2) := by
  rw [ng, dif_pos h, (ex_schw h z).choose_spec]
attribute [irreducible] ng
lemma nsq (x : Space) : ‖x‖ ^ 2 = x 0 ^ 2 + x 1 ^ 2 + x 2 ^ 2 := by
  simp [EuclideanSpace.norm_sq_eq, Fin.sum_univ_three]
lemma I1_ng {t} (h : 0 < t) (z) : I1 (ng t z) = 1 := by
  simp only [I1_apply, ng_apply h]
  --> ⊢ ∫ (x : Space), hk t (‖x - z‖ ^ 2) = 1
  rw [integral_sub_right_eq_self (fun x : Space => hk t (‖x‖ ^ 2))]
  --> ⊢ ∫ (x : Space), hk t (‖x‖ ^ 2) ∂volume = 1
  have := GaussianFourier.integral_rexp_neg_mul_sq_norm (V := Space) (inv_pos.2 h)
  --> this : ∫ (v : Space), rexp (-t⁻¹ * ‖v‖ ^ 2) = (π / t⁻¹) ^ (↑(Module.finrank ℝ Space) / 2)
  simp only [hk, integral_div, show ∀ d, -d / t = -t⁻¹ * d from fun d => by ring, this]
  --> ⊢ (π / t⁻¹) ^ (↑(Module.finrank ℝ Space) / 2) / (π * t * √(π * t)) = 1
  rw [div_eq_one_iff_eq (by positivity), sqrt_eq_rpow, ← rpow_one_add' (by positivity)] <;> norm_num
lemma pm_ng {t s} (ht : 0 < t) (hs : 0 < s) (z y) : pm (ng t z) (ng s y) =
    hk (t + s) (‖z - y‖ ^ 2) • ng (t * s / (t + s)) ((t + s)⁻¹ • (s • z + t • y)) := by
  ext x
  --> x : Space
  --> ⊢ ((pm (ng t z)) (ng s y)) x = (hk (t + s) (‖z - y‖ ^ 2) • ng (t * s / (t + s)) ((t + s)⁻¹ • (s • z + t • y))) x
  have h : 0 < t * s / (t + s) := by positivity
  simp only [pm_apply, smul_apply, ng_apply ht, ng_apply hs, ng_apply h, smul_eq_mul, hk]
  --> ⊢ rexp (-‖x - z‖ ^ 2 / t) / (π * t * √(π * t)) * (rexp (-‖x - y‖ ^ 2 / s) / (π * s * √(π * s))) = rexp (-‖z - y‖ ^ 2 / (t + s)) / (π * (t + s) * √(π * (t + s))) * (rexp (-‖x - (t + s)⁻¹ • (s • z + t • y)‖ ^ 2 / (t * s / (t + s))) / (π * (t * s / (t + s)) * √(π * (t * s / (t + s)))))
  rw [div_mul_div_comm, div_mul_div_comm, ← exp_add, ← exp_add]
  --> ⊢ rexp (-‖x - z‖ ^ 2 / t + -‖x - y‖ ^ 2 / s) / (π * t * √(π * t) * (π * s * √(π * s))) = rexp (-‖z - y‖ ^ 2 / (t + s) + … / (t * s / (t + s))) / (π * (t + s) * √(π * (t + s)) * …)
  congr 1
  --> ⊢ rexp (-‖x - z‖ ^ 2 / t + -‖x - y‖ ^ 2 / s) = rexp (-‖z - y‖ ^ 2 / (t + s) + -‖x - (t + s)⁻¹ • (s • z + t • y)‖ ^ 2 / (t * s / (t + s)))
  · congr 1; simp [nsq]; field_simp; ring
  --> ⊢ π * t * √(π * t) * (π * s * √(π * s)) = π * (t + s) * √(π * (t + s)) * …
  · rw [mul_mul_mul_comm, mul_mul_mul_comm (π * (t + s)), ← sqrt_mul (by positivity), ← sqrt_mul (by positivity),
      show π * (t + s) * (π * (t * s / (t + s))) = π * t * (π * s) by field_simp]
lemma ip_ng {t s} (ht : 0 < t) (hs : 0 < s) (z y) : ip (ng t z) (ng s y) = hk (t + s) (‖z - y‖ ^ 2) := by
  rw [ip_eq, pm_ng ht hs, map_smul, I1_ng (by positivity)]; /-> ⊢ hk (t + s) (‖z - y‖ ^ 2) • 1 = hk (t + s) (‖z - y‖ ^ 2) -/ simp
lemma hasD_nsq (x z : Space) (k) : HasDerivAt (fun s : ℝ => ‖x + s • ek k - z‖ ^ 2) (2 * (x k - z k)) 0 := by
  have := ((((hasDerivAt_id (0:ℝ)).smul_const (ek k)).const_add x).sub_const z).norm_sq
  simpa [ek, EuclideanSpace.inner_single_right] using this
lemma hasD_F (u : F) (x k) : HasLineDerivAt ℝ u (D k u x) x (ek k) := by
  rw [D_apply]; /-> ⊢ HasLineDerivAt ℝ (⇑u) ((fderiv ℝ (⇑u) x) (ek k)) x (ek k) -/ exact (u.hasFDerivAt x).hasLineDerivAt _
lemma D_ng {t} (ht : 0 < t) (z x k) : D k (ng t z) x = -2 * (x k - z k) / t * ng t z x := by
  refine HasDerivAt.unique (hasD_F _ x k) ?_
  --> ⊢ HasDerivAt (fun t_1 => (ng t z) (x + t_1 • ek k)) (-2 * (x.ofLp k - z.ofLp k) / t * (ng t z) x) 0
  simp only [ng_apply ht, hk]
  --> ⊢ HasDerivAt (fun t_1 => rexp (-‖x + t_1 • ek k - z‖ ^ 2 / t) / (π * t * √(π * t))) (-2 * (x.ofLp k - z.ofLp k) / t * (rexp (-‖x - z‖ ^ 2 / t) / (π * t * √(π * t)))) 0
  refine (((hasD_nsq x z k).neg.div_const t).exp.div_const _).congr_deriv ?_
  --> ⊢ rexp ((-fun s => ‖x + s • ek k - z‖ ^ 2) 0 / t) * (-(2 * (x.ofLp k - z.ofLp k)) / t) / (π * t * √(π * t)) = -2 * (x.ofLp k - z.ofLp k) / t * …
  simp; /-> ⊢ rexp (-‖x - z‖ ^ 2 / t) * (-(2 * (x.ofLp k - z.ofLp k)) / t) / (π * t * √(π * t)) = -(2 * (x.ofLp k - z.ofLp k)) / t * … -/ ring
lemma ip_Dng {t s} (ht : 0 < t) (hs : 0 < s) (z y k) :
    ip (D k (ng t z)) (ng s y) = 2 * (z k - y k) / (t + s) * hk (t + s) (‖z - y‖ ^ 2) := by
  have : t • pm (D k (ng t z)) (ng s y) - s • pm (ng t z) (D k (ng s y)) = (2 * (z k - y k)) • pm (ng t z) (ng s y) := by
    ext x; simp [D_ng ht, D_ng hs]; field_simp; /-> x : Space  ⊢ (ng t z) x * (ng s y) x * (-(x.ofLp k - z.ofLp k) - -(x.ofLp k - y.ofLp k)) = (ng t z) x * (ng s y) x * (z.ofLp k - y.ofLp k) -/ ring
  have := congrArg I1 this
  --> this : I1 (t • (pm ((D k) (ng t z))) (ng s y) - s • (pm (ng t z)) ((D k) (ng s y))) = I1 ((2 * (z.ofLp k - y.ofLp k)) • (pm (ng t z)) (ng s y))
  simp only [map_sub, map_smul, ← ip_eq, ip_D, ip_ng ht hs, smul_eq_mul] at this
  --> this : t * (ip ((D k) (ng t z))) (ng s y) - s * -(ip ((D k) (ng t z))) (ng s y) = 2 * (z.ofLp k - y.ofLp k) * hk (t + s) (‖z - y‖ ^ 2)
  field_simp; /-> ⊢ (ip ((D k) (ng t z))) (ng s y) * (t + s) = 2 * (z.ofLp k - y.ofLp k) * hk (t + s) (‖z - y‖ ^ 2) -/ linarith
lemma DD_ng {t} (ht : 0 < t) (z x k l) : D k (D l (ng t z)) x =
    (4 * (x k - z k) * (x l - z l) / t ^ 2 - 2 * (if l = k then 1 else 0) / t) * ng t z x := by
  refine HasDerivAt.unique (hasD_F _ x k) ?_
  --> ⊢ HasDerivAt (fun t_1 => ((D l) (ng t z)) (x + t_1 • ek k)) (… * (ng t z) x) 0
  simp only [D_ng ht]
  --> ⊢ HasDerivAt (fun t_1 => -2 * ((x + t_1 • ek k).ofLp l - z.ofLp l) / t * (ng t z) (x + t_1 • ek k)) … 0
  have h : HasDerivAt (fun s : ℝ => (x + s • ek k) l) (ek k l) 0 := by
    simpa using (hasDerivAt_id (0:ℝ)).mul_const (ek k l)
  refine ((((h.sub_const _).const_mul _).div_const t).mul (hasD_F (ng t z) x k)).congr_deriv ?_
  --> ⊢ -2 * (ek k).ofLp l / t * (ng t z) (x + 0 • ek k) + -2 * ((x + 0 • ek k).ofLp l - z.ofLp l) / t * ((D k) (ng t z)) x = … * (ng t z) x
  simp [D_ng ht, ek]; /-> ⊢ (if l = k then -2 else 0) / t * (ng t z) x + -(2 * (x.ofLp l - z.ofLp l)) / t * (-(2 * (x.ofLp k - z.ofLp k)) / t * (ng t z) x) = (… - (if l = k then 2 else 0) / t) * (ng t z) x -/ split_ifs <;> ring
lemma ip_DDng {t s} (ht : 0 < t) (hs : 0 < s) (z y k l) : ip (D k (ng t z)) (D l (ng s y)) =
    (2 * (if l = k then 1 else 0) / (t + s) - 4 * (z k - y k) * (z l - y l) / (t + s) ^ 2) * hk (t + s) (‖z - y‖ ^ 2) := by
  have : t • pm (D k (ng t z)) (D l (ng s y)) - s • pm (ng t z) (D k (D l (ng s y))) =
      (2 * (z k - y k)) • pm (ng t z) (D l (ng s y)) + (2 * (if l = k then 1 else 0) : ℝ) • pm (ng t z) (ng s y) := by
    ext x; simp only [sub_apply, add_apply, smul_apply, pm_apply, D_ng ht, D_ng hs, DD_ng hs, smul_eq_mul]; field_simp; /-> x : Space  ⊢ (ng t z) x * (ng s y) x * (2 ^ 2 * (x.ofLp k - z.ofLp k) * (x.ofLp l - y.ofLp l) - ((x.ofLp l - y.ofLp l) * 4 * (x.ofLp k - y.ofLp k) - 2 * s * if l = k then 1 else 0)) = 2 * (ng t z) x * (ng s y) x * (-(2 * (x.ofLp l - y.ofLp l) * (z.ofLp k - y.ofLp k)) + s * if l = k then 1 else 0) -/ ring
  have := congrArg I1 this
  --> this : I1 (… - …) = I1 (… + …)
  simp only [map_sub, map_add, map_smul, ← ip_eq, ip_D _ (ng t z), ip_ng ht hs, ip_Dng ht hs, smul_eq_mul] at this
  --> this : t * (ip ((D k) (ng t z))) ((D l) (ng s y)) - s * -(ip ((D k) (ng t z))) ((D l) (ng s y)) = 2 * (z.ofLp k - y.ofLp k) * -(2 * (z.ofLp l - y.ofLp l) / (t + s) * hk (t + s) (‖z - y‖ ^ 2)) + (2 * if l = k then 1 else 0) * hk (t + s) (‖z - y‖ ^ 2)
  field_simp at this ⊢; /-> this : … * (t - -s) * (t + s) = 2 * hk (t + s) (‖z - y‖ ^ 2) * (-(2 * (z.ofLp k - y.ofLp k) * (z.ofLp l - y.ofLp l)) + (t + s) * if l = k then 1 else 0)  ⊢ … * (t + s) ^ 2 = hk (t + s) (‖z - y‖ ^ 2) * ((2 * (t + s) * if l = k then 1 else 0) - (z.ofLp k - y.ofLp k) * (z.ofLp l - y.ofLp l) * 4) -/ linarith

def Jn (n : ℕ) (t d : ℝ) : ℝ := 2 / (π * √(π * t) * t ^ n) * ∫ u in (0:ℝ)..1, u ^ (2 * n) * exp (-(d / t) * u ^ 2)
lemma Jn_eq (n : ℕ) {t} (ht : 0 < t) (d) : IntegrableOn (fun s => hk (s + t) d / (s + t) ^ n) (Set.Ioi 0) ∧
    ∫ s in Set.Ioi 0, hk (s + t) d / (s + t) ^ n = Jn n t d := by
  have hc : Continuous fun u : ℝ => u ^ (2 * n) * exp (-(d / t) * u ^ 2) := by fun_prop
  let P := fun v => -(2 / (π * √(π * t) * t ^ n)) * ∫ u in (0:ℝ)..v, u ^ (2 * n) * exp (-(d / t) * u ^ 2)
  have hP := fun v => ((hc.integral_hasStrictDerivAt 0 v).hasDerivAt).const_mul (-(2 / (π * √(π * t) * t ^ n)))
  --> hP : ∀ (v : ℝ), HasDerivAt (fun y => -(2 / (π * √(π * t) * t ^ n)) * ∫ (x : ℝ) in 0..y, x ^ (2 * n) * rexp (-(d / t) * x ^ 2)) (-(2 / (π * √(π * t) * t ^ n)) * (v ^ (2 * n) * rexp (-(d / t) * v ^ 2))) v
  have h1 : ∀ s ∈ Set.Ici 0, HasDerivAt (fun s => P (√t / √(s + t))) (hk (s + t) d / (s + t) ^ n) s := fun s (hs : 0 ≤ s) => by
    --> s : ℝ;  hs : 0 ≤ s  ⊢ HasDerivAt (fun s => P (√t / √(s + t))) (hk (s + t) d / (s + t) ^ n) s
    have h0 : 0 < s + t := by positivity
    refine ((hP _).comp s ((hasDerivAt_const s √t).div (((hasDerivAt_id' s).add_const t).sqrt h0.ne') (by positivity))).congr_deriv ?_
    --> ⊢ -(2 / (π * √(π * t) * t ^ n)) * (((fun x => √t) / fun y => √(y + t)) s ^ (2 * n) * rexp (-(d / t) * ((fun x => √t) / fun y => √(y + t)) s ^ 2)) * ((0 * √(s + t) - √t * (1 / (2 * √(s + t)))) / √(s + t) ^ 2) = hk (s + t) d / (s + t) ^ n
    simp only [Pi.div_apply, pow_mul, div_pow, sq_sqrt ht.le, sq_sqrt h0.le, hk, sqrt_mul pi_pos.le]
    --> ⊢ -(2 / (π * (√π * √t) * t ^ n)) * (t ^ n / (s + t) ^ n * rexp (-(d / t) * (t / (s + t)))) * (… / (s + t)) = rexp (-d / (s + t)) / (π * (s + t) * (√π * √(s + t))) / (s + t) ^ n
    rw [show -(d / t) * (t / (s + t)) = -d / (s + t) by field_simp]
    --> ⊢ -(2 / (π * (√π * √t) * t ^ n)) * (t ^ n / (s + t) ^ n * rexp (-d / (s + t))) * … = …
    field_simp; /-> ⊢ -(2 * 0 * √(s + t) ^ 2 - √t) = √t -/ ring
  have h2 : ∀ s ∈ Set.Ioi 0, 0 ≤ hk (s + t) d / (s + t) ^ n := fun s (hs : 0 < s) => by unfold hk; /-> s : ℝ;  hs : 0 < s  ⊢ 0 ≤ rexp (-d / (s + t)) / (π * (s + t) * √(π * (s + t))) / (s + t) ^ n -/ positivity
  have h3 : Tendsto (fun s => P (√t / √(s + t))) atTop (𝓝 (P 0)) :=
    (hP 0).continuousAt.tendsto.comp (tendsto_const_nhds.div_atTop (tendsto_sqrt_atTop.comp (tendsto_atTop_add_const_right _ _ tendsto_id)))
  refine ⟨integrableOn_Ioi_deriv_of_nonneg' h1 h2 h3, ?_⟩
  --> ⊢ ∫ (s : ℝ) in Set.Ioi 0, hk (s + t) d / (s + t) ^ n = Jn n t d
  rw [integral_Ioi_of_hasDerivAt_of_nonneg' h1 h2 h3]
  --> ⊢ P 0 - P (√t / √(0 + t)) = Jn n t d
  simp [P, Jn, div_self (sqrt_pos.2 ht).ne']
lemma J0_eq {t} (ht : 0 < t) (d) : ∫ s in Set.Ioi 0, hk (s + t) d = Jn 0 t d := by simpa using (Jn_eq 0 ht d).2
lemma int_hk {r : ℝ} (hr : 0 < r) : ∫ s in Set.Ioi 0, π * hk s (r ^ 2) = 1 / r := by
  rw [← integral_comp_rpow_Ioi _ (p := -2) (by norm_num),
    setIntegral_congr_fun measurableSet_Ioi (g := fun x => 2 / √π * exp (-r ^ 2 * x ^ 2)), integral_const_mul, integral_gaussian_Ioi]
  · rw [sqrt_div pi_pos.le, sqrt_sq hr.le]; field_simp
  · intro x (hx : 0 < x)
    norm_num [hk, rpow_neg hx.le, sqrt_mul pi_pos.le, sqrt_sq hx.le]
    field_simp
lemma mix {α} [MeasurableSpace α] {μ : Measure α} [SFinite μ] (k : α → ℝ → ℝ) (w f : α → ℝ)
    (hm : Measurable (Function.uncurry k)) (hf : Measurable f) (h0 : ∀ x, ∀ s > 0, 0 ≤ k x s)
    (hw : ∀ᵐ x ∂μ, w x ≠ 0 ∧ ∫ s in Set.Ioi 0, k x s = w x) (hi : Integrable (fun x => w x * f x) μ) :
    ∫ x, w x * f x ∂μ = ∫ s in Set.Ioi 0, ∫ x, k x s * f x ∂μ := by
  rw [← integral_integral_swap]
  --> ⊢ ∫ (x : α), w x * f x ∂μ = ∫ (x : α), ∫ (y : ℝ) in Set.Ioi 0, k x y * f x ∂μ
  · exact integral_congr_ae (hw.mono fun x h => by simp [integral_mul_const, h.2])
  --> ⊢ Integrable (Function.uncurry fun x s => k x s * f x) (μ.prod (volume.restrict (Set.Ioi 0)))
  refine (integrable_prod_iff (hm.mul (hf.comp measurable_fst)).aestronglyMeasurable).2
    ⟨hw.mono fun x h => (Integrable.of_integral_ne_zero (h.2 ▸ h.1)).mul_const (f x), hi.norm.congr (hw.mono fun x h => ?_)⟩
  --> x : α;  h : w x ≠ 0 ∧ ∫ (s : ℝ) in Set.Ioi 0, k x s = w x
  --> ⊢ (fun a => ‖w a * f a‖) x = (fun x => ∫ (y : ℝ) in Set.Ioi 0, ‖(Function.uncurry k * f ∘ Prod.fst) (x, y)‖ ∂volume) x
  simp [integral_mul_const, ← h.2]
  --> ⊢ |∫ (s : ℝ) in Set.Ioi 0, k x s| = ∫ (a : ℝ) in Set.Ioi 0, |k x a| ∂volume ∨ f x = 0
  left
  --> ⊢ |∫ (s : ℝ) in Set.Ioi 0, k x s| = ∫ (a : ℝ) in Set.Ioi 0, |k x a| ∂volume
  rw [abs_of_nonneg (setIntegral_nonneg measurableSet_Ioi (h0 x))]
  --> ⊢ ∫ (x_1 : ℝ) in Set.Ioi 0, k x x_1 ∂volume = ∫ (a : ℝ) in Set.Ioi 0, |k x a| ∂volume
  exact setIntegral_congr_fun measurableSet_Ioi fun s hs => (abs_of_nonneg (h0 x s hs)).symm
lemma N1_ng {t} (ht : 0 < t) (R z) : N1 R (ng t z) = π * Jn 0 t (‖R - z‖ ^ 2) := by
  rw [N1_apply, mix (fun x s => π * hk s (‖x - R‖ ^ 2)) _ _ (by unfold hk; fun_prop) (by fun_prop)
    (fun x s hs => by unfold hk; positivity) _ (adm_inv.int1 R _), ← J0_eq ht, ← integral_const_mul]
  --> ⊢ ∫ (s : ℝ) in Set.Ioi 0, ∫ (x : Space), π * hk s (‖x - R‖ ^ 2) * (ng t z) x = ∫ (a : ℝ) in Set.Ioi 0, π * hk (a + t) (‖R - z‖ ^ 2)
  · refine setIntegral_congr_fun measurableSet_Ioi fun s (hs : 0 < s) => ?_
    --> s : ℝ;  hs : 0 < s
    --> ⊢ ∫ (x : Space), π * hk s (‖x - R‖ ^ 2) * (ng t z) x = π * hk (s + t) (‖R - z‖ ^ 2)
    simp only [mul_assoc, integral_const_mul, ← ip_ng hs ht, ip_apply, ng_apply hs]
  --> ⊢ ∀ᵐ (x : Space), 1 / ‖x - R‖ ≠ 0 ∧ ∫ (s : ℝ) in Set.Ioi 0, π * hk s (‖x - R‖ ^ 2) = 1 / ‖x - R‖
  · filter_upwards [Measure.ae_ne volume R] with x hx
    --> x : Space;  hx : x ≠ R
    have := norm_sub_pos_iff.2 hx
    --> this : 0 < ‖x - R‖
    exact ⟨by positivity, int_hk this⟩
lemma adm_F (u : F) : Adm u := adm_bd (by fun_prop) _ (F_bd u).choose_spec.2
def KG (r : ℝ) := K2 (adm_F (ng r 0))
def KC := K2 adm_inv
lemma KG_iter {r} (hr : 0 < r) (u v : F) : KG r u v = ∫ y, ip (ng r y) u * v y := by
  simp only [KG, K2_iter, ip_apply, ng_apply hr, sub_zero]
lemma KG_ng {r t s} (hr : 0 < r) (ht : 0 < t) (hs : 0 < s) (z y) :
    KG r (ng t z) (ng s y) = hk (r + (t + s)) (‖z - y‖ ^ 2) := by
  rw [KG_iter hr, ← add_assoc, ← ip_ng (add_pos hr ht) hs, ip_apply]
  --> ⊢ ∫ (y_1 : Space), (ip (ng r y_1)) (ng t z) * (ng s y) y_1 = ∫ (x : Space), (ng (r + t) z) x * (ng s y) x
  simp only [ip_ng hr ht, ng_apply (add_pos hr ht)]
lemma ae_offdiag : ∀ᵐ p : Space × Space ∂volume.prod volume, 0 < ‖p.1 - p.2‖ := by
  rw [Measure.ae_prod_iff_ae_ae (measurableSet_lt (by fun_prop) (by fun_prop))]
  exact .of_forall fun x => (Measure.ae_ne volume x).mono fun y h => norm_sub_pos_iff.2 h.symm
lemma KC_ng {t s} (ht : 0 < t) (hs : 0 < s) (z y) : KC (ng t z) (ng s y) = π * Jn 0 (t + s) (‖z - y‖ ^ 2) := by
  rw [KC, K2_apply, mix (fun (p : Space × Space) s => π * hk s (‖p.1 - p.2‖ ^ 2)) _ _ (by unfold hk; fun_prop) (by fun_prop)
    (fun x s hs => by unfold hk; positivity) _ (adm_inv.int2 _ _), ← J0_eq (add_pos ht hs), ← integral_const_mul]
  --> ⊢ ∫ (s_1 : ℝ) in Set.Ioi 0, ∫ (x : Space × Space), π * hk s_1 (‖x.1 - x.2‖ ^ 2) * ((ng t z) x.1 * (ng s y) x.2) ∂volume.prod volume = ∫ (a : ℝ) in Set.Ioi 0, π * hk (a + (t + s)) (‖z - y‖ ^ 2)
  · refine setIntegral_congr_fun measurableSet_Ioi fun r (hr : 0 < r) => ?_
    --> r : ℝ;  hr : 0 < r
    --> ⊢ ∫ (x : Space × Space), π * hk r (‖x.1 - x.2‖ ^ 2) * ((ng t z) x.1 * (ng s y) x.2) ∂volume.prod volume = π * hk (r + (t + s)) (‖z - y‖ ^ 2)
    simp only [mul_assoc, integral_const_mul, ← KG_ng hr ht hs, KG, K2_apply, ng_apply hr, sub_zero]
  --> ⊢ ∀ᵐ (x : Space × Space) ∂volume.prod volume, 1 / ‖x.1 - x.2‖ ≠ 0 ∧ ∫ (s : ℝ) in Set.Ioi 0, π * hk s (‖x.1 - x.2‖ ^ 2) = 1 / ‖x.1 - x.2‖
  · filter_upwards [ae_offdiag] with x hx
    --> x : Space × Space;  hx : 0 < ‖x.1 - x.2‖
    exact ⟨by positivity, int_hk hx⟩

open scoped FourierTransform in
def ft : F →ₗ[ℝ] SchwartzMap Space ℂ :=
  ((SchwartzMap.fourierTransformCLM ℝ).comp (SchwartzMap.postcompCLM Complex.ofRealCLM)).toLinearMap
open scoped FourierTransform in
lemma ft_eq (u : F) : ft u = 𝓕 (SchwartzMap.postcompCLM Complex.ofRealCLM u) := rfl
def fp (u v : F) : F := SchwartzMap.pairing (𝕜 := ℝ) (innerSL ℝ : ℂ →L[ℝ] ℂ →L[ℝ] ℝ) (ft u) (ft v)
lemma fp_apply (u v : F) (x) : fp u v x = inner ℝ (ft u x) (ft v x) := rfl
lemma planch (u v : F) : ∫ x, fp u v x = ip u v := by
  have := SchwartzMap.integral_inner_fourier_fourier (SchwartzMap.postcompCLM Complex.ofRealCLM u) (SchwartzMap.postcompCLM Complex.ofRealCLM v)
  --> this : ∫ (ξ : Space), inner ℂ ((FourierTransform.fourier ((SchwartzMap.postcompCLM Complex.ofRealCLM) u)) ξ) ((FourierTransform.fourier ((SchwartzMap.postcompCLM Complex.ofRealCLM) v)) ξ) = ∫ (x : Space), inner ℂ (((SchwartzMap.postcompCLM Complex.ofRealCLM) u) x) (((SchwartzMap.postcompCLM Complex.ofRealCLM) v) x)
  rw [← ft_eq, ← ft_eq] at this
  --> this : ∫ (ξ : Space), inner ℂ ((ft u) ξ) ((ft v) ξ) = …
  have hi : Integrable fun x => inner ℂ (ft u x) (ft v x) := by
    simpa using (ft v).integrable.mul_bdd (g := fun x => starRingEnd ℂ (ft u x)) (by fun_prop)
      (.of_forall fun x => (Complex.norm_conj _).le.trans ((ft u).norm_le_seminorm ℝ x))
  have h := integral_re hi
  --> h : ∫ (x : Space), RCLike.re (inner ℂ ((ft u) x) ((ft v) x)) = RCLike.re (∫ (x : Space), inner ℂ ((ft u) x) ((ft v) x))
  rw [this] at h
  --> h : … = RCLike.re (∫ (x : Space), inner ℂ (((SchwartzMap.postcompCLM Complex.ofRealCLM) u) x) (((SchwartzMap.postcompCLM Complex.ofRealCLM) v) x))
  simp only [fp_apply, ip_apply]
  --> ⊢ ∫ (x : Space), inner ℝ ((ft u) x) ((ft v) x) = ∫ (x : Space), u x * v x
  refine h.trans ?_
  --> ⊢ RCLike.re (∫ (x : Space), inner ℂ (((SchwartzMap.postcompCLM Complex.ofRealCLM) u) x) (((SchwartzMap.postcompCLM Complex.ofRealCLM) v) x)) = ∫ (x : Space), u x * v x
  simp [← Complex.ofReal_mul, integral_complex_ofReal, mul_comm]
lemma ft_D (u : F) (k x) : ft (D k u) x = 2 * π * Complex.I * x k * ft u x := by
  have : SchwartzMap.postcompCLM Complex.ofRealCLM (D k u) = LineDeriv.lineDerivOp (ek k) (SchwartzMap.postcompCLM Complex.ofRealCLM u) := by
    ext x; rw [SchwartzMap.lineDerivOp_apply]
    --> ⊢ (… ((D k) u)) x = lineDeriv ℝ (⇑…) x (ek k)
    exact (HasDerivAt.ofReal_comp (hasD_F u x k)).deriv.symm
  rw [ft_eq, this, SchwartzMap.fourier_lineDerivOp_eq, ← ft_eq, smul_apply, SchwartzMap.smulLeftCLM_apply_apply (by fun_prop)]
  --> ⊢ (2 * ↑π * Complex.I) • inner ℝ x (ek k) • (ft u) x = 2 * ↑π * Complex.I * ↑(x.ofLp k) * (ft u) x
  simp [ek, EuclideanSpace.inner_single_right]; /-> ⊢ 2 * ↑π * Complex.I * (↑(x.ofLp k) * (ft u) x) = 2 * ↑π * Complex.I * ↑(x.ofLp k) * (ft u) x -/ ring
open scoped FourierTransform in
lemma ft_ng {t} (ht : 0 < t) (z x) : ft (ng t z) x = Complex.exp (-π ^ 2 * t * ‖x‖ ^ 2 - 2 * π * Complex.I * inner ℝ z x) := by
  rw [ft_eq, SchwartzMap.fourier_coe, Real.fourier_eq', ← integral_add_right_eq_self _ z]
  --> ⊢ ∫ (x_1 : Space), Complex.exp (↑(-2 * π * inner ℝ (x_1 + z) x) * Complex.I) • ((SchwartzMap.postcompCLM Complex.ofRealCLM) (ng t z)) (x_1 + z) ∂volume = …
  have := GaussianFourier.integral_cexp_neg_mul_sq_norm_add (b := (t⁻¹ : ℝ)) (by simpa using ht) (-2 * π * Complex.I) x
  --> this : ∫ (v : Space), Complex.exp (-↑t⁻¹ * ↑‖v‖ ^ 2 + -2 * ↑π * Complex.I * ↑(inner ℝ x v)) = (↑π / ↑t⁻¹) ^ (↑(Module.finrank ℝ Space) / 2) * Complex.exp ((-2 * ↑π * Complex.I) ^ 2 * ↑‖x‖ ^ 2 / (4 * ↑t⁻¹))
  have h2 : ((π : ℂ) / (t⁻¹ : ℝ)) ^ (Module.finrank ℝ Space / 2 : ℂ) = (π * t * √(π * t) : ℝ) := by
    rw [sqrt_eq_rpow, ← rpow_one_add' (by positivity), Complex.ofReal_cpow (by positivity)] <;> norm_num
  have h3 : ((π * t * √(π * t) : ℝ) : ℂ) ≠ 0 := by norm_cast; /-> ⊢ ¬π * t * √(π * t) = 0 -/ positivity
  rw [h2] at this
  --> this : … = ↑(π * t * √(π * t)) * …
  calc _ = ∫ v : Space, Complex.exp (-(t⁻¹ : ℝ) * ‖v‖ ^ 2 + -2 * π * Complex.I * inner ℝ x v) *
        (Complex.exp (-2 * π * Complex.I * inner ℝ z x) / (π * t * √(π * t) : ℝ)) := by
        congr 1; ext v
        --> v : Space  ⊢ Complex.exp (↑(-2 * π * inner ℝ (v + z) x) * Complex.I) • … (v + z) = …
        simp only [SchwartzMap.postcompCLM_apply, Complex.ofRealCLM_apply, ng_apply ht, hk, Complex.ofReal_div, Complex.ofReal_exp,
          smul_eq_mul, ← mul_div_assoc, ← Complex.exp_add, add_sub_cancel_right, inner_add_left, real_inner_comm v x]
        --> ⊢ Complex.exp (↑(-2 * π * (inner ℝ v x + inner ℝ z x)) * Complex.I + ↑(-‖v‖ ^ 2) / ↑t) / ↑(π * t * √(π * t)) = Complex.exp (-↑t⁻¹ * ↑‖v‖ ^ 2 + -2 * ↑π * Complex.I * ↑(inner ℝ v x) + -2 * ↑π * Complex.I * ↑(inner ℝ z x)) / ↑(π * t * √(π * t))
        congr 2; push_cast; /-> ⊢ -2 * ↑π * (↑(inner ℝ v x) + ↑(inner ℝ z x)) * Complex.I + -↑‖v‖ ^ 2 / ↑t = -(↑t)⁻¹ * ↑‖v‖ ^ 2 + … + … -/ ring
    _ = _ := by
      rw [integral_mul_const, this, ← mul_div_assoc, mul_assoc, mul_div_cancel_left₀ _ h3, ← Complex.exp_add]
      --> ⊢ Complex.exp ((-2 * ↑π * Complex.I) ^ 2 * ↑‖x‖ ^ 2 / (4 * ↑t⁻¹) + -2 * ↑π * Complex.I * ↑(inner ℝ z x)) = …
      congr 1; simp [mul_pow]; field_simp; /-> ⊢ 2 * (-(2 * ↑π * ↑‖x‖ ^ 2 * ↑t) + -(4 * Complex.I * ↑(inner ℝ z x))) = 4 * (-(↑π * ↑‖x‖ ^ 2 * ↑t) - 2 * Complex.I * ↑(inner ℝ z x)) -/ ring
def Cg : F →ₗ[ℝ] F →ₗ[ℝ] ℝ :=
  LinearMap.mk₂ ℝ (fun u v => (4 * π ^ 2)⁻¹ * ∫ x, 1 / ‖x - 0‖ ^ 2 * fp u v x)
    (fun a b c => by rw [← mul_add, ← integral_add (adm_inv2.int1 _ _) (adm_inv2.int1 _ _)]; /-> ⊢ (4 * π ^ 2)⁻¹ * ∫ (x : Space), 1 / ‖x - 0‖ ^ 2 * (fp (a + b) c) x = (4 * π ^ 2)⁻¹ * ∫ (a_1 : Space), 1 / ‖a_1 - 0‖ ^ 2 * (fp a c) a_1 + 1 / ‖a_1 - 0‖ ^ 2 * (fp b c) a_1 -/ simp only [fp_apply, map_add, add_apply, inner_add_left, mul_add])
    (fun a b c => by simp only [fp_apply, map_smul, smul_apply, real_inner_smul_left, mul_left_comm _ a, integral_const_mul, smul_eq_mul])
    (fun a b c => by rw [← mul_add, ← integral_add (adm_inv2.int1 _ _) (adm_inv2.int1 _ _)]; /-> ⊢ (4 * π ^ 2)⁻¹ * ∫ (x : Space), 1 / ‖x - 0‖ ^ 2 * (fp a (b + c)) x = (4 * π ^ 2)⁻¹ * ∫ (a_1 : Space), 1 / ‖a_1 - 0‖ ^ 2 * (fp a b) a_1 + 1 / ‖a_1 - 0‖ ^ 2 * (fp a c) a_1 -/ simp only [fp_apply, map_add, add_apply, inner_add_right, mul_add])
    (fun a b c => by simp only [fp_apply, map_smul, smul_apply, real_inner_smul_right, mul_left_comm _ a, integral_const_mul, smul_eq_mul])
lemma Cg_apply (u v : F) : Cg u v = (4 * π ^ 2)⁻¹ * ∫ x, 1 / ‖x - 0‖ ^ 2 * fp u v x := rfl
lemma Cg_comm (u v : F) : Cg u v = Cg v u := by simp only [Cg_apply, fp_apply, real_inner_comm]
attribute [irreducible] Cg fp ft
lemma Cg_ineq (f u : F) : 0 ≤ gr u u + 2 * ip f u + Cg f f := by
  have h1 : gr u u + 2 * ip f u = ∫ x, (∑ k, fp (D k u) (D k u) + (2:ℝ) • fp f u) x := by
    rw [← I1_apply]; /-> ⊢ (gr u) u + 2 * (ip f) u = I1 (∑ k, fp ((D k) u) ((D k) u) + 2 • fp f u) -/ simp only [map_add, map_sum, map_smul, gr_apply, ← planch, ← I1_apply, smul_eq_mul]
  rw [h1, Cg_apply, ← integral_const_mul, ← integral_add (SchwartzMap.integrable _) ((adm_inv2.int1 _ _).const_mul _)]
  --> ⊢ 0 ≤ ∫ (a : Space), (∑ k, fp ((D k) u) ((D k) u) + 2 • fp f u) a + (4 * π ^ 2)⁻¹ * (1 / ‖a - 0‖ ^ 2 * (fp f f) a)
  refine integral_nonneg_of_ae ((Measure.ae_ne volume 0).mono fun x hx => ?_)
  --> x : Space;  hx : x ≠ 0  ⊢ 0 x ≤ (fun a => …) x
  have := norm_pos_iff.2 hx
  --> this : 0 < ‖x‖
  have h : ∑ k, fp (D k u) (D k u) x = 4 * π ^ 2 * ‖x‖ ^ 2 * fp u u x := by
    simp only [fp_apply, ft_D, Complex.inner, nsq, Fin.sum_univ_three]; simp; ring
  simp only [add_apply, sum_apply, smul_apply, h, sub_zero, Pi.zero_apply, smul_eq_mul]
  --> ⊢ 0 ≤ 4 * π ^ 2 * ‖x‖ ^ 2 * (fp u u) x + 2 * (fp f u) x + (4 * π ^ 2)⁻¹ * (1 / ‖x‖ ^ 2 * (fp f f) x)
  have h := real_inner_self_nonneg (x := (4 * π ^ 2 * ‖x‖ ^ 2) • ft u x + ft f x)
  --> h : 0 ≤ inner ℝ ((4 * π ^ 2 * ‖x‖ ^ 2) • (ft u) x + (ft f) x) ((4 * π ^ 2 * ‖x‖ ^ 2) • (ft u) x + (ft f) x)
  simp only [inner_add_left, inner_add_right, real_inner_smul_left, real_inner_smul_right, real_inner_comm (ft f x)] at h
  --> h : 0 ≤ 4 * π ^ 2 * ‖x‖ ^ 2 * (4 * π ^ 2 * ‖x‖ ^ 2 * inner ℝ ((ft u) x) ((ft u) x)) + 4 * π ^ 2 * ‖x‖ ^ 2 * inner ℝ ((ft f) x) ((ft u) x) + (4 * π ^ 2 * ‖x‖ ^ 2 * inner ℝ ((ft f) x) ((ft u) x) + inner ℝ ((ft f) x) ((ft f) x))
  simp only [fp_apply]; field_simp; /-> ⊢ 0 * 4 * π ^ 2 * ‖x‖ ^ 2 ≤ 4 * π ^ 2 * ‖x‖ ^ 2 * (4 * π ^ 2 * ‖x‖ ^ 2 * inner ℝ ((ft u) x) ((ft u) x) + 2 * inner ℝ ((ft f) x) ((ft u) x)) + inner ℝ ((ft f) x) ((ft f) x) -/ linarith
lemma Cg_heat (f g : F) (h : ℝ → F) (hh : ∀ s > 0, ∀ x, ft (h s) x = exp (-(π ^ 2 * ‖x‖ ^ 2) * s) • ft f x) :
    Cg f g = (∫ s in Set.Ioi 0, ip (h s) g) / 4 := by
  rw [Cg_apply, mix (fun x s => π ^ 2 * exp (-(π ^ 2 * ‖x‖ ^ 2) * s)) _ _ (by fun_prop) (by fun_prop)
    (fun x s hs => by positivity) _ (adm_inv2.int1 _ _), setIntegral_congr_fun measurableSet_Ioi (g := fun s => π ^ 2 * ip (h s) g), integral_const_mul]
  --> ⊢ (4 * π ^ 2)⁻¹ * (π ^ 2 * ∫ (a : ℝ) in Set.Ioi 0, (ip (h a)) g ∂volume) = …
  · field_simp
  --> ⊢ Set.EqOn (fun s => ∫ (x : Space), π ^ 2 * rexp (-(π ^ 2 * ‖x‖ ^ 2) * s) * (fp f g) x) (fun s => π ^ 2 * (ip (h s)) g) (Set.Ioi 0)
  · intro s hs
    --> s : ℝ;  hs : s ∈ Set.Ioi 0  ⊢ … s = (fun s => π ^ 2 * (ip (h s)) g) s
    simp only [← planch, fp_apply, hh s hs, real_inner_smul_left, mul_assoc, integral_const_mul]
  --> ⊢ ∀ᵐ (x : Space), 1 / ‖x - 0‖ ^ 2 ≠ 0 ∧ ∫ (s : ℝ) in Set.Ioi 0, π ^ 2 * rexp (-(π ^ 2 * ‖x‖ ^ 2) * s) = 1 / ‖x - 0‖ ^ 2
  · filter_upwards [Measure.ae_ne volume 0] with x hx
    --> x : Space;  hx : x ≠ 0
    have := norm_pos_iff.2 hx
    --> this : 0 < ‖x‖
    rw [sub_zero, integral_const_mul, integral_exp_mul_Ioi (by simp; /-> ⊢ 0 < π ^ 2 * ‖x‖ ^ 2 -/ positivity)]
    --> ⊢ 1 / ‖x‖ ^ 2 ≠ 0 ∧ π ^ 2 * (-rexp (-(π ^ 2 * ‖x‖ ^ 2) * 0) / -(π ^ 2 * ‖x‖ ^ 2)) = 1 / ‖x‖ ^ 2
    exact ⟨by positivity, by simp; /-> ⊢ π ^ 2 * ((‖x‖ ^ 2)⁻¹ * (π ^ 2)⁻¹) = (‖x‖ ^ 2)⁻¹ -/ field_simp⟩
lemma ft_heat {t s} (ht : 0 < t) (hs : 0 < s) (z x) : ft (ng (s + t) z) x = exp (-(π ^ 2 * ‖x‖ ^ 2) * s) • ft (ng t z) x := by
  rw [ft_ng ht, ft_ng (add_pos hs ht), Complex.real_smul, Complex.ofReal_exp, ← Complex.exp_add]; congr 1; push_cast; /-> ⊢ -↑π ^ 2 * (↑s + ↑t) * ↑‖x‖ ^ 2 - 2 * ↑π * Complex.I * ↑(inner ℝ z x) = -(↑π ^ 2 * ↑‖x‖ ^ 2) * ↑s + (-↑π ^ 2 * ↑t * ↑‖x‖ ^ 2 - 2 * ↑π * Complex.I * ↑(inner ℝ z x)) -/ ring
lemma Cg_ng {t s} (ht : 0 < t) (hs : 0 < s) (z y) : Cg (ng t z) (ng s y) = Jn 0 (t + s) (‖z - y‖ ^ 2) / 4 := by
  rw [Cg_heat _ _ (fun r => ng (r + t) z) fun r hr => ft_heat ht hr z, ← J0_eq (add_pos ht hs)]
  --> ⊢ (∫ (s_1 : ℝ) in Set.Ioi 0, (ip (ng (s_1 + t) z)) (ng s y)) / 4 = (∫ (s_1 : ℝ) in Set.Ioi 0, hk (s_1 + (t + s)) (‖z - y‖ ^ 2)) / 4
  congr 1
  --> ⊢ ∫ (s_1 : ℝ) in Set.Ioi 0, (ip (ng (s_1 + t) z)) (ng s y) = ∫ (s_1 : ℝ) in Set.Ioi 0, hk (s_1 + (t + s)) (‖z - y‖ ^ 2)
  exact setIntegral_congr_fun measurableSet_Ioi fun r hr => by simp only [ip_ng (add_pos hr ht) hs, add_assoc]
lemma Cg_Dh {t} (ht : 0 < t) (z k g) : Cg (D k (ng t z)) g = (∫ r in Set.Ioi 0, ip (D k (ng (r + t) z)) g) / 4 :=
  Cg_heat _ _ _ fun r hr x => by rw [ft_D, ft_D, ft_heat ht hr, mul_smul_comm]
lemma Cg_Dng {t s} (ht : 0 < t) (hs : 0 < s) (z y k) :
    Cg (D k (ng t z)) (ng s y) = 2 * (z k - y k) * Jn 1 (t + s) (‖z - y‖ ^ 2) / 4 := by
  rw [Cg_Dh ht, ← (Jn_eq 1 (add_pos ht hs) _).2, ← integral_const_mul]
  --> ⊢ (∫ (r : ℝ) in Set.Ioi 0, (ip ((D k) (ng (r + t) z))) (ng s y)) / 4 = (∫ (a : ℝ) in Set.Ioi 0, 2 * (z.ofLp k - y.ofLp k) * (hk (a + (t + s)) (‖z - y‖ ^ 2) / (a + (t + s)) ^ 1)) / 4
  congr 1
  --> ⊢ ∫ (r : ℝ) in Set.Ioi 0, … = ∫ (a : ℝ) in Set.Ioi 0, …
  exact setIntegral_congr_fun measurableSet_Ioi fun r hr => by simp only [ip_Dng (add_pos hr ht) hs, add_assoc]; /-> r : ℝ;  hr : r ∈ Set.Ioi 0  ⊢ 2 * (z.ofLp k - y.ofLp k) / (r + (t + s)) * hk (r + (t + s)) (‖z - y‖ ^ 2) = 2 * (z.ofLp k - y.ofLp k) * (hk (r + (t + s)) (‖z - y‖ ^ 2) / (r + (t + s)) ^ 1) -/ ring
lemma Cg_DDng {t s} (ht : 0 < t) (hs : 0 < s) (z y k l) : Cg (D k (ng t z)) (D l (ng s y)) =
    (2 * (if l = k then 1 else 0) * Jn 1 (t + s) (‖z - y‖ ^ 2) - 4 * (z k - y k) * (z l - y l) * Jn 2 (t + s) (‖z - y‖ ^ 2)) / 4 := by
  have h := fun n => Jn_eq n (add_pos ht hs) (‖z - y‖ ^ 2)
  --> h : ∀ (n : ℕ), IntegrableOn (fun s_1 => hk (s_1 + (t + s)) (‖z - y‖ ^ 2) / (s_1 + (t + s)) ^ n) (Set.Ioi 0) volume ∧ ∫ (s_1 : ℝ) in Set.Ioi 0, hk (s_1 + (t + s)) (‖z - y‖ ^ 2) / (s_1 + (t + s)) ^ n = Jn n (t + s) (‖z - y‖ ^ 2)
  rw [Cg_Dh ht, ← (h 1).2, ← (h 2).2, ← integral_const_mul, ← integral_const_mul, ← integral_sub ((h 1).1.const_mul _) ((h 2).1.const_mul _)]
  --> ⊢ (∫ (r : ℝ) in Set.Ioi 0, (ip ((D k) (ng (r + t) z))) ((D l) (ng s y))) / 4 = (∫ (a : ℝ) in Set.Ioi 0, (2 * if l = k then 1 else 0) * (hk (a + (t + s)) (‖z - y‖ ^ 2) / (a + (t + s)) ^ 1) - … * (hk (a + (t + s)) (‖z - y‖ ^ 2) / (a + (t + s)) ^ 2)) / 4
  congr 1
  --> ⊢ ∫ (r : ℝ) in Set.Ioi 0, … = ∫ (a : ℝ) in Set.Ioi 0, …
  exact setIntegral_congr_fun measurableSet_Ioi fun r hr => by simp only [ip_DDng (add_pos hr ht) hs, add_assoc]; /-> r : ℝ;  hr : r ∈ Set.Ioi 0  ⊢ ((2 * if l = k then 1 else 0) / (r + (t + s)) - … / (r + (t + s)) ^ 2) * hk (r + (t + s)) (‖z - y‖ ^ 2) = (2 * if l = k then 1 else 0) * (hk (r + (t + s)) (‖z - y‖ ^ 2) / (r + (t + s)) ^ 1) - 4 * (z.ofLp k - y.ofLp k) * (z.ofLp l - y.ofLp l) * (hk (r + (t + s)) (‖z - y‖ ^ 2) / (r + (t + s)) ^ 2) -/ ring
end QC
end

/-! ### The inequalities of Hardy and Poincaré -/
noncomputable section
namespace QC
open MeasureTheory Real Filter Topology

lemma int_bd {w : Space → ℝ} (h : Measurable w) (C) (hb : ∀ x, |w x| ≤ C) (u : F) : Integrable fun x => w x * u x := by
  simpa using (adm_bd h C hb).int1 0 u
lemma hardy0 (u : F) (R : Space) {d : ℝ} (hd : 0 < d) : ∫ x, 1 / (‖x - R‖ ^ 2 + d) * pm u u x ≤ 4 * gr u u := by
  let f (k : Fin 3) (x : Space) := (x k - R k) / (‖x - R‖ ^ 2 + d)
  let g (x : Space) := 1 / (‖x - R‖ ^ 2 + d)
  have g0 x : 0 < g x := by positivity
  have g1 x : g x ≤ 1 / d := by unfold g; gcongr; /-> ⊢ d ≤ ‖x - R‖ ^ 2 + d -/ nlinarith
  have f1 x : ∑ k, f k x ^ 2 ≤ g x := by
    simp only [f, g, Fin.sum_univ_three]; field_simp; /-> ⊢ (x.ofLp 0 - R.ofLp 0) ^ 2 + (x.ofLp 1 - R.ofLp 1) ^ 2 + (x.ofLp 2 - R.ofLp 2) ^ 2 ≤ ‖x - R‖ ^ 2 + d -/ simp [nsq, hd.le]
  have f2 k x : f k x ^ 2 ≤ g x := (Finset.single_le_sum (f := fun k => f k x ^ 2) (fun _ _ => sq_nonneg _) (Finset.mem_univ k)).trans (f1 x)
  have i1 k := int_bd (w := f k) (by fun_prop) (1 + 1 / d) fun x => abs_le.2 ⟨by nlinarith [f2 k x, g1 x], by nlinarith [f2 k x, g1 x]⟩
  --> i1 : ∀ (k : Fin 3) (u : F), Integrable (fun x => f k x * u x) volume
  have i2 k := int_bd (w := fun x => g x - 2 * f k x ^ 2) (by fun_prop) (1 / d) fun x => abs_le.2 ⟨by nlinarith [f2 k x, g1 x], by nlinarith [f2 k x, g1 x]⟩
  --> i2 : ∀ (k : Fin 3) (u : F), Integrable (fun x => (g x - 2 * f k x ^ 2) * u x) volume
  have i3 := int_bd (w := g) (by fun_prop) (1 / d) (fun x => (abs_of_pos (g0 x)).trans_le (g1 x)) (pm u u)
  --> i3 : Integrable (fun x => g x * ((pm u) u) x) volume
  have i4 k : Integrable fun x => f k x * D k (pm u u) x + (g x - 2 * f k x ^ 2) * pm u u x := (i1 k _).add (i2 k _)
  have h k : ∫ x, f k x * D k (pm u u) x + (g x - 2 * f k x ^ 2) * pm u u x = 0 := by
    rw [integral_add (i1 k _) (i2 k _), add_eq_zero_iff_eq_neg]
    --> ⊢ ∫ (a : Space), f k a * ((D k) ((pm u) u)) a = -∫ (a : Space), (g a - 2 * f k a ^ 2) * ((pm u) u) a
    refine integral_bilinear_hasLineDerivAt_right_eq_neg_left_of_integrable (B := ContinuousLinearMap.mul ℝ ℝ) (v := ek k)
      (i2 k (pm u u)) (i1 k (D k (pm u u))) (i1 k _) (fun x _ => ?_) (fun x _ => hasD_F _ x k)
    --> x : Space;  x✝ : x ∈ tsupport ⇑((pm u) u)  ⊢ HasLineDerivAt ℝ (f k) (g x - 2 * f k x ^ 2) x (ek k)
    have h : HasDerivAt (fun s : ℝ => (x + s • ek k) k) 1 0 := by simp [ek]; /-> ⊢ HasDerivAt (fun s => x.ofLp k + s) 1 0 -/ exact (hasDerivAt_id' (0:ℝ)).const_add (x k)
    refine ((h.sub_const _).div ((hasD_nsq x R k).add_const d) (by positivity)).congr_deriv ?_
    --> ⊢ (1 * (‖x + 0 • ek k - R‖ ^ 2 + d) - ((x + 0 • ek k).ofLp k - R.ofLp k) * (2 * (x.ofLp k - R.ofLp k))) / (‖x + 0 • ek k - R‖ ^ 2 + d) ^ 2 = g x - 2 * f k x ^ 2
    simp [f, g]; /-> ⊢ (‖x - R‖ ^ 2 + d - (x.ofLp k - R.ofLp k) * (2 * (x.ofLp k - R.ofLp k))) / (‖x - R‖ ^ 2 + d) ^ 2 = (‖x - R‖ ^ 2 + d)⁻¹ - 2 * ((x.ofLp k - R.ofLp k) / (‖x - R‖ ^ 2 + d)) ^ 2 -/ field_simp
  have i5 := integrable_finsetSum Finset.univ fun k _ => i4 k
  --> i5 : Integrable (fun a => ∑ i, (f i a * ((D i) ((pm u) u)) a + (g a - 2 * f i a ^ 2) * ((pm u) u) a)) volume
  have := integral_mono i3 ((i5.const_mul 2).add (((∑ k, pm (D k u) (D k u) : F).integrable).const_mul 4)) fun x => by
    --> x : Space
    --> ⊢ g x * ((pm u) u) x ≤ ((fun x => 2 * ∑ i, (f i x * ((D i) ((pm u) u)) x + (g x - 2 * f i x ^ 2) * ((pm u) u) x)) + fun x => 4 * (∑ k, (pm ((D k) u)) ((D k) u)) x) x
    have := mul_le_mul_of_nonneg_right (f1 x) (sq_nonneg (u x))
    --> this : (∑ k, f k x ^ 2) * u x ^ 2 ≤ g x * u x ^ 2
    have e k := sq_nonneg (f k x * u x + 2 * D k u x)
    --> e : ∀ (k : Fin 3), 0 ≤ (f k x * u x + 2 * ((D k) u) x) ^ 2
    simp [Fin.sum_univ_three, D_pm] at this ⊢
    --> this : (f 0 x ^ 2 + f 1 x ^ 2 + f 2 x ^ 2) * u x ^ 2 ≤ g x * u x ^ 2
    --> ⊢ g x * (u x * u x) ≤ 2 * (f 0 x * (((D 0) u) x * u x + u x * ((D 0) u) x) + (g x - 2 * f 0 x ^ 2) * (u x * u x) + (f 1 x * (((D 1) u) x * u x + u x * ((D 1) u) x) + (g x - 2 * f 1 x ^ 2) * (u x * u x)) + (f 2 x * (((D 2) u) x * u x + u x * ((D 2) u) x) + (g x - 2 * f 2 x ^ 2) * (u x * u x))) + 4 * (((D 0) u) x * ((D 0) u) x + ((D 1) u) x * ((D 1) u) x + ((D 2) u) x * ((D 2) u) x)
    linarith [e 0, e 1, e 2]
  --> this : ∫ (x : Space), g x * ((pm u) u) x ≤ ∫ (x : Space), ((fun x => 2 * ∑ i, (f i x * ((D i) ((pm u) u)) x + (g x - 2 * f i x ^ 2) * ((pm u) u) x)) + fun x => 4 * (∑ k, (pm ((D k) u)) ((D k) u)) x) x
  rw [integral_add' (i5.const_mul 2) ((SchwartzMap.integrable _).const_mul 4), integral_const_mul, integral_const_mul,
    integral_finsetSum _ fun k _ => i4 k, ← I1_apply] at this
  --> this : ∫ (x : Space), g x * ((pm u) u) x ≤ (2 * ∑ i, ∫ (a : Space), f i a * ((D i) ((pm u) u)) a + (g a - 2 * f i a ^ 2) * ((pm u) u) a) + 4 * I1 (∑ k, (pm ((D k) u)) ((D k) u))
  simpa only [h, map_sum, ← ip_eq, ← gr_apply, Finset.sum_const_zero, mul_zero, zero_add] using this
lemma hardy (u : F) (R : Space) : ∫ x, 1 / ‖x - R‖ ^ 2 * pm u u x ≤ 4 * gr u u := by
  refine le_of_tendsto (x := 𝓝[>] (0:ℝ)) (tendsto_integral_filter_of_dominated_convergence _
    (.of_forall fun d => Measurable.aestronglyMeasurable (by fun_prop)) ?_ (adm_inv2.int1 R (pm u u)) ?_)
    (eventually_nhdsWithin_of_forall fun d hd => hardy0 u R hd)
  --> ⊢ ∀ᶠ (n : ℝ) in 𝓝[>] 0, ∀ᵐ (a : Space), ‖1 / (‖a - R‖ ^ 2 + n) * ((pm u) u) a‖ ≤ 1 / ‖a - R‖ ^ 2 * ((pm u) u) a
  · refine eventually_nhdsWithin_of_forall fun d (hd : 0 < d) => (Measure.ae_ne volume R).mono fun x hx => ?_
    --> d : ℝ;  hd : 0 < d;  x : Space;  hx : x ≠ R
    --> ⊢ ‖1 / (‖x - R‖ ^ 2 + d) * ((pm u) u) x‖ ≤ 1 / ‖x - R‖ ^ 2 * ((pm u) u) x
    have := norm_sub_pos_iff.2 hx
    --> this : 0 < ‖x - R‖
    rw [pm_apply, ← sq, norm_of_nonneg (by positivity)]; gcongr; /-> ⊢ ‖x - R‖ ^ 2 ≤ ‖x - R‖ ^ 2 + d -/ linarith
  --> ⊢ ∀ᵐ (a : Space), Tendsto (fun n => 1 / (‖a - R‖ ^ 2 + n) * ((pm u) u) a) (𝓝[>] 0) (𝓝 (1 / ‖a - R‖ ^ 2 * ((pm u) u) a))
  · refine (Measure.ae_ne volume R).mono fun x hx => ?_
    --> x : Space;  hx : x ≠ R
    --> ⊢ Tendsto (fun n => 1 / (‖x - R‖ ^ 2 + n) * ((pm u) u) x) (𝓝[>] 0) (𝓝 (1 / ‖x - R‖ ^ 2 * ((pm u) u) x))
    have := norm_sub_pos_iff.2 hx
    --> this : 0 < ‖x - R‖
    have : ContinuousAt (fun d => 1 / (‖x - R‖ ^ 2 + d) * pm u u x) 0 := by fun_prop (disch := positivity)
    simpa using this.tendsto.mono_left nhdsWithin_le_nhds
lemma nuc_bound (u U : F) (R : Space) (c e : ℝ) (he : 0 ≤ e) (h : ∀ x, x ≠ R → 1 / ‖x - R‖ ≤ U x + c + e / ‖x - R‖ ^ 2) :
    N1 R (pm u u) ≤ ip U (pm u u) + c * ip u u + 4 * e * gr u u := by
  have i := (adm_inv2.int1 R (pm u u)).const_mul e
  --> i : Integrable (fun x => e * (1 / ‖x - R‖ ^ 2 * ((pm u) u) x)) volume
  have := integral_mono_ae (adm_inv.int1 R (pm u u)) ((pm U (pm u u) + c • pm u u).integrable.add i)
    ((Measure.ae_ne volume R).mono fun x hx => by
      --> x : Space;  hx : x ≠ R
      --> ⊢ (fun x => 1 / ‖x - R‖ * ((pm u) u) x) x ≤ (⇑((pm U) ((pm u) u) + c • (pm u) u) + fun x => e * (1 / ‖x - R‖ ^ 2 * ((pm u) u) x)) x
      have := mul_le_mul_of_nonneg_right (h x hx) (sq_nonneg (u x))
      --> this : 1 / ‖x - R‖ * u x ^ 2 ≤ (U x + c + e / ‖x - R‖ ^ 2) * u x ^ 2
      simp only [Pi.add_apply, add_apply, smul_apply, pm_apply, smul_eq_mul]; ring_nf at this ⊢; /-> this : ‖x - R‖⁻¹ * u x ^ 2 ≤ ‖x - R‖⁻¹ ^ 2 * u x ^ 2 * e + u x ^ 2 * U x + u x ^ 2 * c  ⊢ ‖x - R‖⁻¹ * u x ^ 2 ≤ ‖x - R‖⁻¹ ^ 2 * u x ^ 2 * e + u x ^ 2 * U x + u x ^ 2 * c -/ linarith)
  --> this : ∫ (x : Space), 1 / ‖x - R‖ * ((pm u) u) x ≤ ∫ (x : Space), (⇑((pm U) ((pm u) u) + c • (pm u) u) + fun x => e * (1 / ‖x - R‖ ^ 2 * ((pm u) u) x)) x
  rw [integral_add' (SchwartzMap.integrable _) i, ← N1_apply, ← I1_apply, integral_const_mul] at this
  --> this : (N1 R) ((pm u) u) ≤ I1 ((pm U) ((pm u) u) + c • (pm u) u) + e * ∫ (a : Space), 1 / ‖a - R‖ ^ 2 * ((pm u) u) a
  simp only [map_add, map_smul, ← ip_eq, smul_eq_mul] at this
  --> this : (N1 R) ((pm u) u) ≤ (ip U) ((pm u) u) + c * (ip u) u + e * ∫ (a : Space), 1 / ‖a - R‖ ^ 2 * ((pm u) u) a
  nlinarith [hardy u R]

lemma poin0 {t : ℝ} (ht : 0 < t) (v w : ℝ → ℝ) (h : ∀ x, HasDerivAt v (w x) x) (hw : Continuous w) (h0 : v 0 = 0) {R} (hR : 0 ≤ R) :
    0 ≤ ∫ x in (0:ℝ)..R, exp (-x ^ 2 / t) * (w x ^ 2 - 2 / t * v x ^ 2) := by
  have hv : Continuous v := continuous_iff_continuousAt.2 fun x => (h x).continuousAt
  have hc : Continuous (dslope v 0) := continuousOn_univ.1 ((continuousOn_dslope univ_mem).2 ⟨hv.continuousOn, (h 0).differentiableAt⟩)
  have hg : Continuous fun x => exp (-x ^ 2 / t) * v x ^ 2 / x :=
    (by fun_prop : Continuous fun x => exp (-x ^ 2 / t) * v x * dslope v 0 x).congr fun x => by
      --> x : ℝ  ⊢ rexp (-x ^ 2 / t) * v x * dslope v 0 x = rexp (-x ^ 2 / t) * v x ^ 2 / x
      by_cases hx : x = 0
      --> hx : x = 0
      · simp [hx, h0]
      --> hx : ¬x = 0
      · simp [dslope_of_ne _ hx, slope, h0]; /-> ⊢ rexp (-x ^ 2 / t) * v x * (x⁻¹ * v x) = rexp (-x ^ 2 / t) * v x ^ 2 / x -/ ring
  refine le_trans (by simp; positivity) (intervalIntegral.sub_le_integral_of_hasDeriv_right_of_le hR hg.continuousOn
    (fun x hx => ((((hasDerivAt_pow 2 x).neg.div_const t).exp.mul ((h x).pow 2)).div (hasDerivAt_id x) hx.1.ne').hasDerivWithinAt)
    (Continuous.integrableOn_Icc (by fun_prop)) fun x hx => ?_)
  --> x : ℝ;  hx : x ∈ Set.Ioo 0 R
  --> ⊢ ((rexp ((-fun x => x ^ 2) x / t) * (-(↑2 * x ^ (2 - 1)) / t) * (v ^ 2) x + rexp ((-fun x => x ^ 2) x / t) * (↑2 * v x ^ (2 - 1) * w x)) * id x - ((fun x => rexp ((-fun x => x ^ 2) x / t)) * v ^ 2) x * 1) / id x ^ 2 ≤ …
  have := hx.1
  --> this : 0 < x
  simp; field_simp
  --> ⊢ v x * (x * 2 * (-(x * v x) + t * w x) - t * v x) ≤ x ^ 2 * (t * w x ^ 2 - 2 * v x ^ 2)
  nlinarith [mul_nonneg ht.le (sq_nonneg (x * w x - v x))]
def BC {α} [TopologicalSpace α] (f : α → ℝ) := Continuous f ∧ ∃ C, ∀ x, ‖f x‖ ≤ C
section
variable {α β : Type} [MetricSpace α] [MeasurableSpace α] [BorelSpace α] [SecondCountableTopology α]
  [MetricSpace β] [MeasurableSpace β] [BorelSpace β] [SecondCountableTopology β]
  (μ : Measure α) [IsProbabilityMeasure μ] (ν : Measure β) [IsProbabilityMeasure ν]
lemma BC.int {f : α → ℝ} (h : BC f) : Integrable f μ := .of_bound h.1.aestronglyMeasurable _ (.of_forall h.2.choose_spec)
lemma BC.mul {f g : α → ℝ} (h : BC f) (k : BC g) : BC fun x => f x * g x :=
  ⟨h.1.mul k.1, _, fun x => norm_mul_le_of_le (h.2.choose_spec x) (k.2.choose_spec x)⟩
lemma BC.sub {f g : α → ℝ} (h : BC f) (k : BC g) : BC fun x => f x - g x :=
  ⟨h.1.sub k.1, _, fun x => norm_sub_le_of_le (h.2.choose_spec x) (k.2.choose_spec x)⟩
lemma BC.add {f g : α → ℝ} (h : BC f) (k : BC g) : BC fun x => f x + g x :=
  ⟨h.1.add k.1, _, fun x => norm_add_le_of_le (h.2.choose_spec x) (k.2.choose_spec x)⟩
lemma BC.const (c : ℝ) : BC fun _ : α => c := ⟨continuous_const, _, fun _ => le_rfl⟩
lemma BC.sq {f : α → ℝ} (h : BC f) : BC fun x => f x ^ 2 := by simpa [pow_two] using h.mul h
lemma BC.comp {f : α → ℝ} (h : BC f) (g : β → α) (k : Continuous g := by fun_prop) : BC fun x => f (g x) :=
  ⟨h.1.comp k, _, fun _ => h.2.choose_spec _⟩
lemma BC.expand {f g : α → ℝ} (h : BC f) (k : BC g) :
    ∫ x, (f x - g x) ^ 2 ∂μ = ∫ x, f x ^ 2 ∂μ + ∫ x, g x ^ 2 ∂μ - 2 * ∫ x, f x * g x ∂μ := by
  rw [← integral_add (h.sq.int μ) (k.sq.int μ), ← integral_const_mul, ← integral_sub ((h.sq.add k.sq).int μ) (((h.mul k).int μ).const_mul 2)]
  --> ⊢ ∫ (x : α), (f x - g x) ^ 2 ∂μ = ∫ (a : α), f a ^ 2 + g a ^ 2 - 2 * (f a * g a) ∂μ
  congr 1; ext; /-> x✝ : α  ⊢ (f x✝ - g x✝) ^ 2 = f x✝ ^ 2 + g x✝ ^ 2 - 2 * (f x✝ * g x✝) -/ ring
def PI (u g : α → ℝ) := ∫ x, u x ^ 2 ∂μ ≤ ∫ x, g x ∂μ + (∫ x, u x ∂μ) ^ 2
lemma BC.par {u : α × β → ℝ} (h : BC u) : BC fun x => ∫ y, u (x, y) ∂ν := by
  obtain ⟨h, C, hC⟩ := h
  --> h : Continuous[instTopologicalSpaceProd, _] u;  C : ℝ;  hC : ∀ (x : α × β), ‖u x‖ ≤ C
  exact ⟨continuous_of_dominated (bound := fun _ => C) (fun x => Continuous.aestronglyMeasurable (by fun_prop)) (fun x => .of_forall fun y => hC _) (by simp) (.of_forall fun y => by fun_prop),
    _, fun x => norm_integral_le_of_norm_le_const (.of_forall fun y => hC _)⟩
lemma PI.prod {u f g : α × β → ℝ} (hu : BC u) (hf : BC f) (hg : BC g) (h1 : ∀ y, PI μ (fun x => u (x, y)) fun x => f (x, y))
    (h2 : ∀ x, PI ν (fun y => u (x, y)) fun y => g (x, y)) : PI (μ.prod ν) u fun p => f p + g p := by
  let m x := ∫ y, u (x, y) ∂ν
  let n y := ∫ x, u (x, y) ∂μ
  have hm : BC m := hu.par ν
  have hn : BC n := (hu.comp Prod.swap).par μ
  have hm' := hm.comp (Prod.fst : α × β → α)
  --> hm' : BC fun x => m x.1
  have hn' := hn.comp (Prod.snd : α × β → β)
  --> hn' : BC fun x => n x.2
  let c := ∫ p, u p ∂μ.prod ν
  have c1 : ∫ x, m x ∂μ = c := (integral_prod _ (hu.int _)).symm
  have c2 : ∫ y, n y ∂ν = c := (integral_prod_symm _ (hu.int _)).symm
  have e1 : ∫ p, (u p - n p.2) ^ 2 ∂μ.prod ν ≤ ∫ p, f p ∂μ.prod ν := by
    rw [integral_prod_symm _ ((hu.sub hn').sq.int _), integral_prod_symm _ (hf.int _)]
    --> ⊢ ∫ (y : β), ∫ (x : α), (u (x, y) - n (x, y).2) ^ 2 ∂μ ∂ν ≤ ∫ (y : β), ∫ (x : α), f (x, y) ∂μ ∂ν
    refine integral_mono ((hu.sub hn').sq.int _).integral_prod_right (hf.int _).integral_prod_right fun y => ?_
    --> y : β  ⊢ ∫ (x : α), (u (x, y) - n (x, y).2) ^ 2 ∂μ ≤ ∫ (x : α), f (x, y) ∂μ
    have := h1 y
    --> this : PI μ (fun x => u (x, y)) fun x => f (x, y)
    simp only [BC.expand μ (hu.comp fun x => (x, y)) (BC.const (n y)), integral_mul_const, PI] at this ⊢
    --> this : ∫ (x : α), u (x, y) ^ 2 ∂μ ≤ ∫ (x : α), f (x, y) ∂μ + (∫ (x : α), u (x, y) ∂μ) ^ 2
    --> ⊢ ∫ (x : α), u (x, y) ^ 2 ∂μ + ∫ (x : α), n y ^ 2 ∂μ - 2 * ((∫ (a : α), u (a, y) ∂μ) * n y) ≤ ∫ (x : α), f (x, y) ∂μ
    simp [n]; /-> ⊢ ∫ (x : α), u (x, y) ^ 2 ∂μ + (∫ (x : α), u (x, y) ∂μ) ^ 2 ≤ ∫ (x : α), f (x, y) ∂μ + 2 * ((∫ (x : α), u (x, y) ∂μ) * ∫ (x : α), u (x, y) ∂μ) -/ linarith
  have i1 := ((hu.sub hn').sq.int (μ.prod ν)).integral_prod_left
  --> i1 : Integrable (fun x => ∫ (y : β), (u (x, y) - n (x, y).2) ^ 2 ∂ν) μ
  have i2 := (hg.int (μ.prod ν)).integral_prod_left
  --> i2 : Integrable (fun x => ∫ (y : β), g (x, y) ∂ν) μ
  have i3 := (hm.int μ).mul_const (2 * c)
  --> i3 : Integrable (fun x => m x * (2 * c)) μ
  have e2 := integral_mono ((hu.sq.int (μ.prod ν)).integral_prod_left.add (integrable_const (c ^ 2))) ((i1.add i2).add i3) fun x => by
    --> x : α
    --> ⊢ ((fun x => ∫ (y : β), u (x, y) ^ 2 ∂ν) + fun x => c ^ 2) x ≤ (((fun x => ∫ (y : β), (u (x, y) - n (x, y).2) ^ 2 ∂ν) + fun x => ∫ (y : β), g (x, y) ∂ν) + fun x => m x * (2 * c)) x
    have hx := hu.comp fun y => (x, y)
    --> hx : BC fun x_1 => u (x, x_1)
    have h3 := BC.expand ν (hx.sub hn) (BC.const (m x - c))
    --> h3 : ∫ (x_1 : β), (u (x, x_1) - n x_1 - (m x - c)) ^ 2 ∂ν = ∫ (x_1 : β), (u (x, x_1) - n x_1) ^ 2 ∂ν + ∫ (x_1 : β), (m x - c) ^ 2 ∂ν - 2 * ∫ (x_1 : β), (u (x, x_1) - n x_1) * (m x - c) ∂ν
    rw [integral_mul_const, integral_sub (hx.int _) (hn.int _), c2] at h3
    --> h3 : … = … - 2 * ((∫ (a : β), u (x, a) ∂ν - c) * (m x - c))
    have h4 : 0 ≤ ∫ y, (u (x, y) - n y - (m x - c)) ^ 2 ∂ν := by positivity
    have := h2 x
    --> this : PI ν (fun y => u (x, y)) fun y => g (x, y)
    simp [PI, m] at h3 h4 this ⊢; linarith
  --> e2 : ∫ (x : α), ((fun x => ∫ (y : β), u (x, y) ^ 2 ∂ν) + fun x => c ^ 2) x ∂μ ≤ ∫ (x : α), (((fun x => ∫ (y : β), (u (x, y) - n (x, y).2) ^ 2 ∂ν) + fun x => ∫ (y : β), g (x, y) ∂ν) + fun x => m x * (2 * c)) x ∂μ
  rw [integral_add' (i1.add i2) i3, integral_add' i1 i2, integral_add' (hu.sq.int (μ.prod ν)).integral_prod_left (integrable_const _),
    integral_mul_const, c1, ← integral_prod _ (hg.int _), ← integral_prod _ (hu.sq.int _), ← integral_prod _ ((hu.sub hn').sq.int _)] at e2
  --> e2 : ∫ (z : α × β), u z ^ 2 ∂μ.prod ν + ∫ (a : α), c ^ 2 ∂μ ≤ ∫ (z : α × β), (u z - n z.2) ^ 2 ∂μ.prod ν + ∫ (z : α × β), g z ∂μ.prod ν + c * (2 * c)
  rw [PI, integral_add (hf.int _) (hg.int _)]
  --> ⊢ ∫ (x : α × β), u x ^ 2 ∂μ.prod ν ≤ ∫ (a : α × β), f a ∂μ.prod ν + ∫ (a : α × β), g a ∂μ.prod ν + (∫ (x : α × β), u x ∂μ.prod ν) ^ 2
  simp [c] at e2; /-> e2 : ∫ (z : α × β), u z ^ 2 ∂μ.prod ν + (∫ (p : α × β), u p ∂μ.prod ν) ^ 2 ≤ … + (∫ (p : α × β), u p ∂μ.prod ν) * (2 * ∫ (p : α × β), u p ∂μ.prod ν) -/ linarith
end
open ProbabilityTheory in
lemma poin1 {v : NNReal} (hv : 0 < v) (u w : ℝ → ℝ) (hu : BC u) (hw : BC w) (h : ∀ x, HasDerivAt u (w x) x) :
    PI (gaussianReal 0 v) u fun x => v * w x ^ 2 := by
  have ht : (0:ℝ) < 2 * v := by positivity
  have hs := (hu.sub (.const (u 0))).sq
  --> hs : BC fun x => (u x - u 0) ^ 2
  obtain ⟨hc, C, hC⟩ := hw.sq.sub ((BC.const (2 / (2 * v))).mul hs)
  --> hc : Continuous fun x => w x ^ 2 - 2 / (2 * ↑v) * (u x - u 0) ^ 2;  C : ℝ
  --> hC : ∀ (x : ℝ), ‖(fun x => w x ^ 2 - 2 / (2 * ↑v) * (u x - u 0) ^ 2) x‖ ≤ C
  have hi := ((integrable_exp_neg_mul_sq (inv_pos.2 ht)).congr (g := fun x => exp (-x ^ 2 / (2 * v))) (.of_forall fun x => by ring_nf)).mul_bdd hc.aestronglyMeasurable (.of_forall hC)
  --> hi : Integrable (fun x => rexp (-x ^ 2 / (2 * ↑v)) * (w x ^ 2 - 2 / (2 * ↑v) * (u x - u 0) ^ 2)) ℙ
  have h1 := ge_of_tendsto (intervalIntegral_tendsto_integral hi tendsto_neg_atTop_atBot tendsto_id) (b := 0) ((eventually_ge_atTop 0).mono fun R hR => by
    --> R : ℝ;  hR : 0 ≤ R
    --> ⊢ 0 ≤ ∫ (x : ℝ) in -R..id R, rexp (-x ^ 2 / (2 * ↑v)) * (w x ^ 2 - 2 / (2 * ↑v) * (u x - u 0) ^ 2)
    rw [← intervalIntegral.integral_add_adjacent_intervals (b := 0) hi.intervalIntegrable hi.intervalIntegrable]
    --> ⊢ 0 ≤ (∫ (x : ℝ) in -R..0, …) + ∫ (x : ℝ) in 0..id R, rexp (-x ^ 2 / (2 * ↑v)) * (w x ^ 2 - 2 / (2 * ↑v) * (u x - u 0) ^ 2)
    refine add_nonneg ?_ (poin0 ht _ w (fun x => (h x).sub_const (u 0)) hw.1 (by simp) hR)
    --> ⊢ 0 ≤ ∫ (x : ℝ) in -R..0, rexp (-x ^ 2 / (2 * ↑v)) * (w x ^ 2 - 2 / (2 * ↑v) * (u x - u 0) ^ 2)
    have := poin0 ht (fun x => u (-x) - u 0) (fun x => w (-x) * -1) (fun x => ((h (-x)).comp x (hasDerivAt_neg x)).sub_const (u 0)) (by have := hw.1; fun_prop) (by simp) hR
    --> this : 0 ≤ ∫ (x : ℝ) in 0..R, rexp (-x ^ 2 / (2 * ↑v)) * ((w (-x) * -1) ^ 2 - 2 / (2 * ↑v) * (u (-x) - u 0) ^ 2)
    have e (f : ℝ → ℝ) : ∫ x in -R..0, f x = ∫ x in (0:ℝ)..R, f (-x) := by simp
    rw [e]; /-> ⊢ 0 ≤ ∫ (x : ℝ) in 0..R, rexp (-(-x) ^ 2 / (2 * ↑v)) * (w (-x) ^ 2 - 2 / (2 * ↑v) * (u (-x) - u 0) ^ 2) -/ simpa only [neg_sq, mul_neg, mul_one] using this)
  --> h1 : 0 ≤ ∫ (x : ℝ), rexp (-x ^ 2 / (2 * ↑v)) * (w x ^ 2 - 2 / (2 * ↑v) * (u x - u 0) ^ 2) ∂ℙ
  have h2 : 0 ≤ ∫ x, (w x ^ 2 - 2 / (2 * v) * (u x - u 0) ^ 2) ∂gaussianReal 0 v := by
    simp only [integral_gaussianReal_eq_integral_smul hv.ne', gaussianPDFReal, smul_eq_mul, mul_assoc, integral_const_mul, sub_zero]
    --> ⊢ 0 ≤ (√(2 * (π * ↑v)))⁻¹ * ∫ (a : ℝ), rexp (-a ^ 2 / (2 * ↑v)) * (w a ^ 2 - 2 / (2 * ↑v) * (u a - u 0) ^ 2)
    positivity
  rw [integral_sub (hw.sq.int _) ((hs.int _).const_mul _), integral_const_mul, BC.expand _ hu (.const _), integral_mul_const] at h2
  --> h2 : 0 ≤ ∫ (a : ℝ), w a ^ 2 ∂gaussianReal 0 v - 2 / (2 * ↑v) * (∫ (x : ℝ), u x ^ 2 ∂gaussianReal 0 v + ∫ (x : ℝ), u 0 ^ 2 ∂gaussianReal 0 v - 2 * ((∫ (a : ℝ), u a ∂gaussianReal 0 v) * u 0))
  rw [PI, integral_const_mul]
  --> ⊢ ∫ (x : ℝ), u x ^ 2 ∂gaussianReal 0 v ≤ ↑v * ∫ (a : ℝ), w a ^ 2 ∂gaussianReal 0 v + (∫ (x : ℝ), u x ∂gaussianReal 0 v) ^ 2
  simp at h2; field_simp at h2
  --> h2 : … + u 0 ^ 2 - 2 * u 0 * ∫ (a : ℝ), u a ∂gaussianReal 0 v ≤ ↑v * ∫ (a : ℝ), w a ^ 2 ∂gaussianReal 0 v
  nlinarith [sq_nonneg (u 0 - ∫ x, u x ∂gaussianReal 0 v)]
def v3 (x y z : ℝ) : Space := !₂[x, y, z]
@[simp] lemma v3_0 (x y z) : v3 x y z 0 = x := rfl
@[simp] lemma v3_1 (x y z) : v3 x y z 1 = y := rfl
@[simp] lemma v3_2 (x y z) : v3 x y z 2 = z := rfl
lemma v3_eq (x y z) : v3 x y z = x • ek 0 + y • ek 1 + z • ek 2 := by
  ext k; fin_cases k <;> simp [ek]
lemma int3 (f : Space → ℝ) : ∫ x, f x = ∫ p : ℝ × ℝ × ℝ, f (v3 p.1 p.2.1 p.2.2) := …  -- left out, as it's proved elsewhere
open ProbabilityTheory in
lemma poincare {t} (ht : 0 < t) (z) (u : F) :
    ip (ng t z) (pm u u) ≤ t / 2 * ∑ k, ip (ng t z) (pm (D k u) (D k u)) + ip (ng t z) u ^ 2 := by
  obtain ⟨v, rfl⟩ : ∃ v : NNReal, t = 2 * v := ⟨NNReal.mk (t / 2) (by positivity), by simp; /-> ⊢ t = 2 * (t / 2) -/ ring⟩
  --> ⊢ (ip (ng (2 * ↑v) z)) ((pm u) u) ≤ 2 * ↑v / 2 * ∑ k, (ip (ng (2 * ↑v) z)) ((pm ((D k) u)) ((D k) u)) + (ip (ng (2 * ↑v) z)) u ^ 2
  have hv : 0 < v := by simpa using ht
  let μ := gaussianReal 0 v
  let P (p : ℝ × ℝ × ℝ) := v3 p.1 p.2.1 p.2.2 + z
  have hP : Continuous P := by simp only [P, v3_eq]; /-> ⊢ Continuous fun p => p.1 • ek 0 + p.2.1 • ek 1 + p.2.2 • ek 2 + z -/ fun_prop
  have e (f : F) : ∫ p, f (P p) ∂μ.prod (μ.prod μ) = ip (ng (2 * v) z) f := by
    rw [ip_apply, ← integral_add_right_eq_self _ z, int3]
    --> ⊢ … = ∫ (p : ℝ × ℝ × ℝ), (ng (2 * ↑v) z) (v3 p.1 p.2.1 p.2.2 + z) * f (v3 p.1 p.2.1 p.2.2 + z)
    simp only [μ, gaussianReal_of_var_ne_zero _ hv.ne']
    --> ⊢ ∫ (p : ℝ × ℝ × ℝ), f (P p) ∂(ℙ.withDensity (gaussianPDF 0 v)).prod ((ℙ.withDensity (gaussianPDF 0 v)).prod (ℙ.withDensity (gaussianPDF 0 v))) = …
    rw [prod_withDensity (by fun_prop) (by fun_prop), prod_withDensity (by fun_prop) (by fun_prop),
      integral_withDensity_eq_integral_toReal_smul (by fun_prop) (.of_forall fun _ => by simp only [gaussianPDF]; /-> x✝ : ℝ × ℝ × ℝ  ⊢ ENNReal.ofReal (gaussianPDFReal 0 v x✝.1) * (ENNReal.ofReal (gaussianPDFReal 0 v x✝.2.1) * ENNReal.ofReal (gaussianPDFReal 0 v x✝.2.2)) < ⊤ -/ finiteness)]
    --> ⊢ ∫ (x : ℝ × ℝ × ℝ), (gaussianPDF 0 v x.1 * (gaussianPDF 0 v x.2.1 * gaussianPDF 0 v x.2.2)).toReal • f (P x) ∂ℙ.prod (ℙ.prod ℙ) = …
    refine integral_congr_ae (.of_forall fun p => ?_)
    --> p : ℝ × ℝ × ℝ  ⊢ (fun x => …) p = (fun p => …) p
    simp only [ENNReal.toReal_mul, toReal_gaussianPDF, gaussianPDFReal, ng_apply ht, hk, add_sub_cancel_right, nsq, v3_0, v3_1, v3_2, neg_add, add_div, exp_add, sub_zero, smul_eq_mul, P]
    --> ⊢ (√(2 * π * ↑v))⁻¹ * rexp (-p.1 ^ 2 / (2 * ↑v)) * ((√(2 * π * ↑v))⁻¹ * rexp (-p.2.1 ^ 2 / (2 * ↑v)) * ((√(2 * π * ↑v))⁻¹ * rexp (-p.2.2 ^ 2 / (2 * ↑v)))) * f (v3 p.1 p.2.1 p.2.2 + z) = rexp (-p.1 ^ 2 / (2 * ↑v)) * rexp (-p.2.1 ^ 2 / (2 * ↑v)) * rexp (-p.2.2 ^ 2 / (2 * ↑v)) / (π * (2 * ↑v) * √(π * (2 * ↑v))) * f (v3 p.1 p.2.1 p.2.2 + z)
    rw [show π * (2 * v) = 2 * π * v by ring]
    --> ⊢ … = … / (2 * π * ↑v * √(2 * π * ↑v)) * f (v3 p.1 p.2.1 p.2.2 + z)
    have := sq_sqrt (by positivity : 0 ≤ 2 * π * v)
    --> this : √(2 * π * ↑v) ^ 2 = 2 * π * ↑v
    generalize √(2 * π * v) = s at *
    --> s : ℝ;  this : s ^ 2 = 2 * π * ↑v
    --> ⊢ s⁻¹ * rexp (-p.1 ^ 2 / (2 * ↑v)) * (s⁻¹ * rexp (-p.2.1 ^ 2 / (2 * ↑v)) * (s⁻¹ * rexp (-p.2.2 ^ 2 / (2 * ↑v)))) * f (v3 p.1 p.2.1 p.2.2 + z) = … / (2 * π * ↑v * s) * f (v3 p.1 p.2.1 p.2.2 + z)
    rw [← this]; /-> ⊢ … = … / (s ^ 2 * s) * f (v3 p.1 p.2.1 p.2.2 + z) -/ ring
  have b (f : F) : BC fun p => f (P p) := BC.comp ⟨f.continuous, _, (F_bd f).choose_spec.2⟩ P
  have c k := (BC.const v).mul (b (D k u)).sq
  --> c : ∀ (k : Fin 3), BC fun x => ↑v * ((D k) u) (P x) ^ 2
  have d (k) (q : ℝ → ℝ × ℝ × ℝ) (hq : Continuous q) (h : ∀ s, P (q s) = s • ek k + P (q 0)) :=
    poin1 hv _ _ ((b u).comp q) ((b (D k u)).comp q) fun s => by
      --> k : Fin 3;  q : ℝ → ℝ × ℝ × ℝ;  hq : Continuous q;  h : ∀ (s : ℝ), P (q s) = s • ek k + P (q 0)
      --> s : ℝ  ⊢ HasDerivAt (fun x => u (P (q x))) (((D k) u) (P (q s))) s
      rw [D_apply]; refine (u.hasFDerivAt _).comp_hasDerivAt s (f := fun s => P (q s)) ?_
      --> ⊢ HasDerivAt (fun s => P (q s)) (ek k) s
      rw [funext h]; /-> ⊢ HasDerivAt (fun x => x • ek k + P (q 0)) (ek k) s -/ simpa using (hasDerivAt_id s).smul_const (ek k)
  --> d : ∀ (k : Fin 3) (q : ℝ → ℝ × ℝ × ℝ), Continuous q → (∀ (s : ℝ), P (q s) = s • ek k + P (q 0)) → PI (gaussianReal 0 v) (fun x => u (P (q x))) fun x => ↑v * ((D k) u) (P (q x)) ^ 2
  have := PI.prod μ (μ.prod μ) (b u) (c 0) ((c 1).add (c 2)) (fun y => d 0 (fun s => (s, y)) (by fun_prop) fun s => by simp only [P, v3_eq]; module) fun x =>
    PI.prod μ μ ((b u).comp fun y => (x, y)) ((c 1).comp fun y => (x, y)) ((c 2).comp fun y => (x, y))
      (fun y => d 1 (fun s => (x, s, y)) (by fun_prop) fun s => by simp only [P, v3_eq]; /-> x y s : ℝ  ⊢ x • ek 0 + s • ek 1 + y • ek 2 + z = s • ek 1 + (x • ek 0 + 0 • ek 1 + y • ek 2 + z) -/ module)
      (fun y => d 2 (fun s => (x, y, s)) (by fun_prop) fun s => by simp only [P, v3_eq]; /-> x y s : ℝ  ⊢ x • ek 0 + y • ek 1 + s • ek 2 + z = s • ek 2 + (x • ek 0 + y • ek 1 + 0 • ek 2 + z) -/ module)
  --> this : PI (μ.prod (μ.prod μ)) (fun p => u (P p)) fun p => ↑v * ((D 0) u) (P p) ^ 2 + (↑v * ((D 1) u) (P p) ^ 2 + ↑v * ((D 2) u) (P p) ^ 2)
  rw [PI, integral_add ((c 0).int _) (((c 1).add (c 2)).int _), integral_add ((c 1).int _) ((c 2).int _)] at this
  --> this : ∫ (x : ℝ × ℝ × ℝ), u (P x) ^ 2 ∂μ.prod (μ.prod μ) ≤ ∫ (a : ℝ × ℝ × ℝ), ↑v * ((D 0) u) (P a) ^ 2 ∂μ.prod (μ.prod μ) + (∫ (a : ℝ × ℝ × ℝ), ↑v * ((D 1) u) (P a) ^ 2 ∂μ.prod (μ.prod μ) + ∫ (a : ℝ × ℝ × ℝ), ↑v * ((D 2) u) (P a) ^ 2 ∂μ.prod (μ.prod μ)) + (∫ (x : ℝ × ℝ × ℝ), u (P x) ∂μ.prod (μ.prod μ)) ^ 2
  simp only [integral_const_mul, sq, ← pm_apply, e] at this
  --> this : (ip (ng (2 * ↑v) z)) ((pm u) u) ≤ ↑v * (ip (ng (2 * ↑v) z)) ((pm ((D 0) u)) ((D 0) u)) + (↑v * (ip (ng (2 * ↑v) z)) ((pm ((D 1) u)) ((D 1) u)) + ↑v * (ip (ng (2 * ↑v) z)) ((pm ((D 2) u)) ((D 2) u))) + (ip (ng (2 * ↑v) z)) u * (ip (ng (2 * ↑v) z)) u
  rw [Fin.sum_univ_three]; /-> ⊢ (ip (ng (2 * ↑v) z)) ((pm u) u) ≤ 2 * ↑v / 2 * ((ip (ng (2 * ↑v) z)) ((pm ((D 0) u)) ((D 0) u)) + (ip (ng (2 * ↑v) z)) ((pm ((D 1) u)) ((D 1) u)) + (ip (ng (2 * ↑v) z)) ((pm ((D 2) u)) ((D 2) u))) + (ip (ng (2 * ↑v) z)) u ^ 2 -/ linarith

lemma sm_fub {r} (hr : 0 < r) (f : F) (φ : Space → ℝ) (hφ : AEStronglyMeasurable φ) (C) (hC : ∀ x, ‖φ x‖ ≤ C) :
    Integrable (fun z => ip (ng r z) f * φ z) ∧ ∫ z, ip (ng r z) f * φ z = ∫ x, (∫ z, ng r x z * φ z) * f x := by
  have h := ((f.integrable (μ := volume)).convolution_integrand (ContinuousLinearMap.mul ℝ ℝ) ((ng r 0).integrable (μ := volume))).mul_bdd
    hφ.comp_fst (.of_forall fun p => hC p.1)
  --> h : Integrable (fun x => ((ContinuousLinearMap.mul ℝ ℝ) (f x.2)) ((ng r 0) (x.1 - x.2)) * φ x.1) (volume.prod volume)
  have e z : ip (ng r z) f * φ z = ∫ x, f x * ng r 0 (z - x) * φ z := by
    simp only [integral_mul_const, ip_apply, ng_apply hr, sub_zero, norm_sub_rev z, mul_comm (f _)]
  simp only [e]
  --> ⊢ Integrable (fun z => ∫ (x : Space), f x * (ng r 0) (z - x) * φ z) volume ∧ ∫ (z : Space) (x : Space), f x * (ng r 0) (z - x) * φ z = …
  refine ⟨h.integral_prod_left, (integral_integral_swap h).trans ?_⟩
  --> ⊢ ∫ (y : Space) (x : Space), f y * (ng r 0) (x - y) * φ x = …
  simp only [← integral_mul_const, ng_apply hr, sub_zero]
  --> ⊢ ∫ (y : Space) (x : Space), f y * hk r (‖x - y‖ ^ 2) * φ x = ∫ (x : Space) (a : Space), hk r (‖a - x‖ ^ 2) * φ a * f x
  congr 1; ext x; congr 1; ext z; /-> x z : Space  ⊢ f x * hk r (‖z - x‖ ^ 2) * φ z = hk r (‖z - x‖ ^ 2) * φ z * f x -/ ring
def HI (f : Space → ℝ) (a : ℝ) := Integrable f ∧ ∫ z, f z = a
lemma HI.add {f g a b} (h : HI f a) (k : HI g b) : HI (fun z => f z + g z) (a + b) :=
  ⟨h.1.add k.1, by rw [integral_add h.1 k.1, h.2, k.2]⟩
lemma HI.sub {f g a b} (h : HI f a) (k : HI g b) : HI (fun z => f z - g z) (a - b) :=
  ⟨h.1.sub k.1, by rw [integral_sub h.1 k.1, h.2, k.2]⟩
lemma HI.mulc {f a} (h : HI f a) (c) : HI (fun z => f z * c) (a * c) := ⟨h.1.mul_const c, by rw [integral_mul_const, h.2]⟩
lemma HI.cmul {f a} (h : HI f a) (c) : HI (fun z => c * f z) (c * a) := ⟨h.1.const_mul c, by rw [integral_const_mul, h.2]⟩
lemma HI.sum {ι} {s : Finset ι} {f : ι → Space → ℝ} {a : ι → ℝ} (h : ∀ i, HI (f i) (a i)) : HI (fun z => ∑ i ∈ s, f i z) (∑ i ∈ s, a i) := …  -- left out, as it's much like another proof
lemma sm1 {r} (hr : 0 < r) (f : F) : HI (fun z => ip (ng r z) f) (I1 f) := by
  simpa [HI, ← I1_apply, I1_ng hr] using sm_fub hr f (fun _ => 1) (by fun_prop) 1 (by simp)
lemma sm0 {r} (hr : 0 < r) (x y) : HI (fun z => ng r x z * ng r y z) (hk (r + r) (‖x - y‖ ^ 2)) := by
  rw [← ip_ng hr hr, ip_apply]; simp only [← pm_apply]; /-> ⊢ HI (fun z => ((pm (ng r x)) (ng r y)) z) (∫ (z : Space), ((pm (ng r x)) (ng r y)) z) -/ exact ⟨SchwartzMap.integrable _, rfl⟩
lemma sm2 {r} (hr : 0 < r) (f : F) (y) : HI (fun z => ip (ng r z) f * ng r y z) (ip (ng (r + r) y) f) := by
  have := sm_fub hr f (ng r y) (by fun_prop) _ (F_bd _).choose_spec.2
  --> this : Integrable (fun z => (ip (ng r z)) f * (ng r y) z) volume ∧ ∫ (z : Space), (ip (ng r z)) f * (ng r y) z = ∫ (x : Space), (∫ (z : Space), (ng r x) z * (ng r y) z) * f x
  refine ⟨this.1, this.2.trans ?_⟩
  --> ⊢ ∫ (x : Space), (∫ (z : Space), (ng r x) z * (ng r y) z) * f x = (ip (ng (r + r) y)) f
  simp only [(sm0 hr _ _).2, ip_apply, ng_apply (add_pos hr hr)]
lemma sm3 {r} (hr : 0 < r) (f g : F) : HI (fun z => ip (ng r z) f * ip (ng r z) g) (KG (r + r) f g) := by
  obtain ⟨C, -, hC⟩ := F_bd f
  --> C : ℝ;  hC : ∀ (x : Space), |f x| ≤ C
  have := sm_fub hr g (fun z => ip (ng r z) f) (sm1 hr f).1.1 C fun z => by
    --> z : Space  ⊢ ‖(ip (ng r z)) f‖ ≤ C
    rw [ip_apply]
    --> ⊢ ‖∫ (x : Space), (ng r z) x * f x‖ ≤ C
    refine (norm_integral_le_of_norm_le ((ng r z).integrable.mul_const C) (.of_forall fun x => ?_)).trans (by rw [integral_mul_const, ← I1_apply, I1_ng hr, one_mul])
    --> x : Space  ⊢ ‖(ng r z) x * f x‖ ≤ (ng r z) x * C
    rw [norm_mul, ng_apply hr, norm_of_nonneg (hk_pos hr _).le]
    --> ⊢ hk r (‖x - z‖ ^ 2) * ‖f x‖ ≤ hk r (‖x - z‖ ^ 2) * C
    exact mul_le_mul_of_nonneg_left (hC x) (hk_pos hr _).le
  --> this : Integrable (fun z => (ip (ng r z)) g * (ip (ng r z)) f) volume ∧ ∫ (z : Space), (ip (ng r z)) g * (ip (ng r z)) f = ∫ (x : Space), (∫ (z : Space), (ng r x) z * (ip (ng r z)) f) * g x
  simp only [mul_comm _ (ip _ f), (sm2 hr _ _).2] at this
  --> this : Integrable (fun z => (ip (ng r z)) f * (ip (ng r z)) g) volume ∧ ∫ (z : Space), (ip (ng r z)) f * (ip (ng r z)) g = ∫ (x : Space), (ip (ng (r + r) x)) f * g x
  rwa [KG_iter (add_pos hr hr)]
end QC
end

/-! ### Fock space and reduced density matrices -/
noncomputable section
namespace QC
open Matrix Finset
open scoped RealInnerProductSpace

section
variable {M α β γ δ ε ζ : Type*} [AddCommMonoid M] {s : Finset α} {t : Finset β} {u : Finset γ} {v : Finset δ} {w : Finset ε} {z : Finset ζ} {f : α → M}
lemma pull1 {g : β → α → M} (h : ∀ i ∈ s, f i = ∑ j ∈ t, g j i) : ∑ i ∈ s, f i = ∑ j ∈ t, ∑ i ∈ s, g j i :=
  (sum_congr rfl h).trans sum_comm
lemma pull2 {g : β → γ → α → M} (h : ∀ i ∈ s, f i = ∑ j ∈ t, ∑ k ∈ u, g j k i) : ∑ i ∈ s, f i = ∑ j ∈ t, ∑ k ∈ u, ∑ i ∈ s, g j k i :=
  (pull1 h).trans (sum_congr rfl fun _ _ => sum_comm)
lemma pull3 {g : β → γ → δ → α → M} (h : ∀ i ∈ s, f i = ∑ j ∈ t, ∑ k ∈ u, ∑ l ∈ v, g j k l i) :
    ∑ i ∈ s, f i = ∑ j ∈ t, ∑ k ∈ u, ∑ l ∈ v, ∑ i ∈ s, g j k l i := (pull1 h).trans (sum_congr rfl fun _ _ => pull2 fun _ _ => rfl)
lemma pull4 {g : β → γ → δ → ε → α → M} (h : ∀ i ∈ s, f i = ∑ j ∈ t, ∑ k ∈ u, ∑ l ∈ v, ∑ m ∈ w, g j k l m i) :
    ∑ i ∈ s, f i = ∑ j ∈ t, ∑ k ∈ u, ∑ l ∈ v, ∑ m ∈ w, ∑ i ∈ s, g j k l m i := (pull1 h).trans (sum_congr rfl fun _ _ => pull3 fun _ _ => rfl)
lemma pull5 {g : β → γ → δ → ε → ζ → α → M} (h : ∀ i ∈ s, f i = ∑ j ∈ t, ∑ k ∈ u, ∑ l ∈ v, ∑ m ∈ w, ∑ n ∈ z, g j k l m n i) :
    ∑ i ∈ s, f i = ∑ j ∈ t, ∑ k ∈ u, ∑ l ∈ v, ∑ m ∈ w, ∑ n ∈ z, ∑ i ∈ s, g j k l m n i := (pull1 h).trans (sum_congr rfl fun _ _ => pull4 fun _ _ => rfl)
end
/-- Proves that two nested sums agree, up to the order of summation. -/
syntax "resum" : tactic
macro_rules | `(tactic| resum) => `(tactic| first
  | ((with_reducible_and_instances refine Finset.sum_congr rfl fun _ _ => ?_); resum)
  | ((with_reducible_and_instances refine pull1 fun _ _ => ?_); resum)
  | ((with_reducible_and_instances refine pull2 fun _ _ => ?_); resum)
  | ((with_reducible_and_instances refine pull3 fun _ _ => ?_); resum)
  | ((with_reducible_and_instances refine pull4 fun _ _ => ?_); resum)
  | ((with_reducible_and_instances refine pull5 fun _ _ => ?_); resum)
  | ring1
  | fail "resum failed")
open Lean.Parser.Tactic in
macro "lin" "[" l:simpLemma,* "]" loc:(location)? : tactic => `(tactic| simp only [map_sum, map_smul, map_add, map_sub, map_neg, map_zero,
  LinearMap.sum_apply, LinearMap.smul_apply, LinearMap.add_apply, LinearMap.sub_apply, LinearMap.neg_apply, LinearMap.zero_apply, smul_eq_mul, $l,*] $(loc)?)
open Lean.Parser.Tactic in
macro "ilin" "[" l:simpLemma,* "]" loc:(location)? : tactic => `(tactic| lin [inner_add_left, inner_add_right, inner_sub_left, inner_sub_right, inner_neg_left,
  inner_neg_right, real_inner_smul_left, real_inner_smul_right, inner_sum, sum_inner, $l,*] $(loc)?)

abbrev Vec (n : ℕ) := Fin n → ℝ
abbrev Mat (n : ℕ) := Matrix (Fin n) (Fin n) ℝ
def bv {n} (p : Fin n) : Vec n := Pi.single p 1
lemma vec_exp {n} (u : Vec n) : ∑ p, u p • bv p = u := by ext; /-> x✝ : Fin n  ⊢ (∑ p, u p • bv p) x✝ = u x✝ -/ simp [bv, Pi.single_apply]
/-- A representation of the canonical anticommutation relations, with a vacuum. -/
structure Rep (n : ℕ) where
  V : Type
  [i1 : NormedAddCommGroup V]
  [i2 : InnerProductSpace ℝ V]
  an : Bool → Vec n →ₗ[ℝ] V →ₗ[ℝ] V
  cr : Bool → Vec n →ₗ[ℝ] V →ₗ[ℝ] V
  vac : V
  adj : ∀ σ u x y, ⟪cr σ u x, y⟫ = ⟪x, an σ u y⟫
  aa : ∀ σ τ u v x, an σ u (an τ v x) + an τ v (an σ u x) = 0
  ac : ∀ σ τ u v x, an σ u (cr τ v x) + cr τ v (an σ u x) = (if σ = τ then u ⬝ᵥ v else 0) • x
  av : ∀ σ u, an σ u vac = 0
  nv : ⟪vac, vac⟫ = 1
lemma ex_mat (m : ℕ) : ∃ (ι : Type) (_ : Fintype ι) (_ : DecidableEq ι) (a : Fin m → Matrix ι ι ℝ) (o : ι),
    ∀ p q, a p * a q + a q * a p = 0 ∧ a p * (a q)ᵀ + (a q)ᵀ * a p = (if p = q then 1 else 0) ∧ ∀ i, a p i o = 0 := by
  induction m with
  --> ⊢ ∃ ι x x_1 a o, ∀ (p q : Fin 0), …
  | zero => exact ⟨Unit, inferInstance, inferInstance, 0, (), fun p => p.elim0⟩
  | succ m ih =>
    --> ih : ∃ ι x x_1 a o, ∀ (p q : Fin m), a p * a q + a q * a p = 0 ∧ (a p * (a q)ᵀ + (a q)ᵀ * a p = if p = q then 1 else 0) ∧ ∀ (i : ι), a p i o = 0
    --> ⊢ ∃ ι x x_1 a o, ∀ (p q : Fin (m + 1)), …
    obtain ⟨ι, _, _, a, o, h⟩ := ih
    --> ι : Type;  w✝¹ : Fintype ι;  w✝ : DecidableEq ι;  a : Fin m → Matrix ι ι ℝ;  o : ι
    --> h : ∀ (p q : Fin m), a p * a q + a q * a p = 0 ∧ (a p * (a q)ᵀ + (a q)ᵀ * a p = if p = q then 1 else 0) ∧ ∀ (i : ι), a p i o = 0
    refine ⟨ι ⊕ ι, inferInstance, inferInstance, Fin.cons (fromBlocks 0 1 0 0) fun p => fromBlocks (a p) 0 0 (-a p), .inl o, fun p q => ?_⟩
    --> p q : Fin (m + 1)  ⊢ (long)
    cases p using Fin.cases <;> cases q using Fin.cases <;> simp [fromBlocks_multiply, fromBlocks_add, fromBlocks_transpose, (Fin.succ_ne_zero _).symm]
    --> i✝ : Fin m  ⊢ ∀ (a_1 : ι), a i✝ a_1 o = 0
    · rename_i p; /-> p : Fin m  ⊢ ∀ (a_1 : ι), a p a_1 o = 0 -/ exact (h p p).2.2
    --> i✝¹ i✝ : Fin m
    --> ⊢ fromBlocks (a i✝¹ * a i✝ + a i✝ * a i✝¹) 0 0 (a i✝¹ * a i✝ + a i✝ * a i✝¹) = 0 ∧ (fromBlocks (a i✝¹ * (a i✝)ᵀ + (a i✝)ᵀ * a i✝¹) 0 0 (a i✝¹ * (a i✝)ᵀ + (a i✝)ᵀ * a i✝¹) = if i✝¹ = i✝ then 1 else 0) ∧ ∀ (a_1 : ι), a i✝¹ a_1 o = 0
    · rename_i p q; simp [h p q]; /-> p q : Fin m  ⊢ fromBlocks (if p = q then 1 else 0) 0 0 (if p = q then 1 else 0) = if p = q then 1 else 0 -/ split_ifs <;> simp
lemma ex_rep (n) : Nonempty (Rep n) := by
  obtain ⟨ι, _, _, a, o, h⟩ := ex_mat (Fintype.card (Bool × Fin n))
  --> ι : Type;  w✝¹ : Fintype ι;  w✝ : DecidableEq ι;  a : Fin (Fintype.card (Bool × Fin n)) → Matrix ι ι ℝ
  --> o : ι
  --> h : ∀ (p q : Fin (Fintype.card (Bool × Fin n))), a p * a q + a q * a p = 0 ∧ (a p * (a q)ᵀ + (a q)ᵀ * a p = if p = q then 1 else 0) ∧ ∀ (i : ι), a p i o = 0
  let b σ p := a (Fintype.equivFin _ (σ, p))
  let T : Matrix ι ι ℝ →ₗ[ℝ] EuclideanSpace ℝ ι →ₗ[ℝ] EuclideanSpace ℝ ι := toEuclideanLin.toLinearMap
  have hT A B x : T A (T B x) + T B (T A x) = T (A * B + B * A) x := by ext; /-> ⊢ ((T A) ((T B) x) + (T B) ((T A) x)).ofLp i✝ = ((T (A * B + B * A)) x).ofLp i✝ -/ simp [T]
  have hs (u v : Vec n) (A B : Fin n → Matrix ι ι ℝ) : (∑ p, u p • A p) * (∑ p, v p • B p) + (∑ p, v p • B p) * (∑ p, u p • A p) =
      ∑ p, ∑ q, (u p * v q) • (A p * B q + B q * A p) := by
    rw [sum_mul_sum, sum_mul_sum, sum_comm (f := fun i j => v i • B i * _)]; /-> ⊢ ∑ i, ∑ j, u i • A i * v j • B j + ∑ y, ∑ x, v x • B x * u y • A y = … -/ simp [sum_add_distrib, smul_smul, mul_comm]
  refine ⟨⟨EuclideanSpace ℝ ι, fun σ => T ∘ₗ Fintype.linearCombination ℝ (b σ), fun σ => T ∘ₗ Fintype.linearCombination ℝ fun p => (b σ p)ᵀ,
    EuclideanSpace.single o 1, ?_, ?_, ?_, ?_, by simp⟩⟩ <;> simp only [LinearMap.comp_apply, Fintype.linearCombination_apply, hT, hs] <;> intro σ
  --> σ : Bool
  --> ⊢ ∀ (u : Vec n) (x y : EuclideanSpace ℝ ι), ⟪(T (∑ i, u i • (b σ i)ᵀ)) x, y⟫ = ⟪x, (T (∑ i, u i • b σ i)) y⟫
  · intro u x y; ilin []; congr! 2
    --> u : Vec n;  x y : EuclideanSpace ℝ ι;  x✝ : Fin n;  a✝ : x✝ ∈ univ
    --> ⊢ ⟪(T (b σ x✝)ᵀ) x, y⟫ = ⟪x, (T (b σ x✝)) y⟫
    simp [T, PiLp.inner_apply, mulVec, dotProduct, mul_sum, sum_mul]; /-> ⊢ ∑ i, ∑ i_1, y.ofLp i * (b σ x✝ i_1 i * x.ofLp i_1) = ∑ x_1, ∑ i, b σ x✝ x_1 i * y.ofLp i * x.ofLp x_1 -/ resum
  --> σ : Bool
  --> ⊢ ∀ (τ : Bool) (u v : Vec n) (x : EuclideanSpace ℝ ι), (T (∑ p, ∑ q, (u p * v q) • (b σ p * b τ q + b τ q * b σ p))) x = 0
  · intro τ u v x; simp only [b, (h _ _).1]; /-> τ : Bool;  u v : Vec n;  x : EuclideanSpace ℝ ι  ⊢ (T (∑ x, ∑ x_1, (u x * v x_1) • 0)) x = 0 -/ simp
  --> σ : Bool
  --> ⊢ ∀ (τ : Bool) (u v : Vec n) (x : EuclideanSpace ℝ ι), (T (∑ p, ∑ q, (u p * v q) • (b σ p * (b τ q)ᵀ + (b τ q)ᵀ * b σ p))) x = (if σ = τ then u ⬝ᵥ v else 0) • x
  · intro τ u v x; simp only [b, (h _ _).2.1]; /-> τ : Bool;  u v : Vec n;  x : EuclideanSpace ℝ ι  ⊢ (T (∑ x, ∑ x_1, (u x * v x_1) • if (Fintype.equivFin (Bool × Fin n)) (σ, x) = (Fintype.equivFin (Bool × Fin n)) (τ, x_1) then 1 else 0)) x = (if σ = τ then u ⬝ᵥ v else 0) • x -/ split_ifs with e <;> simp [e, T, dotProduct, sum_smul]
  --> σ : Bool  ⊢ ∀ (u : Vec n), (T (∑ i, u i • b σ i)) (EuclideanSpace.single o 1) = 0
  · intro u; ext i; /-> u : Vec n;  i : ι  ⊢ ((T (∑ i, u i • b σ i)) (EuclideanSpace.single o 1)).ofLp i = WithLp.ofLp 0 i -/ simp [T, b, fun p => (h p p).2.2]
irreducible_def rep (n) : Rep n := (ex_rep n).some
def FS (n : ℕ) : Type := (rep n).V
variable {n : ℕ}
instance : NormedAddCommGroup (FS n) := (rep n).i1
instance : InnerProductSpace ℝ (FS n) := (rep n).i2
def an : Bool → Vec n →ₗ[ℝ] FS n →ₗ[ℝ] FS n := (rep n).an
def cr : Bool → Vec n →ₗ[ℝ] FS n →ₗ[ℝ] FS n := (rep n).cr
def vac : FS n := (rep n).vac
lemma adjL (σ u) (x y : FS n) : ⟪cr σ u x, y⟫ = ⟪x, an σ u y⟫ := (rep n).adj σ u x y
lemma an_an (σ τ u v) (x : FS n) : an σ u (an τ v x) = -an τ v (an σ u x) := eq_neg_of_add_eq_zero_left ((rep n).aa σ τ u v x)
lemma an_cr (σ τ u v) (x : FS n) : an σ u (cr τ v x) = (if σ = τ then u ⬝ᵥ v else 0) • x - cr τ v (an σ u x) :=
  eq_sub_of_add_eq ((rep n).ac σ τ u v x)
@[simp] lemma an_vac (σ u) : an σ u (vac : FS n) = 0 := (rep n).av σ u
lemma vac_vac : ⟪(vac : FS n), vac⟫ = 1 := (rep n).nv
attribute [irreducible] an cr vac
lemma adjR (σ u) (x y : FS n) : ⟪x, cr σ u y⟫ = ⟪an σ u x, y⟫ := by rw [real_inner_comm, adjL, real_inner_comm]
lemma cr_cr (σ τ u v) (x : FS n) : cr σ u (cr τ v x) = -cr τ v (cr σ u x) :=
  ext_inner_right ℝ fun y => by simp [adjL, an_an σ τ u v]
lemma cr_in (σ τ u v) (x y : FS n) : ⟪cr σ u x, cr τ v y⟫ = (if σ = τ then u ⬝ᵥ v else 0) * ⟪x, y⟫ - ⟪an τ v x, an σ u y⟫ := by
  rw [adjL, an_cr]; /-> ⊢ ⟪x, (if σ = τ then u ⬝ᵥ v else 0) • y - ((cr τ) v) (((an σ) u) y)⟫ = … -/ ilin [adjR]

def g1 (x : FS n) (u v : Vec n) : ℝ := ∑ σ, ⟪an σ u x, an σ v x⟫
def g2 (x : FS n) (u v u' v' : Vec n) : ℝ := ∑ σ, ∑ τ, ⟪an τ v (an σ u x), an τ v' (an σ u' x)⟫
variable (x : FS n)
lemma g1_comm (u v) : g1 x u v = g1 x v u := by simp only [g1, real_inner_comm]
lemma g2_comm (u v a b) : g2 x u v a b = g2 x a b u v := by simp only [g2, real_inner_comm]
lemma g2_swap (u v a b) : g2 x u v a b = g2 x v u b a := by
  simp only [g2, an_an _ _ v u, an_an _ _ b a, inner_neg_neg]; /-> ⊢ ∑ x_1, ∑ x_2, ⟪((an x_1) u) (((an x_2) v) x), ((an x_1) a) (((an x_2) b) x)⟫ = ∑ σ, ∑ τ, ⟪((an τ) u) (((an σ) v) x), ((an τ) a) (((an σ) b) x)⟫ -/ exact sum_comm
def γ : Mat n →ₗ[ℝ] ℝ := ∑ p, ∑ q, g1 x (bv p) (bv q) • entryLinearMap ℝ ℝ p q
lemma γ_apply (A) : γ x A = ∑ p, ∑ q, A p q * g1 x (bv p) (bv q) := by simp [γ, mul_comm]
def Γ : Mat n →ₗ[ℝ] Mat n →ₗ[ℝ] ℝ := ∑ p, ∑ q, ∑ r, ∑ s, g2 x (bv p) (bv q) (bv r) (bv s) •
  (LinearMap.mul ℝ ℝ).compl₁₂ (entryLinearMap ℝ ℝ p r) (entryLinearMap ℝ ℝ q s)
lemma Γ_apply (A B) : Γ x A B = ∑ p, ∑ q, ∑ r, ∑ s, A p r * B q s * g2 x (bv p) (bv q) (bv r) (bv s) := by simp [Γ, mul_comm]
def dG : Mat n →ₗ[ℝ] FS n →ₗ[ℝ] FS n := ∑ σ, ∑ q, ∑ p, (entryLinearMap ℝ ℝ p q).smulRight (cr σ (bv p) ∘ₗ an σ (bv q))
lemma dG_vv (u v) : dG (vecMulVec u v) x = ∑ σ, cr σ u (an σ v x) := by
  conv_rhs => rw [← vec_exp u, ← vec_exp v]
  --> ⊢ (dG (vecMulVec u v)) x = ∑ σ, ((cr σ) (∑ p, u p • bv p)) (((an σ) (∑ p, v p • bv p)) x)
  lin [dG, LinearMap.smulRight_apply, entryLinearMap_apply, vecMulVec_apply, smul_sum, smul_smul, LinearMap.comp_apply, mul_comm]
attribute [irreducible] γ Γ dG
lemma γ_vv (u v) : γ x (vecMulVec u v) = g1 x u v := by
  conv_rhs => rw [← vec_exp u, ← vec_exp v]
  --> ⊢ (γ x) (vecMulVec u v) = g1 x (∑ p, u p • bv p) (∑ p, v p • bv p)
  ilin [γ_apply, g1, vecMulVec_apply, mul_sum]; /-> ⊢ ∑ x_1, ∑ q, ∑ i, u x_1 * v q * ⟪((an i) (bv x_1)) x, ((an i) (bv q)) x⟫ = ∑ x_1, ∑ x_2, ∑ x_3, v x_2 * (u x_3 * ⟪((an x_1) (bv x_3)) x, ((an x_1) (bv x_2)) x⟫) -/ resum
lemma Γ_vv (u a v b) : Γ x (vecMulVec u a) (vecMulVec v b) = g2 x u v a b := by
  conv_rhs => rw [← vec_exp u, ← vec_exp v, ← vec_exp a, ← vec_exp b]
  --> ⊢ … = g2 x (∑ p, u p • bv p) (∑ p, v p • bv p) (∑ p, a p • bv p) (∑ p, b p • bv p)
  ilin [Γ_apply, g2, vecMulVec_apply, mul_sum]; /-> ⊢ ∑ x_1, ∑ x_2, ∑ x_3, ∑ s, ∑ x_4, ∑ i, u x_1 * a x_3 * (v x_2 * b s) * ⟪((an i) (bv x_2)) (((an x_4) (bv x_1)) x), ((an i) (bv s)) (((an x_4) (bv x_3)) x)⟫ = ∑ x_1, ∑ x_2, ∑ x_3, ∑ x_4, ∑ x_5, ∑ i, a x_3 * (b x_5 * (u x_4 * (v i * ⟪((an x_2) (bv i)) (((an x_1) (bv x_4)) x), ((an x_2) (bv x_5)) (((an x_1) (bv x_3)) x)⟫))) -/ resum
@[elab_as_elim] lemma mat_ind {P : Mat n → Prop} (A) (vv : ∀ u v, P (vecMulVec u v)) (add : ∀ A B, P A → P B → P (A + B)) : P A :=
  Matrix.induction_on' A (by simpa using vv 0 0) add fun i j c => by
    --> ⊢ P (single i j c)
    convert vv (Pi.single i c) (bv j); ext p q; simp [vecMulVec_apply, bv, Pi.single_apply, Matrix.single_apply]; /-> p q : Fin n  ⊢ (if i = p ∧ j = q then c else 0) = if q = j then if p = i then c else 0 else 0 -/ grind
lemma γ_T (A) : γ x Aᵀ = γ x A := by induction A using mat_ind <;> simp [*, γ_vv, g1_comm]
lemma Γ_T (A B) : Γ x Aᵀ Bᵀ = Γ x A B := by
  induction A using mat_ind; induction B using mat_ind
  --> u✝¹ v✝¹ u✝ v✝ : Fin n → ℝ
  --> ⊢ ((Γ x) (vecMulVec u✝¹ v✝¹)ᵀ) (vecMulVec u✝ v✝)ᵀ = ((Γ x) (vecMulVec u✝¹ v✝¹)) (vecMulVec u✝ v✝)
  · simp [Γ_vv]; /-> ⊢ g2 x v✝¹ v✝ u✝¹ u✝ = g2 x u✝¹ u✝ v✝¹ v✝ -/ apply g2_comm
  --> u✝ v✝ : Fin n → ℝ;  A✝ B✝ : Mat n
  --> a✝¹ : ((Γ x) (vecMulVec u✝ v✝)ᵀ) A✝ᵀ = ((Γ x) (vecMulVec u✝ v✝)) A✝
  --> a✝ : ((Γ x) (vecMulVec u✝ v✝)ᵀ) B✝ᵀ = ((Γ x) (vecMulVec u✝ v✝)) B✝
  --> ⊢ ((Γ x) (vecMulVec u✝ v✝)ᵀ) (A✝ + B✝)ᵀ = ((Γ x) (vecMulVec u✝ v✝)) (A✝ + B✝)
  all_goals simp_all
lemma Γ_comm (A B) : Γ x A B = Γ x B A := by
  induction A using mat_ind; induction B using mat_ind
  --> u✝¹ v✝¹ u✝ v✝ : Fin n → ℝ
  --> ⊢ ((Γ x) (vecMulVec u✝¹ v✝¹)) (vecMulVec u✝ v✝) = ((Γ x) (vecMulVec u✝ v✝)) (vecMulVec u✝¹ v✝¹)
  · simp [Γ_vv]; /-> ⊢ g2 x u✝¹ u✝ v✝¹ v✝ = g2 x u✝ u✝¹ v✝ v✝¹ -/ apply g2_swap
  --> u✝ v✝ : Fin n → ℝ;  a✝¹ : ((Γ x) (vecMulVec u✝ v✝)) A✝ = ((Γ x) A✝) (vecMulVec u✝ v✝)
  --> a✝ : ((Γ x) (vecMulVec u✝ v✝)) B✝ = ((Γ x) B✝) (vecMulVec u✝ v✝)
  --> ⊢ ((Γ x) (vecMulVec u✝ v✝)) (A✝ + B✝) = ((Γ x) (A✝ + B✝)) (vecMulVec u✝ v✝)
  all_goals simp_all
lemma dG_in (A) : ⟪x, dG A x⟫ = γ x A := by
  induction A using mat_ind <;> simp [*, γ_vv, dG_vv, g1, inner_add_right, adjR]
lemma dG_adj (y A) : ⟪dG Aᵀ x, y⟫ = ⟪x, dG A y⟫ := by
  induction A using mat_ind <;> simp [*, dG_vv, inner_add_right, inner_add_left, adjR, adjL]
lemma Gs_eq (u v a b) : ⟪dG (vecMulVec u v) x, dG (vecMulVec a b) x⟫ = u ⬝ᵥ a * g1 x v b + g2 x v a u b := by
  ilin [dG_vv, cr_in, g1, g2, an_an _ _ u b]; simp; ring
lemma dG_dG (A B) : ⟪dG A x, dG B x⟫ = γ x (Aᵀ * B) + Γ x Aᵀ B := by
  induction A using mat_ind; induction B using mat_ind
  --> u✝¹ v✝¹ u✝ v✝ : Fin n → ℝ
  --> ⊢ ⟪(dG (vecMulVec u✝¹ v✝¹)) x, (dG (vecMulVec u✝ v✝)) x⟫ = (γ x) ((vecMulVec u✝¹ v✝¹)ᵀ * vecMulVec u✝ v✝) + ((Γ x) (vecMulVec u✝¹ v✝¹)ᵀ) (vecMulVec u✝ v✝)
  · simp [Gs_eq, Γ_vv, vecMulVec_mul_vecMulVec, γ_vv]
  --> u✝ v✝ : Fin n → ℝ
  --> a✝¹ : ⟪(dG (vecMulVec u✝ v✝)) x, (dG A✝) x⟫ = (γ x) ((vecMulVec u✝ v✝)ᵀ * A✝) + ((Γ x) (vecMulVec u✝ v✝)ᵀ) A✝
  --> a✝ : ⟪(dG (vecMulVec u✝ v✝)) x, (dG B✝) x⟫ = (γ x) ((vecMulVec u✝ v✝)ᵀ * B✝) + ((Γ x) (vecMulVec u✝ v✝)ᵀ) B✝
  --> ⊢ ⟪(dG (vecMulVec u✝ v✝)) x, (dG (A✝ + B✝)) x⟫ = (γ x) ((vecMulVec u✝ v✝)ᵀ * (A✝ + B✝)) + ((Γ x) (vecMulVec u✝ v✝)ᵀ) (A✝ + B✝)
  all_goals simp_all [inner_add_left, inner_add_right, mul_add, add_mul]; ring
def Gt (k : Bool × Bool) (u v : Vec n) : FS n := (2:ℝ) • cr k.1 u (an k.2 v x) - (if k.1 = k.2 then 1 else 0 : ℝ) • ∑ σ, cr σ u (an σ v x)
lemma Gt_eq (u v a b) : ∑ k, ⟪Gt x k u v, Gt x k a b⟫ = 2 * (3 * u ⬝ᵥ a * g1 x v b - g2 x v a u b - 2 * g2 x v a b u) := by
  ilin [Gt, cr_in, g1, g2, an_an _ _ u b]; simp [Fintype.sum_prod_type]; ring
lemma Q_eq (u v a b) : ∑ k : Bool × Bool, ⟪cr k.2 v (cr k.1 u x), cr k.2 b (cr k.1 a x)⟫ =
    (4 * u ⬝ᵥ a * v ⬝ᵥ b - 2 * u ⬝ᵥ b * v ⬝ᵥ a) * ⟪x, x⟫ - 2 * u ⬝ᵥ a * g1 x b v - 2 * v ⬝ᵥ b * g1 x a u
    + u ⬝ᵥ b * g1 x a v + v ⬝ᵥ a * g1 x b u + g2 x b a v u := by
  simp only [cr_in]; ilin [an_cr, cr_in]; simp only [adjL, adjR]; simp [g1, g2, Fintype.sum_prod_type, dotProduct_comm b u]; ring
lemma tmul (a b : Mat n) : aᵀ * b = ∑ p, vecMulVec (a p) (b p) := by ext; /-> i✝ j✝ : Fin n  ⊢ (aᵀ * b) i✝ j✝ = (∑ p, vecMulVec (a p) (b p)) i✝ j✝ -/ simp [mul_apply, Matrix.sum_apply, vecMulVec_apply]
lemma Γ_cs (a b c d : Mat n) : 2 * Γ x (aᵀ * c) (bᵀ * d) ≤ Γ x (aᵀ * a) (bᵀ * b) + Γ x (cᵀ * c) (dᵀ * d) := by
  lin [tmul, Γ_vv, g2, mul_sum, ← sum_add_distrib]
  --> ⊢ ∑ x_1, ∑ x_2, ∑ x_3, ∑ i, 2 * ⟪((an i) (b x_1)) (((an x_3) (a x_2)) x), ((an i) (d x_1)) (((an x_3) (c x_2)) x)⟫ ≤ ∑ x_1, ∑ x_2, ∑ x_3, ∑ x_4, (⟪((an x_4) (b x_1)) (((an x_3) (a x_2)) x), ((an x_4) (b x_1)) (((an x_3) (a x_2)) x)⟫ + ⟪((an x_4) (d x_1)) (((an x_3) (c x_2)) x), ((an x_4) (d x_1)) (((an x_3) (c x_2)) x)⟫)
  gcongr with q _ p _ σ _ τ
  --> q : Fin n;  a✝³ : q ∈ univ;  p : Fin n;  a✝² : p ∈ univ;  σ : Bool;  a✝¹ : σ ∈ univ;  τ : Bool
  --> a✝ : τ ∈ univ
  --> ⊢ 2 * ⟪((an τ) (b q)) (((an σ) (a p)) x), ((an τ) (d q)) (((an σ) (c p)) x)⟫ ≤ ⟪((an τ) (b q)) (((an σ) (a p)) x), ((an τ) (b q)) (((an σ) (a p)) x)⟫ + ⟪((an τ) (d q)) (((an σ) (c p)) x), ((an τ) (d q)) (((an σ) (c p)) x)⟫
  generalize an τ (b q) _ = y; generalize an τ (d q) _ = z
  --> y z : FS n  ⊢ 2 * ⟪y, z⟫ ≤ ⟪y, y⟫ + ⟪z, z⟫
  have := real_inner_self_nonneg (x := y - z); rw [real_inner_sub_sub_self] at this; /-> this : 0 ≤ ⟪y, y⟫ - 2 * ⟪y, z⟫ + ⟪z, z⟫ -/ linarith
lemma Γ_pos (a b : Mat n) : 0 ≤ Γ x (aᵀ * a) (bᵀ * b) := by simpa using Γ_cs x a b 0 0
def Proj (O : Mat n) := Oᵀ = O ∧ O * O = O
lemma Proj.co {O : Mat n} (h : Proj O) : Proj (1 - O) := by simp [Proj, h.1, mul_sub, sub_mul, h.2]
lemma K_ineq {O : Mat n} (hO : Proj O) (c b o : Mat n) (hb : O * b = b) (ho : O * c = b + o) {ε θ t : ℝ} (hε : 0 < ε) (h1 : ε ≤ 1) (hθ : 0 < θ) (ht : 0 < t) :
    Γ x cᵀ c ≤ Γ x bᵀ b + (ε * Γ x (cᵀ * c) O + (θ - ε * (1 - θ)) * Γ x (bᵀ * b) O + (1 + 1 / θ + ε * (1 / θ - 1)) * Γ x (oᵀ * o) O)
      + (Γ x (cᵀ * c) (1 - O) + (1 / ε - 1) * (1 + t) * Γ x (bᵀ * b) (1 - O) + (1 / ε - 1) * (1 + 1 / t) * Γ x (oᵀ * o) (1 - O)) := by
  have cs {P Q : Mat n} (hP : Proj P) (hQ : Proj Q) {a b : Mat n} (ha : P * a = a) (hb : Q * b = b) {s : ℝ} (hs : 0 < s) :
      Γ x aᵀ b + Γ x bᵀ a ≤ s * Γ x (aᵀ * a) Q + 1 / s * Γ x (bᵀ * b) P := by
    have := Γ_cs x (s • a) Q P b
    --> this : 2 * ((Γ x) ((s • a)ᵀ * P)) (Qᵀ * b) ≤ ((Γ x) ((s • a)ᵀ * s • a)) (Qᵀ * Q) + ((Γ x) (Pᵀ * P)) (bᵀ * b)
    have e : aᵀ * P = aᵀ := by rw [← hP.1, ← transpose_mul, ha]
    simp [e, hP.1, hP.2, hQ.1, hQ.2, hb, Γ_comm x P] at this
    --> this : 2 * (s * ((Γ x) aᵀ) b) ≤ s * (s * ((Γ x) (aᵀ * a)) Q) + ((Γ x) (bᵀ * b)) P
    rw [← Γ_T x bᵀ, transpose_transpose, Γ_comm x b]; field_simp; /-> ⊢ ((Γ x) aᵀ) b * (1 + 1) * s ≤ s ^ 2 * ((Γ x) (aᵀ * a)) Q + ((Γ x) (bᵀ * b)) P -/ linarith
  have pos {P : Mat n} (hP : Proj P) (s : ℝ) := hP.2 ▸ hP.1 ▸ Γ_pos x (s • b + o) P
  --> pos : ∀ {P : Mat n}, Proj P → ∀ (s : ℝ), 0 ≤ ((Γ x) ((s • b + o)ᵀ * (s • b + o))) P
  have p0 := Γ_pos x (θ • b + o) O
  --> p0 : 0 ≤ ((Γ x) ((θ • b + o)ᵀ * (θ • b + o))) (Oᵀ * O)
  have p1 := Γ_pos x (t • b - o) (1 - O)
  --> p1 : 0 ≤ ((Γ x) ((t • b - o)ᵀ * (t • b - o))) ((1 - O)ᵀ * (1 - O))
  rw [hO.1, hO.2] at p0; rw [hO.co.1, hO.co.2] at p1
  --> p0 : 0 ≤ ((Γ x) ((θ • b + o)ᵀ * (θ • b + o))) O
  --> p1 : 0 ≤ ((Γ x) ((t • b - o)ᵀ * (t • b - o))) (1 - O)
  have hB : O * (b + o) = b + o := by rw [← ho, ← mul_assoc, hO.2]
  have hC : (1 - O) * ((1 - O) * c) = (1 - O) * c := by rw [← mul_assoc, hO.co.2]
  have hoo : O * o = o := by simpa [mul_add, hb] using hB
  have c1 := cs hO hO hb hoo hθ
  --> c1 : ((Γ x) bᵀ) o + ((Γ x) oᵀ) b ≤ θ * ((Γ x) (bᵀ * b)) O + 1 / θ * ((Γ x) (oᵀ * o)) O
  have c0 := cs hO hO hoo hoo one_pos
  --> c0 : ((Γ x) oᵀ) o + ((Γ x) oᵀ) o ≤ 1 * ((Γ x) (oᵀ * o)) O + 1 / 1 * ((Γ x) (oᵀ * o)) O
  have c2 := cs hO.co hO hC hB hε
  --> c2 : ((Γ x) ((1 - O) * c)ᵀ) (b + o) + ((Γ x) (b + o)ᵀ) ((1 - O) * c) ≤ ε * ((Γ x) (((1 - O) * c)ᵀ * ((1 - O) * c))) O + 1 / ε * ((Γ x) ((b + o)ᵀ * (b + o))) (1 - O)
  have c3 := cs hO.co hO.co hC hC one_pos
  --> c3 : ((Γ x) ((1 - O) * c)ᵀ) ((1 - O) * c) + ((Γ x) ((1 - O) * c)ᵀ) ((1 - O) * c) ≤ 1 * ((Γ x) (((1 - O) * c)ᵀ * ((1 - O) * c))) (1 - O) + 1 / 1 * ((Γ x) (((1 - O) * c)ᵀ * ((1 - O) * c))) (1 - O)
  have e1 : ((1 - O) * c)ᵀ * ((1 - O) * c) = cᵀ * c - (b + o)ᵀ * (b + o) := by
    rw [← ho]; simp only [transpose_mul, hO.1, hO.co.1, mul_assoc, hC]; rw [← mul_assoc O, hO.2]; /-> ⊢ cᵀ * ((1 - O) * c) = cᵀ * c - cᵀ * (O * c) -/ noncomm_ring
  rw [e1, sub_mul, one_mul, ho] at c2 c3
  --> c2 : ((Γ x) (c - (b + o))ᵀ) (b + o) + ((Γ x) (b + o)ᵀ) (c - (b + o)) ≤ ε * ((Γ x) (cᵀ * c - (b + o)ᵀ * (b + o))) O + …
  --> c3 : ((Γ x) (c - (b + o))ᵀ) (c - (b + o)) + ((Γ x) (c - (b + o))ᵀ) (c - (b + o)) ≤ 1 * ((Γ x) (cᵀ * c - (b + o)ᵀ * (b + o))) (1 - O) + 1 / 1 * ((Γ x) (cᵀ * c - (b + o)ᵀ * (b + o))) (1 - O)
  clear hC e1 pos cs
  generalize 1 - O = Q at *
  --> Q : Mat n;  p1 : 0 ≤ ((Γ x) ((t • b - o)ᵀ * (t • b - o))) Q
  --> c2 : … ≤ … + 1 / ε * ((Γ x) ((b + o)ᵀ * (b + o))) Q;  c3 : … ≤ 1 * … Q + 1 / 1 * … Q
  --> ⊢ ((Γ x) cᵀ) c ≤ … + (((Γ x) (cᵀ * c)) Q + (1 / ε - 1) * (1 + t) * ((Γ x) (bᵀ * b)) Q + (1 / ε - 1) * (1 + 1 / t) * ((Γ x) (oᵀ * o)) Q)
  have q0 : 0 ≤ θ * Γ x (bᵀ * b) O + 1 / θ * Γ x (oᵀ * o) O + Γ x (bᵀ * o) O + Γ x (oᵀ * b) O := by
    simp [mul_add, add_mul] at p0; field_simp; /-> p0 : 0 ≤ θ * (θ * ((Γ x) (bᵀ * b)) O) + θ * ((Γ x) (oᵀ * b)) O + (θ * ((Γ x) (bᵀ * o)) O + ((Γ x) (oᵀ * o)) O)  ⊢ 0 * θ ≤ θ ^ 2 * ((Γ x) (bᵀ * b)) O + ((Γ x) (oᵀ * o)) O + θ * ((Γ x) (bᵀ * o)) O + θ * ((Γ x) (oᵀ * b)) O -/ linarith
  have q1 : 0 ≤ t * Γ x (bᵀ * b) Q + 1 / t * Γ x (oᵀ * o) Q - Γ x (bᵀ * o) Q - Γ x (oᵀ * b) Q := by
    simp [mul_sub, sub_mul] at p1; field_simp; /-> p1 : t * ((Γ x) (bᵀ * o)) Q ≤ t * (t * ((Γ x) (bᵀ * b)) Q) - t * ((Γ x) (oᵀ * b)) Q + ((Γ x) (oᵀ * o)) Q  ⊢ 0 * t ≤ t ^ 2 * ((Γ x) (bᵀ * b)) Q + ((Γ x) (oᵀ * o)) Q - t * ((Γ x) (bᵀ * o)) Q - t * ((Γ x) (oᵀ * b)) Q -/ linarith
  lin [transpose_add, transpose_sub, mul_add, add_mul] at c2 c3
  linarith [mul_nonneg hε.le q0, mul_nonneg (sub_nonneg.2 (one_le_one_div hε h1)) q1]

lemma dG_cr (A σ u) : dG A (cr σ u x) = cr σ (A *ᵥ u) x + cr σ u (dG A x) := by
  induction A using mat_ind with
  --> a b : Fin n → ℝ
  --> ⊢ (dG (vecMulVec a b)) (((cr σ) u) x) = ((cr σ) (vecMulVec a b *ᵥ u)) x + ((cr σ) u) ((dG (vecMulVec a b)) x)
  | vv a b => cases σ <;> simp [dG_vv, an_cr, cr_cr _ _ a u, vecMulVec_mulVec] <;> abel
  --> B : Mat n;  h : (dG A) (((cr σ) u) x) = ((cr σ) (A *ᵥ u)) x + ((cr σ) u) ((dG A) x)
  --> k : (dG B) (((cr σ) u) x) = ((cr σ) (B *ᵥ u)) x + ((cr σ) u) ((dG B) x)
  --> ⊢ (dG (A + B)) (((cr σ) u) x) = ((cr σ) ((A + B) *ᵥ u)) x + ((cr σ) u) ((dG (A + B)) x)
  | add A B h k => simp [h, k, add_mulVec]; /-> ⊢ ((cr σ) (A *ᵥ u)) x + ((cr σ) u) ((dG A) x) + (((cr σ) (B *ᵥ u)) x + ((cr σ) u) ((dG B) x)) = ((cr σ) (A *ᵥ u)) x + ((cr σ) (B *ᵥ u)) x + (((cr σ) u) ((dG A) x) + ((cr σ) u) ((dG B) x)) -/ abel
@[simp] lemma dG_vac (A : Mat n) : dG A vac = 0 := by induction A using mat_ind <;> simp [dG_vv, *]
def HasN (k : ℝ) := dG 1 x = k • x
variable {x} in
lemma HasN.an {k} (h : HasN x k) (σ u) : HasN (an σ u x) (k - 1) := ext_inner_right ℝ fun y => by
  --> ⊢ ⟪(dG 1) (((QC.an σ) u) x), y⟫ = ⟪(k - 1) • ((QC.an σ) u) x, y⟫
  have := dG_adj x (cr σ u y) 1
  --> this : ⟪(dG 1ᵀ) x, ((cr σ) u) y⟫ = ⟪x, (dG 1) (((cr σ) u) y)⟫
  have e := dG_adj (QC.an σ u x) y 1
  --> e : ⟪(dG 1ᵀ) (((QC.an σ) u) x), y⟫ = ⟪((QC.an σ) u) x, (dG 1) y⟫
  rw [transpose_one] at this e
  --> this : ⟪(dG 1) x, ((cr σ) u) y⟫ = ⟪x, (dG 1) (((cr σ) u) y)⟫
  --> e : ⟪(dG 1) (((QC.an σ) u) x), y⟫ = ⟪((QC.an σ) u) x, (dG 1) y⟫
  rw [h] at this; rw [e]; ilin [dG_cr, one_mulVec, adjR] at this ⊢; /-> this : k * ⟪((QC.an σ) u) x, y⟫ = ⟪((QC.an σ) u) x, y⟫ + ⟪((QC.an σ) u) x, (dG 1) y⟫  ⊢ ⟪((QC.an σ) u) x, (dG 1) y⟫ = (k - 1) * ⟪((QC.an σ) u) x, y⟫ -/ linarith
variable {x} in
lemma HasN.γ {k} (h : HasN x k) : γ x 1 = k * ⟪x, x⟫ := by rw [← dG_in, h]; /-> ⊢ ⟪x, k • x⟫ = k * ⟪x, x⟫ -/ ilin []
def spec (O : Mat n) (T : FS n → ℝ) := ∑ p, ∑ σ, T (an σ (O p) x)
lemma spec0 {O : Mat n} (h : Proj O) : spec x O (fun y => ⟪y, y⟫) = γ x O := by
  conv_rhs => rw [← h.2]; enter [2, 1]; rw [← h.1]
  --> ⊢ (spec x O fun y => ⟪y, y⟫) = (γ x) (Oᵀ * O)
  lin [tmul, γ_vv, spec, g1]
lemma spec1 {O : Mat n} (h : Proj O) (A) : spec x O (fun y => γ y A) = Γ x A O := by
  conv_rhs => rw [← h.2]; enter [2, 1]; rw [← h.1]
  --> ⊢ (spec x O fun y => (γ y) A) = ((Γ x) A) (Oᵀ * O)
  rw [Γ_comm]; lin [tmul, spec]; congr! 1
  --> x✝ : Fin n;  a✝ : x✝ ∈ univ
  --> ⊢ ∑ x_1, (γ (((an x_1) (O x✝)) x)) A = ((Γ x) (vecMulVec (O x✝) (O x✝))) A
  induction A using mat_ind with
  --> u v : Fin n → ℝ
  --> ⊢ ∑ x_1, (γ (((an x_1) (O x✝)) x)) (vecMulVec u v) = ((Γ x) (vecMulVec (O x✝) (O x✝))) (vecMulVec u v)
  | vv u v => simp only [γ_vv, Γ_vv, g1, g2]
  --> B : Mat n;  h : ∑ x_1, (γ (((an x_1) (O x✝)) x)) A = ((Γ x) (vecMulVec (O x✝) (O x✝))) A
  --> k : ∑ x_1, (γ (((an x_1) (O x✝)) x)) B = ((Γ x) (vecMulVec (O x✝) (O x✝))) B
  --> ⊢ ∑ x_1, (γ (((an x_1) (O x✝)) x)) (A + B) = ((Γ x) (vecMulVec (O x✝) (O x✝))) (A + B)
  | add A B h k => lin [sum_add_distrib, h, k]
variable {x} in
lemma HasN.Γ (h : HasN x 10) (A) : Γ x A 1 = 9 * QC.γ x A := by
  have := dG_dG x 1 A
  --> this : ⟪(dG 1) x, (dG A) x⟫ = (QC.γ x) (1ᵀ * A) + ((QC.Γ x) 1ᵀ) A
  rw [h] at this; ilin [dG_in, transpose_one, one_mul, Γ_comm x 1] at this; /-> this : 10 * (QC.γ x) A = (QC.γ x) A + ((QC.Γ x) A) 1 -/ linarith
def Two (T : FS n → ℝ) := ∀ x O, HasN x 10 → Proj O → spec x O T + spec x (1 - O) T = 8 * T x
lemma two_g2 (u v a b : Vec n) : Two fun x => g2 x u v a b := fun x O h hO => by
  --> ⊢ ((spec x O fun x => g2 x u v a b) + spec x (1 - O) fun x => g2 x u v a b) = 8 * (fun x => g2 x u v a b) x
  have e {O : Mat n} (h : Proj O) : spec x O (fun x => g2 x u v a b) = ∑ σ, ∑ τ, ⟪an τ v (an σ u x), dG O (an τ b (an σ a x))⟫ := by
    conv_rhs => rw [show O = Oᵀ * O by rw [h.1, h.2]]
    --> ⊢ (spec x O fun x => g2 x u v a b) = ∑ σ, ∑ τ, ⟪((an τ) v) (((an σ) u) x), (dG (Oᵀ * O)) (((an τ) b) (((an σ) a) x))⟫
    ilin [tmul, dG_vv, adjR, spec, g2, an_an _ _ _ (O _), neg_neg]; /-> ⊢ ∑ x_1, ∑ σ, ∑ x_2, ∑ x_3, ⟪((an σ) (O x_1)) (((an x_3) v) (((an x_2) u) x)), ((an σ) (O x_1)) (((an x_3) b) (((an x_2) a) x))⟫ = ∑ x_1, ∑ x_2, ∑ x_3, ∑ x_4, ⟪((an x_4) (O x_3)) (((an x_2) v) (((an x_1) u) x)), ((an x_4) (O x_3)) (((an x_2) b) (((an x_1) a) x))⟫ -/ resum
  have k σ τ : dG 1 _ = _ := (h.an σ a).an τ b
  --> k : ∀ (σ τ : Bool), (dG 1) (((an τ) b) (((an σ) a) x)) = (10 - 1 - 1) • ((an τ) b) (((an σ) a) x)
  rw [e hO, e hO.co]; ilin [k, g2, ← sum_add_distrib, mul_sum]; /-> ⊢ ∑ x_1, ∑ x_2, (⟪((an x_2) v) (((an x_1) u) x), (dG O) (((an x_2) b) (((an x_1) a) x))⟫ + ((10 - 1 - 1) * ⟪((an x_2) v) (((an x_1) u) x), ((an x_2) b) (((an x_1) a) x)⟫ - ⟪((an x_2) v) (((an x_1) u) x), (dG O) (((an x_2) b) (((an x_1) a) x))⟫)) = ∑ x_1, ∑ i, 8 * ⟪((an i) v) (((an x_1) u) x), ((an i) b) (((an x_1) a) x)⟫ -/ resum
lemma Two.add {S T : FS n → ℝ} (h : Two S) (k : Two T) : Two fun x => S x + T x := fun x O a b => by
  --> ⊢ ((spec x O fun x => S x + T x) + spec x (1 - O) fun x => S x + T x) = 8 * (fun x => S x + T x) x
  have := h x O a b; have := k x O a b; simp only [spec, sum_add_distrib] at *; /-> this✝ : ∑ p, ∑ σ, S (((an σ) (O p)) x) + ∑ p, ∑ σ, S (((an σ) ((1 - O) p)) x) = 8 * S x;  this : ∑ p, ∑ σ, T (((an σ) (O p)) x) + ∑ p, ∑ σ, T (((an σ) ((1 - O) p)) x) = 8 * T x  ⊢ ∑ x_1, ∑ x_2, S (((an x_2) (O x_1)) x) + ∑ x_1, ∑ x_2, T (((an x_2) (O x_1)) x) + (∑ x_1, ∑ x_2, S (((an x_2) ((1 - O) x_1)) x) + ∑ x_1, ∑ x_2, T (((an x_2) ((1 - O) x_1)) x)) = 8 * (S x + T x) -/ linarith
lemma Two.mul {T : FS n → ℝ} (h : Two T) (c) : Two fun x => c * T x := fun x O a b => by
  --> ⊢ ((spec x O fun x => c * T x) + spec x (1 - O) fun x => c * T x) = 8 * (fun x => c * T x) x
  have := h x O a b; simp only [spec, ← mul_sum] at *; /-> this : ∑ p, ∑ σ, T (((an σ) (O p)) x) + ∑ p, ∑ σ, T (((an σ) ((1 - O) p)) x) = 8 * T x  ⊢ c * ∑ i, ∑ i_1, T (((an i_1) (O i)) x) + c * ∑ i, ∑ i_1, T (((an i_1) ((1 - O) i)) x) = 8 * (c * T x) -/ linear_combination c * this
lemma Two.sum {ι} {s : Finset ι} {T : ι → FS n → ℝ} (h : ∀ i, Two (T i)) : Two fun x => ∑ i ∈ s, T i x := by
  induction s using Finset.cons_induction with
  --> ⊢ Two fun x => ∑ i ∈ ∅, T i x
  | empty => simp [Two, spec]
  --> a : ι;  h✝ : a ∉ s;  k : Two fun x => ∑ i ∈ s, T i x  ⊢ Two fun x => ∑ i ∈ cons a s h✝, T i x
  | cons a s _ k => simpa using (h a).add k
lemma spectator {T : FS n → ℝ} (hT : Two T) (h : HasN x 10) {O} (hO : Proj O) (A B e) (h0 : ∀ y, 0 ≤ γ y A + T y) (h1 : ∀ y, 0 ≤ γ y B + T y + e * ⟪y, y⟫) :
    0 ≤ Γ x A O + Γ x B (1 - O) + 8 * T x + e * γ x (1 - O) := by
  rw [← hT x O h hO, ← spec1 x hO, ← spec1 x hO.co, ← spec0 x hO.co]
  --> ⊢ 0 ≤ ((spec x O fun y => (γ y) A) + spec x (1 - O) fun y => (γ y) B) + (spec x O T + spec x (1 - O) T) + e * spec x (1 - O) fun y => ⟪y, y⟫
  simp only [spec, mul_sum, ← sum_add_distrib]
  --> ⊢ 0 ≤ ∑ x_1, ∑ x_2, ((γ (((an x_2) (O x_1)) x)) A + (γ (((an x_2) ((1 - O) x_1)) x)) B + (T (((an x_2) (O x_1)) x) + T (((an x_2) ((1 - O) x_1)) x)) + e * ⟪((an x_2) ((1 - O) x_1)) x, ((an x_2) ((1 - O) x_1)) x⟫)
  exact sum_nonneg fun p _ => sum_nonneg fun σ _ => by linarith [h0 (an σ (O p) x), h1 (an σ ((1 - O) p) x)]

lemma an_le (σ u) : ⟪an σ u x, an σ u x⟫ ≤ u ⬝ᵥ u * ⟪x, x⟫ := by
  have := real_inner_self_nonneg (x := cr σ u x); rw [cr_in, if_pos rfl] at this; /-> this : 0 ≤ u ⬝ᵥ u * ⟪x, x⟫ - ⟪((an σ) u) x, ((an σ) u) x⟫ -/ linarith
@[simp] lemma an_self (σ u) : an σ u (an σ u x) = 0 := by linear_combination (norm := module) (1/2:ℝ) • an_an σ σ u u x
def pr (u : Vec n) := an false u ∘ₗ an true u
lemma g2_diag (u) : g2 x u u u u = 2 * ⟪pr u x, pr u x⟫ := by simp [g2, pr, an_an true false]; /-> ⊢ ‖((an false) u) (((an true) u) x)‖ ^ 2 + ‖((an false) u) (((an true) u) x)‖ ^ 2 = 2 * ‖((an false) u) (((an true) u) x)‖ ^ 2 -/ ring
lemma pr_le {u : Vec n} (h : u ⬝ᵥ u = 1) : ⟪pr u x, pr u x⟫ ≤ ⟪x, x⟫ := by
  have a := an_le x true u; have b := an_le (an true u x) false u; rw [h] at a b; simp only [pr, LinearMap.comp_apply]; /-> a : ⟪((an true) u) x, ((an true) u) x⟫ ≤ 1 * ⟪x, x⟫;  b : ⟪((an false) u) (((an true) u) x), ((an false) u) (((an true) u) x)⟫ ≤ 1 * ⟪((an true) u) x, ((an true) u) x⟫  ⊢ ⟪((an false) u) (((an true) u) x), ((an false) u) (((an true) u) x)⟫ ≤ ⟪x, x⟫ -/ linarith
lemma g2_le_g1 {u : Vec n} (h : u ⬝ᵥ u = 1) : g2 x u u u u ≤ g1 x u u := by
  have a := an_le (an false u x) true u; have b := an_le (an true u x) false u
  --> a : ⟪((an true) u) (((an false) u) x), ((an true) u) (((an false) u) x)⟫ ≤ u ⬝ᵥ u * ⟪((an false) u) x, ((an false) u) x⟫
  --> b : ⟪((an false) u) (((an true) u) x), ((an false) u) (((an true) u) x)⟫ ≤ u ⬝ᵥ u * ⟪((an true) u) x, ((an true) u) x⟫
  simp [g2, g1, h] at a b ⊢; /-> a : ‖((an true) u) (((an false) u) x)‖ ^ 2 ≤ ‖((an false) u) x‖ ^ 2;  b : ‖((an false) u) (((an true) u) x)‖ ^ 2 ≤ ‖((an true) u) x‖ ^ 2  ⊢ ‖((an false) u) (((an true) u) x)‖ ^ 2 + ‖((an true) u) (((an false) u) x)‖ ^ 2 ≤ ‖((an true) u) x‖ ^ 2 + ‖((an false) u) x‖ ^ 2 -/ linarith
lemma g2_le4 {u v : Vec n} (h : u ⬝ᵥ u = 1) (k : v ⬝ᵥ v = 1) : g2 x u v u v ≤ 4 * ⟪x, x⟫ := by
  have a σ := an_le x σ u; have b σ τ := an_le (an σ u x) τ v
  --> a : ∀ (σ : Bool), ⟪((an σ) u) x, ((an σ) u) x⟫ ≤ u ⬝ᵥ u * ⟪x, x⟫
  --> b : ∀ (σ τ : Bool), ⟪((an τ) v) (((an σ) u) x), ((an τ) v) (((an σ) u) x)⟫ ≤ v ⬝ᵥ v * ⟪((an σ) u) x, ((an σ) u) x⟫
  simp [g2, h, k] at a b ⊢; linarith
lemma g2_cs (u v a b) (s t : ℝ) : 0 ≤ s ^ 2 * g2 x u v u v + t ^ 2 * g2 x a b a b + 2 * s * t * g2 x u v a b := by
  simp only [g2, mul_sum, ← sum_add_distrib]
  --> ⊢ 0 ≤ ∑ x_1, ∑ x_2, (s ^ 2 * ⟪((an x_2) v) (((an x_1) u) x), ((an x_2) v) (((an x_1) u) x)⟫ + t ^ 2 * ⟪((an x_2) b) (((an x_1) a) x), ((an x_2) b) (((an x_1) a) x)⟫ + 2 * s * t * ⟪((an x_2) v) (((an x_1) u) x), ((an x_2) b) (((an x_1) a) x)⟫)
  refine sum_nonneg fun σ _ => sum_nonneg fun τ _ => ?_
  --> σ : Bool;  x✝¹ : σ ∈ univ;  τ : Bool;  x✝ : τ ∈ univ
  --> ⊢ 0 ≤ s ^ 2 * ⟪((an τ) v) (((an σ) u) x), ((an τ) v) (((an σ) u) x)⟫ + t ^ 2 * ⟪((an τ) b) (((an σ) a) x), ((an τ) b) (((an σ) a) x)⟫ + 2 * s * t * ⟪((an τ) v) (((an σ) u) x), ((an τ) b) (((an σ) a) x)⟫
  generalize an τ v _ = y; generalize an τ b _ = z
  --> y z : FS n  ⊢ 0 ≤ s ^ 2 * ⟪y, y⟫ + t ^ 2 * ⟪z, z⟫ + 2 * s * t * ⟪y, z⟫
  have := real_inner_self_nonneg (x := s • y + t • z); ilin [real_inner_comm y z] at this; /-> this : 0 ≤ s * (s * ⟪y, y⟫) + s * (t * ⟪y, z⟫) + (t * (s * ⟪y, z⟫) + t * (t * ⟪z, z⟫)) -/ linarith
lemma pair_ineq (u v f) (s t : ℝ) : 0 ≤ s ^ 2 * g1 x u u + 2 * s * t * g2 x u v f f + t ^ 2 * v ⬝ᵥ v * g2 x f f f f := by
  have h σ τ := add_nonneg (real_inner_self_nonneg (x := s • an σ u x + t • cr τ v (an τ f (an σ f x)))) (real_inner_self_nonneg (x := t • an τ v (an τ f (an σ f x))))
  --> h : ∀ (σ τ : Bool), 0 ≤ ⟪s • ((an σ) u) x + t • ((cr τ) v) (((an τ) f) (((an σ) f) x)), s • ((an σ) u) x + t • ((cr τ) v) (((an τ) f) (((an σ) f) x))⟫ + ⟪t • ((an τ) v) (((an τ) f) (((an σ) f) x)), t • ((an τ) v) (((an τ) f) (((an σ) f) x))⟫
  simp only [real_inner_add_add_self] at h; ilin [cr_in, if_true] at h; simp only [adjR] at h
  --> h : ∀ (σ τ : Bool), 0 ≤ s * (s * ⟪((an σ) u) x, ((an σ) u) x⟫) + 2 * (t * (s * ⟪((an τ) v) (((an σ) u) x), ((an τ) f) (((an σ) f) x)⟫)) + t * (t * (v ⬝ᵥ v * ⟪((an τ) f) (((an σ) f) x), ((an τ) f) (((an σ) f) x)⟫ - ⟪…, …⟫)) + t * (t * ⟪((an τ) v) (((an τ) f) (((an σ) f) x)), ((an τ) v) (((an τ) f) (((an σ) f) x))⟫)
  simp only [g1, g2, Fintype.sum_bool, an_self, inner_zero_right]; linarith [h true false, h false true]

end QC
end

/-! ### Pair creation is bounded by one-electron energy -/
noncomputable section
namespace QC
open Matrix Finset
open scoped RealInnerProductSpace
variable {n : ℕ} (x : FS n)
def Blk {L : Type} (A : Mat n) (f : L → Vec n) (Y : L → L → ℝ) := ∃ (R : Type) (_ : Fintype R) (α : R → Vec n) (η : R → L → ℝ),
  (∀ y, γ y A = ∑ r, g1 y (α r) (α r)) ∧ (∀ l, f l = ∑ r, η r l • α r) ∧ ∀ l k, Y l k = ∑ r, η r l * η r k
lemma Blk.add {L} {A B : Mat n} {f g : L → Vec n} {Y Z} (h : Blk A f Y) (k : Blk B g Z) : Blk (A + B) (fun l => f l + g l) fun l k => Y l k + Z l k := by
  obtain ⟨R, _, a, e, h⟩ := h; obtain ⟨S, _, b, d, k⟩ := k
  --> R : Type;  w✝¹ : Fintype R;  a : R → Vec n;  e : R → L → ℝ
  --> h : (∀ (y : FS n), (γ y) A = ∑ r, g1 y (a r) (a r)) ∧ (∀ (l : L), f l = ∑ r, e r l • a r) ∧ ∀ (l k : L), Y l k = ∑ r, e r l * e r k
  --> S : Type;  w✝ : Fintype S;  b : S → Vec n;  d : S → L → ℝ
  --> k : (∀ (y : FS n), (γ y) B = ∑ r, g1 y (b r) (b r)) ∧ (∀ (l : L), g l = ∑ r, d r l • b r) ∧ ∀ (l k : L), Z l k = ∑ r, d r l * d r k
  exact ⟨R ⊕ S, inferInstance, Sum.elim a b, Sum.elim e d, by simp [h, k]⟩
lemma Blk.comp {L K} {A : Mat n} {f : L → Vec n} {Y} (h : Blk A f Y) (m : K → L) : Blk A (fun l => f (m l)) fun l k => Y (m l) (m k) := by
  obtain ⟨R, _, a, e, h⟩ := h; /-> R : Type;  w✝ : Fintype R;  a : R → Vec n;  e : R → L → ℝ;  h : (∀ (y : FS n), (γ y) A = ∑ r, g1 y (a r) (a r)) ∧ (∀ (l : L), f l = ∑ r, e r l • a r) ∧ ∀ (l k : L), Y l k = ∑ r, e r l * e r k -/ exact ⟨R, inferInstance, a, fun r l => e r (m l), by simp [h]⟩
lemma gram_of {ι : Type} [Fintype ι] (A : ι → ι → ℝ) (h : ∀ u : ι → ℝ, 0 ≤ ∑ i, ∑ j, u i * A i j * u j) :
    ∃ (m : ℕ) (v : Fin m → ι → ℝ), ∀ i j, (A i j + A j i) / 2 = ∑ r, v r i * v r j := by
  have : (of fun i j => (A i j + A j i) / 2).PosSemidef := .of_dotProduct_mulVec_nonneg (by ext; simp [add_comm]) fun u => by
    --> u : ι → ℝ  ⊢ 0 ≤ star u ⬝ᵥ (of fun i j => (A i j + A j i) / 2) *ᵥ u
    have k := h u; rw [sum_comm] at k
    --> k : 0 ≤ ∑ y, ∑ x, u x * A x y * u y
    refine (div_nonneg (add_nonneg (h u) k) two_pos.le).trans_eq ?_
    --> ⊢ (∑ i, ∑ j, u i * A i j * u j + ∑ y, ∑ x, u x * A x y * u y) / 2 = …
    simp [dotProduct, mulVec, ← sum_add_distrib, sum_div, mul_sum]; /-> ⊢ ∑ x, ∑ i, (u x * A x i * u i + u i * A i x * u x) / 2 = ∑ i, ∑ i_1, u i * ((A i i_1 + A i_1 i) / 2 * u i_1) -/ resum
  obtain ⟨m, v, e⟩ := posSemidef_iff_eq_sum_vecMulVec.1 this
  --> m : ℕ;  v : Fin m → ι → ℝ
  --> e : (of fun i j => (A i j + A j i) / 2) = ∑ i, vecMulVec (v i) (star (v i))
  exact ⟨m, v, fun i j => by simpa [Matrix.sum_apply, vecMulVec_apply] using congrFun₂ e i j⟩
lemma blk_of {L : Type} [Fintype L] (A : Mat n) (f : L → Vec n) (Y : L → L → ℝ) (hY : ∀ l k, Y l k = Y k l)
    (h : ∀ (u : Vec n) (t : L → ℝ), 0 ≤ ∑ i, ∑ j, u i * A i j * u j + 2 * ∑ l, t l * f l ⬝ᵥ u + ∑ l, ∑ k, t l * Y l k * t k) : Blk A f Y := by
  obtain ⟨m, v, e⟩ := gram_of (fromBlocks A 0 (of fun l i => 2 * f l i) (of Y)) fun u => (h (u ∘ .inl) (u ∘ .inr)).trans_eq (by
    --> u : Fin n ⊕ L → ℝ
    --> ⊢ ∑ i, ∑ j, (u ∘ Sum.inl) i * A i j * (u ∘ Sum.inl) j + 2 * ∑ l, (u ∘ Sum.inr) l * f l ⬝ᵥ u ∘ Sum.inl + ∑ l, ∑ k, (u ∘ Sum.inr) l * Y l k * (u ∘ Sum.inr) k = ∑ i, ∑ j, u i * fromBlocks A 0 (of fun l i => 2 * f l i) (of Y) i j * u j
    simp [sum_add_distrib, ← add_assoc, dotProduct, mul_sum]; /-> ⊢ ∑ x, ∑ i, 2 * (u (Sum.inr x) * (f x i * u (Sum.inl i))) = ∑ a₂, ∑ a₁, u (Sum.inr a₂) * (2 * f a₂ a₁) * u (Sum.inl a₁) -/ resum)
  --> m : ℕ;  v : Fin m → Fin n ⊕ L → ℝ
  --> e : ∀ (i j : Fin n ⊕ L), (fromBlocks A 0 (of fun l i => 2 * f l i) (of Y) i j + fromBlocks A 0 (of fun l i => 2 * f l i) (of Y) j i) / 2 = ∑ r, v r i * v r j
  refine ⟨Fin m, inferInstance, fun r i => v r (.inl i), fun r l => v r (.inr l), fun y => ?_, fun l => ?_, fun l k => by simp [← e, hY k l]⟩
  --> y : FS n  ⊢ (γ y) A = ∑ r, g1 y ((fun r i => v r (Sum.inl i)) r) ((fun r i => v r (Sum.inl i)) r)
  · have : ∑ r, vecMulVec (fun i => v r (.inl i)) (fun i => v r (.inl i)) = (1/2:ℝ) • (A + Aᵀ) := by
      ext; simp [Matrix.sum_apply, vecMulVec_apply, ← e]; /-> i✝ j✝ : Fin n  ⊢ (A i✝ j✝ + A j✝ i✝) / 2 = 2⁻¹ * (A i✝ j✝ + A j✝ i✝) -/ ring
    simp only [← γ_vv]; rw [← map_sum, this]; lin [γ_T]; /-> ⊢ (γ y) A = 1 / 2 * ((γ y) A + (γ y) A) -/ ring
  --> l : L  ⊢ f l = ∑ r, (fun r l => v r (Sum.inr l)) r l • (fun r i => v r (Sum.inl i)) r
  · ext; /-> x✝ : Fin n  ⊢ f l x✝ = (∑ r, (fun r l => v r (Sum.inr l)) r l • (fun r i => v r (Sum.inl i)) r) x✝ -/ simp [← e]
lemma swap_ineq {B : Type} [Fintype B] (β : B → Vec n) (χ : B → Bool → FS n) : 0 ≤ ⟪x, x⟫ + 2 * ∑ b, ∑ τ, ⟪an τ (β b) x, χ b τ⟫ +
    ∑ b, ∑ τ, ∑ c, β b ⬝ᵥ β c * ⟪χ b τ, χ c τ⟫ + ∑ b, ∑ τ, ∑ c, ∑ ρ, ⟪an ρ (β c) (χ b τ), an ρ (β c) (χ b τ)⟫ := by
  have h := real_inner_self_nonneg (x := x + ∑ b, ∑ τ, cr τ (β b) (χ b τ))
  --> h : 0 ≤ ⟪x + ∑ b, ∑ τ, ((cr τ) (β b)) (χ b τ), x + ∑ b, ∑ τ, ((cr τ) (β b)) (χ b τ)⟫
  rw [real_inner_add_add_self] at h; simp only [sum_inner] at h; simp only [inner_sum, cr_in] at h
  --> h : 0 ≤ ⟪x, x⟫ + 2 * ∑ x_1, ∑ i, ⟪x, ((cr i) (β x_1)) (χ x_1 i)⟫ + ∑ x, ∑ x_1, ∑ x_2, ∑ x_3, ((if x_1 = x_3 then β x ⬝ᵥ β x_2 else 0) * ⟪χ x x_1, χ x_2 x_3⟫ - ⟪((an x_3) (β x_2)) (χ x x_1), ((an x_1) (β x)) (χ x_2 x_3)⟫)
  simp only [adjR, sum_sub_distrib, ite_mul, zero_mul, sum_ite_eq, mem_univ, if_true] at h
  --> h : 0 ≤ ⟪x, x⟫ + 2 * ∑ x_1, ∑ x_2, ⟪((an x_2) (β x_1)) x, χ x_1 x_2⟫ + (∑ x, ∑ x_1, ∑ x_2, β x ⬝ᵥ β x_2 * ⟪χ x x_1, χ x_2 x_1⟫ - ∑ x, ∑ x_1, ∑ x_2, ∑ x_3, …)
  have k : 0 ≤ ∑ b, ∑ τ, ∑ c, ∑ ρ, ⟪an ρ (β c) (χ b τ) + an τ (β b) (χ c ρ), an ρ (β c) (χ b τ) + an τ (β b) (χ c ρ)⟫ := by
    simp only [real_inner_self_eq_norm_sq]; /-> ⊢ 0 ≤ ∑ x, ∑ x_1, ∑ x_2, ∑ x_3, ‖((an x_3) (β x_2)) (χ x x_1) + ((an x_1) (β x)) (χ x_2 x_3)‖ ^ 2 -/ positivity
  have e : ∑ b, ∑ τ, ∑ c, ∑ ρ, ⟪an τ (β b) (χ c ρ), an τ (β b) (χ c ρ)⟫ = ∑ b, ∑ τ, ∑ c, ∑ ρ, ⟪an ρ (β c) (χ b τ), an ρ (β c) (χ b τ)⟫ := by resum
  simp only [real_inner_add_add_self, sum_add_distrib, ← mul_sum] at k; /-> k : 0 ≤ ∑ x, ∑ x_1, ∑ x_2, ∑ x_3, ⟪((an x_3) (β x_2)) (χ x x_1), ((an x_3) (β x_2)) (χ x x_1)⟫ + 2 * ∑ i, ∑ i_1, ∑ i_2, ∑ i_3, ⟪((an i_3) (β i_2)) (χ i i_1), ((an i_1) (β i)) (χ i_2 i_3)⟫ + ∑ x, ∑ x_1, ∑ x_2, ∑ x_3, ⟪((an x_1) (β x)) (χ x_2 x_3), ((an x_1) (β x)) (χ x_2 x_3)⟫ -/ linarith
lemma tail_ineq {L : Type} [Fintype L] {A B : Mat n} {f s : L → Vec n} {Y Z} (h : Blk A f Y) (k : Blk B s Z) (c : L → ℝ) (i j : L → Vec n) (ν nt : ℝ)
    (hn : ∀ y, ∑ l, ∑ k, c l * c k * Y l k * Z l k * g2 y (i l) (j l) (i k) (j k) ≤ nt * ⟪y, y⟫) :
    0 ≤ ν ^ 2 * γ x A + 2 * ν * ∑ l, c l * g2 x (f l) (s l) (i l) (j l) +
      ∑ l, ∑ k, c l * c k * Y l k * s l ⬝ᵥ s k * g2 x (i l) (j l) (i k) (j k) + nt * γ x B := by
  obtain ⟨R, _, α, e, h1, h2, h3⟩ := h; obtain ⟨S, _, β, d, k1, k2, k3⟩ := k
  --> R : Type;  w✝¹ : Fintype R;  α : R → Vec n;  e : R → L → ℝ
  --> h1 : ∀ (y : FS n), (γ y) A = ∑ r, g1 y (α r) (α r);  h2 : ∀ (l : L), f l = ∑ r, e r l • α r
  --> h3 : ∀ (l k : L), Y l k = ∑ r, e r l * e r k;  S : Type;  w✝ : Fintype S;  β : S → Vec n
  --> d : S → L → ℝ;  k1 : ∀ (y : FS n), (γ y) B = ∑ r, g1 y (β r) (β r)
  --> k2 : ∀ (l : L), s l = ∑ r, d r l • β r;  k3 : ∀ (l k : L), Z l k = ∑ r, d r l * d r k
  have h := sum_nonneg (s := univ) fun r _ => sum_nonneg (s := univ) fun σ _ =>
    swap_ineq (ν • an σ (α r) x) β fun b τ => ∑ l, (c l * e r l * d b l) • an τ (j l) (an σ (i l) x)
  simp only [sum_add_distrib] at h
  refine h.trans (add_le_add (add_le_add (add_le_add (le_of_eq ?_) (le_of_eq ?_)) (le_of_eq ?_)) ?_)
  --> ⊢ ∑ x_1, ∑ x_2, ⟪ν • ((an x_2) (α x_1)) x, ν • ((an x_2) (α x_1)) x⟫ = ν ^ 2 * (γ x) A
  · ilin [h1, g1, mul_sum]; /-> ⊢ ∑ x_1, ∑ x_2, ν * (ν * ⟪((an x_2) (α x_1)) x, ((an x_2) (α x_1)) x⟫) = ∑ x_1, ∑ i, ν ^ 2 * ⟪((an i) (α x_1)) x, ((an i) (α x_1)) x⟫ -/ resum
  --> ⊢ ∑ x_1, ∑ x_2, 2 * ∑ b, ∑ τ, ⟪((an τ) (β b)) (ν • ((an x_2) (α x_1)) x), ∑ l, (c l * e x_1 l * d b l) • ((an τ) (j l)) (((an x_2) (i l)) x)⟫ = …
  · ilin [h2, k2, g2, mul_sum]; /-> ⊢ ∑ x_1, ∑ x_2, ∑ x_3, ∑ x_4, ∑ i_1, 2 * (c i_1 * e x_1 i_1 * d x_3 i_1 * (ν * ⟪((an x_4) (β x_3)) (((an x_2) (α x_1)) x), ((an x_4) (j i_1)) (((an x_2) (i i_1)) x)⟫)) = ∑ x_1, ∑ x_2, ∑ x_3, ∑ x_4, ∑ i_1, 2 * ν * (c x_1 * (e x_4 x_1 * (d i_1 x_1 * ⟪((an x_3) (β i_1)) (((an x_2) (α x_4)) x), ((an x_3) (j x_1)) (((an x_2) (i x_1)) x)⟫))) -/ resum
  --> ⊢ ∑ x_1, ∑ x_2, ∑ b, ∑ τ, ∑ c_1, β b ⬝ᵥ β c_1 * ⟪∑ l, (c l * e x_1 l * d b l) • ((an τ) (j l)) (((an x_2) (i l)) x), ∑ l, (c l * e x_1 l * d c_1 l) • ((an τ) (j l)) (((an x_2) (i l)) x)⟫ = …
  · symm
    --> ⊢ … = ∑ x_1, ∑ x_2, ∑ b, ∑ τ, ∑ c_1, β b ⬝ᵥ β c_1 * ⟪∑ l, (c l * e x_1 l * d b l) • ((an τ) (j l)) (((an x_2) (i l)) x), ∑ l, (c l * e x_1 l * d c_1 l) • ((an τ) (j l)) (((an x_2) (i l)) x)⟫
    simp only [h3, k2, g2, sum_dotProduct, dotProduct_sum, smul_dotProduct, dotProduct_smul, smul_eq_mul, mul_sum, sum_mul]
    --> ⊢ ∑ x_1, ∑ k, ∑ x_2, ∑ x_3, ∑ x_4, ∑ x_5, ∑ i_1, c x_1 * c k * (e i_1 x_1 * e i_1 k) * (d x_4 k * (d x_5 x_1 * β x_5 ⬝ᵥ β x_4)) * ⟪((an x_3) (j x_1)) (((an x_2) (i x_1)) x), ((an x_3) (j k)) (((an x_2) (i k)) x)⟫ = …
    symm; rw [sum_comm]; ilin [mul_sum]; /-> ⊢ ∑ x_1, ∑ x_2, ∑ x_3, ∑ x_4, ∑ x_5, ∑ x_6, ∑ i_1, β x_3 ⬝ᵥ β x_5 * (c x_6 * e x_2 x_6 * d x_5 x_6 * (c i_1 * e x_2 i_1 * d x_3 i_1 * ⟪((an x_4) (j i_1)) (((an x_1) (i i_1)) x), ((an x_4) (j x_6)) (((an x_1) (i x_6)) x)⟫)) = … -/ resum
  --> ⊢ ∑ x_1, ∑ x_2, ∑ b, ∑ τ, ∑ c_1, ∑ ρ, ⟪((an ρ) (β c_1)) (∑ l, (c l * e x_1 l * d b l) • ((an τ) (j l)) (((an x_2) (i l)) x)), ((an ρ) (β c_1)) (∑ l, (c l * e x_1 l * d b l) • ((an τ) (j l)) (((an x_2) (i l)) x))⟫ ≤ nt * (γ x) B
  · simp only [k1, g1, mul_sum]
    --> ⊢ … ≤ ∑ x_1, ∑ i, nt * ⟪((an i) (β x_1)) x, ((an i) (β x_1)) x⟫
    refine le_trans (le_of_eq ?_) (sum_le_sum fun b _ => sum_le_sum fun σ _ => hn _)
    --> ⊢ … = ∑ i_1, ∑ i_2, ∑ l, ∑ k, c l * c k * Y l k * Z l k * g2 (((an i_2) (β i_1)) x) (i l) (j l) (i k) (j k)
    simp only [h3, k3, g2, an_an _ _ _ (β _), map_neg, neg_neg, mul_sum, sum_mul]
    --> ⊢ … = ∑ x_1, ∑ x_2, ∑ x_3, ∑ x_4, ∑ x_5, ∑ x_6, ∑ x_7, ∑ i_1, c x_3 * c x_4 * (e i_1 x_3 * e i_1 x_4) * (d x_7 x_3 * d x_7 x_4) * ⟪((an x_2) (β x_1)) (((an x_6) (j x_3)) (((an x_5) (i x_3)) x)), ((an x_2) (β x_1)) (((an x_6) (j x_4)) (((an x_5) (i x_4)) x))⟫
    symm; refine pull4 fun _ _ => pull4 fun _ _ => ?_
    --> x✝³ : S;  x✝² : x✝³ ∈ univ;  x✝¹ : Bool;  x✝ : x✝¹ ∈ univ  ⊢ (long)
    ilin [mul_sum]; resum

end QC
end

/-! ### Sectors, the reference state and products of geminals -/
noncomputable section
namespace QC
open Matrix Finset
open scoped RealInnerProductSpace
variable {n : ℕ} (x : FS n)
def Sec : List Bool → Submodule ℝ (FS n)
  | [] => Submodule.span ℝ {vac}
  | σ :: l => Submodule.span ℝ {x | ∃ u y, y ∈ Sec l ∧ x = cr σ u y}
lemma cr_sec {l} {y : FS n} (h : y ∈ Sec l) (σ u) : cr σ u y ∈ Sec (σ :: l) := Submodule.subset_span ⟨u, y, h, rfl⟩
lemma sec_N (l) : ∀ x : FS n, x ∈ Sec l → HasN x l.length := by
  induction l with
  --> ⊢ ∀ x ∈ Sec [], HasN x ↑[].length
  | nil => intro x h; obtain ⟨c, rfl⟩ := Submodule.mem_span_singleton.1 h; /-> c : ℝ;  h : c • vac ∈ Sec []  ⊢ HasN (c • vac) ↑[].length -/ simp [HasN]
  | cons σ l ih =>
    --> σ : Bool;  ih : ∀ x ∈ Sec l, HasN x ↑l.length  ⊢ ∀ x ∈ Sec (σ :: l), HasN x ↑(σ :: l).length
    intro x h
    --> x : FS n;  h : x ∈ Sec (σ :: l)
    refine LinearMap.eqOn_span' (f := dG 1) (g := ((σ :: l).length : ℝ) • LinearMap.id) ?_ h
    --> ⊢ Set.EqOn ⇑(dG 1) ⇑(↑(σ :: l).length • LinearMap.id) {x | ∃ u, ∃ y ∈ Sec l, x = ((cr σ) u) y}
    rintro _ ⟨u, y, hy, rfl⟩
    --> u : Vec n;  y : FS n;  hy : y ∈ Sec l
    --> ⊢ (dG 1) (((cr σ) u) y) = (↑(σ :: l).length • LinearMap.id) (((cr σ) u) y)
    have : dG 1 y = _ := ih y hy
    --> this : (dG 1) y = ↑l.length • y
    simp [dG_cr, this]; /-> ⊢ ((cr σ) u) y + ↑l.length • ((cr σ) u) y = (↑l.length + 1) • ((cr σ) u) y -/ module
def Deg : ℕ → Submodule ℝ (FS n)
  | 0 => Submodule.span ℝ {vac}
  | k + 1 => Submodule.span ℝ {x | ∃ σ u y, y ∈ Deg k ∧ x = cr σ u y}
lemma sec_deg (l) : (Sec l : Submodule ℝ (FS n)) ≤ Deg l.length := by
  induction l with
  --> ⊢ Sec [] ≤ Deg [].length
  | nil => exact le_rfl
  --> σ : Bool;  ih : Sec l ≤ Deg l.length  ⊢ Sec (σ :: l) ≤ Deg (σ :: l).length
  | cons σ l ih => exact Submodule.span_mono fun x ⟨u, y, h, e⟩ => ⟨σ, u, y, ih h, e⟩
lemma an_deg (σ u k) : (Deg (k + 1) : Submodule ℝ (FS n)) ≤ (Deg k).comap (an σ u) := by
  induction k with
  | zero =>
    --> ⊢ Deg (0 + 1) ≤ Submodule.comap ((an σ) u) (Deg 0)
    refine Submodule.span_le.2 ?_; rintro _ ⟨τ, v, y, hy, rfl⟩
    --> τ : Bool;  v : Vec n;  y : FS n;  hy : y ∈ Deg 0
    --> ⊢ ((cr τ) v) y ∈ ↑(Submodule.comap ((an σ) u) (Deg 0))
    show an σ u _ ∈ Deg 0; rw [an_cr]; refine sub_mem (Submodule.smul_mem _ _ hy) ?_
    --> ⊢ ((cr τ) v) (((an σ) u) y) ∈ Deg 0
    obtain ⟨c, rfl⟩ := Submodule.mem_span_singleton.1 hy; /-> c : ℝ;  hy : c • vac ∈ Deg 0  ⊢ ((cr τ) v) (((an σ) u) (c • vac)) ∈ Deg 0 -/ simp
  | succ k ih =>
    --> ih : Deg (k + 1) ≤ Submodule.comap ((an σ) u) (Deg k)
    --> ⊢ Deg (k + 1 + 1) ≤ Submodule.comap ((an σ) u) (Deg (k + 1))
    refine Submodule.span_le.2 ?_; rintro _ ⟨τ, v, y, hy, rfl⟩
    --> τ : Bool;  v : Vec n;  y : FS n;  hy : y ∈ Deg (k + 1)
    --> ⊢ ((cr τ) v) y ∈ ↑(Submodule.comap ((an σ) u) (Deg (k + 1)))
    show an σ u _ ∈ Deg (k + 1); rw [an_cr]
    --> ⊢ (if σ = τ then u ⬝ᵥ v else 0) • y - ((cr τ) v) (((an σ) u) y) ∈ Deg (k + 1)
    exact sub_mem (Submodule.smul_mem _ _ hy) (Submodule.subset_span ⟨τ, v, _, ih hy, rfl⟩)
def prs (f : ℕ → Vec n) : ℕ → FS n →ₗ[ℝ] FS n
  | 0 => .id
  | k + 1 => pr (f k) ∘ₗ prs f k
lemma ex_ref (f : ℕ → Vec n) (hf : ∀ i < 5, f i ⬝ᵥ f i = 1) (ho : ∀ i < 5, ∀ j < i, f j ⬝ᵥ f i = 0) :
    ∃ ℓ : FS n →ₗ[ℝ] ℝ, (∀ x, ℓ x ^ 2 ≤ ⟪x, x⟫) ∧ (∀ O : Mat n, (∀ i, Oᵀ *ᵥ f i = f i) → ∀ x, ℓ (dG O x) = 10 * ℓ x) ∧
      ∀ x ∈ Deg 10, ∑ i ∈ range 5, g2 x (f i) (f i) (f i) (f i) / 2 - 4 * ⟪x, x⟫ ≤ ℓ x ^ 2 := by
  have a k (hk : k ≤ 5) x : ⟪prs f k x, prs f k x⟫ ≤ ⟪x, x⟫ := by
    induction k with
    --> hk : 0 ≤ 5  ⊢ ⟪(prs f 0) x, (prs f 0) x⟫ ≤ ⟪x, x⟫
    | zero => exact le_rfl
    --> ih : k ≤ 5 → ⟪(prs f k) x, (prs f k) x⟫ ≤ ⟪x, x⟫;  hk : k + 1 ≤ 5
    --> ⊢ ⟪(prs f (k + 1)) x, (prs f (k + 1)) x⟫ ≤ ⟪x, x⟫
    | succ k ih => exact (pr_le _ (hf k hk)).trans (ih (by omega))
  have b i (hi : i < 5) k (hk : k ≤ i) σ x : prs f k (cr σ (f i) x) = cr σ (f i) (prs f k x) ∧ prs f k (an σ (f i) x) = an σ (f i) (prs f k x) := by
    induction k with
    --> hk : 0 ≤ i
    --> ⊢ (prs f 0) (((cr σ) (f i)) x) = ((cr σ) (f i)) ((prs f 0) x) ∧ (prs f 0) (((an σ) (f i)) x) = ((an σ) (f i)) ((prs f 0) x)
    | zero => exact ⟨rfl, rfl⟩
    --> ih : k ≤ i → (prs f k) (((cr σ) (f i)) x) = ((cr σ) (f i)) ((prs f k) x) ∧ (prs f k) (((an σ) (f i)) x) = ((an σ) (f i)) ((prs f k) x)
    --> hk : k + 1 ≤ i
    --> ⊢ (prs f (k + 1)) (((cr σ) (f i)) x) = ((cr σ) (f i)) ((prs f (k + 1)) x) ∧ (prs f (k + 1)) (((an σ) (f i)) x) = ((an σ) (f i)) ((prs f (k + 1)) x)
    | succ k ih => simp [prs, ih (by omega), pr, an_cr, ho i hi k hk, an_an _ _ (f k) (f i)]
  have c k (hk : k ≤ 5) x : ∑ i ∈ range k, g2 x (f i) (f i) (f i) (f i) / 2 - (k - 1) * ⟪x, x⟫ ≤ ⟪prs f k x, prs f k x⟫ := by
    induction k with
    --> hk : 0 ≤ 5
    --> ⊢ ∑ i ∈ range 0, g2 x (f i) (f i) (f i) (f i) / 2 - (↑0 - 1) * ⟪x, x⟫ ≤ ⟪(prs f 0) x, (prs f 0) x⟫
    | zero => simp [prs]
    | succ k ih =>
      --> ih : k ≤ 5 → ∑ i ∈ range k, g2 x (f i) (f i) (f i) (f i) / 2 - (↑k - 1) * ⟪x, x⟫ ≤ ⟪(prs f k) x, (prs f k) x⟫
      --> hk : k + 1 ≤ 5
      --> ⊢ ∑ i ∈ range (k + 1), g2 x (f i) (f i) (f i) (f i) / 2 - (↑(k + 1) - 1) * ⟪x, x⟫ ≤ ⟪(prs f (k + 1)) x, (prs f (k + 1)) x⟫
      have h1 := a k (by omega) (cr true (f k) x)
      --> h1 : ⟪(prs f k) (((cr true) (f k)) x), (prs f k) (((cr true) (f k)) x)⟫ ≤ ⟪((cr true) (f k)) x, ((cr true) (f k)) x⟫
      have h2 := a k (by omega) (cr false (f k) (an true (f k) x))
      --> h2 : ⟪(prs f k) (((cr false) (f k)) (((an true) (f k)) x)), (prs f k) (((cr false) (f k)) (((an true) (f k)) x))⟫ ≤ ⟪((cr false) (f k)) (((an true) (f k)) x), ((cr false) (f k)) (((an true) (f k)) x)⟫
      simp only [b k hk k le_rfl, cr_in, if_true, hf k hk] at h1 h2
      --> h1 : 1 * ⟪(prs f k) x, (prs f k) x⟫ - ⟪((an true) (f k)) ((prs f k) x), ((an true) (f k)) ((prs f k) x)⟫ ≤ 1 * ⟪x, x⟫ - ⟪((an true) (f k)) x, ((an true) (f k)) x⟫
      --> h2 : 1 * ⟪((an true) (f k)) ((prs f k) x), ((an true) (f k)) ((prs f k) x)⟫ - ⟪((an false) (f k)) (((an true) (f k)) ((prs f k) x)), ((an false) (f k)) (((an true) (f k)) ((prs f k) x))⟫ ≤ 1 * ⟪((an true) (f k)) x, ((an true) (f k)) x⟫ - ⟪((an false) (f k)) (((an true) (f k)) x), ((an false) (f k)) (((an true) (f k)) x)⟫
      rw [sum_range_succ, g2_diag]; simp only [prs, pr, LinearMap.comp_apply]; push_cast; /-> ⊢ ∑ x_1 ∈ range k, g2 x (f x_1) (f x_1) (f x_1) (f x_1) / 2 + 2 * ⟪((an false) (f k)) (((an true) (f k)) x), ((an false) (f k)) (((an true) (f k)) x)⟫ / 2 - (↑k + 1 - 1) * ⟪x, x⟫ ≤ ⟪((an false) (f k)) (((an true) (f k)) ((prs f k) x)), ((an false) (f k)) (((an true) (f k)) ((prs f k) x))⟫ -/ linarith [ih (by omega)]
  refine ⟨innerₗ _ vac ∘ₗ prs f 5, fun x => ?_, fun O h x => ?_, fun x hx => ?_⟩
  --> x : FS n  ⊢ ((innerₗ (FS n)) vac ∘ₗ prs f 5) x ^ 2 ≤ ⟪x, x⟫
  · have := real_inner_mul_inner_self_le vac (prs f 5 x)
    --> this : ⟪vac, (prs f 5) x⟫ * ⟪vac, (prs f 5) x⟫ ≤ ⟪vac, vac⟫ * ⟪(prs f 5) x, (prs f 5) x⟫
    rw [vac_vac, one_mul, ← sq] at this; /-> this : ⟪vac, (prs f 5) x⟫ ^ 2 ≤ ⟪(prs f 5) x, (prs f 5) x⟫ -/ exact this.trans (a 5 le_rfl x)
  --> O : Mat n;  h : ∀ (i : ℕ), Oᵀ *ᵥ f i = f i;  x : FS n
  --> ⊢ ((innerₗ (FS n)) vac ∘ₗ prs f 5) ((dG O) x) = 10 * ((innerₗ (FS n)) vac ∘ₗ prs f 5) x
  · have e σ i y : an σ (f i) (dG O y) = dG O (an σ (f i) y) + an σ (f i) y := ext_inner_left ℝ fun z => by
      --> σ : Bool;  i : ℕ;  y z : FS n
      --> ⊢ ⟪z, ((an σ) (f i)) ((dG O) y)⟫ = ⟪z, (dG O) (((an σ) (f i)) y) + ((an σ) (f i)) y⟫
      rw [← adjL, inner_add_right, ← dG_adj, ← dG_adj, dG_cr, h, inner_add_left, adjL, adjL, add_comm]
    have g k : prs f k (dG O x) = dG O (prs f k x) + (2 * k : ℝ) • prs f k x := by
      induction k with
      --> ⊢ (prs f 0) ((dG O) x) = (dG O) ((prs f 0) x) + (2 * ↑0) • (prs f 0) x
      | zero => simp [prs]
      --> ih : (prs f k) ((dG O) x) = (dG O) ((prs f k) x) + (2 * ↑k) • (prs f k) x
      --> ⊢ (prs f (k + 1)) ((dG O) x) = (dG O) ((prs f (k + 1)) x) + (2 * ↑(k + 1)) • (prs f (k + 1)) x
      | succ k ih => lin [prs, pr, LinearMap.comp_apply, ih, e]; /-> ⊢ (dG O) (((an false) (f k)) (((an true) (f k)) ((prs f k) x))) + ((an false) (f k)) (((an true) (f k)) ((prs f k) x)) + ((an false) (f k)) (((an true) (f k)) ((prs f k) x)) + (2 * ↑k) • ((an false) (f k)) (((an true) (f k)) ((prs f k) x)) = (dG O) (((an false) (f k)) (((an true) (f k)) ((prs f k) x))) + (2 * ↑(k + 1)) • ((an false) (f k)) (((an true) (f k)) ((prs f k) x)) -/ module
    ilin [LinearMap.comp_apply, innerₗ_apply_apply, g, ← dG_adj, dG_vac, inner_zero_left]; /-> ⊢ 0 + 2 * ↑5 * ⟪vac, (prs f 5) x⟫ = 10 * ⟪vac, (prs f 5) x⟫ -/ norm_num
  --> x : FS n;  hx : x ∈ Deg 10
  --> ⊢ ∑ i ∈ range 5, g2 x (f i) (f i) (f i) (f i) / 2 - 4 * ⟪x, x⟫ ≤ ((innerₗ (FS n)) vac ∘ₗ prs f 5) x ^ 2
  have d k u y (h : y ∈ Deg (k + 2)) : pr u y ∈ Deg (n := n) k := an_deg _ _ _ (an_deg _ _ _ h)
  obtain ⟨t, ht⟩ := Submodule.mem_span_singleton.1 (show prs f 5 x ∈ Deg 0 from d _ _ _ (d _ _ _ (d _ _ _ (d _ _ _ (d _ _ _ hx)))))
  --> t : ℝ;  ht : t • vac = (prs f 5) x
  have h1 := a 5 le_rfl x; have h2 := c 5 le_rfl x
  --> h1 : ⟪(prs f 5) x, (prs f 5) x⟫ ≤ ⟪x, x⟫
  --> h2 : ∑ i ∈ range 5, g2 x (f i) (f i) (f i) (f i) / 2 - (↑5 - 1) * ⟪x, x⟫ ≤ ⟪(prs f 5) x, (prs f 5) x⟫
  ilin [LinearMap.comp_apply, ← ht, innerₗ_apply_apply, vac_vac] at h1 h2 ⊢
  --> h1 : t * (t * 1) ≤ ⟪x, x⟫
  --> h2 : ∑ i ∈ range 5, g2 x (f i) (f i) (f i) (f i) / 2 - (↑5 - 1) * ⟪x, x⟫ ≤ t * (t * 1)
  --> ⊢ ∑ i ∈ range 5, g2 x (f i) (f i) (f i) (f i) / 2 - 4 * ⟪x, x⟫ ≤ (t * 1) ^ 2
  push_cast at h2; /-> h2 : ∑ i ∈ range 5, g2 x (f i) (f i) (f i) (f i) / 2 - (5 - 1) * ⟪x, x⟫ ≤ t * (t * 1) -/ linarith

def gem {ι} (s : Finset ι) (X : ι → Vec n) (c : ι → ℝ) : FS n →ₗ[ℝ] FS n := ∑ a ∈ s, c a • cr true (X a) ∘ₗ cr false (X a)
def gT {ι} (s : Finset ι) (X : ι → Vec n) (c : ι → ℝ) (u : Vec n) : Vec n := ∑ a ∈ s, (c a * u ⬝ᵥ X a) • X a
def gF {ι} (s : Finset ι) (X : ι → Vec n) (c : ι → ℝ) (u v : Vec n) : ℝ := ∑ a ∈ s, c a * u ⬝ᵥ X a * v ⬝ᵥ X a
lemma apsg (s : Finset ℕ) (X : ℕ → Vec n) (hX : ∀ a ∈ s, ∀ b ∈ s, X a ⬝ᵥ X b = if a = b then 1 else 0) (c : ℕ → ℕ → ℝ)
    (ho : ∀ i j a, i ≠ j → c i a * c j a = 0) (k : ℕ) (hn : ∀ i < k, ∑ a ∈ s, c i a * c i a = 1) :
    let d i := gF s X fun a => c i a * c i a
    ∃ x : FS n, x ∈ Sec (.replicate k true ++ .replicate k false) ∧ ⟪x, x⟫ = 1 ∧
      (∀ σ τ u v, ⟪an σ u x, an τ v x⟫ = if σ = τ then ∑ i ∈ range k, d i u v else 0) ∧
      ∀ u v a b, g2 x u v a b = ∑ i ∈ range k, (2 * (gF s X (c i) u v * gF s X (c i) a b) - 4 * (d i u a * d i v b) + 2 * (d i u b * d i v a))
        + 4 * ((∑ i ∈ range k, d i u a) * ∑ i ∈ range k, d i v b) - 2 * ((∑ i ∈ range k, d i u b) * ∑ i ∈ range k, d i v a) := by
  intro d
  --> d : ℕ → Vec n → Vec n → ℝ  ⊢ (long)
  induction k with
  --> hn : ∀ i < 0, ∑ a ∈ s, c i a * c i a = 1
  --> ⊢ ∃ x ∈ Sec (List.replicate 0 true ++ List.replicate 0 false), ⟪x, x⟫ = 1 ∧ (∀ (σ τ : Bool) (u v : Vec n), ⟪((an σ) u) x, ((an τ) v) x⟫ = if σ = τ then ∑ i ∈ range 0, d i u v else 0) ∧ ∀ (u v a b : Vec n), g2 x u v a b = ∑ i ∈ range 0, … + 4 * ((∑ i ∈ range 0, d i u a) * ∑ i ∈ range 0, d i v b) - 2 * ((∑ i ∈ range 0, d i u b) * ∑ i ∈ range 0, d i v a)
  | zero => exact ⟨vac, Submodule.mem_span_singleton_self _, vac_vac, by simp, by simp [g2]⟩
  | succ k ih =>
    --> hn : ∀ i < k + 1, ∑ a ∈ s, c i a * c i a = 1
    --> ⊢ ∃ x ∈ Sec (List.replicate (k + 1) true ++ List.replicate (k + 1) false), ⟪x, x⟫ = 1 ∧ (∀ (σ τ : Bool) (u v : Vec n), ⟪((an σ) u) x, ((an τ) v) x⟫ = if σ = τ then ∑ i ∈ range (k + 1), d i u v else 0) ∧ ∀ (u v a b : Vec n), g2 x u v a b = ∑ i ∈ range (k + 1), … + 4 * ((∑ i ∈ range (k + 1), d i u a) * ∑ i ∈ range (k + 1), d i v b) - 2 * ((∑ i ∈ range (k + 1), d i u b) * ∑ i ∈ range (k + 1), d i v a)
    obtain ⟨x, h0, h1, h2, h3⟩ := ih fun i h => hn i (by omega)
    --> x : FS n;  h0 : x ∈ Sec (List.replicate k true ++ List.replicate k false);  h1 : ⟪x, x⟫ = 1
    --> h2 : ∀ (σ τ : Bool) (u v : Vec n), ⟪((an σ) u) x, ((an τ) v) x⟫ = if σ = τ then ∑ i ∈ range k, d i u v else 0
    --> h3 : ∀ (u v a b : Vec n), g2 x u v a b = ∑ i ∈ range k, (2 * (gF s X (c i) u v * gF s X (c i) a b) - 4 * (d i u a * d i v b) + 2 * (d i u b * d i v a)) + 4 * ((∑ i ∈ range k, d i u a) * ∑ i ∈ range k, d i v b) - 2 * ((∑ i ∈ range k, d i u b) * ∑ i ∈ range k, d i v a)
    set G := gem s X (c k) with hG; set T := gT s X (c k) with hT
    have tX u a (ha : a ∈ s) : T u ⬝ᵥ X a = c k a * u ⬝ᵥ X a := by
      simp +contextual [T, gT, sum_dotProduct, hX _ _ a ha, ha]
    have t1 u v : v ⬝ᵥ T u = gF s X (c k) u v := by simp [T, gT, gF, dotProduct_sum]
    have t2 u v : T u ⬝ᵥ T v = d k u v := by rw [t1]; /-> ⊢ gF s X (c k) v (T u) = d k u v -/ exact sum_congr rfl fun a ha => by rw [tX _ _ ha]; /-> a : ℕ;  ha : a ∈ s  ⊢ c k a * v ⬝ᵥ X a * (c k a * u ⬝ᵥ X a) = (fun a => c k a * c k a) a * u ⬝ᵥ X a * v ⬝ᵥ X a -/ ring
    have aG σ u y : an σ u (G y) = G (an σ u y) + (if σ then 1 else -1 : ℝ) • cr (!σ) (T u) y := by
      lin [hG, hT, gem, gT, LinearMap.comp_apply, an_cr, smul_sum, ← sum_add_distrib]
      --> ⊢ ∑ x ∈ s, c k x • ((if σ = true then u ⬝ᵥ X x else 0) • ((cr false) (X x)) y - ((if σ = false then u ⬝ᵥ X x else 0) • ((cr true) (X x)) y - ((cr true) (X x)) (((cr false) (X x)) (((an σ) u) y)))) = ∑ x ∈ s, (c k x • ((cr true) (X x)) (((cr false) (X x)) (((an σ) u) y)) + (if σ = true then 1 else -1) • (c k x * u ⬝ᵥ X x) • ((cr !σ) (X x)) y)
      refine sum_congr rfl fun a _ => ?_; /-> a : ℕ;  x✝ : a ∈ s  ⊢ c k a • ((if σ = true then u ⬝ᵥ X a else 0) • ((cr false) (X a)) y - ((if σ = false then u ⬝ᵥ X a else 0) • ((cr true) (X a)) y - ((cr true) (X a)) (((cr false) (X a)) (((an σ) u) y)))) = c k a • ((cr true) (X a)) (((cr false) (X a)) (((an σ) u) y)) + (if σ = true then 1 else -1) • (c k a * u ⬝ᵥ X a) • ((cr !σ) (X a)) y -/ cases σ <;> simp <;> module
    let K (y : FS n) := ∀ σ u, an σ (T u) y = 0
    have K0 : K x := fun σ u => by
      --> σ : Bool;  u : Vec n  ⊢ ((an σ) (T u)) x = 0
      rw [← inner_self_eq_zero (𝕜 := ℝ), h2, if_pos rfl]
      --> ⊢ ∑ i ∈ range k, d i (T u) (T u) = 0
      refine sum_eq_zero fun i hi => sum_eq_zero fun a ha => ?_
      --> i : ℕ;  hi : i ∈ range k;  a : ℕ;  ha : a ∈ s
      --> ⊢ (fun a => c i a * c i a) a * T u ⬝ᵥ X a * T u ⬝ᵥ X a = 0
      rw [tX _ _ ha]; /-> ⊢ (fun a => c i a * c i a) a * (c k a * u ⬝ᵥ X a) * (c k a * u ⬝ᵥ X a) = 0 -/ rcases mul_eq_zero.1 (ho i k a (mem_range.1 hi).ne) with h | h <;> simp [h]
    have K1 σ u : K (an σ u x) := fun τ v => by rw [an_an, K0]; /-> σ : Bool;  u : Vec n;  τ : Bool;  v : Vec n  ⊢ -((an σ) u) 0 = 0 -/ simp
    have K2 σ u τ v : K (an τ v (an σ u x)) := fun ρ w => by rw [an_an, K1]; /-> σ : Bool;  u : Vec n;  τ : Bool;  v : Vec n;  ρ : Bool;  w : Vec n  ⊢ -((an τ) v) 0 = 0 -/ simp
    have gl y z : ⟪G y, z⟫ = ∑ a ∈ s, ⟪y, an false (X a) (an true (T (X a)) z)⟫ := by
      ilin [hG, gem]; refine sum_congr rfl fun a ha => ?_
      --> a : ℕ;  ha : a ∈ s
      --> ⊢ c k a * ⟪((cr true) (X a) ∘ₗ (cr false) (X a)) y, z⟫ = ⟪y, ((an false) (X a)) (((an true) (T (X a))) z)⟫
      have : T (X a) = c k a • X a := by simp +contextual [T, gT, hX a ha, ha]
      ilin [this, LinearMap.comp_apply, adjL]
    have i1 y z (hz : K z) : ⟪G y, z⟫ = 0 := by simp [gl, hz _ _]
    have i2 y z (hz : K z) : ⟪z, G y⟫ = 0 := by rw [real_inner_comm, i1 _ _ hz]
    have i3 σ u y z (hz : K z) : ⟪cr σ (T u) y, z⟫ = 0 := by simp [adjL, hz _ _]
    have i4 σ u y z (hz : K z) : ⟪z, cr σ (T u) y⟫ = 0 := by simp [adjR, hz _ _]
    have i5 σ u y z (hy : K y) (hz : K z) : ⟪cr σ (T u) y, G z⟫ = 0 := by rw [adjL, aG, hz]; ilin [i4 _ _ _ _ hy]; /-> ⊢ ⟪y, 0⟫ + (if σ = true then 1 else -1) * 0 = 0 -/ simp
    have i6 σ u y z (hy : K y) (hz : K z) : ⟪G z, cr σ (T u) y⟫ = 0 := by rw [real_inner_comm, i5 _ _ _ _ hy hz]
    have i7 σ τ u v y z (hz : K z) : ⟪cr σ (T u) y, cr τ (T v) z⟫ = (if σ = τ then d k u v else 0) * ⟪y, z⟫ := by rw [cr_in, hz, t2]; /-> ⊢ (if σ = τ then d k u v else 0) * ⟪y, z⟫ - ⟪((an τ) (T v)) y, 0⟫ = (if σ = τ then d k u v else 0) * ⟪y, z⟫ -/ simp
    have i8 y z (hy : K y) (hz : K z) : ⟪G y, G z⟫ = ⟪y, z⟫ := by
      rw [gl, ← one_mul ⟪y, z⟫, ← hn k (by omega), sum_mul]; refine sum_congr rfl fun a ha => ?_
      --> a : ℕ;  ha : a ∈ s  ⊢ ⟪y, ((an false) (X a)) (((an true) (T (X a))) (G z))⟫ = c k a * c k a * ⟪y, z⟫
      simp [aG, hz _ _, an_cr, inner_sub_right, i4 _ _ _ _ hy, real_inner_smul_right, dotProduct_comm (X a), tX _ _ ha, hX a ha a ha]
    refine ⟨G x, ?_, by rw [i8 _ _ K0 K0, h1], fun σ τ u v => ?_, fun u v a b => ?_⟩
    --> ⊢ G x ∈ Sec (List.replicate (k + 1) true ++ List.replicate (k + 1) false)
    · have e u l j : Sec (n := n) (.replicate j true ++ l) ≤ (Sec (.replicate j true ++ false :: l)).comap (cr false u) := by
        induction j with
        --> ⊢ Sec (List.replicate 0 true ++ l) ≤ Submodule.comap ((cr false) u) (Sec (List.replicate 0 true ++ false :: l))
        | zero => exact fun y hy => cr_sec hy _ _
        | succ j ih =>
          --> ih : Sec (List.replicate j true ++ l) ≤ Submodule.comap ((cr false) u) (Sec (List.replicate j true ++ false :: l))
          --> ⊢ Sec (List.replicate (j + 1) true ++ l) ≤ Submodule.comap ((cr false) u) (Sec (List.replicate (j + 1) true ++ false :: l))
          refine Submodule.span_le.2 ?_; rintro _ ⟨v, y, hy, rfl⟩
          --> v : Vec n;  y : FS n;  hy : y ∈ Sec ((List.replicate j true).append l)
          --> ⊢ ((cr true) v) y ∈ ↑(Submodule.comap ((cr false) u) (Sec (List.replicate (j + 1) true ++ false :: l)))
          rw [SetLike.mem_coe, Submodule.mem_comap]; rw [cr_cr]; /-> ⊢ -((cr true) v) (((cr false) u) y) ∈ Sec (List.replicate (j + 1) true ++ false :: l) -/ exact neg_mem (cr_sec (ih hy) _ _)
      lin [hG, gem]; /-> ⊢ ∑ x_1 ∈ s, c k x_1 • ((cr true) (X x_1) ∘ₗ (cr false) (X x_1)) x ∈ … -/ exact sum_mem fun a _ => Submodule.smul_mem _ _ (cr_sec (e _ _ _ h0) _ _)
    --> σ τ : Bool;  u v : Vec n
    --> ⊢ ⟪((an σ) u) (G x), ((an τ) v) (G x)⟫ = if σ = τ then ∑ i ∈ range (k + 1), d i u v else 0
    all_goals clear_value K G T d
    · ilin [aG]; simp only [i5, i6, i7, i8, K0, K1, h1, h2, sum_range_succ]; /-> ⊢ (if σ = τ then ∑ i ∈ range k, d i u v else 0) + (if σ = true then 1 else -1) * 0 + ((if τ = true then 1 else -1) * 0 + (if τ = true then 1 else -1) * ((if σ = true then 1 else -1) * ((if (!σ) = !τ then d k u v else 0) * 1))) = if σ = τ then ∑ i ∈ range k, d i u v + d k u v else 0 -/ cases σ <;> cases τ <;> simp
    --> a b : Vec n
    --> ⊢ g2 (G x) u v a b = ∑ i ∈ range (k + 1), (2 * (gF s X (c i) u v * gF s X (c i) a b) - 4 * (d i u a * d i v b) + 2 * (d i u b * d i v a)) + 4 * ((∑ i ∈ range (k + 1), d i u a) * ∑ i ∈ range (k + 1), d i v b) - 2 * ((∑ i ∈ range (k + 1), d i u b) * ∑ i ∈ range (k + 1), d i v a)
    · have := h3 u v a b
      --> this : g2 x u v a b = ∑ i ∈ range k, (2 * (gF s X (c i) u v * gF s X (c i) a b) - 4 * (d i u a * d i v b) + 2 * (d i u b * d i v a)) + 4 * ((∑ i ∈ range k, d i u a) * ∑ i ∈ range k, d i v b) - 2 * ((∑ i ∈ range k, d i u b) * ∑ i ∈ range k, d i v a)
      simp only [g2, Fintype.sum_bool] at this
      --> this : ⟪((an true) v) (((an true) u) x), ((an true) b) (((an true) a) x)⟫ + ⟪((an false) v) (((an true) u) x), ((an false) b) (((an true) a) x)⟫ + (⟪((an true) v) (((an false) u) x), ((an true) b) (((an false) a) x)⟫ + ⟪((an false) v) (((an false) u) x), ((an false) b) (((an false) a) x)⟫) = …
      ilin [g2, aG, an_cr, t1]; simp only [i1, i2, i3, i4, i5, i6, i7, i8, K0, K1, K2, h1, h2, sum_range_succ]
      simp; linarith
end QC
end

/-! ### Further positivity -/
noncomputable section
namespace QC
open Matrix Finset
open scoped RealInnerProductSpace
variable {n : ℕ} (x : FS n)

lemma gpos (A : Mat n) : 0 ≤ γ x (Aᵀ * A) + Γ x Aᵀ A := dG_dG x A A ▸ real_inner_self_nonneg
lemma γ_sq (A : Mat n) : 0 ≤ γ x (Aᵀ * A) := by
  lin [tmul, γ_vv]; /-> ⊢ 0 ≤ ∑ x_1, g1 x (A x_1) (A x_1) -/ exact sum_nonneg fun _ _ => sum_nonneg fun _ _ => real_inner_self_nonneg
lemma Γ_flip (a b : Mat n) : Γ x aᵀ b = Γ x bᵀ a := by rw [← Γ_T, transpose_transpose, Γ_comm]
lemma γ_flip (a b : Mat n) : γ x (aᵀ * b) = γ x (bᵀ * a) := by rw [← γ_T, transpose_mul, transpose_transpose]
lemma Γ_shift {d y : Mat n} (h : dᵀ = -d) (k : yᵀ = y) : Γ x dᵀ d = Γ x (d + y)ᵀ (d + y) - Γ x y y := by
  lin [transpose_add, h, k, Γ_comm x y d]; /-> ⊢ -((Γ x) d) d = -((Γ x) d) d + ((Γ x) d) y + (-((Γ x) d) y + ((Γ x) y) y) - ((Γ x) y) y -/ ring
lemma Γ_proj {P Q : Mat n} (hP : Proj P) (hQ : Proj Q) {a b : Mat n} (ha : P * a = a) (hb : Q * b = b) {s : ℝ} (hs : 0 < s) :
    2 * Γ x aᵀ b ≤ s * Γ x (aᵀ * a) Q + Γ x (bᵀ * b) P / s := by
  have := Γ_cs x (s • a) Q P b
  --> this : 2 * ((Γ x) ((s • a)ᵀ * P)) (Qᵀ * b) ≤ ((Γ x) ((s • a)ᵀ * s • a)) (Qᵀ * Q) + ((Γ x) (Pᵀ * P)) (bᵀ * b)
  have e : aᵀ * P = aᵀ := by rw [← hP.1, ← transpose_mul, ha]
  simp [e, hP.1, hP.2, hQ.1, hQ.2, hb, Γ_comm x P] at this
  --> this : 2 * (s * ((Γ x) aᵀ) b) ≤ s * (s * ((Γ x) (aᵀ * a)) Q) + ((Γ x) (bᵀ * b)) P
  field_simp; /-> ⊢ 2 * ((Γ x) aᵀ) b * s ≤ s ^ 2 * ((Γ x) (aᵀ * a)) Q + ((Γ x) (bᵀ * b)) P -/ linarith
def th3 (σ : Bool) (b i j : Vec n) := ∑ τ, cr τ b (an τ j (an σ i x))
def th3' (σ : Bool) (b i j : Vec n) := ∑ τ, cr σ i (cr τ j (an τ b x))
lemma T2_33 (b i j c k l) : ∑ σ, ⟪th3 x σ b i j, th3 x σ c k l⟫ + ∑ σ, ⟪th3' x σ c k l, th3' x σ b i j⟫ =
    b ⬝ᵥ c * g2 x i j k l + (2 * (k ⬝ᵥ i * l ⬝ᵥ j) - k ⬝ᵥ j * l ⬝ᵥ i) * g1 x c b + 2 * k ⬝ᵥ i * g2 x c j l b - l ⬝ᵥ j * g2 x c i b k - k ⬝ᵥ j * g2 x c i l b - l ⬝ᵥ i * g2 x c j k b := by
  simp only [th3, th3', sum_inner, inner_sum, cr_in]; ilin [an_cr, cr_in]; simp only [adjL, adjR]
  simp [g1, g2, an_an _ _ b k, an_an _ _ b l, an_an _ _ c i, an_an _ _ c j, dotProduct_comm i l]; ring
lemma T2_13 (p b i j) : ∑ σ, ⟪an σ p x, th3 x σ b i j⟫ = g2 x p b i j := by simp only [th3, inner_sum, adjR, g2]
lemma T2_13' (p b i j) : ∑ σ, ⟪cr σ p x, th3' x σ b i j⟫ = 2 * p ⬝ᵥ i * g1 x j b - p ⬝ᵥ j * g1 x i b - g2 x i j p b := by
  simp only [th3', inner_sum, cr_in]; ilin [an_cr]; simp only [adjR]; simp [g1, g2, an_an _ _ p b]; ring
lemma T2_11 (p q) : ∑ σ, ⟪cr σ p x, cr σ q x⟫ = 2 * p ⬝ᵥ q * ⟪x, x⟫ - g1 x q p := by simp only [cr_in]; simp [g1]; /-> ⊢ 2 * (p ⬝ᵥ q * ‖x‖ ^ 2) = 2 * p ⬝ᵥ q * ‖x‖ ^ 2 -/ ring
end QC
end

/-! ### An upper bound on the momentum correlation -/
noncomputable section
namespace QC
open Matrix Finset
open scoped RealInnerProductSpace
variable {n : ℕ} (x : FS n)

lemma K_up (N : HasN x 10) {O d y o r mD mG a a' b : Mat n} (hO : Proj O) (hd : dᵀ = -d) (hy : yᵀ = y) (ho : O * r = o) (oo : o * o = 0) (ha : aᵀ * a' = 1)
    (hc : d + (y + (o + oᵀ)) = bᵀ * mD + mG + (r + o)) {w ε θ : ℝ} (w0 : 0 < w) (ε0 : 0 < ε) (θ0 : 0 < θ) :
    Γ x dᵀ d ≤ -(1 - θ) * Γ x y y + θ * γ x (yᵀ * y) + (41 / θ + 1 + 3 * w) * γ x (oᵀ * o) + γ x (o * oᵀ) + Γ x (bᵀ * mD + mG)ᵀ (bᵀ * mD + mG) + Γ x mGᵀ mG / w +
      (1 / w + θ) * γ x (mGᵀ * mG) - 2 * γ x ((mG + (-2:ℝ) • (O * y))ᵀ * r) + w * γ x (rᵀ * r) + ε * Γ x ((a' * (r + o))ᵀ * (a' * (r + o))) (bᵀ * b) +
      (1 + w) * Γ x ((a' * (r + o))ᵀ * (a' * (r + o))) (aᵀ * a) + Γ x (mDᵀ * mD) (aᵀ * a) / ε := by
  have o1 : O * o = o := by rw [← ho, ← mul_assoc, hO.2]
  have o2 : oᵀ * r = oᵀ * o := by nth_rw 1 [← o1]; /-> ⊢ (O * o)ᵀ * r = oᵀ * o -/ rw [transpose_mul, hO.1, mul_assoc, ho]
  have o3 : rᵀ * o = oᵀ * o := by simpa using congrArg transpose o2
  have sq (a b : Mat n) {s : ℝ} (h : 0 < s) : 2 * γ x (aᵀ * b) ≤ s * γ x (aᵀ * a) + γ x (bᵀ * b) / s := by
    have := γ_sq x (s • a - b); simp [mul_sub, sub_mul, γ_flip x b a] at this; field_simp; /-> this : s * (γ x) (aᵀ * b) ≤ s * (s * (γ x) (aᵀ * a)) - s * (γ x) (aᵀ * b) + (γ x) (bᵀ * b)  ⊢ 2 * (γ x) (aᵀ * b) * s ≤ s ^ 2 * (γ x) (aᵀ * a) + (γ x) (bᵀ * b) -/ linarith
  have gp (a b : Mat n) {s : ℝ} (h : 0 < s) : 2 * (γ x (aᵀ * b) + Γ x aᵀ b) ≤ s * (γ x (aᵀ * a) + Γ x aᵀ a) + (γ x (bᵀ * b) + Γ x bᵀ b) / s := by
    have := gpos x (s • a - b); simp [mul_sub, sub_mul, γ_flip x b a, Γ_flip x b a] at this; field_simp; /-> this : 0 ≤ s * (s * (γ x) (aᵀ * a)) - s * (γ x) (aᵀ * b) - (s * (γ x) (aᵀ * b) - (γ x) (bᵀ * b)) + (s * (s * ((Γ x) aᵀ) a) - s * ((Γ x) aᵀ) b - (s * ((Γ x) aᵀ) b - ((Γ x) bᵀ) b))  ⊢ 2 * ((γ x) (aᵀ * b) + ((Γ x) aᵀ) b) * s ≤ s ^ 2 * ((γ x) (aᵀ * a) + ((Γ x) aᵀ) a) + ((γ x) (bᵀ * b) + ((Γ x) bᵀ) b) -/ linarith
  have s1 : -Γ x (y + (o + oᵀ)) (y + (o + oᵀ)) ≤ -(1 - θ) * Γ x y y + θ * γ x (yᵀ * y) + 4 * γ x ((O * y)ᵀ * r) + (40 / θ + 1) * γ x (oᵀ * o) + γ x (o * oᵀ) := by
    have a := gp y ((-2:ℝ) • o) θ0; have c := gpos x (o + oᵀ)
    --> ha : a✝ᵀ * a' = 1
    --> a : 2 * ((γ x) (yᵀ * -2 • o) + ((Γ x) yᵀ) (-2 • o)) ≤ θ * ((γ x) (yᵀ * y) + ((Γ x) yᵀ) y) + ((γ x) ((-2 • o)ᵀ * -2 • o) + ((Γ x) (-2 • o)ᵀ) (-2 • o)) / θ
    --> c : 0 ≤ (γ x) ((o + oᵀ)ᵀ * (o + oᵀ)) + ((Γ x) (o + oᵀ)ᵀ) (o + oᵀ)
    rw [transpose_mul, hO.1, mul_assoc, ho]
    --> ⊢ … ≤ … + 4 * (γ x) (yᵀ * o) + (40 / θ + 1) * (γ x) (oᵀ * o) + (γ x) (o * oᵀ)
    have p : Proj (1 : Mat n) := by simp [Proj]
    have u := Γ_proj x p p (one_mul o) (one_mul o) one_pos
    --> u : 2 * ((Γ x) oᵀ) o ≤ 1 * ((Γ x) (oᵀ * o)) 1 + ((Γ x) (oᵀ * o)) 1 / 1
    have t := Γ_T x y o
    --> t : ((Γ x) yᵀ) oᵀ = ((Γ x) y) o
    lin [transpose_add, transpose_smul, transpose_transpose, hy, mul_add, add_mul, smul_mul_assoc, mul_smul_comm, ← transpose_mul, oo, transpose_zero, N.Γ, Γ_comm x o y, Γ_comm x oᵀ y] at a c u t ⊢
    --> a : 2 * (-2 * (γ x) (y * o)) + 2 * (-2 * ((Γ x) y) o) ≤ θ * (γ x) (y * y) + θ * ((Γ x) y) y + (-2 * (-2 * (γ x) (oᵀ * o)) + -2 * (-2 * ((Γ x) oᵀ) o)) / θ
    --> c : 0 ≤ (γ x) (oᵀ * o) + 0 + (0 + (γ x) (o * oᵀ)) + (((Γ x) oᵀ) o + ((Γ x) o) o + (((Γ x) oᵀ) oᵀ + ((Γ x) o) oᵀ))
    --> u : 2 * ((Γ x) oᵀ) o ≤ 1 * (9 * (γ x) (oᵀ * o)) + 9 * (γ x) (oᵀ * o) / 1
    --> t : ((Γ x) y) oᵀ = ((Γ x) y) o
    --> ⊢ -(((Γ x) y) y + (((Γ x) y) o + ((Γ x) y) oᵀ) + (((Γ x) y) o + (((Γ x) o) o + ((Γ x) oᵀ) o) + (((Γ x) y) oᵀ + (((Γ x) o) oᵀ + ((Γ x) oᵀ) oᵀ)))) ≤ -(1 - θ) * ((Γ x) y) y + θ * (γ x) (y * y) + 4 * (γ x) (y * o) + (40 / θ * (γ x) (oᵀ * o) + 1 * (γ x) (oᵀ * o)) + (γ x) (o * oᵀ)
    linear_combination a + c + 2 / θ * u - 2 * t
  have s0 := Γ_shift x hd (y := y + (o + oᵀ)) (by simp [hy, add_comm])
  --> s0 : ((Γ x) dᵀ) d = ((Γ x) (d + (y + (o + oᵀ)))ᵀ) (d + (y + (o + oᵀ))) - ((Γ x) (y + (o + oᵀ))) (y + (o + oᵀ))
  rw [hc] at s0; generalize y + (o + oᵀ) = Y at s0 s1
  --> Y : Mat n
  --> s0 : ((Γ x) dᵀ) d = ((Γ x) (bᵀ * mD + mG + (r + o))ᵀ) (bᵀ * mD + mG + (r + o)) - ((Γ x) Y) Y
  --> s1 : -((Γ x) Y) Y ≤ …
  have cs (m b : Mat n) {s : ℝ} (h : 0 < s) : 2 * Γ x (r + o)ᵀ (bᵀ * m) ≤ s * Γ x ((a' * (r + o))ᵀ * (a' * (r + o))) (bᵀ * b) + Γ x (mᵀ * m) (aᵀ * a) / s := by
    have := Γ_cs x (s • (a' * (r + o))) b a m
    --> this : 2 * ((Γ x) ((s • (a' * (r + o)))ᵀ * a)) (bᵀ * m) ≤ ((Γ x) ((s • (a' * (r + o)))ᵀ * s • (a' * (r + o)))) (bᵀ * b) + ((Γ x) (aᵀ * a)) (mᵀ * m)
    have e : (a' * (r + o))ᵀ * a = (r + o)ᵀ := transpose_injective (by rw [transpose_mul, transpose_transpose, transpose_transpose, ← mul_assoc, ha, one_mul])
    lin [transpose_smul, smul_mul_assoc, mul_smul_comm, e, Γ_comm x (aᵀ * a)] at this
    --> this : 2 * (s * ((Γ x) (r + o)ᵀ) (bᵀ * m)) ≤ s * (s * ((Γ x) ((a' * (r + o))ᵀ * (a' * (r + o)))) (bᵀ * b)) + ((Γ x) (mᵀ * m)) (aᵀ * a)
    field_simp; /-> ⊢ 2 * ((Γ x) (r + o)ᵀ) (bᵀ * m) * s ≤ s ^ 2 * … + ((Γ x) (mᵀ * m)) (aᵀ * a) -/ linarith
  have d1 := cs (a' * (r + o)) a one_pos; rw [← mul_assoc aᵀ, ha, Matrix.one_mul] at d1
  --> d1 : 2 * ((Γ x) (r + o)ᵀ) (r + o) ≤ 1 * ((Γ x) ((a' * (r + o))ᵀ * (a' * (r + o)))) (aᵀ * a) + ((Γ x) ((a' * (r + o))ᵀ * (a' * (r + o)))) (aᵀ * a) / 1
  have d2 := cs mD b ε0
  --> d2 : 2 * ((Γ x) (r + o)ᵀ) (bᵀ * mD) ≤ ε * ((Γ x) ((a' * (r + o))ᵀ * (a' * (r + o)))) (bᵀ * b) + ((Γ x) (mDᵀ * mD)) (aᵀ * a) / ε
  have f := gp (r + o) mG w0; have g := sq mG (-o) θ0
  --> f : 2 * ((γ x) ((r + o)ᵀ * mG) + ((Γ x) (r + o)ᵀ) mG) ≤ w * ((γ x) ((r + o)ᵀ * (r + o)) + ((Γ x) (r + o)ᵀ) (r + o)) + ((γ x) (mGᵀ * mG) + ((Γ x) mGᵀ) mG) / w
  --> g : 2 * (γ x) (mGᵀ * -o) ≤ θ * (γ x) (mGᵀ * mG) + (γ x) ((-o)ᵀ * -o) / θ
  clear cs hc; generalize a' * (r + o) = R at *; generalize bᵀ * mD = m at *
  --> R : Matrix (Fin n) (Fin n) ℝ
  --> d1 : 2 * ((Γ x) (r + o)ᵀ) (r + o) ≤ 1 * ((Γ x) (Rᵀ * R)) (aᵀ * a) + ((Γ x) (Rᵀ * R)) (aᵀ * a) / 1
  --> m : Matrix (Fin n) (Fin n) ℝ
  --> s0 : ((Γ x) dᵀ) d = ((Γ x) (m + mG + (r + o))ᵀ) (m + mG + (r + o)) - ((Γ x) Y) Y
  --> d2 : 2 * ((Γ x) (r + o)ᵀ) m ≤ ε * ((Γ x) (Rᵀ * R)) (bᵀ * b) + ((Γ x) (mDᵀ * mD)) (aᵀ * a) / ε
  --> ⊢ ((Γ x) dᵀ) d ≤ … + ((Γ x) (m + mG)ᵀ) (m + mG) + ((Γ x) mGᵀ) mG / w + (1 / w + θ) * (γ x) (mGᵀ * mG) - … + w * (γ x) (rᵀ * r) + ε * ((Γ x) (Rᵀ * R)) (bᵀ * b) + (1 + w) * ((Γ x) (Rᵀ * R)) (aᵀ * a) + ((Γ x) (mDᵀ * mD)) (aᵀ * a) / ε
  lin [transpose_add, transpose_smul, transpose_neg, Matrix.mul_add, Matrix.add_mul, Matrix.mul_neg, Matrix.neg_mul, Matrix.smul_mul, o2, o3,
    Γ_flip x o r, Γ_flip x r m, Γ_flip x o m, Γ_flip x r mG, Γ_flip x o mG, γ_flip x r mG, γ_flip x o mG] at s0 d1 d2 f g ⊢
  --> s0 : ((Γ x) dᵀ) d = ((Γ x) mᵀ) m + ((Γ x) mGᵀ) m + (((Γ x) mᵀ) r + ((Γ x) mᵀ) o) + (((Γ x) mᵀ) mG + ((Γ x) mGᵀ) mG + (((Γ x) mGᵀ) r + ((Γ x) mGᵀ) o)) + (((Γ x) mᵀ) r + ((Γ x) mGᵀ) r + (((Γ x) rᵀ) r + ((Γ x) rᵀ) o) + (((Γ x) mᵀ) o + ((Γ x) mGᵀ) o + (((Γ x) rᵀ) o + ((Γ x) oᵀ) o))) - ((Γ x) Y) Y
  --> d1 : 2 * (((Γ x) rᵀ) r + ((Γ x) rᵀ) o + (((Γ x) rᵀ) o + ((Γ x) oᵀ) o)) ≤ …
  --> d2 : 2 * (((Γ x) mᵀ) r + ((Γ x) mᵀ) o) ≤ ε * ((Γ x) (Rᵀ * R)) (bᵀ * b) + ((Γ x) (mDᵀ * mD)) (aᵀ * a) / ε
  --> f : 2 * ((γ x) (mGᵀ * r) + (γ x) (mGᵀ * o) + (((Γ x) mGᵀ) r + ((Γ x) mGᵀ) o)) ≤ w * ((γ x) (rᵀ * r) + (γ x) (oᵀ * o) + ((γ x) (oᵀ * o) + (γ x) (oᵀ * o)) + (((Γ x) rᵀ) r + ((Γ x) rᵀ) o + (((Γ x) rᵀ) o + ((Γ x) oᵀ) o))) + …
  --> g : 2 * -(γ x) (mGᵀ * o) ≤ θ * (γ x) (mGᵀ * mG) + - -(γ x) (oᵀ * o) / θ
  --> ⊢ ((Γ x) dᵀ) d ≤ … + (((Γ x) mᵀ) m + ((Γ x) mGᵀ) m + (((Γ x) mᵀ) mG + ((Γ x) mGᵀ) mG)) + ((Γ x) mGᵀ) mG / w + (1 / w + θ) * (γ x) (mGᵀ * mG) - 2 * ((γ x) (mGᵀ * r) + -2 * (γ x) ((O * y)ᵀ * r)) + w * (γ x) (rᵀ * r) + ε * ((Γ x) (Rᵀ * R)) (bᵀ * b) + (1 + w) * ((Γ x) (Rᵀ * R)) (aᵀ * a) + ((Γ x) (mDᵀ * mD)) (aᵀ * a) / ε
  linear_combination s0 + s1 + (1 + w) * d1 / 2 + d2 + f + g
def Duo (T : FS n → ℝ) := ∀ x a b, HasN x 10 → aᵀ * a + bᵀ * b = 1 → spec x a T + spec x b T = 8 * T x
lemma duo_g2 (u v a b : Vec n) : Duo fun x => g2 x u v a b := fun x A B h z => by
  --> ⊢ ((spec x A fun x => g2 x u v a b) + spec x B fun x => g2 x u v a b) = 8 * (fun x => g2 x u v a b) x
  have e (O : Mat n) : spec x O (fun x => g2 x u v a b) = ∑ σ, ∑ τ, ⟪an τ v (an σ u x), dG (Oᵀ * O) (an τ b (an σ a x))⟫ := by
    ilin [tmul, dG_vv, adjR, spec, g2, an_an _ _ _ (O _), neg_neg]; resum
  have k σ τ : dG 1 _ = _ := (h.an σ a).an τ b
  --> k : ∀ (σ τ : Bool), (dG 1) (((an τ) b) (((an σ) a) x)) = (10 - 1 - 1) • ((an τ) b) (((an σ) a) x)
  rw [e, e, eq_sub_of_add_eq z]; ilin [k, g2, ← sum_add_distrib, mul_sum]; /-> ⊢ ∑ x_1, ∑ x_2, ((10 - 1 - 1) * ⟪((an x_2) v) (((an x_1) u) x), ((an x_2) b) (((an x_1) a) x)⟫ - ⟪((an x_2) v) (((an x_1) u) x), (dG (Bᵀ * B)) (((an x_2) b) (((an x_1) a) x))⟫ + ⟪((an x_2) v) (((an x_1) u) x), (dG (Bᵀ * B)) (((an x_2) b) (((an x_1) a) x))⟫) = ∑ x_1, ∑ i, 8 * ⟪((an i) v) (((an x_1) u) x), ((an i) b) (((an x_1) a) x)⟫ -/ resum
lemma Duo.add {S T : FS n → ℝ} (h : Duo S) (k : Duo T) : Duo fun x => S x + T x := fun x O P a b => by
  --> ⊢ ((spec x O fun x => S x + T x) + spec x P fun x => S x + T x) = 8 * (fun x => S x + T x) x
  have := h x O P a b; have := k x O P a b; simp only [spec, sum_add_distrib] at *; /-> this✝ : ∑ p, ∑ σ, S (((an σ) (O p)) x) + ∑ p, ∑ σ, S (((an σ) (P p)) x) = 8 * S x;  this : ∑ p, ∑ σ, T (((an σ) (O p)) x) + ∑ p, ∑ σ, T (((an σ) (P p)) x) = 8 * T x  ⊢ ∑ x_1, ∑ x_2, S (((an x_2) (O x_1)) x) + ∑ x_1, ∑ x_2, T (((an x_2) (O x_1)) x) + (∑ x_1, ∑ x_2, S (((an x_2) (P x_1)) x) + ∑ x_1, ∑ x_2, T (((an x_2) (P x_1)) x)) = 8 * (S x + T x) -/ linarith
lemma Duo.mul {T : FS n → ℝ} (h : Duo T) (c) : Duo fun x => c * T x := fun x O P a b => by
  --> ⊢ ((spec x O fun x => c * T x) + spec x P fun x => c * T x) = 8 * (fun x => c * T x) x
  have := h x O P a b; simp only [spec, ← mul_sum] at *; /-> this : ∑ p, ∑ σ, T (((an σ) (O p)) x) + ∑ p, ∑ σ, T (((an σ) (P p)) x) = 8 * T x  ⊢ c * ∑ i, ∑ i_1, T (((an i_1) (O i)) x) + c * ∑ i, ∑ i_1, T (((an i_1) (P i)) x) = 8 * (c * T x) -/ linear_combination c * this
lemma Duo.sum {ι} {s : Finset ι} {T : ι → FS n → ℝ} (h : ∀ i, Duo (T i)) : Duo fun x => ∑ i ∈ s, T i x := by
  induction s using Finset.cons_induction with
  --> ⊢ Duo fun x => ∑ i ∈ ∅, T i x
  | empty => simp [Duo, spec]
  --> a : ι;  h✝ : a ∉ s;  k : Duo fun x => ∑ i ∈ s, T i x  ⊢ Duo fun x => ∑ i ∈ cons a s h✝, T i x
  | cons a s _ k => simpa using (h a).add k
lemma spectators {T : FS n → ℝ} (hT : Duo T) (h : HasN x 10) {a b : Mat n} (z : aᵀ * a + bᵀ * b = 1) (A B e) (h0 : ∀ y, 0 ≤ γ y A + T y) (h1 : ∀ y, 0 ≤ γ y B + T y + e * ⟪y, y⟫) :
    0 ≤ Γ x A (aᵀ * a) + Γ x B (bᵀ * b) + 8 * T x + e * γ x (bᵀ * b) := by
  have s0 : γ x (bᵀ * b) = spec x b fun y => ⟪y, y⟫ := by lin [tmul, γ_vv, spec, g1]
  have s1 A (a : Mat n) : Γ x A (aᵀ * a) = spec x a fun y => γ y A := by
    rw [Γ_comm]; lin [tmul, spec]; congr! 1
    --> z : a✝¹ᵀ * a✝¹ + bᵀ * b = 1;  x✝ : Fin n;  a✝ : x✝ ∈ univ
    --> ⊢ ((Γ x) (vecMulVec (a x✝) (a x✝))) A = ∑ x_1, (γ (((an x_1) (a x✝)) x)) A
    induction A using mat_ind with
    --> h0 : ∀ (y : FS n), 0 ≤ (γ y) A + T y;  u v : Fin n → ℝ
    --> ⊢ ((Γ x) (vecMulVec (a x✝) (a x✝))) (vecMulVec u v) = ∑ x_1, (γ (((an x_1) (a x✝)) x)) (vecMulVec u v)
    | vv u v => simp only [γ_vv, Γ_vv, g1, g2]
    --> h1 : ∀ (y : FS n), 0 ≤ (γ y) B✝ + T y + e * ⟪y, y⟫
    --> h : ((Γ x) (vecMulVec (a x✝) (a x✝))) A = ∑ x_1, (γ (((an x_1) (a x✝)) x)) A
    --> k : ((Γ x) (vecMulVec (a x✝) (a x✝))) B = ∑ x_1, (γ (((an x_1) (a x✝)) x)) B
    --> ⊢ ((Γ x) (vecMulVec (a x✝) (a x✝))) (A + B) = ∑ x_1, (γ (((an x_1) (a x✝)) x)) (A + B)
    | add A B h k => lin [sum_add_distrib, h, k]
  rw [← hT x a b h z, s0, s1, s1]
  --> ⊢ 0 ≤ ((spec x a fun y => (γ y) A) + spec x b fun y => (γ y) B) + (spec x a T + spec x b T) + e * spec x b fun y => ⟪y, y⟫
  simp only [spec, mul_sum, ← sum_add_distrib]
  --> ⊢ 0 ≤ ∑ x_1, ∑ x_2, ((γ (((an x_2) (a x_1)) x)) A + (γ (((an x_2) (b x_1)) x)) B + (T (((an x_2) (a x_1)) x) + T (((an x_2) (b x_1)) x)) + e * ⟪((an x_2) (b x_1)) x, ((an x_2) (b x_1)) x⟫)
  exact sum_nonneg fun p _ => sum_nonneg fun σ _ => by linarith [h0 (an σ (a p) x), h1 (an σ (b p) x)]
end QC
end

/-! ### A two-electron bound on the projector onto the reference state -/
noncomputable section
namespace QC
open Matrix Finset
open scoped RealInnerProductSpace
variable {n : ℕ} (x : FS n)
def wt (i j : ℕ) : ℝ := if i = j then 1 / 2 else if i < 4 ∧ j < 4 then 1 / 16 else 0
def Nf (f : ℕ → Vec n) (x : FS n) := ∑ i ∈ range 5, ∑ j ∈ range 5, wt i j * g2 x (f i) (f j) (f i) (f j) - 3 / 4 * ∑ i ∈ range 4, g1 x (f i) (f i)
lemma occ_cases {a b c d : ℝ} (h : a = 0 ∨ a = 1 ∨ a = 2) (k : b = 0 ∨ b = 1 ∨ b = 2) (l : c = 0 ∨ c = 1 ∨ c = 2) (m : d = 0 ∨ d = 1 ∨ d = 2) :
    a = 2 ∧ b = 2 ∧ c = 2 ∧ d = 2 ∨ 4 * (a * a + b * b + c * c + d * d) + a * (b + c + d) + b * (c + d) + c * d ≤ 10 * (a + b + c + d) := by
  have e {a : ℝ} (h : a = 0 ∨ a = 1 ∨ a = 2) : ∃ i : Fin 3, a = (i.1 : ℝ) := by rcases h with rfl | rfl | rfl; /-> ⊢ ∃ i, 0 = ↑↑i -/ exacts [⟨0, by simp⟩, ⟨1, by simp⟩, ⟨2, by simp⟩]
  obtain ⟨a, rfl⟩ := e h; obtain ⟨b, rfl⟩ := e k; obtain ⟨c, rfl⟩ := e l; obtain ⟨d, rfl⟩ := e m
  --> a : Fin 3;  h : ↑↑a = 0 ∨ ↑↑a = 1 ∨ ↑↑a = 2;  b : Fin 3;  k : ↑↑b = 0 ∨ ↑↑b = 1 ∨ ↑↑b = 2;  c : Fin 3
  --> l : ↑↑c = 0 ∨ ↑↑c = 1 ∨ ↑↑c = 2;  d : Fin 3;  m : ↑↑d = 0 ∨ ↑↑d = 1 ∨ ↑↑d = 2
  --> ⊢ ↑↑a = 2 ∧ ↑↑b = 2 ∧ ↑↑c = 2 ∧ ↑↑d = 2 ∨ 4 * (↑↑a * ↑↑a + ↑↑b * ↑↑b + ↑↑c * ↑↑c + ↑↑d * ↑↑d) + ↑↑a * (↑↑b + ↑↑c + ↑↑d) + ↑↑b * (↑↑c + ↑↑d) + ↑↑c * ↑↑d ≤ 10 * (↑↑a + ↑↑b + ↑↑c + ↑↑d)
  clear h k l m; norm_cast; revert a b c d; /-> ⊢ ∀ (a b c d : Fin 3), ↑a = 2 ∧ ↑b = 2 ∧ ↑c = 2 ∧ ↑d = 2 ∨ 4 * (↑a * ↑a + ↑b * ↑b + ↑c * ↑c + ↑d * ↑d) + ↑a * (↑b + ↑c + ↑d) + ↑b * (↑c + ↑d) + ↑c * ↑d ≤ 10 * (↑a + ↑b + ↑c + ↑d) -/ decide
set_option maxHeartbeats 1000000 in
lemma Nf_le (f : ℕ → Vec n) (hf : ∀ i < 5, f i ⬝ᵥ f i = 1) (ho : ∀ i < 5, ∀ j < i, f j ⬝ᵥ f i = 0)
    (old : ∀ x, ∑ i ∈ range 5, g2 x (f i) (f i) (f i) (f i) / 2 - 4 * ⟪x, x⟫ ≤ ⟪prs f 5 x, prs f 5 x⟫) (x) : Nf f x - ⟪x, x⟫ ≤ ⟪prs f 5 x, prs f 5 x⟫ := by
  have d {i j} (h : i < 5) (k : j < 5) (σ τ : Bool) (z : ¬(σ = τ ∧ i = j)) y : an σ (f i) (cr τ (f j) y) = -cr τ (f j) (an σ (f i) y) := by
    rcases lt_trichotomy i j with l | l | l
    --> l : i < j
    · simp [an_cr, ho j k i l]
    --> l : i = j
    · simp [an_cr, show σ ≠ τ from fun e => z ⟨e, l⟩]
    --> l : j < i
    · simp [an_cr, dotProduct_comm (f i), ho i h j l]
  have s {i} (h : i < 5) σ y : an σ (f i) (cr σ (f i) (an σ (f i) y)) = an σ (f i) y := by simp [an_cr, hf i h]
  have cm {i j} (h : i < 5) (k : j < 5) σ τ (z : ¬(σ = τ ∧ i = j)) y : an σ (f i) (cr τ (f j) (an τ (f j) y)) = cr τ (f j) (an τ (f j) (an σ (f i) y)) := by
    rw [d h k σ τ z, an_an]; /-> ⊢ -((cr τ) (f j)) (-((an τ) (f j)) (((an σ) (f i)) y)) = ((cr τ) (f j)) (((an τ) (f j)) (((an σ) (f i)) y)) -/ simp
  let P (x : FS n) := Nf f x - ⟪x, x⟫ ≤ ⟪prs f 5 x, prs f 5 x⟫
  have split {j} (k : j < 5) τ x (a : P (cr τ (f j) (an τ (f j) x))) (b : P (x - cr τ (f j) (an τ (f j) x))) : P x := by
    let S (Q : FS n → ℝ) := ∀ x, Q x = Q (cr τ (f j) (an τ (f j) x)) + Q (x - cr τ (f j) (an τ (f j) x))
    have s0 : S fun x => ⟪x, x⟫ := fun x => by simp only [real_inner_sub_sub_self]; simp only [adjR, s k]; /-> a : P (((cr τ) (f j)) (((an τ) (f j)) x✝));  b : P (x✝ - ((cr τ) (f j)) (((an τ) (f j)) x✝))  ⊢ ⟪x, x⟫ = ⟪((an τ) (f j)) x, ((an τ) (f j)) x⟫ + (⟪x, x⟫ - 2 * ⟪((an τ) (f j)) x, ((an τ) (f j)) x⟫ + ⟪((an τ) (f j)) x, ((an τ) (f j)) x⟫) -/ ring
    have s1 {Q} (q : S Q) {i} (h : i < 5) σ : S fun x => Q (an σ (f i) x) := fun x => by
      --> a : P (((cr τ) (f j)) (((an τ) (f j)) x✝));  b : P (x✝ - ((cr τ) (f j)) (((an τ) (f j)) x✝))
      --> Q : FS n → ℝ;  q : S Q;  i : ℕ;  h : i < 5;  σ : Bool
      --> ⊢ (fun x => Q (((an σ) (f i)) x)) x = (fun x => Q (((an σ) (f i)) x)) (((cr τ) (f j)) (((an τ) (f j)) x)) + (fun x => Q (((an σ) (f i)) x)) (x - ((cr τ) (f j)) (((an τ) (f j)) x))
      by_cases z : σ = τ ∧ i = j
      --> z : σ = τ ∧ i = j
      · have := q 0; simp at this; /-> this : Q 0 = 0 -/ simp [z.1, z.2, s k, this]
      --> z : ¬(σ = τ ∧ i = j)
      · simp only [map_sub, cm h k σ τ z]; /-> ⊢ Q (((an σ) (f i)) x) = Q (((cr τ) (f j)) (((an τ) (f j)) (((an σ) (f i)) x))) + Q (((an σ) (f i)) x - ((cr τ) (f j)) (((an τ) (f j)) (((an σ) (f i)) x))) -/ exact q _
    have s2 m (h : m ≤ 5) : ∀ Q, S Q → S fun x => Q (prs f m x) := by
      induction m with
      --> h : 0 ≤ 5  ⊢ ∀ (Q : FS n → ℝ), S Q → S fun x => Q ((prs f 0) x)
      | zero => exact fun _ q => q
      --> ih : m ≤ 5 → ∀ (Q : FS n → ℝ), S Q → S fun x => Q ((prs f m) x);  h : m + 1 ≤ 5
      --> ⊢ ∀ (Q : FS n → ℝ), S Q → S fun x => Q ((prs f (m + 1)) x)
      | succ m ih => exact fun Q q => ih (by omega) _ (s1 (s1 q h false) h true)
    have s3 : S (Nf f) := fun x => by
      --> a : P (((cr τ) (f j)) (((an τ) (f j)) x✝));  b : P (x✝ - ((cr τ) (f j)) (((an τ) (f j)) x✝))
      --> ⊢ Nf f x = Nf f (((cr τ) (f j)) (((an τ) (f j)) x)) + Nf f (x - ((cr τ) (f j)) (((an τ) (f j)) x))
      simp only [Nf]; rw [sub_add_sub_comm]; simp only [g1, g2, ← sum_add_distrib, ← mul_add]
      exact congrArg₂ _ (sum_congr rfl fun i h => sum_congr rfl fun l m => congrArg _ (sum_congr rfl fun σ _ => sum_congr rfl fun ρ _ => s1 (s1 s0 (mem_range.1 m) ρ) (mem_range.1 h) σ x))
        (congrArg _ (sum_congr rfl fun i h => sum_congr rfl fun σ _ => s1 s0 (Nat.lt_succ_of_lt (mem_range.1 h)) σ x))
    have e := s2 5 le_rfl _ s0 x; have g := s0 x; simp only [P] at a b e g ⊢; linarith [s3 x]
  suffices ∀ T : Finset (Fin 5 × Bool), ∀ x, (∀ l ∉ T, ∃ o : Bool, cr l.2 (f l.1) (an l.2 (f l.1) x) = (o.toNat : ℝ) • x) → P x from this univ x (by simp)
  intro T; induction T using Finset.induction with
  | insert m T _ ih =>
    --> m : Fin 5 × Bool;  T : Finset (Fin 5 × Bool);  a✝ : m ∉ T
    --> ih : ∀ (x : FS n), (∀ l ∉ T, ∃ o, ((cr l.2) (f ↑l.1)) (((an l.2) (f ↑l.1)) x) = ↑o.toNat • x) → P x
    --> ⊢ ∀ (x : FS n), (∀ l ∉ insert m T, ∃ o, ((cr l.2) (f ↑l.1)) (((an l.2) (f ↑l.1)) x) = ↑o.toNat • x) → P x
    intro x h
    --> h : ∀ l ∉ insert m T, ∃ o, ((cr l.2) (f ↑l.1)) (((an l.2) (f ↑l.1)) x) = ↑o.toNat • x
    have c l (a : l ∉ T) (z : l ≠ m) : ∃ o : Bool, cr l.2 (f l.1) (an l.2 (f l.1) x) = (o.toNat : ℝ) • x ∧
        cr l.2 (f l.1) (an l.2 (f l.1) (cr m.2 (f m.1) (an m.2 (f m.1) x))) = (o.toNat : ℝ) • cr m.2 (f m.1) (an m.2 (f m.1) x) := by
      obtain ⟨o, e⟩ := h l (by simp [a, z]); refine ⟨o, e, ?_⟩
      --> o : Bool;  e : ((cr l.2) (f ↑l.1)) (((an l.2) (f ↑l.1)) x) = ↑o.toNat • x
      --> ⊢ ((cr l.2) (f ↑l.1)) (((an l.2) (f ↑l.1)) (((cr m.2) (f ↑m.1)) (((an m.2) (f ↑m.1)) x))) = ↑o.toNat • ((cr m.2) (f ↑m.1)) (((an m.2) (f ↑m.1)) x)
      rw [← map_smul, ← map_smul, ← e, cm l.1.2 m.1.2 _ _ fun k => z (Prod.ext (Fin.ext k.2) k.1), d m.1.2 l.1.2 _ _ fun k => z (Prod.ext (Fin.ext k.2) k.1).symm, cr_cr, map_neg]
    refine split m.1.2 m.2 x (ih _ fun l a => ?_) (ih _ fun l a => ?_) <;> by_cases z : l = m
    --> l : Fin 5 × Bool;  a : l ∉ T;  z : l = m
    --> ⊢ ∃ o, ((cr l.2) (f ↑l.1)) (((an l.2) (f ↑l.1)) (((cr m.2) (f ↑m.1)) (((an m.2) (f ↑m.1)) x))) = ↑o.toNat • ((cr m.2) (f ↑m.1)) (((an m.2) (f ↑m.1)) x)
    · exact ⟨true, by simp [z, s m.1.2]⟩
    --> l : Fin 5 × Bool;  a : l ∉ T;  z : ¬l = m
    --> ⊢ ∃ o, ((cr l.2) (f ↑l.1)) (((an l.2) (f ↑l.1)) (((cr m.2) (f ↑m.1)) (((an m.2) (f ↑m.1)) x))) = ↑o.toNat • ((cr m.2) (f ↑m.1)) (((an m.2) (f ↑m.1)) x)
    · exact (c l a z).imp fun _ h => h.2
    --> l : Fin 5 × Bool;  a : l ∉ T;  z : l = m
    --> ⊢ ∃ o, ((cr l.2) (f ↑l.1)) (((an l.2) (f ↑l.1)) (x - ((cr m.2) (f ↑m.1)) (((an m.2) (f ↑m.1)) x))) = ↑o.toNat • (x - ((cr m.2) (f ↑m.1)) (((an m.2) (f ↑m.1)) x))
    · exact ⟨false, by simp [z, s m.1.2]⟩
    --> l : Fin 5 × Bool;  a : l ∉ T;  z : ¬l = m
    --> ⊢ ∃ o, ((cr l.2) (f ↑l.1)) (((an l.2) (f ↑l.1)) (x - ((cr m.2) (f ↑m.1)) (((an m.2) (f ↑m.1)) x))) = ↑o.toNat • (x - ((cr m.2) (f ↑m.1)) (((an m.2) (f ↑m.1)) x))
    · exact (c l a z).imp fun _ h => by rw [map_sub, map_sub, h.1, h.2, smul_sub]
  | empty =>
    --> ⊢ ∀ (x : FS n), (∀ l ∉ ∅, ∃ o, ((cr l.2) (f ↑l.1)) (((an l.2) (f ↑l.1)) x) = ↑o.toNat • x) → P x
    intro x h
    --> h : ∀ l ∉ ∅, ∃ o, ((cr l.2) (f ↑l.1)) (((an l.2) (f ↑l.1)) x) = ↑o.toNat • x
    choose! o h using fun i (k : i < 5) σ => h (⟨i, k⟩, σ) (by simp)
    --> o : ℕ → Bool → Bool
    --> h : ∀ (i : ℕ) (k : i < 5) (σ : Bool), ((cr (⟨i, k⟩, σ).2) (f ↑(⟨i, k⟩, σ).1)) (((an (⟨i, k⟩, σ).2) (f ↑(⟨i, k⟩, σ).1)) x) = ↑(o i σ).toNat • x
    dsimp only at h
    --> h : ∀ i < 5, ∀ (σ : Bool), ((cr σ) (f i)) (((an σ) (f i)) x) = ↑(o i σ).toNat • x
    have n1 i (k : i < 5) σ : ⟪an σ (f i) x, an σ (f i) x⟫ = (o i σ).toNat * ⟪x, x⟫ := by rw [← adjR, h i k]; /-> ⊢ ⟪x, ↑(o i σ).toNat • x⟫ = ↑(o i σ).toNat * ⟪x, x⟫ -/ ilin []
    have n2 i (k : i < 5) j (l : j < 5) σ τ : ⟪an τ (f j) (an σ (f i) x), an τ (f j) (an σ (f i) x)⟫ = if σ = τ ∧ i = j then 0 else (o j τ).toNat * ((o i σ).toNat * ⟪x, x⟫) := by
      split_ifs with z; simp [z]; rw [← adjR, ← cm k l σ τ z, h j l]; /-> z : ¬(σ = τ ∧ i = j)  ⊢ ⟪((an σ) (f i)) x, ((an σ) (f i)) (↑(o j τ).toNat • x)⟫ = ↑(o j τ).toNat * (↑(o i σ).toNat * ⟪x, x⟫) -/ ilin [n1 i k]
    have p0 := real_inner_self_nonneg (x := x); have p1 := real_inner_self_nonneg (x := prs f 5 x); specialize old x
    --> old : ∑ i ∈ range 5, g2 x (f i) (f i) (f i) (f i) / 2 - 4 * ⟪x, x⟫ ≤ ⟪(prs f 5) x, (prs f 5) x⟫
    --> p0 : 0 ≤ ⟪x, x⟫;  p1 : 0 ≤ ⟪(prs f 5) x, (prs f 5) x⟫
    simp only [P, Nf]; clear split d s cm h P; generalize ⟪prs f 5 x, prs f 5 x⟫ = R at *; generalize ⟪x, x⟫ = N at *
    --> h : ∀ l ∉ ∅, ∃ o, ((cr l.2) (f ↑l.1)) (((an l.2) (f ↑l.1)) x) = ↑o.toNat • x;  R : ℝ;  p1 : 0 ≤ R
    --> N : ℝ;  n1 : ∀ i < 5, ∀ (σ : Bool), ⟪((an σ) (f i)) x, ((an σ) (f i)) x⟫ = ↑(o i σ).toNat * N
    --> n2 : ∀ i < 5, ∀ j < 5, ∀ (σ τ : Bool), … = if σ = τ ∧ i = j then 0 else ↑(o j τ).toNat * (↑(o i σ).toNat * N)
    --> p0 : 0 ≤ N;  old : ∑ i ∈ range 5, g2 x (f i) (f i) (f i) (f i) / 2 - 4 * N ≤ R
    --> ⊢ ∑ i ∈ range 5, ∑ j ∈ range 5, wt i j * g2 x (f i) (f j) (f i) (f j) - 3 / 4 * ∑ i ∈ range 4, g1 x (f i) (f i) - N ≤ R
    obtain ⟨m, m0, m1, m2⟩ : ∃ m : ℕ → ℝ, (∀ i, m i = 0 ∨ m i = 1 ∨ m i = 2) ∧ (∀ i < 5, g1 x (f i) (f i) = m i * N) ∧ ∀ i < 5, ∀ j < 5, g2 x (f i) (f j) (f i) (f j) = m i * (m j - if i = j then 1 else 0) * N := by
      refine ⟨fun i => (o i true).toNat + (o i false).toNat, fun i => ?_, fun i k => ?_, fun i k j l => ?_⟩
      --> i : ℕ
      --> ⊢ (fun i => ↑(o i true).toNat + ↑(o i false).toNat) i = 0 ∨ (fun i => ↑(o i true).toNat + ↑(o i false).toNat) i = 1 ∨ (fun i => ↑(o i true).toNat + ↑(o i false).toNat) i = 2
      · beta_reduce; /-> ⊢ … = 0 ∨ … = 1 ∨ … = 2 -/ cases o i true <;> cases o i false <;> norm_num
      --> i : ℕ;  k : i < 5  ⊢ g1 x (f i) (f i) = (fun i => ↑(o i true).toNat + ↑(o i false).toNat) i * N
      · simp only [g1, n1 i k, Fintype.sum_bool]; /-> ⊢ ↑(o i true).toNat * N + ↑(o i false).toNat * N = (↑(o i true).toNat + ↑(o i false).toNat) * N -/ ring
      --> i : ℕ;  k : i < 5;  j : ℕ;  l : j < 5
      --> ⊢ g2 x (f i) (f j) (f i) (f j) = (fun i => ↑(o i true).toNat + ↑(o i false).toNat) i * ((fun i => ↑(o i true).toNat + ↑(o i false).toNat) j - if i = j then 1 else 0) * N
      · simp only [g2, n2 i k j l, Fintype.sum_bool]; by_cases z : i = j
        --> z : i = j  ⊢ (long)
        · subst z; cases o i true <;> cases o i false <;> simp; /-> l : i < 5  ⊢ N + N = (1 + 1) * N -/ ring
        --> z : ¬i = j  ⊢ (long)
        · simp [z]; /-> ⊢ ↑(o j true).toNat * (↑(o i true).toNat * N) + ↑(o j false).toNat * (↑(o i true).toNat * N) + (↑(o j true).toNat * (↑(o i false).toNat * N) + ↑(o j false).toNat * (↑(o i false).toNat * N)) = (↑(o i true).toNat + ↑(o i false).toNat) * (↑(o j true).toNat + ↑(o j false).toNat) * N -/ ring
    simp (disch := omega) only [sum_range_succ, sum_range_zero, m1, m2] at old ⊢
    --> old : 0 + m 0 * (m 0 - if True then 1 else 0) * N / 2 + m 1 * (m 1 - if True then 1 else 0) * N / 2 + m 2 * (m 2 - if True then 1 else 0) * N / 2 + m 3 * (m 3 - if True then 1 else 0) * N / 2 + m 4 * (m 4 - if True then 1 else 0) * N / 2 - 4 * N ≤ R
    --> ⊢ (long)
    norm_num [wt] at old ⊢
    --> old : m 0 * (m 0 - 1) * N / 2 + m 1 * (m 1 - 1) * N / 2 + m 2 * (m 2 - 1) * N / 2 + m 3 * (m 3 - 1) * N / 2 + m 4 * (m 4 - 1) * N / 2 ≤ R + 4 * N
    --> ⊢ (long)
    have q : m 4 * (m 4 - 1) * N ≤ 2 * N := by rcases m0 4 with e | e | e <;> rw [e] <;> linarith
    clear n1 n2 m1 m2
    obtain ⟨a, b, c, e⟩ | z := occ_cases (m0 0) (m0 1) (m0 2) (m0 3)
    --> a : m 0 = 2;  b : m 1 = 2;  c : m 2 = 2;  e : m 3 = 2  ⊢ (long)
    · rw [a, b, c, e] at old ⊢; /-> old : 2 * (2 - 1) * N / 2 + 2 * (2 - 1) * N / 2 + 2 * (2 - 1) * N / 2 + 2 * (2 - 1) * N / 2 + m 4 * (m 4 - 1) * N / 2 ≤ R + 4 * N  ⊢ (long) -/ linarith only [old]
    --> z : 4 * (m 0 * m 0 + m 1 * m 1 + m 2 * m 2 + m 3 * m 3) + m 0 * (m 1 + m 2 + m 3) + m 1 * (m 2 + m 3) + m 2 * m 3 ≤ 10 * (m 0 + m 1 + m 2 + m 3)
    --> ⊢ (long)
    · linarith only [q, p1, mul_le_mul_of_nonneg_right z p0]
lemma ex_ref2 (f : ℕ → Vec n) (hf : ∀ i < 5, f i ⬝ᵥ f i = 1) (ho : ∀ i < 5, ∀ j < i, f j ⬝ᵥ f i = 0) :
    ∃ ℓ : FS n →ₗ[ℝ] ℝ, (∀ x, ℓ x ^ 2 ≤ ⟪x, x⟫) ∧ (∀ O : Mat n, (∀ i, Oᵀ *ᵥ f i = f i) → ∀ x, ℓ (dG O x) = 10 * ℓ x) ∧
      ∀ x ∈ Deg 10, ∑ i ∈ range 5, g2 x (f i) (f i) (f i) (f i) / 2 - 4 * ⟪x, x⟫ ≤ ℓ x ^ 2 ∧ Nf f x - ⟪x, x⟫ ≤ ℓ x ^ 2 := …  -- left out, as it's much like another proof
end QC
end

/-! ### Finite sums of products are dense -/
noncomputable section
namespace QC
open MeasureTheory Filter Topology Finset

abbrev Cf := Fin 10 → Space
def tp (f : Fin 10 → F) (x : Cf) : ℝ := ∏ i, f i (x i)
def Tens : Submodule ℝ (Cf → ℝ) := .span ℝ (Set.range tp)
lemma tp_mem (f) : tp f ∈ Tens := Submodule.subset_span ⟨f, rfl⟩
lemma tp_mul (f g x) : tp f x * tp g x = tp (fun i => pm (f i) (g i)) x := by simp [tp, prod_mul_distrib]
lemma tens_mul {a b} (ha : a ∈ Tens) (hb : b ∈ Tens) : a * b ∈ Tens := by
  have := Submodule.mul_mem_mul ha hb
  --> this : a * b ∈ Tens * Tens
  rw [Tens, Submodule.span_mul_span] at this
  --> this : a * b ∈ Submodule.span ℝ (Set.range tp * Set.range tp)
  refine Submodule.span_mono ?_ this
  --> ⊢ Set.range tp * Set.range tp ⊆ Set.range tp
  rintro _ ⟨_, ⟨f, rfl⟩, _, ⟨g, rfl⟩, rfl⟩; /-> f g : Fin 10 → F  ⊢ (fun x1 x2 => x1 * x2) (tp f) (tp g) ∈ Set.range tp -/ exact ⟨_, (funext (tp_mul f g)).symm⟩
lemma tens_smooth {a} (ha : a ∈ Tens) : ContDiff ℝ (⊤ : ℕ∞) a := by
  induction ha using Submodule.span_induction with
  --> h : x✝ ∈ Set.range tp  ⊢ ContDiff ℝ (↑⊤) x✝
  | mem _ h => obtain ⟨f, rfl⟩ := h; /-> f : Fin 10 → F  ⊢ ContDiff ℝ (↑⊤) (tp f) -/ exact contDiff_prod fun i _ => ((f i).smooth _).comp (contDiff_apply ℝ Space i)
  --> ⊢ ContDiff ℝ (↑⊤) 0
  | zero => exact contDiff_const
  --> hx✝ : x✝ ∈ Submodule.span ℝ (Set.range tp);  hy✝ : y✝ ∈ Submodule.span ℝ (Set.range tp)
  --> h : ContDiff ℝ (↑⊤) x✝;  k : ContDiff ℝ (↑⊤) y✝  ⊢ ContDiff ℝ (↑⊤) (x✝ + y✝)
  | add _ _ _ _ h k => exact h.add k
  --> c : ℝ;  hx✝ : x✝ ∈ Submodule.span ℝ (Set.range tp);  h : ContDiff ℝ (↑⊤) x✝
  --> ⊢ ContDiff ℝ (↑⊤) (c • x✝)
  | smul c _ _ h => exact h.const_smul c
lemma tens_diff {a} (ha : a ∈ Tens) (x) : DifferentiableAt ℝ a x := (tens_smooth ha).differentiable (by simp) x
def dd (i : Fin 10) (k : Fin 3) (a : Cf → ℝ) (x : Cf) : ℝ := fderiv ℝ a x (Pi.single i (ek k))
lemma tp_upd (f i g x) : tp (Function.update f i g) x = (∏ j ∈ univ.erase i, f j (x j)) * g (x i) := by
  rw [tp, ← prod_erase_mul _ _ (mem_univ i), Function.update_self]; congr 1
  --> ⊢ ∏ x_1 ∈ univ.erase i, (Function.update f i g x_1) (x x_1) = ∏ j ∈ univ.erase i, (f j) (x j)
  exact prod_congr rfl fun j h => by rw [Function.update_of_ne (ne_of_mem_erase h)]
lemma dd_tp (i k f) : dd i k (tp f) = tp (Function.update f i (D k (f i))) := by
  ext x
  --> x : Cf  ⊢ dd i k (tp f) x = tp (Function.update f i ((D k) (f i))) x
  have : HasFDerivAt (tp f) _ x := HasFDerivAt.finsetProd fun j _ => ((f j).hasFDerivAt (x j)).comp x (hasFDerivAt_apply j x)
  --> this : HasFDerivAt (tp f) (∑ i, (∏ j ∈ univ.erase i, (f j) (x j)) • fderiv ℝ (⇑(f i)) (x i) ∘SL ContinuousLinearMap.proj i) x
  rw [dd, this.fderiv, tp_upd, _root_.sum_apply, sum_eq_single i] <;> simp +contextual [D_apply]
lemma tens_dd {a} (ha : a ∈ Tens) (i k) : dd i k a ∈ Tens := by
  induction ha using Submodule.span_induction with
  --> h : x✝ ∈ Set.range tp  ⊢ dd i k x✝ ∈ Tens
  | mem _ h => obtain ⟨f, rfl⟩ := h; rw [dd_tp]; /-> f : Fin 10 → F  ⊢ tp (Function.update f i ((D k) (f i))) ∈ Tens -/ exact tp_mem _
  --> ⊢ dd i k 0 ∈ Tens
  | zero => convert Tens.zero_mem; ext; /-> x✝ : Cf  ⊢ dd i k 0 x✝ = 0 x✝ -/ simp [dd]
  --> a : x✝ ∈ Submodule.span ℝ (Set.range tp);  b : y✝ ∈ Submodule.span ℝ (Set.range tp)
  --> h : dd i k✝ x✝ ∈ Tens;  k : dd i k✝ y✝ ∈ Tens  ⊢ dd i k✝ (x✝ + y✝) ∈ Tens
  | add _ _ a b h k => convert add_mem h k; ext x; /-> x : Cf  ⊢ dd i k✝ (x✝ + y✝) x = (dd i k✝ x✝ + dd i k✝ y✝) x -/ simp [dd, fderiv_add (tens_diff a x) (tens_diff b x)]
  --> c : ℝ;  a : x✝ ∈ Submodule.span ℝ (Set.range tp);  h : dd i k x✝ ∈ Tens  ⊢ dd i k (c • x✝) ∈ Tens
  | smul c _ a h => convert Tens.smul_mem c h; ext x; /-> x : Cf  ⊢ dd i k (c • x✝) x = (c • dd i k x✝) x -/ simp [dd, fderiv_const_smul (tens_diff a x)]
def Wt (w : Cf → ℝ) := ∀ a ∈ Tens, Integrable fun x => w x * a x
lemma wt_of {w : Cf → ℝ} (h : ∀ f, Integrable fun x => w x * tp f x) : Wt w := fun a ha => by
  --> ⊢ Integrable (fun x => w x * a x) volume
  induction ha using Submodule.span_induction with
  --> k : x✝ ∈ Set.range tp  ⊢ Integrable (fun x => w x * x✝ x) volume
  | mem _ k => obtain ⟨f, rfl⟩ := k; /-> f : Fin 10 → F  ⊢ Integrable (fun x => w x * tp f x) volume -/ exact h f
  --> ⊢ Integrable (fun x => w x * 0 x) volume
  | zero => simp
  --> hx✝ : x✝ ∈ Submodule.span ℝ (Set.range tp);  hy✝ : y✝ ∈ Submodule.span ℝ (Set.range tp)
  --> h : Integrable (fun x => w x * x✝ x) volume;  k : Integrable (fun x => w x * y✝ x) volume
  --> ⊢ Integrable (fun x => w x * (x✝ + y✝) x) volume
  | add _ _ _ _ h k => exact (h.add k).congr (.of_forall fun x => (mul_add _ _ _).symm)
  --> c : ℝ;  hx✝ : x✝ ∈ Submodule.span ℝ (Set.range tp);  h : Integrable (fun x => w x * x✝ x) volume
  --> ⊢ Integrable (fun x => w x * (c • x✝) x) volume
  | smul c _ _ h => exact (h.const_mul c).congr (.of_forall fun x => mul_left_comm _ _ _)
lemma tp_int0 (f) : Integrable (tp f) ∧ ∫ x, tp f x = ∏ i, I1 (f i) :=
  ⟨Integrable.fintype_prod fun i => (f i).integrable, by simp only [I1_apply]; /-> ⊢ ∫ (x : Cf), tp f x = ∏ i, ∫ (x : Space), (f i) x -/ exact integral_fintype_prod_volume_eq_prod fun i => f i⟩
lemma tens_int {a} (ha : a ∈ Tens) : Integrable a := by
  simpa using wt_of (w := 1) (fun f => by simpa using (tp_int0 f).1) a ha
lemma tp_int1 (f i R) : Integrable (fun x : Cf => 1 / ‖x i - R‖ * tp f x) ∧
    ∫ x : Cf, 1 / ‖x i - R‖ * tp f x = ∏ j, if j = i then N1 R (f j) else I1 (f j) := by
  let g j (y : Space) := (if j = i then 1 / ‖y - R‖ else 1) * f j y
  have (x : Cf) : 1 / ‖x i - R‖ * tp f x = ∏ j, g j (x j) := by simp only [g, prod_mul_distrib]; /-> ⊢ 1 / ‖x i - R‖ * tp f x = (∏ x_1, if x_1 = i then 1 / ‖x x_1 - R‖ else 1) * ∏ x_1, (f x_1) (x x_1) -/ simp [tp]
  simp only [this, integral_fintype_prod_volume_eq_prod]
  --> ⊢ Integrable (fun x => ∏ j, g j (x j)) volume ∧ ∏ i, ∫ (x : Space), g i x = …
  refine ⟨Integrable.fintype_prod fun j => ?_, prod_congr rfl fun j _ => ?_⟩ <;> unfold g <;> split_ifs
  --> j : Fin 10;  h✝ : j = i  ⊢ Integrable (fun y => 1 / ‖y - R‖ * (f j) y) volume
  exacts [adm_inv.int1 R _, (f j).integrable.const_mul 1, (N1_apply _ _).symm, by rw [I1_apply]; /-> x✝ : j ∈ univ;  h✝ : ¬j = i  ⊢ ∫ (x : Space), 1 * (f j) x = ∫ (x : Space), (f j) x -/ simp]
lemma tp_int2' {N : ℕ} (f : Fin (N + 2) → F) (i j) (h : j ≠ i) : Integrable (fun x : (Fin (N + 2) → Space) => 1 / ‖x i - x j‖ * (∏ k, f k (x k))) ∧
    ∫ x : (Fin (N + 2) → Space), 1 / ‖x i - x j‖ * (∏ k, f k (x k)) = KC (f i) (f j) * ∏ k, if k = i ∨ k = j then 1 else I1 (f k) := by
  obtain ⟨j, rfl⟩ := Fin.exists_succAbove_eq h
  --> j : Fin (N + 1);  h : i.succAbove j ≠ i
  --> ⊢ Integrable (fun x => 1 / ‖x i - x (i.succAbove j)‖ * ∏ k, (f k) (x k)) volume ∧ ∫ (x : Fin (N + 2) → Space), 1 / ‖x i - x (i.succAbove j)‖ * ∏ k, (f k) (x k) = (KC (f i)) (f (i.succAbove j)) * ∏ k, if k = i ∨ k = i.succAbove j then 1 else I1 (f k)
  let e : (Fin (N + 2) → Space) ≃ᵐ (Space × Space) × (Fin N → Space) := (MeasurableEquiv.piFinSuccAbove _ i).trans
    (((MeasurableEquiv.refl _).prodCongr (MeasurableEquiv.piFinSuccAbove (fun _ => Space) j)).trans MeasurableEquiv.prodAssoc.symm)
  have h2 : MeasurePreserving ((MeasurableEquiv.refl Space).prodCongr (MeasurableEquiv.piFinSuccAbove (fun _ => Space) j)) :=
    (MeasurePreserving.id volume).prod (volume_preserving_piFinSuccAbove (fun _ => Space) j)
  --> h2 : MeasurePreserving (⇑((MeasurableEquiv.refl Space).prodCongr (MeasurableEquiv.piFinSuccAbove (fun x => Space) j))) volume volume
  have he : MeasurePreserving e := (volume_preserving_piFinSuccAbove (fun _ => Space) i).trans (h2.trans (volume_preserving_prodAssoc.symm _))
  let a (p : Space × Space) := 1 / ‖p.1 - p.2‖ * (f i p.1 * f (i.succAbove j) p.2)
  let b (y : Fin N → Space) := ∏ k, f (i.succAbove (j.succAbove k)) (y k)
  have (x : (Fin (N + 2) → Space)) : 1 / ‖x i - x (i.succAbove j)‖ * (∏ k, f k (x k)) = a (e x).1 * b (e x).2 := by
    rw [Fin.prod_univ_succAbove _ i, Fin.prod_univ_succAbove _ j]; simp only [a, mul_assoc]; /-> ⊢ 1 / ‖x i - x (i.succAbove j)‖ * ((f i) (x i) * ((f (i.succAbove j)) (x (i.succAbove j)) * ∏ i_1, (f (i.succAbove (j.succAbove i_1))) (x (i.succAbove (j.succAbove i_1))))) = 1 / ‖(e x).1.1 - (e x).1.2‖ * ((f i) (e x).1.1 * ((f (i.succAbove j)) (e x).1.2 * b (e x).2)) -/ rfl
  simp only [this]
  --> ⊢ Integrable (fun x => a (e x).1 * b (e x).2) volume ∧ ∫ (x : Fin (N + 2) → Space), a (e x).1 * b (e x).2 = …
  have ia : Integrable a := adm_inv.int2 (f i) (f (i.succAbove j))
  have ib : Integrable b := Integrable.fintype_prod fun k => (f (i.succAbove (j.succAbove k))).integrable
  clear this; clear_value e
  have ic : Integrable (fun p : (Space × Space) × (Fin N → Space) => a p.1 * b p.2) := ia.mul_prod ib
  refine ⟨he.integrable_comp_of_integrable ic, ?_⟩
  --> ⊢ ∫ (x : Fin (N + 2) → Space), a (e x).1 * b (e x).2 = (KC (f i)) (f (i.succAbove j)) * ∏ k, if k = i ∨ k = i.succAbove j then 1 else I1 (f k)
  refine (he.integral_comp' fun p => a p.1 * b p.2).trans ((integral_prod_mul a b).trans ?_)
  --> ⊢ (∫ (x : Space × Space), a x ∂volume) * ∫ (y : Fin N → Space), b y ∂volume = …
  rw [Fin.prod_univ_succAbove _ i, Fin.prod_univ_succAbove _ j, KC, K2_apply]
  --> ⊢ … = (∫ (p : Space × Space), 1 / ‖p.1 - p.2‖ * ((f i) p.1 * (f (i.succAbove j)) p.2) ∂volume.prod volume) * ((if i = i ∨ i = i.succAbove j then 1 else I1 (f i)) * ((if i.succAbove j = i ∨ i.succAbove j = i.succAbove j then 1 else I1 (f (i.succAbove j))) * ∏ i_1, if i.succAbove (j.succAbove i_1) = i ∨ i.succAbove (j.succAbove i_1) = i.succAbove j then 1 else I1 (f (i.succAbove (j.succAbove i_1)))))
  refine congrArg₂ _ rfl ?_
  --> ⊢ ∫ (y : Fin N → Space), b y ∂volume = … * …
  simp [b, integral_fintype_prod_volume_eq_prod fun k => f (i.succAbove (j.succAbove k)), I1_apply]
lemma tp_int2 (f i j) (h : j ≠ i) : Integrable (fun x : Cf => 1 / ‖x i - x j‖ * tp f x) ∧
    ∫ x : Cf, 1 / ‖x i - x j‖ * tp f x = KC (f i) (f j) * ∏ k, if k = i ∨ k = j then 1 else I1 (f k) := tp_int2' f i j h
abbrev Mol := molecule 10 5 nuclei
def nZ (a : Fin nuclei.length) := nuclei[a.1].1
def nR (a : Fin nuclei.length) := nuclei[a.1].2
lemma pot_mul (x : Cf) (t : ℝ) : Mol.potential x * t = ∑ i, ∑ j ∈ Iio i, 1 / ‖x i - x j‖ * t - ∑ i, ∑ a, nZ a * (1 / ‖x i - nR a‖ * t) + nuclearRepulsion nuclei * t := by
  simp only [molecule, coulomb, ← Fin.sum_univ_fun_getElem, sum_sub_distrib, add_mul, sub_mul, sum_mul, nZ, nR, ← mul_assoc, mul_one_div]
lemma wt1 (i R) : Wt fun x => 1 / ‖x i - R‖ := wt_of fun f => (tp_int1 f i R).1
lemma wt2 {i j} (h : j ∈ Iio i) : Wt fun x => 1 / ‖x i - x j‖ := wt_of fun f => (tp_int2 f i j (mem_Iio.1 h).ne).1
lemma pot_int {b} (hb : b ∈ Tens) : Integrable (fun x => Mol.potential x * b x) ∧ ∫ x, Mol.potential x * b x =
    ∑ i, ∑ j ∈ Iio i, (∫ x : Cf, 1 / ‖x i - x j‖ * b x) - ∑ i, ∑ a, nZ a * (∫ x : Cf, 1 / ‖x i - nR a‖ * b x) + nuclearRepulsion nuclei * ∫ x, b x := by
  have a0 i j (h : j ∈ Iio i) := wt2 h b hb
  --> a0 : ∀ (i j : Fin 10), j ∈ Iio i → Integrable (fun x => (fun x => 1 / ‖x i - x j‖) x * b x) volume
  have a1 i (_ : i ∈ univ) := integrable_finsetSum _ (a0 i)
  --> a1 : ∀ i ∈ univ, Integrable (fun a => ∑ i_1 < i, (fun x => 1 / ‖x i - x i_1‖) a * b a) volume
  have a2 := integrable_finsetSum _ a1
  --> a2 : Integrable (fun a => ∑ i, ∑ i_1 < i, (fun x => 1 / ‖x i - x i_1‖) a * b a) volume
  have b0 i a (_ : a ∈ univ) := (wt1 i (nR a) b hb).const_mul (nZ a)
  --> b0 : ∀ (i : Fin 10), ∀ a ∈ univ, Integrable (fun x => nZ a * ((fun x => 1 / ‖x i - nR a‖) x * b x)) volume
  have b1 i (_ : i ∈ univ) := integrable_finsetSum _ (b0 i)
  --> b1 : ∀ i ∈ univ, Integrable (fun a => ∑ i_1, nZ i_1 * ((fun x => 1 / ‖x i - nR i_1‖) a * b a)) volume
  have b2 := integrable_finsetSum _ b1
  --> b2 : Integrable (fun a => ∑ i, ∑ i_1, nZ i_1 * ((fun x => 1 / ‖x i - nR i_1‖) a * b a)) volume
  have c := (tens_int hb).const_mul (nuclearRepulsion nuclei)
  --> c : Integrable (fun x => nuclearRepulsion nuclei * b x) volume
  simp only [pot_mul]
  --> ⊢ Integrable (fun x => ∑ i, ∑ j < i, 1 / ‖x i - x j‖ * b x - ∑ i, ∑ a, nZ a * (1 / ‖x i - nR a‖ * b x) + nuclearRepulsion nuclei * b x) volume ∧ ∫ (x : Fin 10 → Space), ∑ i, ∑ j < i, 1 / ‖x i - x j‖ * b x - ∑ i, ∑ a, nZ a * (1 / ‖x i - nR a‖ * b x) + nuclearRepulsion nuclei * b x = …
  refine ⟨(a2.sub b2).add c, ?_⟩
  --> ⊢ ∫ (x : Fin 10 → Space), ∑ i, ∑ j < i, 1 / ‖x i - x j‖ * b x - ∑ i, ∑ a, nZ a * (1 / ‖x i - nR a‖ * b x) + nuclearRepulsion nuclei * b x = ((∑ i, ∑ j < i, ∫ (x : Cf), 1 / ‖x i - x j‖ * b x) - ∑ i, ∑ a, nZ a * ∫ (x : Cf), 1 / ‖x i - nR a‖ * b x) + nuclearRepulsion nuclei * ∫ (x : Cf), b x
  rw [integral_add (by exact a2.sub b2) c, integral_sub a2 b2, integral_finsetSum _ a1, integral_finsetSum _ b1]
  --> ⊢ ∑ i, ∫ (a : Cf), ∑ i_1 < i, (fun x => 1 / ‖x i - x i_1‖) a * b a ∂volume - ∑ i, ∫ (a : Cf), ∑ i_1, nZ i_1 * ((fun x => 1 / ‖x i - nR i_1‖) a * b a) ∂volume + ∫ (a : Cf), nuclearRepulsion nuclei * b a = …
  simp only [integral_finsetSum _ (a0 _), integral_finsetSum _ (b0 _), integral_const_mul]
def nrm (a : Cf → ℝ) := ∫ x, a x ^ 2
lemma en_def (a : Cf → ℝ) : Mol.energy a = ∫ x, (∑ i, ∑ k, dd i k a x * dd i k a x / 2) + Mol.potential x * (a x * a x) := by
  simp only [Particles.energy, kinetic, sq, show ∀ i, Mol.mass i = 1 from fun _ => rfl, mul_one]; /-> ⊢ ∫ (x : Fin 10 → Space), ∑ x_1, ∑ x_2, (fderiv ℝ a x) (Pi.single x_1 (EuclideanSpace.single x_2 1)) * (fderiv ℝ a x) (Pi.single x_1 (EuclideanSpace.single x_2 1)) / 2 + Mol.potential x * (a x * a x) = … -/ rfl
lemma forms {a : Cf → ℝ} (h : ∀ i j k, Integrable fun x => dd i k a x * dd j k a x) (hp : Integrable fun x => Mol.potential x * (a x * a x)) :
    Mol.energy a = ∑ i, ∑ k, (∫ x, dd i k a x * dd i k a x) / 2 + ∫ x, Mol.potential x * (a x * a x) ∧
    momentumCorrelation a = ∑ i, ∑ j ∈ Iio i, ∑ k, ∫ x, dd i k a x * dd j k a x := by
  have a0 i k (_ : k ∈ univ) := (h i i k).div_const 2
  --> a0 : ∀ (i : Fin 10), ∀ k ∈ univ, Integrable (fun x => dd i k a x * dd i k a x / 2) volume
  have a1 i (_ : i ∈ univ) := integrable_finsetSum _ (a0 i)
  --> a1 : ∀ i ∈ univ, Integrable (fun a_1 => ∑ i_1, dd i i_1 a a_1 * dd i i_1 a a_1 / 2) volume
  have b0 i j k (_ : k ∈ univ) := h i j k
  --> b0 : ∀ (i j : Fin 10), ∀ k ∈ univ, Integrable (fun x => dd i k a x * dd j k a x) volume
  have b1 i j (_ : j ∈ Iio i) := integrable_finsetSum _ (b0 i j)
  --> b1 : ∀ (i j : Fin 10), j ∈ Iio i → Integrable (fun a_1 => ∑ i_1, dd i i_1 a a_1 * dd j i_1 a a_1) volume
  constructor
  --> ⊢ Mol.energy a = ∑ i, ∑ k, (∫ (x : Cf), dd i k a x * dd i k a x) / 2 + ∫ (x : Fin 10 → Space), Mol.potential x * (a x * a x)
  · rw [en_def, integral_add (integrable_finsetSum _ a1) hp, integral_finsetSum _ a1]; /-> ⊢ ∑ i, ∫ (a_1 : Cf), ∑ i_1, dd i i_1 a a_1 * dd i i_1 a a_1 / 2 ∂volume + ∫ (a_1 : Cf), Mol.potential a_1 * (a a_1 * a a_1) ∂volume = … -/ simp only [integral_finsetSum _ (a0 _), integral_div]
  --> ⊢ momentumCorrelation a = ∑ i, ∑ j < i, ∑ k, ∫ (x : Cf), dd i k a x * dd j k a x
  · refine (integral_finsetSum _ fun i _ => integrable_finsetSum _ (b1 i)).trans ?_
    --> ⊢ ∑ i, ∫ (a_1 : Cf), ∑ i_1 < i, ∑ i_2, dd i i_2 a a_1 * dd i_1 i_2 a a_1 ∂volume = …
    simp only [integral_finsetSum _ (b1 _), integral_finsetSum _ (b0 _ _)]
def Conv (s : ℕ → Cf → ℝ) (a : Cf → ℝ) := Tendsto (fun n => nrm (s n)) atTop (𝓝 (nrm a)) ∧
  Tendsto (fun n => Mol.energy (s n)) atTop (𝓝 (Mol.energy a)) ∧ Tendsto (fun n => momentumCorrelation (s n)) atTop (𝓝 (momentumCorrelation a))
/-- Pointwise convergence, dominated by a tensor. -/
def Dom (s : ℕ → Cf → ℝ) (a : Cf → ℝ) := (∀ n, Measurable (s n)) ∧ (∀ x, Tendsto (s · x) atTop (𝓝 (a x))) ∧ ∃ B ∈ Tens, ∀ n x, s n x ^ 2 ≤ B x
lemma Dom.lim {s t a b} (h : Dom s a) (k : Dom t b) {w} (hw : Wt w) (hm : Measurable w) : (∀ n, Integrable fun x => w x * (s n x * t n x)) ∧
    (Integrable fun x => w x * (a x * b x)) ∧ Tendsto (fun n => ∫ x, w x * (s n x * t n x)) atTop (𝓝 (∫ x, w x * (a x * b x))) := by
  obtain ⟨h1, h2, B, hB, h3⟩ := h; obtain ⟨k1, k2, C, hC, k3⟩ := k
  --> h1 : ∀ (n : ℕ), Measurable (s n);  h2 : ∀ (x : Cf), Tendsto (fun x_1 => s x_1 x) atTop (𝓝 (a x))
  --> B : Cf → ℝ;  hB : B ∈ Tens;  h3 : ∀ (n : ℕ) (x : Cf), s n x ^ 2 ≤ B x
  --> k1 : ∀ (n : ℕ), Measurable (t n);  k2 : ∀ (x : Cf), Tendsto (fun x_1 => t x_1 x) atTop (𝓝 (b x))
  --> C : Cf → ℝ;  hC : C ∈ Tens;  k3 : ∀ (n : ℕ) (x : Cf), t n x ^ 2 ≤ C x
  have i := (hw _ (add_mem hB hC)).norm
  --> i : Integrable (fun a => ‖w a * (B + C) a‖) volume
  have m n : AEStronglyMeasurable fun x => w x * (s n x * t n x) := (hm.mul ((h1 n).mul (k1 n))).aestronglyMeasurable
  have l x := ((h2 x).mul (k2 x)).const_mul (w x)
  --> l : ∀ (x : Cf), Tendsto (fun x_1 => w x * (s x_1 x * t x_1 x)) atTop (𝓝 (w x * (a x * b x)))
  have bd n x : ‖w x * (s n x * t n x)‖ ≤ ‖w x * (B + C) x‖ := by
    rw [norm_mul, norm_mul (w x)]; gcongr
    --> ⊢ ‖s n x * t n x‖ ≤ ‖(B + C) x‖
    refine le_trans (abs_le.2 ⟨?_, ?_⟩) (le_abs_self (B x + C x)) <;> nlinarith [h3 n x, k3 n x, sq_nonneg (s n x + t n x), sq_nonneg (s n x - t n x)]
  exact ⟨fun n => i.mono' (m n) (.of_forall (bd n)), i.mono' (aestronglyMeasurable_of_tendsto_ae _ m (.of_forall l))
    (.of_forall fun x => le_of_tendsto' (l x).norm (bd · x)), tendsto_integral_of_dominated_convergence _ m i (fun n => .of_forall (bd n)) (.of_forall l)⟩
lemma conv_of {c} (hc : c ∈ Tens) (p : ℕ → Cf → ℝ) (q : Cf → ℝ) (hp : ∀ n, Differentiable ℝ (p n)) (hq : Differentiable ℝ q)
    (h0 : ∃ C, ∀ x ∈ tsupport c, (∀ n, |p n x| ≤ C) ∧ Tendsto (p · x) atTop (𝓝 (q x)))
    (h1 : ∀ i k, ∃ C, ∀ x ∈ tsupport c, (∀ n, |dd i k (p n) x| ≤ C) ∧ Tendsto (fun n => dd i k (p n) x) atTop (𝓝 (dd i k q x))) :
    Conv (fun n => c * p n) (c * q) := by
  have dom {b} (hb : b ∈ Tens) (hs : ∀ x ∉ tsupport c, b x = 0) {p : ℕ → Cf → ℝ} {q : Cf → ℝ} (hm : ∀ n, Measurable (p n))
      (h : ∃ C, ∀ x ∈ tsupport c, (∀ n, |p n x| ≤ C) ∧ Tendsto (p · x) atTop (𝓝 (q x))) : Dom (fun n => b * p n) (b * q) := by
    obtain ⟨C, h⟩ := h
    --> C : ℝ;  h : ∀ x ∈ tsupport c, (∀ (n : ℕ), |p n x| ≤ C) ∧ Tendsto (fun x_1 => p x_1 x) atTop (𝓝 (q x))
    refine ⟨fun n => (tens_smooth hb).continuous.measurable.mul (hm n), fun x => ?_, _, Tens.smul_mem (C ^ 2) (tens_mul hb hb), fun n x => ?_⟩ <;> by_cases hx : x ∈ tsupport c
    --> x : Cf;  hx : x ∈ tsupport c  ⊢ Tendsto (fun x_1 => (fun n => b * p n) x_1 x) atTop (𝓝 ((b * q) x))
    · exact (h x hx).2.const_mul _
    --> x : Cf;  hx : x ∉ tsupport c  ⊢ Tendsto (fun x_1 => (fun n => b * p n) x_1 x) atTop (𝓝 ((b * q) x))
    · simp [hs x hx]
    --> n : ℕ;  x : Cf;  hx : x ∈ tsupport c  ⊢ (fun n => b * p n) n x ^ 2 ≤ (C ^ 2 • (b * b)) x
    · have := abs_le.1 ((h x hx).1 n); have := sq_le_sq' this.1 this.2
      --> this✝ : -C ≤ p n x ∧ p n x ≤ C;  this : p n x ^ 2 ≤ C ^ 2
      simp; /-> ⊢ (b x * p n x) ^ 2 ≤ C ^ 2 * (b x * b x) -/ nlinarith [sq_nonneg (b x)]
    --> n : ℕ;  x : Cf;  hx : x ∉ tsupport c  ⊢ (fun n => b * p n) n x ^ 2 ≤ (C ^ 2 • (b * b)) x
    · simp [hs x hx]
  have z x (hx : x ∉ tsupport c) := image_eq_zero_of_notMem_tsupport hx
  --> z : ∀ x ∉ tsupport c, c x = 0
  have d0 := dom hc z (fun n => (hp n).continuous.measurable) h0
  --> d0 : Dom (fun n => c * p n) (c * q)
  have d1 i k : Dom (fun n => dd i k (c * p n)) (dd i k (c * q)) := by
    have e {q} (hq : Differentiable ℝ q) : dd i k (c * q) = dd i k c * q + c * dd i k q := by
      ext x; simp [dd, fderiv_mul (tens_diff hc x) (hq x)]; /-> x : Cf  ⊢ c x * (fderiv ℝ q x) (Pi.single i (ek k)) + q x * (fderiv ℝ c x) (Pi.single i (ek k)) = (fderiv ℝ c x) (Pi.single i (ek k)) * q x + c x * (fderiv ℝ q x) (Pi.single i (ek k)) -/ ring
    simp only [e hq, e (hp _)]
    --> ⊢ Dom (fun n => dd i k c * p n + c * dd i k (p n)) (dd i k c * q + c * dd i k q)
    obtain ⟨a1, a2, B, hB, a3⟩ := dom (tens_dd hc i k) (fun x hx => by simp [dd, fderiv_of_notMem_tsupport ℝ hx]) (fun n => (hp n).continuous.measurable) h0
    --> a1 : ∀ (n : ℕ), Measurable ((fun n => dd i k c * p n) n)
    --> a2 : ∀ (x : Cf), Tendsto (fun x_1 => (fun n => dd i k c * p n) x_1 x) atTop (𝓝 ((dd i k c * q) x))
    --> B : Cf → ℝ;  hB : B ∈ Tens;  a3 : ∀ (n : ℕ) (x : Cf), (fun n => dd i k c * p n) n x ^ 2 ≤ B x
    obtain ⟨b1, b2, C, hC, b3⟩ := dom hc z (p := fun n => dd i k (p n)) (fun n => measurable_fderiv_apply_const ℝ _ _) (h1 i k)
    --> b1 : ∀ (n : ℕ), Measurable ((fun n => c * dd i k (p n)) n)
    --> b2 : ∀ (x : Cf), Tendsto (fun x_1 => (fun n => c * dd i k (p n)) x_1 x) atTop (𝓝 ((c * dd i k q) x))
    --> C : Cf → ℝ;  hC : C ∈ Tens;  b3 : ∀ (n : ℕ) (x : Cf), (fun n => c * dd i k (p n)) n x ^ 2 ≤ C x
    exact ⟨fun n => (a1 n).add (b1 n), fun x => (a2 x).add (b2 x), _, Tens.smul_mem 2 (add_mem hB hC), fun n x =>
      add_sq_le.trans (mul_le_mul_of_nonneg_left (add_le_add (a3 n x) (b3 n x)) two_pos.le)⟩
  have w1 : Wt fun _ => 1 := fun a h => (tens_int h).const_mul 1
  --> w1 : Wt fun x => 1
  have l0 := d0.lim d0 w1 measurable_const
  --> l0 : (∀ (n : ℕ), Integrable (fun x => 1 * ((c * p n) x * (c * p n) x)) volume) ∧ Integrable (fun x => 1 * ((c * q) x * (c * q) x)) volume ∧ Tendsto (fun n => ∫ (x : Cf), 1 * ((c * p n) x * (c * p n) x)) atTop (𝓝 (∫ (x : Cf), 1 * ((c * q) x * (c * q) x)))
  have l1 i j k := (d1 i k).lim (d1 j k) w1 measurable_const
  --> l1 : ∀ (i j : Fin 10) (k : Fin 3), (∀ (n : ℕ), Integrable (fun x => 1 * (dd i k (c * p n) x * dd j k (c * p n) x)) volume) ∧ Integrable (fun x => 1 * (dd i k (c * q) x * dd j k (c * q) x)) volume ∧ Tendsto (fun n => ∫ (x : Cf), 1 * (dd i k (c * p n) x * dd j k (c * p n) x)) atTop (𝓝 (∫ (x : Cf), 1 * (dd i k (c * q) x * dd j k (c * q) x)))
  have l2 := d0.lim d0 (w := Mol.potential) (fun a h => (pot_int h).1) (by
    --> ⊢ Measurable Mol.potential
    rw [show Mol.potential = _ from funext fun x => (mul_one _).symm.trans (pot_mul x 1)]; /-> ⊢ Measurable fun x => ∑ i, ∑ j < i, 1 / ‖x i - x j‖ * 1 - ∑ i, ∑ a, nZ a * (1 / ‖x i - nR a‖ * 1) + nuclearRepulsion nuclei * 1 -/ fun_prop)
  --> l2 : (∀ (n : ℕ), Integrable (fun x => Mol.potential x * ((c * p n) x * (c * p n) x)) volume) ∧ Integrable (fun x => Mol.potential x * ((c * q) x * (c * q) x)) volume ∧ Tendsto (fun n => ∫ (x : Cf), Mol.potential x * ((c * p n) x * (c * p n) x)) atTop (𝓝 (∫ (x : Cf), Mol.potential x * ((c * q) x * (c * q) x)))
  simp only [one_mul] at l0 l1
  --> l0 : (∀ (n : ℕ), Integrable (fun x => (c * p n) x * (c * p n) x) volume) ∧ Integrable (fun x => (c * q) x * (c * q) x) volume ∧ Tendsto (fun n => ∫ (x : Cf), (c * p n) x * (c * p n) x) atTop (𝓝 (∫ (x : Cf), (c * q) x * (c * q) x))
  --> l1 : ∀ (i j : Fin 10) (k : Fin 3), (∀ (n : ℕ), Integrable (fun x => dd i k (c * p n) x * dd j k (c * p n) x) volume) ∧ Integrable (fun x => dd i k (c * q) x * dd j k (c * q) x) volume ∧ Tendsto (fun n => ∫ (x : Cf), dd i k (c * p n) x * dd j k (c * p n) x) atTop (𝓝 (∫ (x : Cf), dd i k (c * q) x * dd j k (c * q) x))
  have f n := forms (fun i j k => (l1 i j k).1 n) (l2.1 n)
  --> f : ∀ (n : ℕ), Mol.energy (c * p n) = ∑ i, ∑ k, (∫ (x : Cf), dd i k (c * p n) x * dd i k (c * p n) x) / 2 + ∫ (x : Fin 10 → Space), Mol.potential x * ((c * p n) x * (c * p n) x) ∧ momentumCorrelation (c * p n) = ∑ i, ∑ j < i, ∑ k, ∫ (x : Cf), dd i k (c * p n) x * dd j k (c * p n) x
  simp only [Conv, f, forms (fun i j k => (l1 i j k).2.1) l2.2.1, nrm, sq]
  exact ⟨l0.2.2, (tendsto_finsetSum _ fun i _ => tendsto_finsetSum _ fun k _ => (l1 i i k).2.2.div_const 2).add l2.2.2,
    tendsto_finsetSum _ fun i _ => tendsto_finsetSum _ fun j _ => tendsto_finsetSum _ fun k _ => (l1 i j k).2.2⟩
def bump (r : ℝ) : ContDiffBump (0 : Space) := ⟨|r| + 1, |r| + 2, by positivity, by linarith⟩
lemma ex_cut (r : ℝ) : ∃ θ : F, HasCompactSupport (tp fun _ => θ) ∧ (∀ x : Cf, ‖x‖ ≤ r → tp (fun _ => θ) x = 1) ∧ HasCompactSupport θ := by
  refine ⟨(bump r).hasCompactSupport.toSchwartzMap (bump r).contDiff, .intro (isCompact_univ_pi fun _ => (bump r).hasCompactSupport) fun x hx => ?_,
    fun x hx => prod_eq_one fun i _ => (bump r).one_of_mem_closedBall ?_, (bump r).hasCompactSupport⟩
  --> x : Cf;  hx : x ∉ Set.univ.pi fun x => tsupport ↑(bump r)  ⊢ tp (fun x => ⋯.toSchwartzMap ⋯) x = 0
  · simp only [Set.mem_univ_pi, not_forall] at hx; obtain ⟨i, hi⟩ := hx
    --> i : Fin 10;  hi : x i ∉ tsupport ↑(bump r)
    exact prod_eq_zero (mem_univ i) (image_eq_zero_of_notMem_tsupport hi)
  --> x : Cf;  hx : ‖x‖ ≤ r;  i : Fin 10;  x✝ : i ∈ univ  ⊢ x i ∈ Metric.closedBall 0 (bump r).rIn
  · simp [bump]; /-> ⊢ ‖x i‖ ≤ |r| + 1 -/ linarith [norm_le_pi_norm x i, le_abs_self r]
lemma scale (c : ℝ) (a : Cf → ℝ) : nrm (c • a) = c ^ 2 * nrm a ∧ Mol.energy (c • a) = c ^ 2 * Mol.energy a ∧
    momentumCorrelation (c • a) = c ^ 2 * momentumCorrelation a := by
  simp only [nrm, en_def, momentumCorrelation, dd, fderiv_const_smul_field, ← integral_const_mul, Pi.smul_apply, _root_.smul_apply, smul_eq_mul, mul_add, mul_sum]
  refine ⟨?_, ?_, ?_⟩ <;> ring_nf
lemma ex_states {a} (ha : a ∈ Tens) (hp : Pauli 5 a) (hn : 0 < nrm a) : ∃ s : ℕ → Cf → ℝ, (∀ᶠ n in atTop, Mol.IsState (s n)) ∧
    Tendsto (fun n => Mol.energy (s n)) atTop (𝓝 ((nrm a)⁻¹ * Mol.energy a)) := by
  obtain ⟨θ, h1, h2, -⟩ := ex_cut 0
  --> θ : F;  h1 : HasCompactSupport (tp fun x => θ);  h2 : ∀ (x : Cf), ‖x‖ ≤ 0 → tp (fun x => θ) x = 1
  have hs := tens_smooth (tp_mem fun _ => θ)
  --> hs : ContDiff ℝ (↑⊤) (tp fun x => θ)
  have hl := tendsto_one_div_add_atTop_nhds_zero_nat (𝕜 := ℝ)
  --> hl : Tendsto (fun n => 1 / (↑n + 1)) atTop (𝓝 0)
  let p (n : ℕ) (x : Cf) := tp (fun _ => θ) ((1 / (n + 1 : ℝ)) • x)
  have ps n : ContDiff ℝ (⊤ : ℕ∞) (p n) := hs.comp (contDiff_const_smul _)
  have := conv_of ha p 1 (fun n => (ps n).differentiable (by simp)) (differentiable_const _) (by
    --> ⊢ ∃ C, ∀ x ∈ tsupport a, (∀ (n : ℕ), |p n x| ≤ C) ∧ Tendsto (fun x_1 => p x_1 x) atTop (𝓝 (1 x))
    obtain ⟨C, hC⟩ := h1.exists_bound_of_continuous hs.continuous
    --> C : ℝ;  hC : ∀ (x : Cf), ‖tp (fun x => θ) x‖ ≤ C
    exact ⟨C, fun x _ => ⟨fun n => hC _, (hs.continuous.tendsto' _ _ (h2 _ (by simp))).comp (hl.smul_const x)⟩⟩) fun i k => by
    --> i : Fin 10;  k : Fin 3
    --> ⊢ ∃ C, ∀ x ∈ tsupport a, (∀ (n : ℕ), |dd i k (p n) x| ≤ C) ∧ Tendsto (fun n => dd i k (p n) x) atTop (𝓝 (dd i k 1 x))
    have hc := (tens_smooth (tens_dd (tp_mem fun _ => θ) i k)).continuous
    --> hc : Continuous (dd i k (tp fun x => θ))
    obtain ⟨C, hC⟩ := (h1.fderiv_apply ℝ _).exists_bound_of_continuous hc
    --> C : ℝ;  hC : ∀ (x : Cf), ‖(fderiv ℝ (tp fun x => θ) x) (Pi.single i (ek k))‖ ≤ C
    have e n x : dd i k (p n) x = 1 / (n + 1 : ℝ) * dd i k (tp fun _ => θ) ((1 / (n + 1 : ℝ)) • x) := by
      simp only [dd, p, fderiv_comp_smul]; /-> ⊢ ((1 / (↑n + 1)) • fderiv ℝ (tp fun x => θ) ((1 / (↑n + 1)) • x)) (Pi.single i (ek k)) = 1 / (↑n + 1) * (fderiv ℝ (tp fun x => θ) ((1 / (↑n + 1)) • x)) (Pi.single i (ek k)) -/ rfl
    --> e : ∀ (n : ℕ) (x : Cf), dd i k (p n) x = 1 / (↑n + 1) * dd i k (tp fun x => θ) ((1 / (↑n + 1)) • x)
    simp only [e]
    --> ⊢ ∃ C, ∀ x ∈ tsupport a, (∀ (n : ℕ), |1 / (↑n + 1) * dd i k (tp fun x => θ) ((1 / (↑n + 1)) • x)| ≤ C) ∧ Tendsto (fun n => 1 / (↑n + 1) * dd i k (tp fun x => θ) ((1 / (↑n + 1)) • x)) atTop (𝓝 (dd i k 1 x))
    refine ⟨C, fun x _ => ⟨fun n => ?_, ?_⟩⟩
    --> x : Cf;  x✝ : x ∈ tsupport a;  n : ℕ
    --> ⊢ |1 / (↑n + 1) * dd i k (tp fun x => θ) ((1 / (↑n + 1)) • x)| ≤ C
    · rw [abs_mul]; refine (mul_le_of_le_one_left (abs_nonneg _) ?_).trans (hC _)
      --> ⊢ |1 / (↑n + 1)| ≤ 1
      rw [abs_of_pos (by positivity), div_le_one (by positivity)]; /-> ⊢ 1 ≤ ↑n + 1 -/ simp
    --> x : Cf;  x✝ : x ∈ tsupport a
    --> ⊢ Tendsto (fun n => 1 / (↑n + 1) * dd i k (tp fun x => θ) ((1 / (↑n + 1)) • x)) atTop (𝓝 (dd i k 1 x))
    · simpa [dd] using hl.mul ((hc.tendsto _).comp (hl.smul_const x))
  --> this : Conv (fun n => a * p n) (a * 1)
  rw [mul_one] at this
  --> this : Conv (fun n => a * p n) a
  have e n : (√(nrm (a * p n))⁻¹) ^ 2 = (nrm (a * p n))⁻¹ := Real.sq_sqrt (by unfold nrm; /-> n : ℕ  ⊢ 0 ≤ (∫ (x : Cf), (a * p n) x ^ 2)⁻¹ -/ positivity)
  refine ⟨fun n => √(nrm (a * p n))⁻¹ • (a * p n), (this.1.eventually_ne hn.ne').mono fun n h => ⟨((tens_smooth ha).mul (ps n)).const_smul (√(nrm (a * p n))⁻¹), ?_, fun i j h k x => ?_, ?_⟩, ?_⟩
  --> n : ℕ;  h : nrm ((fun n => a * p n) n) ≠ 0
  --> ⊢ HasCompactSupport ((fun n => √(nrm (a * p n))⁻¹ • (a * p n)) n)
  · exact ((h1.comp_smul (by positivity : 1 / (n + 1 : ℝ) ≠ 0)).mul_left (f := a)).mul_left (f := fun _ => _)
  --> n : ℕ;  h✝ : nrm ((fun n => a * p n) n) ≠ 0;  i j : Fin 10;  h : i ≠ j;  k : ↑i < 5 ↔ ↑j < 5
  --> x : Fin 10 → Space
  --> ⊢ (fun n => √(nrm (a * p n))⁻¹ • (a * p n)) n (x ∘ ⇑(Equiv.swap i j)) = -(fun n => √(nrm (a * p n))⁻¹ • (a * p n)) n x
  · have : p n (x ∘ Equiv.swap i j) = p n x := Equiv.prod_comp (Equiv.swap i j) fun i => θ ((1 / (n + 1 : ℝ)) • x i)
    simp [hp i j h k, this]
  --> n : ℕ;  h : nrm ((fun n => a * p n) n) ≠ 0
  --> ⊢ ∫ (x : Fin 10 → Space), (fun n => √(nrm (a * p n))⁻¹ • (a * p n)) n x ^ 2 = 1
  · show nrm _ = 1; /-> ⊢ nrm ((fun n => √(nrm (a * p n))⁻¹ • (a * p n)) n) = 1 -/ rw [(scale _ _).1, e, inv_mul_cancel₀ h]
  --> ⊢ Tendsto (fun n => Mol.energy ((fun n => √(nrm (a * p n))⁻¹ • (a * p n)) n)) atTop (𝓝 ((nrm a)⁻¹ * Mol.energy a))
  · simp only [scale, e]; /-> ⊢ Tendsto (fun n => (nrm (a * p n))⁻¹ * Mol.energy (a * p n)) atTop (𝓝 ((nrm a)⁻¹ * Mol.energy a)) -/ exact (this.1.inv₀ hn.ne').mul this.2.1

instance : (volume : Measure Cf).IsAddHaarMeasure := Measure.pi.isAddHaarMeasure _
instance : (volume : Measure Cf).IsNegInvariant := Measure.pi.isNegInvariant _
def ex (l : Cf →L[ℝ] ℝ) : C(Cf, ℝ) := ⟨fun x => Real.exp (l x), by fun_prop⟩
def ExM : Submonoid C(Cf, ℝ) where
  carrier := Set.range ex
  one_mem' := ⟨0, by ext; simp [ex]⟩
  mul_mem' := by rintro _ _ ⟨a, rfl⟩ ⟨b, rfl⟩; exact ⟨a + b, by ext; simp [ex, Real.exp_add]⟩
open scoped Convolution in
lemma ex_near {q : Cf → ℝ} (hq : ContDiff ℝ (⊤ : ℕ∞) q) (hc : HasCompactSupport q) (θ : F) (hθ : HasCompactSupport θ) (r : ℝ) {ε : ℝ} (hε : 0 < ε) :
    ∃ p : Cf → ℝ, Differentiable ℝ p ∧ (tp fun _ => θ) * p ∈ Tens ∧ ∀ x, ‖x‖ ≤ r → |p x - q x| ≤ 2 * ε ∧ ∀ i k, |dd i k p x - dd i k q x| ≤ 2 * ε := by
  have qc (i k) : Continuous (dd i k q) := (hq.continuous_fderiv (by simp)).clm_apply continuous_const
  obtain ⟨δ, hδ, hu⟩ := Metric.uniformContinuous_iff.1 ((hc.uniformContinuous_of_continuous hq.continuous).prodMk
    (uniformContinuous_pi.2 fun a : Fin 10 × Fin 3 => (hc.fderiv_apply ℝ _).uniformContinuous_of_continuous (qc a.1 a.2) :
      UniformContinuous fun x (a : Fin 10 × Fin 3) => dd a.1 a.2 q x)) ε hε
  --> δ : ℝ;  hδ : δ > 0
  --> hu : ∀ ⦃a b : Cf⦄, dist a b < δ → dist (q a, fun a_2 => dd a_2.1 a_2.2 q a) (q b, fun a => dd a.1 a.2 q b) < ε
  let b : ContDiffBump (0 : Cf) := ⟨δ / 2, δ, by positivity, by linarith⟩
  let η := b.normed volume
  have η1 : ContDiff ℝ 1 η := b.contDiff_normed (n := 1)
  have η2 : HasCompactSupport η := b.hasCompactSupport_normed
  have ηc (i k) : Continuous (dd i k η) := (η1.continuous_fderiv (by simp)).clm_apply continuous_const
  have comm (f g : Cf → ℝ) : f ⋆ g = g ⋆ f := by ext x; rw [convolution_eq_swap]; /-> x : Cf  ⊢ ∫ (t : Cf), ((ContinuousLinearMap.lsmul ℝ ℝ) (f (x - t))) (g t) = (g ⋆[ContinuousLinearMap.lsmul ℝ ℝ, volume] f) x -/ simp [convolution_def, mul_comm]
  have dv {f g : Cf → ℝ} (hf : Continuous f) (g1 : ContDiff ℝ 1 g) (g2 : HasCompactSupport g) (i k) : dd i k (f ⋆ g) = f ⋆ dd i k g := by
    ext x; rw [dd, (g2.hasFDerivAt_convolution_right _ hf.locallyIntegrable g1 x).fderiv,
      convolution_precompR_apply _ hf.locallyIntegrable (g2.fderiv ℝ) (g1.continuous_fderiv (by simp))]; /-> x : Cf  ⊢ (f ⋆[ContinuousLinearMap.lsmul ℝ ℝ, volume] fun a => (fderiv ℝ g a) (Pi.single i (ek k))) x = (f ⋆[ContinuousLinearMap.lsmul ℝ ℝ, volume] dd i k g) x -/ rfl
  have est {g : Cf → ℝ} (g1 : Continuous g) (g2 : HasCompactSupport g) (g3 : ∀ y ∉ tsupport η, g y = 0) : ∀ᶠ e in 𝓝[>] (0:ℝ), ∀ P : C(Cf, ℝ),
      (∀ x ∈ Metric.closedBall 0 (r + δ), ‖P x - q x‖ < e) → ∀ x, ‖x‖ ≤ r → |(g ⋆ P) x - (g ⋆ q) x| ≤ ε := by
    have : Tendsto (fun e => (∫ y, ‖g y‖) * e) (𝓝[>] 0) (𝓝 0) := (Continuous.tendsto' (by fun_prop) _ _ (by simp)).mono_left nhdsWithin_le_nhds
    refine (this.eventually_le_const hε).mono fun e he P hP x hx => le_trans ?_ he
    --> e : ℝ;  he : (∫ (y : Cf), ‖g y‖) * e ≤ ε;  P : C(Cf, ℝ)
    --> hP : ∀ x ∈ Metric.closedBall 0 (r + δ), ‖P x - q x‖ < e;  x : Cf;  hx : ‖x‖ ≤ r
    --> ⊢ … ≤ (∫ (y : Cf), ‖g y‖) * e
    rw [convolution_def, convolution_def, ← integral_sub (g2.convolutionExists_left _ g1 P.continuous.locallyIntegrable x)
      (g2.convolutionExists_left _ g1 hq.continuous.locallyIntegrable x), ← integral_mul_const, ← Real.norm_eq_abs]
    --> ⊢ ‖∫ (a : Cf), ((ContinuousLinearMap.lsmul ℝ ℝ) (g a)) (P (x - a)) - ((ContinuousLinearMap.lsmul ℝ ℝ) (g a)) (q (x - a)) ∂volume‖ ≤ ∫ (a : Cf), ‖g a‖ * e
    refine norm_integral_le_of_norm_le ((g1.integrable_of_hasCompactSupport g2).norm.mul_const e) (.of_forall fun y => ?_)
    --> y : Cf
    --> ⊢ ‖((ContinuousLinearMap.lsmul ℝ ℝ) (g y)) (P (x - y)) - ((ContinuousLinearMap.lsmul ℝ ℝ) (g y)) (q (x - y))‖ ≤ ‖g y‖ * e
    by_cases hy : y ∈ tsupport η
    --> hy : y ∈ tsupport η
    · rw [b.tsupport_normed_eq, mem_closedBall_zero_iff] at hy
      --> hy : ‖y‖ ≤ b.rOut
      simp only [ContinuousLinearMap.lsmul_apply, ← smul_sub, norm_smul]; gcongr
      --> ⊢ ‖P (x - y) - q (x - y)‖ ≤ e
      exact (hP _ (mem_closedBall_zero_iff.2 (norm_sub_le_of_le hx hy))).le
    --> hy : y ∉ tsupport η
    · simp [g3 y hy]
  obtain ⟨e, ⟨e0, e1⟩, he⟩ := (((est η1.continuous η2 fun y => image_eq_zero_of_notMem_tsupport).and (eventually_all.2 fun i => eventually_all.2 fun k =>
    est (ηc i k) (η2.fderiv_apply ℝ _) fun y h => by simp [dd, fderiv_of_notMem_tsupport ℝ h])).and self_mem_nhdsWithin).exists
  --> e : ℝ;  he : 0 < e
  --> e0 : ∀ (P : C(Cf, ℝ)), (∀ x ∈ Metric.closedBall 0 (r + δ), ‖P x - q x‖ < e) → ∀ (x : Cf), ‖x‖ ≤ r → |(η ⋆[ContinuousLinearMap.lsmul ℝ ℝ, volume] ⇑P) x - (η ⋆[ContinuousLinearMap.lsmul ℝ ℝ, volume] q) x| ≤ ε
  --> e1 : ∀ (i : Fin 10) (i_1 : Fin 3) (P : C(Cf, ℝ)), (∀ x ∈ Metric.closedBall 0 (r + δ), ‖P x - q x‖ < e) → ∀ (x : Cf), ‖x‖ ≤ r → |(dd i i_1 η ⋆[ContinuousLinearMap.lsmul ℝ ℝ, volume] ⇑P) x - (dd i i_1 η ⋆[ContinuousLinearMap.lsmul ℝ ℝ, volume] q) x| ≤ ε
  obtain ⟨P, P1, P2⟩ := ContinuousMap.exists_mem_subalgebra_near_continuous_of_isCompact_of_separatesPoints (A := Algebra.adjoin ℝ (ExM : Set C(Cf, ℝ)))
    (fun x y h => by
      --> x y : Cf;  h : x ≠ y  ⊢ ∃ f ∈ (fun f => ⇑f) '' ↑(Algebra.adjoin ℝ ↑ExM), f x ≠ f y
      obtain ⟨l, hl⟩ := SeparatingDual.exists_separating_of_ne (R := ℝ) h
      --> l : StrongDual ℝ Cf;  hl : l x ≠ l y
      exact ⟨_, ⟨ex l, Algebra.subset_adjoin ⟨l, rfl⟩, rfl⟩, by simpa [ex]⟩) ⟨q, hq.continuous⟩ (isCompact_closedBall 0 (r + δ)) he
  --> P : C(Cf, ℝ);  P1 : P ∈ Algebra.adjoin ℝ ↑ExM
  --> P2 : ∀ x ∈ Metric.closedBall 0 (r + δ), ‖P x - { toFun := q, continuous_toFun := ⋯ } x‖ < e
  refine ⟨η ⋆ P, fun x => comm _ _ ▸ (η2.hasFDerivAt_convolution_right _ P.continuous.locallyIntegrable η1 x).differentiableAt, ?_, fun x hx => ⟨?_, fun i k => ?_⟩⟩
  --> ⊢ (tp fun x => θ) * (η ⋆[ContinuousLinearMap.lsmul ℝ ℝ, volume] ⇑P) ∈ Tens
  · clear P2
    rw [← Subalgebra.mem_toSubmodule, Algebra.adjoin_eq_span, Submonoid.closure_eq] at P1
    --> P1 : P ∈ Submodule.span ℝ ↑ExM
    induction P1 using Submodule.span_induction with
    | mem _ h =>
      --> h : x✝ ∈ ↑ExM  ⊢ (tp fun x => θ) * (η ⋆[ContinuousLinearMap.lsmul ℝ ℝ, volume] ⇑x✝) ∈ Tens
      obtain ⟨l, rfl⟩ := h
      --> l : Cf →L[ℝ] ℝ  ⊢ (tp fun x => θ) * (η ⋆[ContinuousLinearMap.lsmul ℝ ℝ, volume] ⇑(ex l)) ∈ Tens
      let L i : Space →L[ℝ] ℝ := l.comp (ContinuousLinearMap.single ℝ (fun _ => Space) i)
      convert Tens.smul_mem (∫ y, η y / Real.exp (l y)) (tp_mem fun i => (hθ.mul_right (f' := fun y => Real.exp (L i y))).toSchwartzMap ((θ.smooth _).mul (L i).contDiff.exp))
      --> ⊢ … = (∫ (y : Cf), η y / Real.exp (l y)) • tp fun i => ⋯.toSchwartzMap ⋯
      ext x
      --> x : Cf
      --> ⊢ ((tp fun x => θ) * …) x = ((∫ (y : Cf), η y / Real.exp (l y)) • tp fun i => ⋯.toSchwartzMap ⋯) x
      show _ * (∫ y, η y * Real.exp (l (x - y))) = _ * ∏ i, θ (x i) * Real.exp (l (Pi.single i (x i)))
      --> ⊢ tp (fun x => θ) x * ∫ (y : Cf), η y * Real.exp (l (x - y)) = (∫ (y : Cf), η y / Real.exp (l y)) * ∏ i, θ (x i) * Real.exp (l (Pi.single i (x i)))
      rw [prod_mul_distrib, ← Real.exp_sum, ← map_sum, univ_sum_single, ← integral_mul_const, ← integral_const_mul]
      --> ⊢ ∫ (a : Cf), tp (fun x => θ) x * (η a * Real.exp (l (x - a))) = ∫ (a : Cf), η a / Real.exp (l a) * ((∏ x_1, θ (x x_1)) * Real.exp (l x))
      congr 1; ext y; rw [map_sub, Real.exp_sub, tp]; /-> y : Cf  ⊢ (∏ i, θ (x i)) * (η y * (Real.exp (l x) / Real.exp (l y))) = η y / Real.exp (l y) * … -/ ring
    --> ⊢ (tp fun x => θ) * (η ⋆[ContinuousLinearMap.lsmul ℝ ℝ, volume] ⇑0) ∈ Tens
    | zero => simp
    | add a b _ _ h k =>
      --> a b : C(Cf, ℝ);  hx✝ : a ∈ Submodule.span ℝ ↑ExM;  hy✝ : b ∈ Submodule.span ℝ ↑ExM
      --> h : (tp fun x => θ) * (η ⋆[ContinuousLinearMap.lsmul ℝ ℝ, volume] ⇑a) ∈ Tens
      --> k : (tp fun x => θ) * (η ⋆[ContinuousLinearMap.lsmul ℝ ℝ, volume] ⇑b) ∈ Tens
      --> ⊢ (tp fun x => θ) * (η ⋆[ContinuousLinearMap.lsmul ℝ ℝ, volume] ⇑(a + b)) ∈ Tens
      rw [ContinuousMap.coe_add, (η2.convolutionExists_left _ η1.continuous a.continuous.locallyIntegrable).distrib_add (η2.convolutionExists_left _ η1.continuous b.continuous.locallyIntegrable), mul_add]
      --> ⊢ (tp fun x => θ) * (η ⋆[ContinuousLinearMap.lsmul ℝ ℝ, volume] ⇑a) + (tp fun x => θ) * (η ⋆[ContinuousLinearMap.lsmul ℝ ℝ, volume] ⇑b) ∈ Tens
      exact add_mem h k
    --> c : ℝ;  a : C(Cf, ℝ);  hx✝ : a ∈ Submodule.span ℝ ↑ExM
    --> h : (tp fun x => θ) * (η ⋆[ContinuousLinearMap.lsmul ℝ ℝ, volume] ⇑a) ∈ Tens
    --> ⊢ (tp fun x => θ) * (η ⋆[ContinuousLinearMap.lsmul ℝ ℝ, volume] ⇑(c • a)) ∈ Tens
    | smul c a _ h => rw [ContinuousMap.coe_smul, convolution_smul, mul_smul_comm]; /-> ⊢ c • ((tp fun x => θ) * (η ⋆[ContinuousLinearMap.lsmul ℝ ℝ, volume] ⇑a)) ∈ Tens -/ exact Tens.smul_mem _ h
  --> x : Cf;  hx : ‖x‖ ≤ r  ⊢ |(η ⋆[ContinuousLinearMap.lsmul ℝ ℝ, volume] ⇑P) x - q x| ≤ 2 * ε
  · rw [two_mul]; exact (abs_sub_le _ _ _).trans (add_le_add (e0 P P2 x hx) (b.dist_normed_convolution_le hq.continuous.aestronglyMeasurable
      fun y hy => (le_max_left _ _).trans (hu hy).le))
  --> x : Cf;  hx : ‖x‖ ≤ r;  i : Fin 10;  k : Fin 3
  --> ⊢ |dd i k (η ⋆[ContinuousLinearMap.lsmul ℝ ℝ, volume] ⇑P) x - dd i k q x| ≤ 2 * ε
  · rw [two_mul, comm, dv P.continuous η1 η2, comm]; refine (abs_sub_le _ _ _).trans (add_le_add (e1 i k P P2 x hx) ?_)
    --> ⊢ |(dd i k η ⋆[ContinuousLinearMap.lsmul ℝ ℝ, volume] q) x - dd i k q x| ≤ ε
    rw [comm, ← dv hq.continuous η1 η2, comm, dv η1.continuous (hq.of_le (by simp)) hc]
    --> ⊢ |(η ⋆[ContinuousLinearMap.lsmul ℝ ℝ, volume] dd i k q) x - dd i k q x| ≤ ε
    exact b.dist_normed_convolution_le (qc i k).aestronglyMeasurable fun y hy => (dist_pi_le_iff hε.le).1 ((le_max_right _ _).trans (hu hy).le) (i, k)
lemma ex_seq {q : Cf → ℝ} (hq : ContDiff ℝ (⊤ : ℕ∞) q) (hc : HasCompactSupport q) (P : (Cf → ℝ) → Prop)
    (h : ∀ θ : F, HasCompactSupport θ → ∀ r, ∀ ε > 0, ∃ p : Cf → ℝ, Differentiable ℝ p ∧ P ((tp fun _ => θ) * p) ∧
      ∀ x, ‖x‖ ≤ r → |p x - q x| ≤ 2 * ε ∧ ∀ i k, |dd i k p x - dd i k q x| ≤ 2 * ε) : ∃ s, (∀ n, P (s n)) ∧ Conv s q := by
  obtain ⟨r, hr⟩ := hc.isCompact.isBounded.exists_norm_le
  --> r : ℝ;  hr : ∀ x ∈ tsupport q, ‖x‖ ≤ r
  obtain ⟨θ, h1, h2, h0⟩ := ex_cut r
  --> θ : F;  h1 : HasCompactSupport (tp fun x => θ);  h2 : ∀ (x : Cf), ‖x‖ ≤ r → tp (fun x => θ) x = 1
  --> h0 : HasCompactSupport ⇑θ
  obtain ⟨R, hR⟩ := h1.isCompact.isBounded.exists_norm_le
  --> R : ℝ;  hR : ∀ x ∈ tsupport (tp fun x => θ), ‖x‖ ≤ R
  choose p p1 p2 p3 using fun n : ℕ => h θ h0 R (1 / (n + 1)) (by positivity)
  --> p : ℕ → Cf → ℝ;  p1 : ∀ (n : ℕ), Differentiable ℝ (p n);  p2 : ∀ (n : ℕ), P ((tp fun x => θ) * p n)
  --> p3 : ∀ (n : ℕ) (x : Cf), ‖x‖ ≤ R → |p n x - q x| ≤ 2 * (1 / (↑n + 1)) ∧ ∀ (i : Fin 10) (k : Fin 3), |dd i k (p n) x - dd i k q x| ≤ 2 * (1 / (↑n + 1))
  have e : (tp fun _ => θ) * q = q := by
    ext x; by_cases hx : x ∈ tsupport q
    --> x : Cf;  hx : x ∈ tsupport q  ⊢ ((tp fun x => θ) * q) x = q x
    · simp [h2 x (hr x hx)]
    --> x : Cf;  hx : x ∉ tsupport q  ⊢ ((tp fun x => θ) * q) x = q x
    · simp [image_eq_zero_of_notMem_tsupport hx]
  --> e : (tp fun x => θ) * q = q
  have k {p : ℕ → Cf → ℝ} {q : Cf → ℝ} (hq : Continuous q) (hc : HasCompactSupport q) (h : ∀ n x, ‖x‖ ≤ R → |p n x - q x| ≤ 2 * (1 / (n + 1))) :
      ∃ C, ∀ x ∈ tsupport (tp fun _ => θ), (∀ n, |p n x| ≤ C) ∧ Tendsto (p · x) atTop (𝓝 (q x)) := by
    obtain ⟨C, hC⟩ := hc.exists_bound_of_continuous hq
    --> C : ℝ;  hC : ∀ (x : Cf), ‖q x‖ ≤ C
    refine ⟨C + 2, fun x hx => ⟨fun n => ?_, tendsto_iff_norm_sub_tendsto_zero.2 (squeeze_zero (fun _ => norm_nonneg _) (h · x (hR x hx)) ?_)⟩⟩
    --> x : Cf;  hx : x ∈ tsupport (tp fun x => θ);  n : ℕ  ⊢ |p n x| ≤ C + 2
    · have : 1 / (n + 1 : ℝ) ≤ 1 := by rw [div_le_one (by positivity)]; simp
      have : |q x| ≤ C := hC x
      linarith [h n x (hR x hx), abs_sub_abs_le_abs_sub (p n x) (q x)]
    --> x : Cf;  hx : x ∈ tsupport (tp fun x => θ)  ⊢ Tendsto (fun x => 2 * (1 / (↑x + 1))) atTop (𝓝 0)
    · simpa using (tendsto_one_div_add_atTop_nhds_zero_nat (𝕜 := ℝ)).const_mul 2
  --> k : ∀ {p : ℕ → Cf → ℝ} {q : Cf → ℝ}, Continuous q → HasCompactSupport q → (∀ (n : ℕ) (x : Cf), ‖x‖ ≤ R → |p n x - q x| ≤ 2 * (1 / (↑n + 1))) → ∃ C, ∀ x ∈ tsupport (tp fun x => θ), (∀ (n : ℕ), |p n x| ≤ C) ∧ Tendsto (fun x_1 => p x_1 x) atTop (𝓝 (q x))
  exact ⟨_, p2, e ▸ conv_of (tp_mem _) p q p1 (hq.differentiable (by simp)) (k hq.continuous hc fun n x h => (p3 n x h).1) fun i j =>
    k (p := fun n => dd i j (p n)) ((hq.continuous_fderiv (by simp)).clm_apply continuous_const) (hc.fderiv_apply ℝ _) fun n x h => (p3 n x h).2 i j⟩
end QC
end

/-! ### Reduction to finitely many orbitals -/
noncomputable section
namespace QC
open Matrix Finset
open scoped RealInnerProductSpace
variable {n N : ℕ}

def Sl (σ : Fin N → Bool) : MultilinearMap ℝ (fun _ : Fin N => Vec n) (FS n) :=
  (LinearMap.applyₗ vac).compMultilinearMap ((MultilinearMap.mkPiAlgebraFin ℝ N (Module.End ℝ (FS n))).compLinearMap fun i => cr (σ i))
lemma Sl_zero (σ : Fin 0 → Bool) (u) : Sl σ u = (vac : FS n) := by simp [Sl]
lemma Sl_succ (σ : Fin (N + 1) → Bool) (u : _ → Vec n) : Sl σ u = cr (σ 0) (u 0) (Sl (fun i => σ i.succ) fun i => u i.succ) := by simp [Sl]
attribute [irreducible] Sl
lemma an_Sl (σ : Fin (N + 1) → Bool) (u : _ → Vec n) (τ v) : an τ v (Sl σ u) =
    ∑ j, ((-1) ^ j.1 * if τ = σ j then v ⬝ᵥ u j else 0 : ℝ) • Sl (fun i => σ (j.succAbove i)) fun i => u (j.succAbove i) := by
  induction N with
  --> σ : Fin (0 + 1) → Bool;  u : Fin (0 + 1) → Vec n
  | zero => simp [Sl_succ, Sl_zero, an_cr]
  | succ N ih =>
    --> ih : ∀ (σ : Fin (N + 1) → Bool) (u : Fin (N + 1) → Vec n), ((an τ) v) ((Sl σ) u) = ∑ j, ((-1) ^ ↑j * if τ = σ j then v ⬝ᵥ u j else 0) • (Sl fun i => σ (j.succAbove i)) fun i => u (j.succAbove i)
    --> σ : Fin (N + 1 + 1) → Bool;  u : Fin (N + 1 + 1) → Vec n
    rw [Sl_succ, an_cr, ih, Fin.sum_univ_succ (n := N + 1), sub_eq_add_neg, map_sum, ← sum_neg_distrib]
    congr 1; /-> ⊢ ((if τ = σ 0 then v ⬝ᵥ u 0 else 0) • (Sl fun i => σ i.succ) fun i => u i.succ) = ((-1) ^ ↑0 * if τ = σ 0 then v ⬝ᵥ u 0 else 0) • (Sl fun i => σ (Fin.succAbove 0 i)) fun i => u (Fin.succAbove 0 i) -/ simp
    --> ⊢ ∑ x, -((cr (σ 0)) (u 0)) (((-1) ^ ↑x * if τ = σ x.succ then v ⬝ᵥ u x.succ else 0) • (Sl fun i => σ (x.succAbove i).succ) fun i => u (x.succAbove i).succ) = ∑ i, ((-1) ^ ↑i.succ * if τ = σ i.succ then v ⬝ᵥ u i.succ else 0) • (Sl fun i_1 => σ (i.succ.succAbove i_1)) fun i_1 => u (i.succ.succAbove i_1)
    refine sum_congr rfl fun j _ => ?_
    --> j : Fin (N + 1);  x✝ : j ∈ univ
    --> ⊢ -((cr (σ 0)) (u 0)) (((-1) ^ ↑j * if τ = σ j.succ then v ⬝ᵥ u j.succ else 0) • (Sl fun i => σ (j.succAbove i).succ) fun i => u (j.succAbove i).succ) = ((-1) ^ ↑j.succ * if τ = σ j.succ then v ⬝ᵥ u j.succ else 0) • (Sl fun i => σ (j.succ.succAbove i)) fun i => u (j.succ.succAbove i)
    simp only [Sl_succ, Fin.succ_succAbove_zero, Fin.succ_succAbove_succ, map_smul, Fin.val_succ]; /-> ⊢ -(… • ((cr (σ 0)) (u 0)) (… fun i => u (j.succAbove i).succ)) = ((-1) ^ (↑j + 1) * …) • ((cr (σ 0)) (u 0)) ((Sl fun i => σ (j.succAbove i).succ) fun i => u (j.succAbove i).succ) -/ module
lemma Sl_inner (σ τ : Fin N → Bool) (u v : _ → Vec n) : ⟪Sl σ u, Sl τ v⟫ = det (of fun i j => if σ i = τ j then u i ⬝ᵥ v j else 0) := by
  induction N with
  --> σ τ : Fin 0 → Bool;  u v : Fin 0 → Vec n
  | zero => simp only [Sl_zero, vac_vac, det_fin_zero]
  --> ih : ∀ (σ τ : Fin N → Bool) (u v : Fin N → Vec n), ⟪(Sl σ) u, (Sl τ) v⟫ = (of fun i j => if σ i = τ j then u i ⬝ᵥ v j else 0).det
  --> σ τ : Fin (N + 1) → Bool;  u v : Fin (N + 1) → Vec n
  | succ N ih => rw [Sl_succ σ, adjL, an_Sl, det_succ_row_zero]; ilin [ih]; /-> ⊢ ∑ x, ((-1) ^ ↑x * if σ 0 = τ x then u 0 ⬝ᵥ v x else 0) * (of fun i j => if σ i.succ = τ (x.succAbove j) then u i.succ ⬝ᵥ v (x.succAbove j) else 0).det = ∑ j, (-1) ^ ↑j * of (fun i j => if σ i = τ j then u i ⬝ᵥ v j else 0) 0 j * (….submatrix Fin.succ j.succAbove).det -/ rfl
lemma dG_Sl (σ : Fin N → Bool) (u : _ → Vec n) (A) : dG A (Sl σ u) = ∑ i, Sl σ fun k => (if k = i then A else 1) *ᵥ u k := by
  induction N with
  --> σ : Fin 0 → Bool;  u : Fin 0 → Vec n
  | zero => simp [Sl_zero]
  --> ih : ∀ (σ : Fin N → Bool) (u : Fin N → Vec n), (dG A) ((Sl σ) u) = ∑ i, (Sl σ) fun k => (if k = i then A else 1) *ᵥ u k
  --> σ : Fin (N + 1) → Bool;  u : Fin (N + 1) → Vec n
  | succ N ih => simp [Sl_succ, dG_cr, ih, Fin.sum_univ_succ, (Fin.succ_ne_zero _).symm]
lemma Sl_sec (σ : Fin N → Bool) (u : _ → Vec n) : Sl σ u ∈ Sec (.ofFn σ) := by
  induction N with
  --> σ : Fin 0 → Bool;  u : Fin 0 → Vec n
  | zero => rw [Sl_zero]; /-> ⊢ vac ∈ Sec (List.ofFn σ) -/ exact Submodule.mem_span_singleton_self _
  --> ih : ∀ (σ : Fin N → Bool) (u : Fin N → Vec n), (Sl σ) u ∈ Sec (List.ofFn σ);  σ : Fin (N + 1) → Bool
  --> u : Fin (N + 1) → Vec n
  | succ N ih => rw [Sl_succ, List.ofFn_succ]; /-> ⊢ ((cr (σ 0)) (u 0)) ((Sl fun i => σ i.succ) fun i => u i.succ) ∈ Sec (σ 0 :: List.ofFn fun i => σ i.succ) -/ exact cr_sec (ih _ _) _ _
lemma sec_perp (σ : Fin N → Bool) (y : FS n) (h : ∀ u, ⟪Sl σ u, y⟫ = 0) : ∀ x ∈ Sec (.ofFn σ), ⟪x, y⟫ = 0 := by
  induction N generalizing y with
  --> σ : Fin 0 → Bool;  h : ∀ (u : Fin 0 → Vec n), ⟪(Sl σ) u, y⟫ = 0
  | zero => intro x hx; obtain ⟨c, rfl⟩ := Submodule.mem_span_singleton.1 hx; /-> c : ℝ;  hx : c • vac ∈ Sec (List.ofFn σ)  ⊢ ⟪c • vac, y⟫ = 0 -/ rw [real_inner_smul_left, ← Sl_zero σ 0, h, mul_zero]
  | succ N ih =>
    --> ih : ∀ (σ : Fin N → Bool) (y : FS n), (∀ (u : Fin N → Vec n), ⟪(Sl σ) u, y⟫ = 0) → ∀ x ∈ Sec (List.ofFn σ), ⟪x, y⟫ = 0
    --> σ : Fin (N + 1) → Bool;  h : ∀ (u : Fin (N + 1) → Vec n), ⟪(Sl σ) u, y⟫ = 0
    rw [List.ofFn_succ]
    --> ⊢ ∀ x ∈ Sec (σ 0 :: List.ofFn fun i => σ i.succ), ⟪x, y⟫ = 0
    refine LinearMap.eqOn_span' (f := (innerₗ _).flip y) (g := 0) ?_
    --> ⊢ Set.EqOn ⇑((innerₗ (FS n)).flip y) ⇑0 {x | ∃ u, ∃ y ∈ Sec (List.ofFn fun i => σ i.succ), x = ((cr (σ 0)) u) y}
    rintro _ ⟨u, z, hz, rfl⟩
    --> u : Vec n;  z : FS n;  hz : z ∈ Sec (List.ofFn fun i => σ i.succ)
    --> ⊢ ((innerₗ (FS n)).flip y) (((cr (σ 0)) u) z) = 0 (((cr (σ 0)) u) z)
    refine (adjL _ _ _ _).trans (ih _ _ (fun v => ?_) z hz)
    --> v : Fin N → Vec n  ⊢ ⟪(Sl fun i => σ i.succ) v, ((an (σ 0)) u) y⟫ = 0
    simpa [Sl_succ, adjL] using h (Fin.cons u v)
variable (σ : Fin N → Bool)
def Tc (x : FS n) (l : Fin N → Fin n) := ⟪x, Sl σ fun i => bv (l i)⟫
def Ps (c : (Fin N → Fin n) → ℝ) : FS n := ∑ l, c l • Sl σ fun i => bv (l i)
lemma Tc_exp (x : FS n) (u) : ⟪x, Sl σ u⟫ = ∑ l, Tc σ x l * ∏ i, u i (l i) := by
  conv_lhs => rw [← funext fun i => vec_exp (u i)]
  --> ⊢ ⟪x, (Sl σ) fun i => ∑ p, u i p • bv p⟫ = ∑ l, Tc σ x l * ∏ i, u i (l i)
  rw [MultilinearMap.map_sum]; /-> ⊢ ⟪x, ∑ r, (Sl σ) fun i => u i (r i) • bv (r i)⟫ = ∑ l, Tc σ x l * ∏ i, u i (l i) -/ ilin [MultilinearMap.map_smul_univ, Tc, mul_comm]
def sg (g : Equiv.Perm (Fin N)) : ℝ := if ∀ i, σ (g i) = σ i then (g.sign : ℤ) else 0
def As {α : Type} (c : (Fin N → α) → ℝ) (l : Fin N → α) := ∑ g, sg σ g * c (l ∘ g)
def kap := ∑ g, sg σ g ^ 2
lemma kap_pos : 0 < kap σ := sum_pos' (fun _ _ => sq_nonneg _) ⟨1, by simp [sg]⟩
def Anti {α : Type} (c : (Fin N → α) → ℝ) := ∀ i j, i ≠ j → σ i = σ j → ∀ l, c (l ∘ Equiv.swap i j) = -c l
lemma As_anti {α} {c : (Fin N → α) → ℝ} (h : Anti σ c) (l) : As σ c l = kap σ * c l := by
  have k m : ∀ g : Equiv.Perm (Fin N), #g.support < m → (∀ i, σ (g i) = σ i) → ∀ l, c (l ∘ g) = (g.sign : ℤ) * c l := by
    induction m with
    --> ⊢ ∀ (g : Equiv.Perm (Fin N)), #g.support < 0 → …
    | zero => simp
    | succ m ih =>
      --> ih : ∀ (g : Equiv.Perm (Fin N)), #g.support < m → (∀ (i : Fin N), σ (g i) = σ i) → ∀ (l : Fin N → α), c (l ∘ ⇑g) = ↑↑(Equiv.Perm.sign g) * c l
      --> ⊢ ∀ (g : Equiv.Perm (Fin N)), #g.support < m + 1 → …
      intro g hg hs l
      --> g : Equiv.Perm (Fin N);  hg : #g.support < m + 1;  hs : ∀ (i : Fin N), σ (g i) = σ i
      by_cases e : g = 1; /-> e : g = 1 -/ simp [e]
      --> e : ¬g = 1
      obtain ⟨i, hi⟩ : ∃ i, g i ≠ i := DFunLike.ne_iff.1 e
      have := ih (.swap i (g i) * g) (by have := g.card_support_swap_mul hi; omega) (fun k => (Equiv.apply_swap_eq_self (hs i).symm _).trans (hs k)) (l ∘ Equiv.swap i (g i))
      --> this : c ((l ∘ ⇑(Equiv.swap i (g i))) ∘ ⇑(Equiv.swap i (g i) * g)) = ↑↑(Equiv.Perm.sign (Equiv.swap i (g i) * g)) * c (l ∘ ⇑(Equiv.swap i (g i)))
      rw [h _ _ hi.symm (hs i).symm] at this
      --> this : c ((l ∘ ⇑(Equiv.swap i (g i))) ∘ ⇑(Equiv.swap i (g i) * g)) = ↑↑(Equiv.Perm.sign (Equiv.swap i (g i) * g)) * -c l
      simpa [Function.comp_def, hi.symm] using this
  rw [As, kap, sum_mul]; refine sum_congr rfl fun g _ => ?_
  --> g : Equiv.Perm (Fin N);  x✝ : g ∈ univ  ⊢ sg σ g * c (l ∘ ⇑g) = sg σ g ^ 2 * c l
  unfold sg; split_ifs with e
  --> e : ∀ (i : Fin N), σ (g i) = σ i
  --> ⊢ ↑↑(Equiv.Perm.sign g) * c (l ∘ ⇑g) = ↑↑(Equiv.Perm.sign g) ^ 2 * c l
  · rw [k _ g (Nat.lt_succ_self _) e]; /-> ⊢ ↑↑(Equiv.Perm.sign g) * (↑↑(Equiv.Perm.sign g) * c l) = ↑↑(Equiv.Perm.sign g) ^ 2 * c l -/ ring
  --> e : ¬∀ (i : Fin N), σ (g i) = σ i  ⊢ 0 * c (l ∘ ⇑g) = 0 ^ 2 * c l
  · simp
lemma Tc_Ps (c : (Fin N → Fin n) → ℝ) (l) : Tc σ (Ps σ c) l = As σ c l := by
  rw [Tc, real_inner_comm]; ilin [Ps, Sl_inner, det_apply', mul_sum, As]
  --> ⊢ ∑ x, ∑ i, c x * (↑↑(Equiv.Perm.sign i) * ∏ i_1, of (fun i j => if σ i = σ j then bv (l i) ⬝ᵥ bv (x j) else 0) (i i_1) i_1) = ∑ g, sg σ g * c (l ∘ ⇑g)
  rw [sum_comm]; refine sum_congr rfl fun g _ => ?_
  --> g : Equiv.Perm (Fin N);  x✝ : g ∈ univ
  --> ⊢ ∑ x, c x * (↑↑(Equiv.Perm.sign g) * ∏ i, of … (g i) i) = sg σ g * c (l ∘ ⇑g)
  simp only [of_apply, bv, single_dotProduct, one_mul, Pi.single_apply, Fintype.prod_ite_zero, prod_const_one, sg]
  --> ⊢ ∑ x, c x * (↑↑(Equiv.Perm.sign g) * if ∀ (i : Fin N), σ (g i) = σ i then if ∀ (i : Fin N), l (g i) = x i then 1 else 0 else 0) = (if ∀ (i : Fin N), σ (g i) = σ i then ↑↑(Equiv.Perm.sign g) else 0) * c (l ∘ ⇑g)
  by_cases h : ∀ i, σ (g i) = σ i
  --> h : ∀ (i : Fin N), σ (g i) = σ i
  · simp only [if_pos h, ← funext_iff]; /-> ⊢ ∑ x, c x * (↑↑(Equiv.Perm.sign g) * if (fun x => σ (g x)) = σ then if (fun x => l (g x)) = x then 1 else 0 else 0) = (if (fun x => σ (g x)) = σ then ↑↑(Equiv.Perm.sign g) else 0) * c (l ∘ ⇑g) -/ simp [Function.comp_def, mul_comm]
  --> h : ¬∀ (i : Fin N), σ (g i) = σ i
  · simp [h]
lemma Tc_anti {x : FS n} (h : x ∈ Sec (.ofFn σ)) : Anti σ (Tc σ x) := fun i j hn hs l => by
  --> ⊢ Tc σ x (l ∘ ⇑(Equiv.swap i j)) = -Tc σ x l
  rw [eq_neg_iff_add_eq_zero, Tc, Tc, ← inner_add_right]
  --> ⊢ ⟪x, ((Sl σ) fun i_1 => bv ((l ∘ ⇑(Equiv.swap i j)) i_1)) + (Sl σ) fun i => bv (l i)⟫ = 0
  refine sec_perp σ _ (fun u => ?_) x h
  --> u : Fin N → Vec n
  --> ⊢ ⟪(Sl σ) u, ((Sl σ) fun i_1 => bv ((l ∘ ⇑(Equiv.swap i j)) i_1)) + (Sl σ) fun i => bv (l i)⟫ = 0
  have := det_permute' (.swap i j) (of fun i j => if σ i = σ j then u i ⬝ᵥ bv (l j) else 0)
  --> this : ((of fun i j => if σ i = σ j then u i ⬝ᵥ bv (l j) else 0).submatrix id ⇑(Equiv.swap i j)).det = ↑↑(Equiv.Perm.sign (Equiv.swap i j)) * (of fun i j => if σ i = σ j then u i ⬝ᵥ bv (l j) else 0).det
  simp [submatrix, Equiv.apply_swap_eq_self hs, hn] at this
  --> this : (of fun i_1 j_1 => if σ i_1 = σ j_1 then u i_1 ⬝ᵥ bv (l ((Equiv.swap i j) j_1)) else 0).det = -…
  simp [inner_add_right, Sl_inner, this]
lemma Ps_sec (c : (Fin N → Fin n) → ℝ) : Ps σ c ∈ Sec (.ofFn σ) := sum_mem fun _ _ => Submodule.smul_mem _ _ (Sl_sec _ _)
lemma Ps_Tc {x : FS n} (h : x ∈ Sec (.ofFn σ)) : Ps σ (Tc σ x) = kap σ • x := by
  rw [← sub_eq_zero, ← inner_self_eq_zero (𝕜 := ℝ)]
  --> ⊢ ⟪Ps σ (Tc σ x) - kap σ • x, Ps σ (Tc σ x) - kap σ • x⟫ = 0
  refine sec_perp σ _ (fun u => ?_) _ (sub_mem (Ps_sec _ _) (Submodule.smul_mem _ _ h))
  --> u : Fin N → Vec n  ⊢ ⟪(Sl σ) u, Ps σ (Tc σ x) - kap σ • x⟫ = 0
  rw [real_inner_comm, Tc_exp]; refine sum_eq_zero fun l _ => ?_
  --> l : Fin N → Fin n;  x✝ : l ∈ univ  ⊢ Tc σ (Ps σ (Tc σ x) - kap σ • x) l * ∏ i, u i (l i) = 0
  rw [Tc, inner_sub_left, real_inner_smul_left, ← Tc, ← Tc, Tc_Ps, As_anti σ (Tc_anti σ h)]; /-> ⊢ (kap σ * Tc σ x l - kap σ * Tc σ x l) * ∏ i, u i (l i) = 0 -/ ring
def BB (c : (Fin N → Fin n) → ℝ) (M : Fin N → Mat n) := ∑ l, ∑ k, c l * c k * ∏ i, M i (l i) (k i)
lemma BB_eq (x : FS n) (M) : BB (Tc σ x) M = ∑ k, Tc σ x k * ⟪x, Sl σ fun i => M i *ᵥ bv (k i)⟫ := by
  simp only [BB, Tc_exp, mul_sum, bv, mulVec_single_one, col_apply]; /-> ⊢ ∑ l, ∑ k, Tc σ x l * Tc σ x k * ∏ i, M i (l i) (k i) = ∑ x_1, ∑ i, Tc σ x x_1 * (Tc σ x i * ∏ i_1, M i_1 (i i_1) (x_1 i_1)) -/ resum
lemma BB0 {x : FS n} (h : x ∈ Sec (.ofFn σ)) : BB (Tc σ x) (fun _ => 1) = kap σ * ⟪x, x⟫ := by
  rw [← real_inner_smul_right, ← Ps_Tc σ h]; /-> ⊢ (BB (Tc σ x) fun x => 1) = ⟪x, Ps σ (Tc σ x)⟫ -/ ilin [BB_eq, Ps, one_mulVec]
lemma BB1 {x : FS n} (h : x ∈ Sec (.ofFn σ)) (A) : ∑ i, BB (Tc σ x) (fun k => if k = i then A else 1) = kap σ * γ x A := by
  rw [← dG_in, ← real_inner_smul_right, ← map_smul, ← Ps_Tc σ h]; ilin [BB_eq, Ps, dG_Sl, mul_sum]; /-> ⊢ ∑ x_1, ∑ k, Tc σ x k * ⟪x, (Sl σ) fun i => (if i = x_1 then A else 1) *ᵥ bv (k i)⟫ = ∑ x_1, ∑ i, Tc σ x x_1 * ⟪x, (Sl σ) fun k => (if k = i then A else 1) *ᵥ bv (x_1 k)⟫ -/ exact sum_comm
lemma BB2 {x : FS n} (h : x ∈ Sec (.ofFn σ)) (A B) : ∑ i, ∑ j ∈ univ.erase i, BB (Tc σ x) (fun k => (if k = i then A else 1) * if k = j then B else 1) = kap σ * Γ x A B := by
  have e (i k : Fin N) : ((if k = i then A else 1) * if k = i then B else 1) = if k = i then A * B else 1 := by split_ifs <;> simp
  simp only [sum_erase_eq_sub (mem_univ _), sum_sub_distrib, e, BB1 σ h]
  --> ⊢ (∑ x_1, ∑ j, BB (Tc σ x) fun k => (if k = x_1 then A else 1) * if k = j then B else 1) - kap σ * (γ x) (A * B) = kap σ * ((Γ x) A) B
  have := dG_dG x Aᵀ B
  --> this : ⟪(dG Aᵀ) x, (dG B) x⟫ = (γ x) (Aᵀᵀ * B) + ((Γ x) Aᵀᵀ) B
  rw [transpose_transpose, dG_adj] at this
  --> this : ⟪x, (dG A) ((dG B) x)⟫ = (γ x) (A * B) + ((Γ x) A) B
  rw [sub_eq_iff_eq_add', ← mul_add, ← this, ← real_inner_smul_right, ← map_smul, ← map_smul, ← Ps_Tc σ h]
  --> ⊢ … = ⟪x, (dG A) ((dG B) (Ps σ (Tc σ x)))⟫
  ilin [BB_eq, Ps, dG_Sl, mul_sum, mulVec_mulVec]; /-> ⊢ ∑ x_1, ∑ x_2, ∑ k, Tc σ x k * ⟪x, (Sl σ) fun i => ((if i = x_1 then A else 1) * if i = x_2 then B else 1) *ᵥ bv (k i)⟫ = ∑ x_1, ∑ x_2, ∑ i, Tc σ x x_1 * ⟪x, (Sl σ) fun k => ((if k = i then A else 1) * if k = x_2 then B else 1) *ᵥ bv (x_1 k)⟫ -/ resum

def ON (e : Fin n → F) := ∀ p q, ip (e p) (e q) = if p = q then 1 else 0
def cv (e : Fin n → F) : F →ₗ[ℝ] Vec n := .pi fun p => ip (e p)
lemma cv_apply (e : Fin n → F) (u p) : cv e u p = ip (e p) u := rfl
def ev (e : Fin n → F) : Vec n →ₗ[ℝ] F := Fintype.linearCombination ℝ e
lemma ev_apply (e : Fin n → F) (u) : ev e u = ∑ p, u p • e p := rfl
def mat (e : Fin n → F) (B : F → F → ℝ) : Mat n := of fun p q => B (e p) (e q)
lemma cv_ev {e : Fin n → F} (h : ON e) (u) : cv e (ev e u) = u := by ext; /-> x✝ : Fin n  ⊢ (cv e) ((ev e) u) x✝ = u x✝ -/ simp [cv_apply, ev_apply, h _ _]
lemma ip_pos {u : F} (h : u ≠ 0) : 0 < ip u u := by
  obtain ⟨x, hx⟩ := DFunLike.ne_iff.1 h
  --> x : Space;  hx : u x ≠ 0 x
  rw [ip_eq, I1_apply]
  --> ⊢ 0 < ∫ (x : Space), ((pm u) u) x
  exact MeasureTheory.integral_pos_of_integrable_nonneg_nonzero (x := x) (pm u u).continuous (pm u u).integrable (fun x => by simp [mul_self_nonneg]) (by simpa using hx)
lemma ex_on (S : Finset F) : ∃ (n : ℕ) (e : Fin n → F), ON e ∧ ∀ u ∈ S, u ∈ (ev e).range := by
  let W := Submodule.span ℝ (S : Set F)
  obtain ⟨b, hb⟩ := LinearMap.BilinForm.exists_orthogonal_basis (B := ip.compl₁₂ W.subtype W.subtype) ⟨fun x y => ip_comm _ _⟩
  --> b : Module.Basis (Fin (Module.finrank ℝ ↥W)) ℝ ↥W;  hb : (ip.compl₁₂ W.subtype W.subtype).IsOrthoᵢ ⇑b
  have h p : 0 < ip (b p) (b p) := ip_pos (by simpa using b.ne_zero p)
  refine ⟨_, fun p => (√(ip (b p) (b p)))⁻¹ • (b p).1, fun p q => ?_, fun u hu => ⟨fun p => b.repr ⟨u, Submodule.subset_span hu⟩ p * √(ip (b p) (b p)), ?_⟩⟩
  --> p q : Fin (Module.finrank ℝ ↥W)
  --> ⊢ (ip ((fun p => (√((ip ↑(b p)) ↑(b p)))⁻¹ • ↑(b p)) p)) ((fun p => (√((ip ↑(b p)) ↑(b p)))⁻¹ • ↑(b p)) q) = if p = q then 1 else 0
  · split_ifs with e
    --> e : p = q
    --> ⊢ (ip ((fun p => (√((ip ↑(b p)) ↑(b p)))⁻¹ • ↑(b p)) p)) ((fun p => (√((ip ↑(b p)) ↑(b p)))⁻¹ • ↑(b p)) q) = 1
    · subst e; have := h p; lin []; field_simp; /-> this : 0 < (ip ↑(b p)) ↑(b p)  ⊢ (ip ↑(b p)) ↑(b p) = √((ip ↑(b p)) ↑(b p)) ^ 2 -/ rw [Real.sq_sqrt this.le]
    --> e : ¬p = q
    --> ⊢ (ip ((fun p => (√((ip ↑(b p)) ↑(b p)))⁻¹ • ↑(b p)) p)) ((fun p => (√((ip ↑(b p)) ↑(b p)))⁻¹ • ↑(b p)) q) = 0
    · have : ip (b p) (b q) = 0 := hb e
      simp [this]
  --> u : F;  hu : u ∈ S
  --> ⊢ ((ev fun p => (√((ip ↑(b p)) ↑(b p)))⁻¹ • ↑(b p)) fun p => (b.repr ⟨u, ⋯⟩) p * √((ip ↑(b p)) ↑(b p))) = u
  · have := congrArg W.subtype (b.sum_repr ⟨u, Submodule.subset_span hu⟩)
    --> this : W.subtype (∑ i, (b.repr ⟨u, ⋯⟩) i • b i) = W.subtype ⟨u, ⋯⟩
    simp only [ev_apply, smul_smul, mul_inv_cancel_right₀ (Real.sqrt_pos.2 (h _)).ne']
    --> ⊢ ∑ x, (b.repr ⟨u, ⋯⟩) x • ↑(b x) = u
    rwa [map_sum] at this
def sp (i : Fin 10) : Bool := i.1 < 5
def Sc : Submodule ℝ (FS n) := Sec (.ofFn sp)
def fn (e : Fin n → F) (c : (Fin 10 → Fin n) → ℝ) : Cf → ℝ := ∑ l, c l • tp fun i => e (l i)
lemma fn_mem (e : Fin n → F) (c) : fn e c ∈ Tens := sum_mem fun _ _ => Tens.smul_mem _ (tp_mem _)
lemma fn_apply (e : Fin n → F) (c x) : fn e c x = ∑ l, c l * tp (fun i => e (l i)) x := by simp [fn]
lemma fn_perm (e : Fin n → F) (c x) (g : Equiv.Perm (Fin 10)) : fn e c (x ∘ g) = ∑ l, c (l ∘ g) * tp (fun i => e (l i)) x := by
  rw [fn_apply]; refine (Fintype.sum_equiv (g.symm.arrowCongr (.refl _)) _ _ fun l => ?_).symm
  --> l : Fin 10 → Fin n
  --> ⊢ … = c (((Equiv.symm g).arrowCongr (Equiv.refl (Fin n))) l) * tp (fun i => e (((Equiv.symm g).arrowCongr (Equiv.refl (Fin n))) l i)) (x ∘ ⇑g)
  exact congrArg (c (l ∘ g) * ·) (g.prod_comp univ (fun i => e (l i) (x i)) (by simp)).symm
lemma tens_fn {a} (h : a ∈ Tens) : ∃ S : Finset F, ∀ n (e : Fin n → F), (∀ u ∈ S, u ∈ (ev e).range) → ∃ c, fn e c = a := by
  classical
  induction h using Submodule.span_induction with
  | mem _ h =>
    --> h : x✝ ∈ Set.range tp
    --> ⊢ ∃ S, ∀ (n : ℕ) (e : Fin n → F), (∀ u ∈ S, u ∈ (ev e).range) → ∃ c, fn e c = x✝
    obtain ⟨f, rfl⟩ := h
    --> f : Fin 10 → F  ⊢ ∃ S, ∀ (n : ℕ) (e : Fin n → F), (∀ u ∈ S, u ∈ (ev e).range) → ∃ c, fn e c = tp f
    refine ⟨univ.image f, fun n e h => ?_⟩
    --> n : ℕ;  e : Fin n → F;  h : ∀ u ∈ image f univ, u ∈ (ev e).range
    choose u hu using fun i => h (f i) (by simp)
    --> u : Fin 10 → Vec n;  hu : ∀ (i : Fin 10), (ev e) (u i) = f i
    refine ⟨fun l => ∏ i, u i (l i), funext fun x => ?_⟩
    --> x : Cf  ⊢ fn e (fun l => ∏ i, u i (l i)) x = tp f x
    simp [fn_apply, tp, ← hu, ev_apply, Fintype.prod_sum, prod_mul_distrib]
  --> ⊢ ∃ S, ∀ (n : ℕ) (e : Fin n → F), (∀ u ∈ S, u ∈ (ev e).range) → ∃ c, fn e c = 0
  | zero => exact ⟨∅, fun n e _ => ⟨0, by simp [fn]⟩⟩
  | add _ _ _ _ h k =>
    --> hx✝ : x✝ ∈ Submodule.span ℝ (Set.range tp);  hy✝ : y✝ ∈ Submodule.span ℝ (Set.range tp)
    --> h : ∃ S, ∀ (n : ℕ) (e : Fin n → F), (∀ u ∈ S, u ∈ (ev e).range) → ∃ c, fn e c = x✝
    --> k : ∃ S, ∀ (n : ℕ) (e : Fin n → F), (∀ u ∈ S, u ∈ (ev e).range) → ∃ c, fn e c = y✝
    --> ⊢ ∃ S, ∀ (n : ℕ) (e : Fin n → F), (∀ u ∈ S, u ∈ (ev e).range) → ∃ c, fn e c = x✝ + y✝
    obtain ⟨S, h⟩ := h; obtain ⟨T, k⟩ := k
    --> S : Finset F;  h : ∀ (n : ℕ) (e : Fin n → F), (∀ u ∈ S, u ∈ (ev e).range) → ∃ c, fn e c = x✝
    --> T : Finset F;  k : ∀ (n : ℕ) (e : Fin n → F), (∀ u ∈ T, u ∈ (ev e).range) → ∃ c, fn e c = y✝
    refine ⟨S ∪ T, fun n e he => ?_⟩
    --> n : ℕ;  e : Fin n → F;  he : ∀ u ∈ S ∪ T, u ∈ (ev e).range
    obtain ⟨a, rfl⟩ := h n e fun u h => he u (by simp [h]); obtain ⟨b, rfl⟩ := k n e fun u h => he u (by simp [h])
    --> a : (Fin 10 → Fin n) → ℝ;  hx✝ : fn e a ∈ Submodule.span ℝ (Set.range tp)
    --> h : ∀ (n_1 : ℕ) (e_1 : Fin n_1 → F), (∀ u ∈ S, u ∈ (ev e_1).range) → ∃ c, fn e_1 c = fn e a
    --> b : (Fin 10 → Fin n) → ℝ;  hy✝ : fn e b ∈ Submodule.span ℝ (Set.range tp)
    --> k : ∀ (n_1 : ℕ) (e_1 : Fin n_1 → F), (∀ u ∈ T, u ∈ (ev e_1).range) → ∃ c, fn e_1 c = fn e b
    --> ⊢ ∃ c, fn e c = fn e a + fn e b
    exact ⟨a + b, by simp [fn, add_smul, sum_add_distrib]⟩
  | smul c _ _ h =>
    --> c : ℝ;  hx✝ : x✝ ∈ Submodule.span ℝ (Set.range tp)
    --> h : ∃ S, ∀ (n : ℕ) (e : Fin n → F), (∀ u ∈ S, u ∈ (ev e).range) → ∃ c, fn e c = x✝
    --> ⊢ ∃ S, ∀ (n : ℕ) (e : Fin n → F), (∀ u ∈ S, u ∈ (ev e).range) → ∃ c_1, fn e c_1 = c • x✝
    obtain ⟨S, h⟩ := h
    --> S : Finset F;  h : ∀ (n : ℕ) (e : Fin n → F), (∀ u ∈ S, u ∈ (ev e).range) → ∃ c, fn e c = x✝
    refine ⟨S, fun n e he => ?_⟩
    --> n : ℕ;  e : Fin n → F;  he : ∀ u ∈ S, u ∈ (ev e).range
    obtain ⟨a, rfl⟩ := h n e he
    --> a : (Fin 10 → Fin n) → ℝ;  hx✝ : fn e a ∈ Submodule.span ℝ (Set.range tp)
    --> h : ∀ (n_1 : ℕ) (e_1 : Fin n_1 → F), (∀ u ∈ S, u ∈ (ev e_1).range) → ∃ c, fn e_1 c = fn e a
    --> ⊢ ∃ c_1, fn e c_1 = c • fn e a
    exact ⟨c • a, by simp [fn, smul_sum, smul_smul]⟩
def W2 (e : Fin n → F) (x : FS n) (K : F → F → ℝ) := ∑ p, ∑ q, ∑ r, ∑ s, K (pm (e p) (e r)) (pm (e q) (e s)) * g2 x (bv p) (bv q) (bv r) (bv s)
def dm (e : Fin n → F) (k) := mat e fun u v => ip u (D k v)
def En (e : Fin n → F) (x : FS n) := γ x (mat e (gr · ·)) / 2 + (W2 e x (KC · ·) / 2 - ∑ a, nZ a * γ x (mat e fun u v => N1 (nR a) (pm u v)) + nuclearRepulsion nuclei * ⟪x, x⟫)
def Km (e : Fin n → F) (x : FS n) := (∑ k, Γ x (dm e k)ᵀ (dm e k)) / 2
lemma half_sum (f : Fin N → Fin N → ℝ) (h : ∀ i j, f i j = f j i) : ∑ i, ∑ j ∈ Iio i, f i j = (∑ i, ∑ j ∈ univ.erase i, f i j) / 2 := by
  have e (i : Fin N) : ∑ j ∈ univ.erase i, f i j = ∑ j ∈ Iio i, f i j + ∑ j ∈ Ioi i, f i j := by
    rw [← sum_union (disjoint_Ioi_Iio i).symm]; congr 1; ext; simp
  have : ∑ i, ∑ j ∈ Ioi i, f i j = ∑ j, ∑ i ∈ Iio j, f i j := sum_comm' (by simp)
  simp only [e, sum_add_distrib, this, h]; ring
open MeasureTheory in
lemma fn_forms {e : Fin n → F} (he : ON e) {x : FS n} (hx : x ∈ Sc) : nrm (fn e (Tc sp x)) = kap sp * ⟪x, x⟫ ∧
    Mol.energy (fn e (Tc sp x)) = kap sp * En e x ∧ momentumCorrelation (fn e (Tc sp x)) = kap sp * Km e x := by
  have b0 := BB0 sp hx; have b1 := BB1 sp hx; have b2 := BB2 sp hx
  --> b0 : (BB (Tc sp x) fun x => 1) = kap sp * ⟪x, x⟫
  --> b1 : ∀ (A : Mat n), (∑ i, BB (Tc sp x) fun k => if k = i then A else 1) = kap sp * (γ x) A
  --> b2 : ∀ (A B : Mat n), (∑ i, ∑ j ∈ univ.erase i, BB (Tc sp x) fun k => (if k = i then A else 1) * if k = j then B else 1) = kap sp * ((Γ x) A) B
  generalize Tc sp x = c at *; generalize kap sp = κ at *
  --> c : (Fin 10 → Fin n) → ℝ;  κ : ℝ;  b0 : (BB c fun x => 1) = κ * ⟪x, x⟫
  --> b1 : ∀ (A : Mat n), (∑ i, BB c fun k => if k = i then A else 1) = κ * (γ x) A
  --> b2 : ∀ (A B : Mat n), (∑ i, ∑ j ∈ univ.erase i, BB c …) = κ * ((Γ x) A) B
  --> ⊢ nrm (fn e c) = κ * ⟪x, x⟫ ∧ Mol.energy (fn e c) = κ * En e x ∧ momentumCorrelation (fn e c) = κ * Km e x
  have gen {w} (hw : Wt w) (f g : (Fin 10 → Fin n) → Fin 10 → F) : ∫ y, w y * ((∑ l, c l * tp (f l) y) * ∑ l, c l * tp (g l) y) =
      ∑ l, ∑ k, c l * c k * ∫ y, w y * tp (fun i => pm (f l i) (g k i)) y := by
    have i l k (_ : k ∈ univ) := (hw _ (tp_mem fun i => pm (f l i) (g k i))).const_mul (c l * c k)
    --> i : ∀ (l k : Fin 10 → Fin n), k ∈ univ → Integrable (fun x => c l * c k * (w x * tp (fun i => (pm (f l i)) (g k i)) x)) volume
    simp only [← integral_const_mul, ← integral_finsetSum _ (i _)]
    --> ⊢ … = ∑ x, ∫ (a : Cf), ∑ i, c x * c i * (w a * tp (fun i_1 => (pm (f x i_1)) (g i i_1)) a) ∂volume
    rw [← integral_finsetSum _ fun l _ => integrable_finsetSum _ (i l)]
    --> ⊢ … = ∫ (a : Cf), ∑ i, ∑ i_1, c i * c i_1 * (w a * tp (fun i_2 => (pm (f i i_2)) (g i_1 i_2)) a) ∂volume
    refine integral_congr_ae (.of_forall fun y => ?_)
    --> y : Cf  ⊢ (fun y => …) y = (fun a => …) y
    simp only [sum_mul_sum]; simp only [mul_sum, ← tp_mul]; /-> ⊢ ∑ x, ∑ i, w y * (c x * tp (f x) y * (c i * tp (g i) y)) = ∑ x, ∑ x_1, c x * c x_1 * (w y * (tp (f x) y * tp (g x_1) y)) -/ resum
  have gen0 f g := gen (w := fun _ => 1) (fun a h => (tens_int h).const_mul 1) f g
  --> gen0 : ∀ (f g : (Fin 10 → Fin n) → Fin 10 → F), ∫ (y : Cf), 1 * ((∑ l, c l * tp (f l) y) * ∑ l, c l * tp (g l) y) = ∑ l, ∑ k, c l * c k * ∫ (y : Cf), 1 * tp (fun i => (pm (f l i)) (g k i)) y
  simp only [one_mul, (tp_int0 _).2, ← ip_eq] at gen0
  --> gen0 : ∀ (f g : (Fin 10 → Fin n) → Fin 10 → F), ∫ (y : Cf), (∑ l, c l * tp (f l) y) * ∑ l, c l * tp (g l) y = ∑ x, ∑ x_1, c x * c x_1 * ∏ i, (ip (f x i)) (g x_1 i)
  have df i k y : dd i k (fn e c) y = ∑ l, c l * tp (fun j => if j = i then D k (e (l j)) else e (l j)) y := by
    rw [dd, fn, fderiv_sum fun _ _ => tens_diff (Tens.smul_mem _ (tp_mem _)) y, _root_.sum_apply]
    --> ⊢ ∑ i_1, (fderiv ℝ (c i_1 • tp fun i => e (i_1 i)) y) (Pi.single i (ek k)) = …
    refine sum_congr rfl fun l _ => ?_
    --> l : Fin 10 → Fin n;  x✝ : l ∈ univ
    --> ⊢ (fderiv ℝ (c l • tp fun i => e (l i)) y) (Pi.single i (ek k)) = …
    rw [fderiv_const_smul_field]; refine congrArg (c l * ·) ((congrFun (dd_tp i k _) y).trans (congrArg (tp · y) (funext fun j => ?_)))
    --> j : Fin 10
    --> ⊢ Function.update (fun i => e (l i)) i ((D k) (e (l i))) j = if j = i then (D k) (e (l j)) else e (l j)
    by_cases h : j = i <;> simp [h]
  have cg {f : (Fin 10 → Fin n) → (Fin 10 → Fin n) → Fin 10 → ℝ} {M : Fin 10 → Mat n} (h : ∀ l k i, f l k i = M i (l i) (k i)) :
    ∑ l, ∑ k, c l * c k * ∏ i, f l k i = BB c M := by simp only [h, BB]
  have n0 : ∫ y, fn e c y * fn e c y = κ * ⟪x, x⟫ := by simp only [fn_apply, gen0, ← b0]; /-> ⊢ ∑ x, ∑ x_1, c x * c x_1 * ∏ i, (ip (e (x i))) (e (x_1 i)) = BB c fun x => 1 -/ exact cg fun _ _ _ => he _ _
  have m := fn_mem e c
  --> m : fn e c ∈ Tens
  obtain ⟨f1, f2⟩ := forms (a := fn e c) (fun i j k => tens_int (tens_mul (tens_dd m i k) (tens_dd m j k))) (pot_int (tens_mul m m)).1
  --> f1 : Mol.energy (fn e c) = ∑ i, ∑ k, (∫ (x : Cf), dd i k (fn e c) x * dd i k (fn e c) x) / 2 + ∫ (x : Fin 10 → Space), Mol.potential x * (fn e c x * fn e c x)
  --> f2 : momentumCorrelation (fn e c) = ∑ i, ∑ j < i, ∑ k, ∫ (x : Cf), dd i k (fn e c) x * dd j k (fn e c) x
  refine ⟨by simp only [nrm, sq, n0], ?_, ?_⟩
  --> ⊢ Mol.energy (fn e c) = κ * En e x
  · have p := (pot_int (tens_mul m m)).2
    --> p : ∫ (x : Fin 10 → Space), Mol.potential x * (fn e c * fn e c) x = ((∑ i, ∑ j < i, ∫ (x : Cf), 1 / ‖x i - x j‖ * (fn e c * fn e c) x) - ∑ i, ∑ a, nZ a * ∫ (x : Cf), 1 / ‖x i - nR a‖ * (fn e c * fn e c) x) + nuclearRepulsion nuclei * ∫ (x : Cf), (fn e c * fn e c) x
    simp only [Pi.mul_apply] at p
    --> p : ∫ (x : Fin 10 → Space), Mol.potential x * (fn e c x * fn e c x) = ((∑ x, ∑ x_1 < x, ∫ (x_2 : Cf), 1 / ‖x_2 x - x_2 x_1‖ * (fn e c x_2 * fn e c x_2)) - ∑ x, ∑ x_1, nZ x_1 * ∫ (x_2 : Cf), 1 / ‖x_2 x - nR x_1‖ * (fn e c x_2 * fn e c x_2)) + nuclearRepulsion nuclei * ∫ (x : Cf), fn e c x * fn e c x
    have k1 k : ∑ i, ∫ y, dd i k (fn e c) y * dd i k (fn e c) y = κ * γ x (mat e fun u v => ip (D k u) (D k v)) := by
      simp only [df, gen0, ← b1]; refine sum_congr rfl fun i _ => cg fun _ _ _ => ?_; split_ifs; /-> i : Fin 10;  x✝³ : i ∈ univ;  x✝² x✝¹ : Fin 10 → Fin n;  x✝ : Fin 10;  h✝ : x✝ = i  ⊢ (ip ((D k) (e (x✝² x✝)))) ((D k) (e (x✝¹ x✝))) = mat e (fun u v => (ip ((D k) u)) ((D k) v)) (x✝² x✝) (x✝¹ x✝) -/ exacts [rfl, he _ _]
    have k2 R : ∑ i, ∫ y : Cf, 1 / ‖y i - R‖ * (fn e c y * fn e c y) = κ * γ x (mat e fun u v => N1 R (pm u v)) := by
      simp only [fn_apply, gen (wt1 _ _), (tp_int1 _ _ _).2, ← b1, ← ip_eq]; refine sum_congr rfl fun i _ => cg fun _ _ _ => ?_; split_ifs; /-> i : Fin 10;  x✝³ : i ∈ univ;  x✝² x✝¹ : Fin 10 → Fin n;  x✝ : Fin 10;  h✝ : x✝ = i  ⊢ (N1 R) ((pm (e (x✝² x✝))) (e (x✝¹ x✝))) = mat e (fun u v => (N1 R) ((pm u) v)) (x✝² x✝) (x✝¹ x✝) -/ exacts [rfl, he _ _]
    have k3 i j (h : j ∈ univ.erase i) : ∫ y : Cf, 1 / ‖y i - y j‖ * (fn e c y * fn e c y) = ∑ p, ∑ r,
        BB c fun k => (if k = i then single p r 1 else 1) * if k = j then mat e fun u v => KC (pm (e p) (e r)) (pm u v) else 1 := by
      replace h := ne_of_mem_erase h
      --> h : j ≠ i
      simp only [fn_apply, gen (wt_of fun f => (tp_int2 f i j h).1), (tp_int2 _ _ _ h).2, ← ip_eq, BB]
      --> ⊢ ∑ x, ∑ x_1, c x * c x_1 * ((KC ((pm (e (x i))) (e (x_1 i)))) ((pm (e (x j))) (e (x_1 j))) * ∏ k, if k = i ∨ k = j then 1 else (ip (e (x k))) (e (x_1 k))) = ∑ x, ∑ r, ∑ x_1, ∑ x_2, c x_1 * c x_2 * ∏ x_3, ((if x_3 = i then single x r 1 else 1) * if x_3 = j then mat e fun u v => (KC ((pm (e x)) (e r))) ((pm u) v) else 1) (x_1 x_3) (x_2 x_3)
      refine pull2 fun l _ => pull2 fun k _ => ?_
      --> l : Fin 10 → Fin n;  x✝¹ : l ∈ univ;  k : Fin 10 → Fin n;  x✝ : k ∈ univ
      --> ⊢ c l * c k * ((KC ((pm (e (l i))) (e (k i)))) ((pm (e (l j))) (e (k j))) * ∏ k_1, if k_1 = i ∨ k_1 = j then 1 else (ip (e (l k_1))) (e (k k_1))) = ∑ j_1, ∑ k_1, c l * c k * ∏ x, ((if x = i then single j_1 k_1 1 else 1) * if x = j then mat e fun u v => (KC ((pm (e j_1)) (e k_1))) ((pm u) v) else 1) (l x) (k x)
      have (A B : Mat n) : ∏ a, ((if a = i then A else 1) * if a = j then B else 1) (l a) (k a) =
          ∏ a, (if a = i then A (l a) (k a) else 1) * (if a = j then B (l a) (k a) else 1) * if a = i ∨ a = j then 1 else ip (e (l a)) (e (k a)) :=
        prod_congr rfl fun a _ => by by_cases h1 : a = i <;> by_cases h2 : a = j <;> simp [h1, h2, h, h.symm, he _ _, Matrix.one_apply]
      simp only [this, prod_mul_distrib, prod_ite_eq', mem_univ, if_true, ← mul_sum, ← sum_mul]
      --> ⊢ … = c l * c k * ((∑ i_1, ∑ i_2, single i_1 i_2 1 (l i) (k i) * mat e (fun u v => (KC ((pm (e i_1)) (e i_2))) ((pm u) v)) (l j) (k j)) * ∏ k_1, if k_1 = i ∨ k_1 = j then 1 else (ip (e (l k_1))) (e (k k_1)))
      simp [Matrix.single_apply, ite_and, mat]
    have k4 : mat e (gr · ·) = ∑ k, mat e fun u v => ip (D k u) (D k v) := by ext; /-> i✝ j✝ : Fin n  ⊢ mat e (fun x1 x2 => (gr x1) x2) i✝ j✝ = (∑ k, mat e fun u v => (ip ((D k) u)) ((D k) v)) i✝ j✝ -/ simp [mat, gr_apply, Matrix.sum_apply]
    have k5 : W2 e x (KC · ·) = ∑ p, ∑ r, Γ x (single p r 1) (mat e fun u v => KC (pm (e p) (e r)) (pm u v)) := by
      simp [W2, Γ_apply, Matrix.single_apply, ite_and, mat]; /-> ⊢ ∑ x_1, ∑ x_2, ∑ x_3, ∑ x_4, (KC ((pm (e x_1)) (e x_3))) ((pm (e x_2)) (e x_4)) * g2 x (bv x_1) (bv x_2) (bv x_3) (bv x_4) = ∑ x_1, ∑ r, ∑ x_2, ∑ x_3, (KC ((pm (e x_1)) (e r))) ((pm (e x_2)) (e x_3)) * g2 x (bv x_1) (bv x_2) (bv r) (bv x_3) -/ resum
    rw [f1, p, n0, half_sum _ fun i j => by simp only [norm_sub_rev], sum_congr rfl fun i _ => sum_congr rfl (k3 i), En, k4, k5]
    simp only [mul_add, mul_sub, ← mul_div_assoc, map_sum, mul_sum, mul_left_comm κ, ← k1, ← k2, ← b2, sum_div]
    refine congrArg₂ _ sum_comm (congrArg₂ _ (congrArg₂ _ ?_ sum_comm) rfl); /-> ⊢ ∑ x, ∑ x_1 ∈ univ.erase x, ∑ x_2, ∑ i, (BB c fun k => (if k = x then single x_2 i 1 else 1) * if k = x_1 then mat e fun u v => (KC ((pm (e x_2)) (e i))) ((pm u) v) else 1) / 2 = ∑ x, ∑ x_1, ∑ x_2, ∑ i ∈ univ.erase x_2, (BB c fun k => (if k = x_2 then single x x_1 1 else 1) * if k = i then mat e fun u v => (KC ((pm (e x)) (e x_1))) ((pm u) v) else 1) / 2 -/ resum
  --> ⊢ momentumCorrelation (fn e c) = κ * Km e x
  · rw [f2, half_sum _ fun i j => by simp only [mul_comm], Km, ← mul_div_assoc]
    --> ⊢ (∑ i, ∑ j ∈ univ.erase i, ∑ k, ∫ (x : Cf), dd i k (fn e c) x * dd j k (fn e c) x) / 2 = (κ * ∑ k, ((Γ x) (dm e k)ᵀ) (dm e k)) / 2
    simp only [df, gen0]; simp only [mul_sum, ← b2]
    --> ⊢ (∑ x, ∑ x_1 ∈ univ.erase x, ∑ x_2, ∑ x_3, ∑ x_4, c x_3 * c x_4 * ∏ i, (ip (if i = x then (D x_2) (e (x_3 i)) else e (x_3 i))) (if i = x_1 then (D x_2) (e (x_4 i)) else e (x_4 i))) / 2 = (∑ x, ∑ i, ∑ j ∈ univ.erase i, BB c fun k => (if k = i then (dm e x)ᵀ else 1) * if k = j then dm e x else 1) / 2
    refine congrArg (· / 2) (pull1 fun i _ => pull1 fun j h => sum_congr rfl fun k _ => cg fun _ _ a => ?_)
    --> i : Fin 10;  x✝³ : i ∈ univ;  j : Fin 10;  h : j ∈ univ.erase i;  k : Fin 3;  x✝² : k ∈ univ
    --> x✝¹ x✝ : Fin 10 → Fin n;  a : Fin 10
    --> ⊢ (ip (if a = i then (D k) (e (x✝¹ a)) else e (x✝¹ a))) (if a = j then (D k) (e (x✝ a)) else e (x✝ a)) = ((if a = i then (dm e k)ᵀ else 1) * if a = j then dm e k else 1) (x✝¹ a) (x✝ a)
    replace h := ne_of_mem_erase h
    --> h : j ≠ i
    by_cases h1 : a = i <;> by_cases h2 : a = j <;> simp [h1, h2, h, h.symm, he _ _, Matrix.one_apply, dm, mat, ip_comm (D k _)]
def ddN (i : Fin N) (k : Fin 3) (a : (Fin N → Space) → ℝ) (x : Fin N → Space) : ℝ := fderiv ℝ a x (Pi.single i (ek k))
lemma As_near {p q : (Fin N → Space) → ℝ} (σ : Fin N → Bool) (hp : Differentiable ℝ p) (hq : Differentiable ℝ q) (ha : Anti σ q) {r ε : ℝ}
    (h : ∀ x, ‖x‖ ≤ r → |p x - q x| ≤ ε ∧ ∀ i k, |ddN i k p x - ddN i k q x| ≤ ε) : Differentiable ℝ (fun x => (kap σ)⁻¹ * As σ p x) ∧
    ∀ x, ‖x‖ ≤ r → |(kap σ)⁻¹ * As σ p x - q x| ≤ ε ∧ ∀ i k, |ddN i k (fun x => (kap σ)⁻¹ * As σ p x) x - ddN i k q x| ≤ ε := by
  let L (g : Equiv.Perm (Fin N)) : (Fin N → Space) →L[ℝ] (Fin N → Space) := .pi fun i => .proj (g i)
  have d {p : (Fin N → Space) → ℝ} (hp : Differentiable ℝ p) x : HasFDerivAt (fun x => (kap σ)⁻¹ * As σ p x) ((kap σ)⁻¹ • ∑ g, sg σ g • (fderiv ℝ p (x ∘ g)).comp (L g)) x :=
    by simp only [As]; generalize (univ : Finset (Equiv.Perm (Fin N))) = s; /-> s : Finset (Equiv.Perm (Fin N))  ⊢ HasFDerivAt (fun x => (kap σ)⁻¹ * ∑ g ∈ s, sg σ g * p (x ∘ ⇑g)) ((kap σ)⁻¹ • ∑ g ∈ s, …) x -/ exact (HasFDerivAt.fun_sum (u := s) fun g _ => ((hp _).hasFDerivAt.comp x (L g).hasFDerivAt).const_mul (sg σ g)).const_mul _
  have d2 {p : (Fin N → Space) → ℝ} (hp : Differentiable ℝ p) x i k : ddN i k (fun x => (kap σ)⁻¹ * As σ p x) x = (kap σ)⁻¹ * ∑ g, sg σ g * ddN (g.symm i) k p (x ∘ g) := by
    have this g : L g (Pi.single i (ek k)) = Pi.single (g.symm i) (ek k) := Pi.single_comp_equiv g i _
    rw [ddN, (d hp x).fderiv, _root_.smul_apply, _root_.sum_apply, smul_eq_mul]
    --> ⊢ (kap σ)⁻¹ * ∑ i_1, (sg σ i_1 • fderiv ℝ p (x ∘ ⇑i_1) ∘SL L i_1) (Pi.single i (ek k)) = …
    refine congrArg (HMul.hMul (kap σ)⁻¹) (sum_congr rfl fun g _ => by rw [ddN, ← this g, _root_.smul_apply, ContinuousLinearMap.comp_apply, smul_eq_mul])
  have k0 := kap_pos σ
  --> k0 : 0 < kap σ
  have av {a b : Equiv.Perm (Fin N) → ℝ} (h : ∀ g, |a g - b g| ≤ ε) : |(kap σ)⁻¹ * ∑ g, sg σ g * a g - (kap σ)⁻¹ * ∑ g, sg σ g * b g| ≤ ε := by
    rw [← mul_sub, ← sum_sub_distrib, abs_mul, abs_of_pos (inv_pos.2 k0), inv_mul_le_iff₀ k0, kap, sum_mul]
    --> ⊢ |∑ x, (sg σ x * a x - sg σ x * b x)| ≤ ∑ i, sg σ i ^ 2 * ε
    refine (abs_sum_le_sum_abs _ _).trans (sum_le_sum fun g _ => ?_)
    --> g : Equiv.Perm (Fin N);  x✝ : g ∈ univ  ⊢ |sg σ g * a g - sg σ g * b g| ≤ sg σ g ^ 2 * ε
    rw [← mul_sub, abs_mul, sg]; split_ifs
    --> h✝ : ∀ (i : Fin N), σ (g i) = σ i
    --> ⊢ |↑↑(Equiv.Perm.sign g)| * |a g - b g| ≤ ↑↑(Equiv.Perm.sign g) ^ 2 * ε
    · rcases Int.units_eq_one_or g.sign with e | e <;> simpa [e] using h g
    --> h✝ : ¬∀ (i : Fin N), σ (g i) = σ i  ⊢ |0| * |a g - b g| ≤ 0 ^ 2 * ε
    · simp
  have eq : (fun x => (kap σ)⁻¹ * As σ q x) = q := funext fun x => by rw [As_anti σ ha, inv_mul_cancel_left₀ k0.ne']
  refine ⟨fun x => (d hp x).differentiableAt, fun x hx => ?_⟩
  --> x : Fin N → Space;  hx : ‖x‖ ≤ r
  replace h (g : Equiv.Perm (Fin N)) := h (x ∘ g) ((pi_norm_comp_le x g).trans hx)
  --> h : ∀ (g : Equiv.Perm (Fin N)), |p (x ∘ ⇑g) - q (x ∘ ⇑g)| ≤ ε ∧ ∀ (i : Fin N) (k : Fin 3), |ddN i k p (x ∘ ⇑g) - ddN i k q (x ∘ ⇑g)| ≤ ε
  rw [← eq]; simp only [d2 hp, d2 hq]
  --> ⊢ |(kap σ)⁻¹ * As σ p x - (kap σ)⁻¹ * As σ q x| ≤ ε ∧ ∀ (i : Fin N) (k : Fin 3), |(kap σ)⁻¹ * ∑ g, sg σ g * ddN ((Equiv.symm g) i) k p (x ∘ ⇑g) - (kap σ)⁻¹ * ∑ g, sg σ g * ddN ((Equiv.symm g) i) k q (x ∘ ⇑g)| ≤ ε
  exact ⟨av fun g => (h g).1, fun i k => av fun g => (h g).2 _ k⟩
lemma pauli_iff (a : Cf → ℝ) : Pauli 5 a ↔ Anti sp a := by simp [Pauli, Anti, sp]
def IsQ (f : FS n → ℝ) := ∀ x y, ∃ m, ∀ a b : ℝ, f (a • x + b • y) = a ^ 2 * f x + 2 * a * b * m + b ^ 2 * f y
lemma IsQ.add {f g : FS n → ℝ} (h : IsQ f) (k : IsQ g) : IsQ fun x => f x + g x := fun x y => by
  --> ⊢ ∃ m, ∀ (a b : ℝ), (fun x => f x + g x) (a • x + b • y) = a ^ 2 * (fun x => f x + g x) x + 2 * a * b * m + b ^ 2 * (fun x => f x + g x) y
  obtain ⟨m, h⟩ := h x y; obtain ⟨l, k⟩ := k x y; /-> m : ℝ;  h : ∀ (a b : ℝ), f (a • x + b • y) = a ^ 2 * f x + 2 * a * b * m + b ^ 2 * f y;  l : ℝ;  k : ∀ (a b : ℝ), g (a • x + b • y) = a ^ 2 * g x + 2 * a * b * l + b ^ 2 * g y -/ exact ⟨m + l, fun a b => by simp only [h, k]; /-> a b : ℝ  ⊢ a ^ 2 * f x + 2 * a * b * m + b ^ 2 * f y + (a ^ 2 * g x + 2 * a * b * l + b ^ 2 * g y) = a ^ 2 * (f x + g x) + 2 * a * b * (m + l) + b ^ 2 * (f y + g y) -/ ring⟩
lemma IsQ.mul {f : FS n → ℝ} (h : IsQ f) (c) : IsQ fun x => c * f x := fun x y => by
  --> ⊢ ∃ m, ∀ (a b : ℝ), (fun x => c * f x) (a • x + b • y) = a ^ 2 * (fun x => c * f x) x + 2 * a * b * m + b ^ 2 * (fun x => c * f x) y
  obtain ⟨m, h⟩ := h x y; /-> m : ℝ;  h : ∀ (a b : ℝ), f (a • x + b • y) = a ^ 2 * f x + 2 * a * b * m + b ^ 2 * f y -/ exact ⟨c * m, fun a b => by simp only [h]; /-> a b : ℝ  ⊢ c * (a ^ 2 * f x + 2 * a * b * m + b ^ 2 * f y) = a ^ 2 * (c * f x) + 2 * a * b * (c * m) + b ^ 2 * (c * f y) -/ ring⟩
lemma IsQ.sub {f g : FS n → ℝ} (h : IsQ f) (k : IsQ g) : IsQ fun x => f x - g x := by simpa [sub_eq_add_neg] using h.add (k.mul (-1))
lemma IsQ.div {f : FS n → ℝ} (h : IsQ f) (c) : IsQ fun x => f x / c := by simpa [inv_mul_eq_div] using h.mul c⁻¹
lemma IsQ.sum {ι} {s : Finset ι} {f : ι → FS n → ℝ} (h : ∀ i, IsQ (f i)) : IsQ fun x => ∑ i ∈ s, f i x := by
  induction s using Finset.cons_induction with
  --> ⊢ IsQ fun x => ∑ i ∈ ∅, f i x
  | empty => exact fun x y => ⟨0, by simp⟩
  --> a : ι;  h✝ : a ∉ s;  k : IsQ fun x => ∑ i ∈ s, f i x  ⊢ IsQ fun x => ∑ i ∈ cons a s h✝, f i x
  | cons a s _ k => simpa using (h a).add k
lemma IsQ.inner (A B : FS n →ₗ[ℝ] FS n) : IsQ fun x => ⟪A x, B x⟫ := fun x y => ⟨(⟪A x, B y⟫ + ⟪A y, B x⟫) / 2, fun a b => by ilin []; /-> ⊢ a * (a * ⟪A x, B x⟫) + a * (b * ⟪A y, B x⟫) + (b * (a * ⟪A x, B y⟫) + b * (b * ⟪A y, B y⟫)) = a ^ 2 * ⟪A x, B x⟫ + 2 * a * b * ((⟪A x, B y⟫ + ⟪A y, B x⟫) / 2) + b ^ 2 * ⟪A y, B y⟫ -/ ring⟩
lemma IsQ.smul {f : FS n → ℝ} (h : IsQ f) (a : ℝ) (x) : f (a • x) = a ^ 2 * f x := by simpa using (h x x).choose_spec a 0
lemma isQ (e : Fin n → F) : IsQ (En e) ∧ IsQ (Km e) ∧ IsQ fun x : FS n => ⟪x, x⟫ := by
  have a (A : Mat n) : IsQ fun x => γ x A := by simp only [γ_apply]; /-> ⊢ IsQ fun x => ∑ p, ∑ q, A p q * g1 x (bv p) (bv q) -/ exact .sum fun _ => .sum fun _ => .mul (.sum fun _ => .inner _ _) _
  have b (u v a b : Vec n) : IsQ fun x => g2 x u v a b := .sum fun σ => .sum fun τ => .inner (an τ v ∘ₗ an σ u) (an τ b ∘ₗ an σ a)
  have c := IsQ.inner (n := n) .id .id
  --> c : IsQ fun x => ⟪LinearMap.id x, LinearMap.id x⟫
  refine ⟨((a _).div 2).add (.add (.sub (.div (.sum fun _ => .sum fun _ => .sum fun _ => .sum fun _ => (b _ _ _ _).mul _) 2) (.sum fun _ => (a _).mul _)) (c.mul _)), .div (.sum fun _ => ?_) 2, c⟩
  --> x✝ : Fin 3  ⊢ IsQ fun x => ((Γ x) (dm e x✝)ᵀ) (dm e x✝)
  simp only [Γ_apply]; /-> ⊢ IsQ fun x => ∑ p, ∑ q, ∑ r, ∑ s, (dm e x✝)ᵀ p r * dm e x✝ q s * g2 x (bv p) (bv q) (bv r) (bv s) -/ exact .sum fun _ => .sum fun _ => .sum fun _ => .sum fun _ => (b _ _ _ _).mul _
open Filter in
theorem reduce (S : Finset F) (lo lo' hi' hi EL δ : ℝ) (hδ : 0 < δ) (hl : lo < lo') (hh : hi' < hi)
    (h : ∀ n (e : Fin n → F), ON e → (∀ u ∈ S, u ∈ (ev e).range) → (∃ y : FS n, y ∈ Sc ∧ ⟪y, y⟫ = 1) ∧ ∀ x ∈ Sc, ⟪x, x⟫ = 1 → EL ≤ En e x ∧
      ∀ E, (∀ y ∈ Sc, E * ⟪y, y⟫ ≤ En e y) → En e x ≤ E + δ → lo' ≤ Km e x ∧ Km e x ≤ hi') : Claim lo ∧ ¬Claim hi := by
  classical
  have k0 := kap_pos sp
  --> k0 : 0 < kap sp
  have st {n} {e : Fin n → F} (he : ON e) {x} (hx : x ∈ Sc) (h0 : 0 < ⟪x, x⟫) := ex_states (fn_mem e (Tc sp x))
    ((pauli_iff _).2 fun i j h k y => by rw [fn_perm, fn_apply]; simp only [Tc_anti sp hx i j h k, neg_mul, sum_neg_distrib]) (by rw [(fn_forms he hx).1]; /-> n : ℕ;  e : Fin n → F;  he : ON e;  x : FS n;  hx : x ∈ Sc;  h0 : 0 < ⟪x, x⟫  ⊢ 0 < kap sp * ⟪x, x⟫ -/ positivity)
  --> st : ∀ {n : ℕ} {e : Fin n → F}, ON e → ∀ {x : FS n}, x ∈ Sc → 0 < ⟪x, x⟫ → ∃ s, (∀ᶠ (n : ℕ) in atTop, Mol.IsState (s n)) ∧ Tendsto (fun n => Mol.energy (s n)) atTop (nhds ((nrm (fn e (Tc sp x)))⁻¹ * Mol.energy (fn e (Tc sp x))))
  have ap {q} (hq : Mol.IsState q) {ε : ℝ} (hε : 0 < ε) : ∃ (n : ℕ) (e : Fin n → F), ON e ∧ (∀ u ∈ S, u ∈ (ev e).range) ∧ ∃ x ∈ Sc, ⟪x, x⟫ = 1 ∧
      En e x < Mol.energy q + ε ∧ Km e x < momentumCorrelation q + ε ∧ momentumCorrelation q - ε < Km e x := by
    obtain ⟨s, s1, c0, c1, c2⟩ := ex_seq hq.1 hq.2.1 (fun a => ∃ (n : ℕ) (e : Fin n → F), ON e ∧ (∀ u ∈ S, u ∈ (ev e).range) ∧ ∃ x ∈ Sc, a = fn e (Tc sp x)) fun θ hθ r ε hε => by
      --> hε✝ : 0 < ε✝;  θ : F;  hθ : HasCompactSupport ⇑θ;  r : ℝ;  hε : ε > 0
      --> ⊢ ∃ p, Differentiable ℝ p ∧ (∃ n e, ON e ∧ (∀ u ∈ S, u ∈ (ev e).range) ∧ ∃ x ∈ Sc, (tp fun x => θ) * p = fn e (Tc sp x)) ∧ ∀ (x : Cf), ‖x‖ ≤ r → |p x - q x| ≤ 2 * ε ∧ ∀ (i : Fin 10) (k : Fin 3), |dd i k p x - dd i k q x| ≤ 2 * ε
      obtain ⟨p, p1, p2, p3⟩ := ex_near hq.1 hq.2.1 θ hθ r hε
      --> p : Cf → ℝ;  p1 : Differentiable ℝ p;  p2 : (tp fun x => θ) * p ∈ Tens
      --> p3 : ∀ (x : Cf), ‖x‖ ≤ r → |p x - q x| ≤ 2 * ε ∧ ∀ (i : Fin 10) (k : Fin 3), |dd i k p x - dd i k q x| ≤ 2 * ε
      obtain ⟨a1, a2⟩ := As_near sp p1 (hq.1.differentiable (by simp)) ((pauli_iff _).1 hq.2.2.1) p3
      --> a1 : Differentiable ℝ fun x => (kap sp)⁻¹ * As sp p x
      --> a2 : ∀ (x : Fin 10 → Space), ‖x‖ ≤ r → |(kap sp)⁻¹ * As sp p x - q x| ≤ 2 * ε ∧ ∀ (i : Fin 10) (k : Fin 3), |ddN i k (fun x => (kap sp)⁻¹ * As sp p x) x - ddN i k q x| ≤ 2 * ε
      obtain ⟨T, hT⟩ := tens_fn p2
      --> T : Finset F
      --> hT : ∀ (n : ℕ) (e : Fin n → F), (∀ u ∈ T, u ∈ (ev e).range) → ∃ c, fn e c = (tp fun x => θ) * p
      obtain ⟨n, e, e1, e2⟩ := ex_on (S ∪ T)
      --> n : ℕ;  e : Fin n → F;  e1 : ON e;  e2 : ∀ u ∈ S ∪ T, u ∈ (ev e).range
      obtain ⟨c, hc⟩ := hT n e fun u h => e2 u (by simp [h])
      --> c : (Fin 10 → Fin n) → ℝ;  hc : fn e c = (tp fun x => θ) * p
      refine ⟨_, a1, ⟨n, e, e1, fun u h => e2 u (by simp [h]), _, Sc.smul_mem (kap sp)⁻¹ (Ps_sec sp c), funext fun y => ?_⟩, a2⟩
      --> y : Cf
      --> ⊢ ((tp fun x => θ) * fun x => (kap sp)⁻¹ * As sp p x) y = fn e (Tc sp ((kap sp)⁻¹ • Ps sp c)) y
      have t l : Tc sp ((kap sp)⁻¹ • Ps sp c) l = (kap sp)⁻¹ * As sp c l := by rw [Tc, real_inner_smul_left, ← Tc, Tc_Ps]
      have t2 (g : Equiv.Perm (Fin 10)) : tp (fun _ => θ) y * p (y ∘ g) = fn e c (y ∘ g) := by
        rw [hc]; /-> ⊢ tp (fun x => θ) y * p (y ∘ ⇑g) = ((tp fun x => θ) * p) (y ∘ ⇑g) -/ exact congrArg (· * _) (g.prod_comp univ (fun i => θ (y i)) (by simp)).symm
      --> t2 : ∀ (g : Equiv.Perm (Fin 10)), tp (fun x => θ) y * p (y ∘ ⇑g) = fn e c (y ∘ ⇑g)
      rw [fn_apply]; simp only [Pi.mul_apply, t, As, mul_left_comm (tp _ y), mul_sum, sum_mul, t2, fn_perm]
      --> ⊢ ∑ x, ∑ i, (kap sp)⁻¹ * (sg sp x * (c (i ∘ ⇑x) * tp (fun i_1 => e (i i_1)) y)) = ∑ x, ∑ i, (kap sp)⁻¹ * (sg sp i * c (x ∘ ⇑i)) * tp (fun i => e (x i)) y
      exact pull1 fun _ _ => sum_congr rfl fun _ _ => by ring
    --> s : ℕ → Cf → ℝ
    --> s1 : ∀ (n : ℕ), ∃ n_1 e, ON e ∧ (∀ u ∈ S, u ∈ (ev e).range) ∧ ∃ x ∈ Sc, s n = fn e (Tc sp x)
    --> c0 : Tendsto (fun n => nrm (s n)) atTop (nhds (nrm q))
    --> c1 : Tendsto (fun n => Mol.energy (s n)) atTop (nhds (Mol.energy q))
    --> c2 : Tendsto (fun n => momentumCorrelation (s n)) atTop (nhds (momentumCorrelation q))
    rw [show nrm q = 1 from hq.2.2.2] at c0
    --> c0 : Tendsto (fun n => nrm (s n)) atTop (nhds 1)
    replace c1 := (c0.inv₀ one_ne_zero).mul c1; replace c2 := (c0.inv₀ one_ne_zero).mul c2
    --> c1 : Tendsto (fun x => (nrm (s x))⁻¹ * Mol.energy (s x)) atTop (nhds (1⁻¹ * Mol.energy q))
    --> c2 : Tendsto (fun x => (nrm (s x))⁻¹ * momentumCorrelation (s x)) atTop (nhds (1⁻¹ * momentumCorrelation q))
    rw [inv_one, one_mul] at c1 c2
    --> c1 : Tendsto (fun x => (nrm (s x))⁻¹ * Mol.energy (s x)) atTop (nhds (Mol.energy q))
    --> c2 : Tendsto (fun x => (nrm (s x))⁻¹ * momentumCorrelation (s x)) atTop (nhds (momentumCorrelation q))
    obtain ⟨m, hm⟩ := ((c0.eventually_ne one_ne_zero).and ((c1.eventually_lt_const (lt_add_of_pos_right _ hε)).and
      ((c2.eventually_lt_const (lt_add_of_pos_right _ hε)).and (c2.eventually_const_lt (sub_lt_self _ hε))))).exists
    --> m : ℕ
    --> hm : nrm (s m) ≠ 0 ∧ (nrm (s m))⁻¹ * Mol.energy (s m) < Mol.energy q + ε ∧ (nrm (s m))⁻¹ * momentumCorrelation (s m) < momentumCorrelation q + ε ∧ momentumCorrelation q - ε < (nrm (s m))⁻¹ * momentumCorrelation (s m)
    obtain ⟨n, e, e1, e2, x, hx, hs⟩ := s1 m
    --> n : ℕ;  e : Fin n → F;  e1 : ON e;  e2 : ∀ u ∈ S, u ∈ (ev e).range;  x : FS n;  hx : x ∈ Sc
    --> hs : s m = fn e (Tc sp x)
    simp only [hs, fn_forms e1 hx, _root_.mul_inv_rev, mul_assoc, inv_mul_cancel_left₀ k0.ne'] at hm
    --> hm : kap sp * ⟪x, x⟫ ≠ 0 ∧ ⟪x, x⟫⁻¹ * En e x < Mol.energy q + ε ∧ ⟪x, x⟫⁻¹ * Km e x < momentumCorrelation q + ε ∧ momentumCorrelation q - ε < ⟪x, x⟫⁻¹ * Km e x
    refine ⟨n, e, e1, e2, _, Sc.smul_mem √(⟪x, x⟫⁻¹) hx, ?_⟩
    --> ⊢ ⟪√⟪x, x⟫⁻¹ • x, √⟪x, x⟫⁻¹ • x⟫ = 1 ∧ En e (√⟪x, x⟫⁻¹ • x) < Mol.energy q + ε ∧ Km e (√⟪x, x⟫⁻¹ • x) < momentumCorrelation q + ε ∧ momentumCorrelation q - ε < Km e (√⟪x, x⟫⁻¹ • x)
    rw [(isQ e).1.smul, (isQ e).2.1.smul, (isQ e).2.2.smul, Real.sq_sqrt (inv_nonneg.2 real_inner_self_nonneg)]
    --> ⊢ ⟪x, x⟫⁻¹ * ⟪x, x⟫ = 1 ∧ ⟪x, x⟫⁻¹ * En e x < Mol.energy q + ε ∧ ⟪x, x⟫⁻¹ * Km e x < momentumCorrelation q + ε ∧ momentumCorrelation q - ε < ⟪x, x⟫⁻¹ * Km e x
    exact ⟨inv_mul_cancel₀ (right_ne_zero_of_mul hm.1), hm.2⟩
  have bd : BddBelow (Mol.energy '' {q | Mol.IsState q}) := ⟨EL - 1, by
    --> ⊢ EL - 1 ∈ lowerBounds (Mol.energy '' {q | Mol.IsState q})
    rintro _ ⟨q, hq, rfl⟩
    --> q : (Fin 10 → Space) → ℝ;  hq : q ∈ {q | Mol.IsState q}  ⊢ EL - 1 ≤ Mol.energy q
    obtain ⟨n, e, e1, e2, x, hx, x1, x2, -⟩ := ap hq one_pos
    --> n : ℕ;  e : Fin n → F;  e1 : ON e;  e2 : ∀ u ∈ S, u ∈ (ev e).range;  x : FS n;  hx : x ∈ Sc
    --> x1 : ⟪x, x⟫ = 1;  x2 : En e x < Mol.energy q + 1
    linarith [((h n e e1 e2).2 x hx x1).1]⟩
  have var {n} {e : Fin n → F} (he : ON e) (x) (hx : x ∈ Sc) : Mol.groundEnergy * ⟪x, x⟫ ≤ En e x := by
    by_cases h0 : x = 0
    --> h0 : x = 0
    · simpa [h0] using ((isQ e).1.smul 0 0).ge
    --> h0 : ¬x = 0
    have h0 := real_inner_self_pos.2 h0
    --> h0 : 0 < ⟪x, x⟫
    obtain ⟨s, s1, s2⟩ := st he hx h0
    --> s : ℕ → Cf → ℝ;  s1 : ∀ᶠ (n : ℕ) in atTop, Mol.IsState (s n)
    --> s2 : Tendsto (fun n => Mol.energy (s n)) atTop (nhds ((nrm (fn e (Tc sp x)))⁻¹ * Mol.energy (fn e (Tc sp x))))
    have := ge_of_tendsto s2 (s1.mono fun m h => csInf_le bd ⟨_, h, rfl⟩)
    --> this : sInf (Mol.energy '' {q | Mol.IsState q}) ≤ (nrm (fn e (Tc sp x)))⁻¹ * Mol.energy (fn e (Tc sp x))
    simp only [fn_forms he hx, _root_.mul_inv_rev, mul_assoc, inv_mul_cancel_left₀ k0.ne'] at this
    --> this : sInf (Mol.energy '' {q | Mol.IsState q}) ≤ ⟪x, x⟫⁻¹ * En e x
    exact (le_inv_mul_iff₀' h0).1 this
  have ne : (Mol.energy '' {q | Mol.IsState q}).Nonempty := by
    obtain ⟨n, e, e1, e2⟩ := ex_on S
    --> n : ℕ;  e : Fin n → F;  e1 : ON e;  e2 : ∀ u ∈ S, u ∈ (ev e).range
    obtain ⟨y, y1, y2⟩ := (h n e e1 e2).1
    --> y : FS n;  y1 : y ∈ Sc;  y2 : ⟪y, y⟫ = 1
    obtain ⟨s, s1, -⟩ := st e1 y1 (y2 ▸ one_pos)
    --> s : ℕ → Cf → ℝ;  s1 : ∀ᶠ (n : ℕ) in atTop, Mol.IsState (s n)
    exact ⟨_, _, s1.exists.choose_spec, rfl⟩
  obtain ⟨ε, hε, m⟩ := exists_between (lt_min (half_pos hδ) (lt_min (sub_pos.2 hl) (sub_pos.2 hh)))
  --> ε : ℝ;  hε : 0 < ε;  m : ε < min (δ / 2) (min (lo' - lo) (hi - hi'))
  simp only [lt_min_iff] at m; obtain ⟨m1, m2, m3⟩ := m
  --> m1 : ε < δ / 2;  m2 : ε < lo' - lo;  m3 : ε < hi - hi'
  have key q (hq : Mol.IsState q) (hE : Mol.energy q ≤ Mol.groundEnergy + ε) : lo ≤ momentumCorrelation q ∧ momentumCorrelation q ≤ hi' + ε := by
    obtain ⟨n, e, e1, e2, x, hx, x1, x2, x3, x4⟩ := ap hq hε
    --> n : ℕ;  e : Fin n → F;  e1 : ON e;  e2 : ∀ u ∈ S, u ∈ (ev e).range;  x : FS n;  hx : x ∈ Sc
    --> x1 : ⟪x, x⟫ = 1;  x2 : En e x < Mol.energy q + ε;  x3 : Km e x < momentumCorrelation q + ε
    --> x4 : momentumCorrelation q - ε < Km e x
    obtain ⟨a, b⟩ := ((h n e e1 e2).2 x hx x1).2 _ (var e1) (by linarith)
    --> a : lo' ≤ Km e x;  b : Km e x ≤ hi'
    constructor <;> linarith
  have ub a (ha : ∃ ε > 0, ∀ q, Mol.IsState q → Mol.energy q ≤ Mol.groundEnergy + ε → a ≤ momentumCorrelation q) : a ≤ hi' + ε := by
    obtain ⟨t, ht, ha⟩ := ha
    --> t : ℝ;  ht : t > 0
    --> ha : ∀ (q : (Fin 10 → Space) → ℝ), Mol.IsState q → Mol.energy q ≤ Mol.groundEnergy + t → a ≤ momentumCorrelation q
    obtain ⟨_, ⟨q, hq, rfl⟩, hE⟩ := Real.lt_sInf_add_pos ne (lt_min ht hε)
    --> q : (Fin 10 → Space) → ℝ;  hq : q ∈ {q | Mol.IsState q}
    --> hE : Mol.energy q < sInf (Mol.energy '' {q | Mol.IsState q}) + min t ε
    exact (ha q hq (hE.le.trans (add_le_add le_rfl (min_le_left _ _)))).trans (key q hq (hE.le.trans (add_le_add le_rfl (min_le_right _ _)))).2
  have mem : ∃ ε > 0, ∀ q, Mol.IsState q → Mol.energy q ≤ Mol.groundEnergy + ε → lo ≤ momentumCorrelation q := ⟨ε, hε, fun q a b => (key q a b).1⟩
  exact ⟨le_csSup ⟨_, ub⟩ mem, not_le.2 ((show quantity ≤ hi' + ε from csSup_le ⟨lo, mem⟩ ub).trans_lt (by linarith))⟩
end QC
end

/-! ### The Gaussians and orbitals of the certificate -/
noncomputable section
namespace QC
open Finset Numerics

lemma sgn_eq (i) : sgn i = (-1) ^ i := by simp [sgn, neg_one_pow_eq_ite, Nat.even_iff]
lemma sgn_add (i j) : sgn (i + j) = sgn i * sgn j := by simp [sgn_eq, pow_add]
@[simp] lemma sgn_sq (i) : sgn i * sgn i = 1 := by simp [sgn_eq, ← mul_pow]
@[simp] lemma sgn_0 : sgn 0 = 1 := by simp [sgn]
@[simp] lemma sgn_1 : sgn 1 = -1 := by simp [sgn]
lemma sgn_congr {i j} (h : i % 2 = j % 2 := by omega) : sgn i = sgn j := by simp only [sgn, h]
lemma pmn_eq (s x y) : pmn s x y = x + sgn s * y := by unfold pmn sgn; split_ifs <;> ring
lemma dl_eq (i j) : dl i j = if i = j then 1 else 0 := by simp [dl]
lemma heat_eq : heat = hk := rfl
lemma jn_eq : jn = Jn := rfl
lemma sum_blocks {A} [AddCommMonoid A] (m k : ℕ) (f : ℕ → A) : ∑ a ∈ range (m * k), f a = ∑ b ∈ range m, ∑ t ∈ range k, f (b * k + t) := by
  induction m with
  | zero => simp
  | succ m ih => rw [Nat.succ_mul, sum_range_add, ih, sum_range_succ]
lemma sum_two {A} [AddCommMonoid A] (f : ℕ → A) : ∑ a ∈ range 2, f a = f 0 + f 1 := by simp [sum_range_succ]
lemma sum_three {A} [AddCommMonoid A] (f : ℕ → A) : ∑ a ∈ range 3, f a = f 0 + f 1 + f 2 := by simp [sum_range_succ]
lemma sum_par {A} [AddCommMonoid A] (m : ℕ) (f : ℕ → A) : ∑ a ∈ range (2 * m), f a = ∑ s ∈ range 2, ∑ i ∈ range m, f (2 * i + s) := by
  simp only [mul_comm 2, sum_blocks]; /-> ⊢ ∑ b ∈ range m, ∑ t ∈ range 2, f (b * 2 + t) = ∑ x ∈ range 2, ∑ x_1 ∈ range m, f (x_1 * 2 + x) -/ exact sum_comm
lemma divmod {k t : ℕ} (b) (h : t < k) : (b * k + t) / k = b ∧ (b * k + t) % k = t :=
  (Nat.div_mod_unique (by omega)).2 ⟨by ring, h⟩
lemma sum_cut {A} [AddCommMonoid A] {m k : ℕ} (h : m ≤ k) (f : ℕ → A) : ∑ a ∈ range k, (if a < m then f a else 0) = ∑ a ∈ range m, f a := by
  rw [← sum_filter]; congr 1; ext; simp; omega
lemma max_min {A} {f : ℕ → ℕ → A} (h : ∀ i j, f i j = f j i) (i j) : f (max i j) (min i j) = f i j := by
  rcases le_total i j with k | k <;> simp [k, h j i]
def mirL : Space ≃ₗᵢ[ℝ] Space := .piLpCongrRight 2 fun k : Fin 3 => if k.1 = 2 then .refl ℝ ℝ else .neg ℝ
lemma mirL_apply (x k) : mirL x k = ms 1 k * x k := by
  show (if k.1 = 2 then .refl ℝ ℝ else LinearIsometryEquiv.neg ℝ) (x k) = _
  --> ⊢ (if ↑k = 2 then LinearIsometryEquiv.refl ℝ ℝ else LinearIsometryEquiv.neg ℝ) (x.ofLp k) = ms 1 ↑k * x.ofLp k
  unfold ms; /-> ⊢ … = (if ↑k = 2 then 1 else sgn 1) * x.ofLp k -/ split_ifs <;> simp
@[simp] lemma ms_sq (i k) : ms i k * ms i k = 1 := by unfold ms; /-> ⊢ ((if k = 2 then 1 else sgn i) * if k = 2 then 1 else sgn i) = 1 -/ split_ifs <;> simp
@[simp] lemma mirL2 (x) : mirL (mirL x) = x := by ext; /-> i✝ : Fin 3  ⊢ (mirL (mirL x)).ofLp i✝ = x.ofLp i✝ -/ simp [mirL_apply, ← mul_assoc]
def Mi : F →ₗ[ℝ] F := (SchwartzMap.compCLMOfContinuousLinearEquiv ℝ mirL.toContinuousLinearEquiv).toLinearMap
lemma Mi_apply (u : F) (x) : Mi u x = u (mirL x) := rfl
attribute [irreducible] Mi mirL
@[simp] lemma Mi_Mi (u) : Mi (Mi u) = u := by ext; /-> x✝ : Space  ⊢ (Mi (Mi u)) x✝ = u x✝ -/ simp [Mi_apply]
lemma Mi_pm (u v) : Mi (pm u v) = pm (Mi u) (Mi v) := by ext; /-> x✝ : Space  ⊢ (Mi ((pm u) v)) x✝ = ((pm (Mi u)) (Mi v)) x✝ -/ simp [Mi_apply]
lemma I1_Mi (u) : I1 (Mi u) = I1 u := by simp only [I1_apply, Mi_apply]; /-> ⊢ ∫ (x : Space), u (mirL x) = ∫ (x : Space), u x -/ exact MeasureTheory.integral_comp mirL u
def Inv (B : F →ₗ[ℝ] F →ₗ[ℝ] ℝ) := ∀ u v, B (Mi u) (Mi v) = B u v
lemma ip_Mi : Inv ip := fun u v => by rw [ip_eq, ← Mi_pm, I1_Mi, ip_eq]
lemma D_Mi (k u) : D k (Mi u) = ms 1 k • Mi (D k u) := by
  ext x
  --> x : Space  ⊢ ((D k) (Mi u)) x = (ms 1 ↑k • Mi ((D k) u)) x
  have : HasFDerivAt (Mi u) _ x := ((u.hasFDerivAt _).comp x mirL.hasFDerivAt).congr_of_eventuallyEq (.of_forall (Mi_apply u))
  --> this : HasFDerivAt (⇑(Mi u)) (fderiv ℝ (⇑u) (mirL x) ∘SL ↑↑mirL) x
  simp only [smul_apply, Mi_apply, D_apply, this.fderiv]; rw [← map_smul]
  --> ⊢ (fderiv ℝ (⇑u) (mirL x) ∘SL ↑↑mirL) (ek k) = (fderiv ℝ (⇑u) (mirL x)) (ms 1 ↑k • ek k)
  refine congrArg (fderiv ℝ u _) (PiLp.ext fun l => (mirL_apply _ _).trans ?_)
  --> l : Fin 3  ⊢ ms 1 ↑l * (ek k).ofLp l = (ms 1 ↑k • ek k).ofLp l
  by_cases h : l = k <;> simp [ek, h]
lemma gr_Mi : Inv gr := fun u v => by simp [gr_apply, D_Mi, ip_Mi _ _, ← mul_assoc]
lemma Cg_Mi : Inv Cg := fun u v => by
  --> ⊢ (Cg (Mi u)) (Mi v) = (Cg u) v
  have this u x : ft (Mi u) x = ft u (mirL x) := by
    simp only [ft_eq, SchwartzMap.fourier_coe, ← Real.fourier_comp_linearIsometry]
    --> ⊢ FourierTransform.fourier (⇑((SchwartzMap.postcompCLM Complex.ofRealCLM) (Mi u))) x = FourierTransform.fourier (⇑((SchwartzMap.postcompCLM Complex.ofRealCLM) u) ∘ ⇑mirL) x
    exact congrArg (fun f : Space → ℂ => FourierTransform.fourier f x) (funext fun y => by simp [Mi_apply])
  simp only [Cg_apply, fp_apply, this]; rw [← MeasureTheory.integral_comp mirL]; /-> ⊢ (4 * Real.pi ^ 2)⁻¹ * ∫ (x : Space), 1 / ‖mirL x - 0‖ ^ 2 * inner ℝ ((ft u) (mirL (mirL x))) ((ft v) (mirL (mirL x))) = (4 * Real.pi ^ 2)⁻¹ * ∫ (x : Space), 1 / ‖x - 0‖ ^ 2 * inner ℝ ((ft u) x) ((ft v) x) -/ simp only [mirL2, sub_zero, norm_map]
lemma Mi_ng {t} (h : 0 < t) (z) : Mi (ng t z) = ng t (mirL z) := by
  ext x; simp only [Mi_apply, ng_apply h]; /-> x : Space  ⊢ hk t (‖mirL x - z‖ ^ 2) = hk t (‖x - mirL z‖ ^ 2) -/ rw [← mirL.norm_map, map_sub, mirL2]
lemma KG_Mi {t} (h : 0 < t) : Inv (KG t) := fun u v => by
  --> ⊢ ((KG t) (Mi u)) (Mi v) = ((KG t) u) v
  simp only [KG_iter h]; rw [← MeasureTheory.integral_comp mirL]; /-> ⊢ ∫ (x : Space), (ip (ng t (mirL x))) (Mi u) * (Mi v) (mirL x) = ∫ (y : Space), (ip (ng t y)) u * v y -/ simp only [← Mi_ng h, ip_Mi _ _, Mi_apply, mirL2]
def Par (s : ℕ) : Submodule ℝ F := Module.End.eigenspace Mi (sgn s)
lemma par_iff {s u} : u ∈ Par s ↔ Mi u = sgn s • u := Module.End.mem_eigenspace_iff
def Sy (s : ℕ) : F →ₗ[ℝ] F := .id + sgn s • Mi
lemma Sy_apply (s u) : Sy s u = u + sgn s • Mi u := rfl
lemma Sy_congr {i j} (h : i % 2 = j % 2 := by omega) : Sy i = Sy j := by rw [Sy, sgn_congr h, Sy]
attribute [irreducible] Sy Par
lemma Sy_par (s u) : Sy s u ∈ Par s := by simp [par_iff, Sy_apply, smul_smul, add_comm]
lemma par_pm {s t u v} (h : u ∈ Par s) (k : v ∈ Par t) : pm u v ∈ Par (s + t) := by
  rw [par_iff] at *; /-> h : Mi u = sgn s • u;  k : Mi v = sgn t • v  ⊢ Mi ((pm u) v) = sgn (s + t) • (pm u) v -/ simp [Mi_pm, h, k, sgn_add, smul_smul, mul_comm]
lemma Inv.zero {B} (h : Inv B) {s t u v} (a : u ∈ Par s) (b : v ∈ Par t) (n : s % 2 ≠ t % 2 := by omega) : B u v = 0 := by
  have := h u v
  --> this : (B (Mi u)) (Mi v) = (B u) v
  lin [par_iff.1 a, par_iff.1 b, ← mul_assoc, ← sgn_add, (sgn_congr : sgn (t + s) = sgn 1), sgn_1] at this; /-> this : -1 * (B u) v = (B u) v -/ linarith
lemma Inv.sy {B} (h : Inv B) {s t v} (b : v ∈ Par t) (u) (n : s % 2 = t % 2 := by omega) : B (Sy s u) v = 2 * B u v := by
  have := h u v
  --> this : (B (Mi u)) (Mi v) = (B u) v
  lin [par_iff.1 b, Sy_apply, sgn_congr n] at this ⊢; /-> this : sgn t * (B (Mi u)) v = (B u) v  ⊢ (B u) v + sgn t * (B (Mi u)) v = 2 * (B u) v -/ linarith
def Dn (k : ℕ) := D (Fin.ofNat 3 k)
lemma Dn_val (k : Fin 3) : Dn k = D k := by simp [Dn]
lemma Dn_Sy {k} (h : k < 3) (s u) : Dn k (Sy s u) = Sy (s + k / 2 + 1) (Dn k u) := by
  rw [Dn_val ⟨k, h⟩]; lin [Sy_apply, D_Mi, sgn_add]; /-> ⊢ (D ⟨k, h⟩) u + sgn s • ms 1 k • Mi ((D ⟨k, h⟩) u) = (D ⟨k, h⟩) u + (sgn s * sgn (k / 2) * sgn 1) • Mi ((D ⟨k, h⟩) u) -/ interval_cases k <;> simp [ms]
def vz (z : ℕ → ℝ) := v3 (z 0) (z 1) (z 2)
lemma vz_apply (z k) : vz z k = z k := by fin_cases k <;> rfl
lemma vz_dist (z y) : ‖vz z - vz y‖ ^ 2 = sq3 (z 0 - y 0) (z 1 - y 1) (z 2 - y 2) := by rw [nsq]; /-> ⊢ (vz z - vz y).ofLp 0 ^ 2 + (vz z - vz y).ofLp 1 ^ 2 + (vz z - vz y).ofLp 2 ^ 2 = … -/ simp [vz, sq3, sq]
def gau (q t : ℝ) (z : ℕ → ℝ) : F := q • ng t (vz z)
lemma pm_gau {t s} (ht : 0 < t) (h : 0 < s) (q r z y) : pm (gau q t z) (gau r s y) =
    gau (q * r * heat (t + s) (sq3 (z 0 - y 0) (z 1 - y 1) (z 2 - y 2))) (mixt t s) fun k => mixz t s (z k) (y k) := by
  lin [gau, pm_ng ht h, smul_smul, vz_dist, heat_eq, mixt]
  --> ⊢ (r * (q * hk (t + s) …)) • ng (t * s / (t + s)) ((t + s)⁻¹ • (s • vz z + t • vz y)) = (q * r * hk (t + s) (sq3 (z 0 - y 0) (z 1 - y 1) (z 2 - y 2))) • ng (t * s / (t + s)) (vz fun k => mixz t s (z k) (y k))
  refine congrArg₂ _ (by ring) (congrArg _ ?_); ext; simp [vz_apply, mixz]; /-> i✝ : Fin 3  ⊢ (t + s)⁻¹ * (s * z ↑i✝) + (t + s)⁻¹ * (t * y ↑i✝) = (s * z ↑i✝ + t * y ↑i✝) / (t + s) -/ ring
lemma Mi_gau {t} (h : 0 < t) (q z) : Mi (gau q t z) = gau q t fun k => ms 1 k * z k := by
  lin [gau, Mi_ng h]; congr 2; ext; /-> i✝ : Fin 3  ⊢ (mirL (vz z)).ofLp i✝ = (vz fun k => ms 1 k * z k).ofLp i✝ -/ simp only [mirL_apply, vz_apply]
lemma I1_gau {t} (h : 0 < t) (q z) : I1 (gau q t z) = q := by simp [gau, I1_ng h]
lemma coul_eq {t} (h : 0 < t) (d) : coul t d = Real.pi * Jn 0 t d := by
  simp only [coul]; split_ifs with k; /-> k : d / t < 1e-5  ⊢ ppi * jn 0 t d = Real.pi * Jn 0 t d -/ rfl
  --> k : ¬d / t < 1e-5  ⊢ erf √(d / t) / √d = Real.pi * Jn 0 t d
  have x0 : 0 < d / t := by linarith
  have d0 : 0 < d := (div_pos_iff_of_pos_right h).1 x0
  have := intervalIntegral.mul_integral_comp_mul_left (a := 0) (b := 1) (f := fun u => Real.exp (-u ^ 2)) (c := √(d / t))
  --> this : √(d / t) * ∫ (x : ℝ) in 0..1, Real.exp (-(√(d / t) * x) ^ 2) = ∫ (x : ℝ) in √(d / t) * 0..√(d / t) * 1, Real.exp (-x ^ 2)
  rw [mul_zero, mul_one] at this
  --> this : √(d / t) * ∫ (x : ℝ) in 0..1, Real.exp (-(√(d / t) * x) ^ 2) = ∫ (x : ℝ) in 0..√(d / t), Real.exp (-x ^ 2)
  rw [erf, ← this]; simp only [mul_pow, Real.sq_sqrt x0.le, Jn, neg_mul, mul_zero, pow_zero, one_mul]
  --> ⊢ 2 / √Real.pi * (√(d / t) * ∫ (x : ℝ) in 0..1, Real.exp (-(d / t * x ^ 2))) / √d = Real.pi * (2 / (Real.pi * √(Real.pi * t) * 1) * ∫ (u : ℝ) in 0..1, Real.exp (-(d / t * u ^ 2)))
  generalize (∫ u in (0:ℝ)..1, Real.exp (-(d / t * u ^ 2))) = I
  --> I : ℝ  ⊢ 2 / √Real.pi * (√(d / t) * I) / √d = Real.pi * (2 / (Real.pi * √(Real.pi * t) * 1) * I)
  rw [Real.sqrt_div d0.le, Real.sqrt_mul Real.pi_pos.le]; /-> ⊢ 2 / √Real.pi * (√d / √t * I) / √d = Real.pi * (2 / (Real.pi * (√Real.pi * √t) * 1) * I) -/ field_simp
def G (i : ℕ) := gau (gq i) (gt i) (gz i)
lemma gt_pos (i) : 0 < gt i := Real.exp_pos _
lemma rt_pos (k j) : 0 < rt k j := Real.exp_pos _
lemma mixt_pos {t s} (h : 0 < t) (k : 0 < s) : 0 < mixt t s := by unfold mixt; positivity
lemma pt_pos (i j) : 0 < pt i j := mixt_pos (gt_pos i) (gt_pos j)
lemma pm_G (i j) : pm (G i) (G j) = gau (ovl i j) (pt i j) (pz i j) := pm_gau (gt_pos i) (gt_pos j) _ _ _ _
lemma ip_G (i j) : ip (G i) (G j) = ovl i j := by rw [ip_eq, pm_G, I1_gau (pt_pos i j)]
lemma der_G {k} (h : k < 3) (i j) : ip (G i) (Dn k (G j)) = der k i j := by
  rw [Dn_val ⟨k, h⟩, ip_D]; lin [G, gau, ip_Dng (gt_pos i) (gt_pos j), vz_dist, vz_apply, der, ovl, gd, heat_eq]; /-> ⊢ -(gq j * (gq i * (2 * (gz i k - gz j k) / (gt i + gt j) * hk (gt i + gt j) (sq3 (gz i 0 - gz j 0) (gz i 1 - gz j 1) (gz i 2 - gz j 2))))) = 2 * (gz j k - gz i k) / (gt i + gt j) * (gq i * gq j * hk (gt i + gt j) (sq3 (gz i 0 - gz j 0) (gz i 1 - gz j 1) (gz i 2 - gz j 2))) -/ ring
lemma gr_G (i j) : gr (G i) (G j) = kin i j := by
  simp [gr_apply, G, gau, ip_DDng (gt_pos i) (gt_pos j), vz_dist, vz_apply, kin, ovl, gd, heat_eq, Fin.sum_univ_three]; unfold sq3; ring
lemma Mi_G (i j) (h : i / 2 = j / 2 ∧ i ≠ j := by omega) : Mi (G i) = G j := by
  rw [G, Mi_gau (gt_pos i)]; simp only [G, gq, gt, h.1]; congr 1; ext k
  --> k : ℕ  ⊢ ms 1 k * gz i k = gz j k
  simp only [gz, h.1, ms, (sgn_congr : sgn j = sgn (1 + i)), sgn_add]; /-> ⊢ (if k = 2 then 1 else sgn 1) * ((if k = 2 then 1 else sgn i) * gzd (j / 2) k) = (if k = 2 then 1 else sgn 1 * sgn i) * gzd (j / 2) k -/ split_ifs <;> ring
def Ba (s t : ℕ) := Sy s (G (2 * t))
lemma Ba_eq (s t) : Ba s t = G (2 * t) + sgn s • G (2 * t + 1) := by rw [Ba, Sy_apply, Mi_G _ (2 * t + 1)]
def Bf (b t : ℕ) := if b = 2 then G (ui t) else Ba b t
def Ob (b i : ℕ) := ∑ t ∈ range (nb b), co b i t • Bf b t
lemma Ob_on (H : Facts) {b} (hb : b < 3) : ∀ i < nb b, ∀ j < nb b, ip (Ob b i) (Ob b j) = if i = j then 1 else 0 := by
  have s t u : ip (Bf b t) (Bf b u) = sb b t u := by
    unfold Bf sb; split_ifs; /-> h✝ : b = 2  ⊢ (ip (G (ui t))) (G (ui u)) = ovl (2 * (oU + t)) (2 * (oU + u)) -/ exact ip_G _ _
    --> h✝ : ¬b = 2  ⊢ (ip (Ba b t)) (Ba b u) = 2 * (ovl (2 * t) (2 * u) + sgn b * ovl (2 * t) (2 * u + 1))
    rw [Ba, Ba, ip_Mi.sy (Sy_par _ _), ← Ba]; /-> ⊢ 2 * (ip (G (2 * t))) (Ba b u) = 2 * (ovl (2 * t) (2 * u) + sgn b * ovl (2 * t) (2 * u + 1)) -/ lin [Ba_eq, ip_G]
  let c i := ∑ t ∈ range (nb b), c0 b i t • Bf b t
  let w i := ∑ t ∈ range (nb b), gs b i (2 * t + 1) • Bf b t
  have r i : w i = c i - ∑ j ∈ range i, (gs b j (2 * i) / gs b j (2 * j)) • w j := by
    simp only [w, c, smul_sum, smul_smul]; rw [sum_comm, ← sum_sub_distrib]; refine sum_congr rfl fun t _ => ?_
    --> t : ℕ;  x✝ : t ∈ range (nb b)
    --> ⊢ gs b i (2 * t + 1) • Bf b t = c0 b i t • Bf b t - ∑ x ∈ range i, (gs b x (2 * i) / gs b x (2 * x) * gs b x (2 * t + 1)) • Bf b t
    rw [gs, sub_smul, sum_smul, gs0, if_neg (by omega), show (2 * t + 1) / 2 = t by omega]
  have cc i j : ip (c i) (c j) = gs0 b i (2 * j) := by simp [c, gs0, sc, s, mul_sum]; /-> ⊢ ∑ x ∈ range (nb b), ∑ i_1 ∈ range (nb b), c0 b j x * (c0 b i i_1 * sb b i_1 x) = ∑ x ∈ range (nb b), ∑ i_1 ∈ range (nb b), c0 b i x * (c0 b j i_1 * sb b x i_1) -/ resum
  have o i : Ob b i = (√(gs b i (2 * i)))⁻¹ • w i := by simp only [Ob, w, co, smul_sum, smul_smul, inv_mul_eq_div]
  clear_value c w
  have wc i k : ip (w i) (c k) = gs b i (2 * k) := by
    induction i using Nat.strong_induction_on with | _ i ih =>
    --> ih : ∀ m < i, (ip (w m)) (c k) = gs b m (2 * k)
    rw [r, gs]; lin [cc]; congr 1; /-> ⊢ ∑ x ∈ range i, gs b x (2 * i) / gs b x (2 * x) * (ip (w x)) (c k) = ∑ j ∈ range i, gs b j (2 * i) / gs b j (2 * j) * gs b j (2 * k) -/ exact sum_congr rfl fun j h => by rw [ih j (mem_range.1 h)]
  have p := H.fgs b hb
  --> p : ∀ i < nb b, 0 < gs b i (2 * i)
  have ww i (hi : i < nb b) : (∀ j < i, ip (w i) (w j) = 0) ∧ ip (w i) (w i) = gs b i (2 * i) := by
    induction i using Nat.strong_induction_on with | _ i ih =>
    --> ih : ∀ m < i, m < nb b → (∀ j < m, (ip (w m)) (w j) = 0) ∧ (ip (w m)) (w m) = gs b m (2 * m)
    have this j (h : j < i) : ip (w i) (w j) = 0 := by
      rw [ip_comm, r i]; lin [wc]
      --> ⊢ gs b j (2 * i) - ∑ x ∈ range i, gs b x (2 * i) / gs b x (2 * x) * (ip (w j)) (w x) = 0
      rw [sum_eq_single_of_mem j (mem_range.2 h), (ih j h (by omega)).2, div_mul_cancel₀ _ (p j (by omega)).ne', sub_self]
      --> ⊢ ∀ b_1 ∈ range i, b_1 ≠ j → gs b b_1 (2 * i) / gs b b_1 (2 * b_1) * (ip (w j)) (w b_1) = 0
      intro k a n; rw [mem_range] at a; rcases n.lt_or_gt with n | n
      --> k : ℕ;  a : k < i;  n✝ : k ≠ j;  n : k < j  ⊢ gs b k (2 * i) / gs b k (2 * k) * (ip (w j)) (w k) = 0
      · rw [(ih j h (by omega)).1 k n, mul_zero]
      --> k : ℕ;  a : k < i;  n✝ : k ≠ j;  n : j < k  ⊢ gs b k (2 * i) / gs b k (2 * k) * (ip (w j)) (w k) = 0
      · rw [ip_comm, (ih k a (by omega)).1 j n, mul_zero]
    refine ⟨this, ?_⟩
    --> ⊢ (ip (w i)) (w i) = gs b i (2 * i)
    nth_rw 2 [r]; lin [wc]; /-> ⊢ gs b i (2 * i) - ∑ x ∈ range i, gs b x (2 * i) / gs b x (2 * x) * (ip (w i)) (w x) = gs b i (2 * i) -/ rw [sum_eq_zero fun j h => by rw [this j (mem_range.1 h), mul_zero], sub_zero]
  intro i a j k; lin [o]
  --> i : ℕ;  a : i < nb b;  j : ℕ;  k : j < nb b
  --> ⊢ (√(gs b j (2 * j)))⁻¹ * ((√(gs b i (2 * i)))⁻¹ * (ip (w i)) (w j)) = if i = j then 1 else 0
  rcases lt_trichotomy i j with h | rfl | h
  --> h : i < j
  · rw [ip_comm]; /-> ⊢ (√(gs b j (2 * j)))⁻¹ * ((√(gs b i (2 * i)))⁻¹ * (ip (w j)) (w i)) = if i = j then 1 else 0 -/ simp [(ww j k).1 i h, h.ne]
  --> k : i < nb b
  --> ⊢ (√(gs b i (2 * i)))⁻¹ * ((√(gs b i (2 * i)))⁻¹ * (ip (w i)) (w i)) = if i = i then 1 else 0
  · have := p i a; rw [(ww i a).2, if_pos rfl]; field_simp; /-> this : 0 < gs b i (2 * i)  ⊢ gs b i (2 * i) = √(gs b i (2 * i)) ^ 2 -/ rw [Real.sq_sqrt this.le]
  --> h : j < i
  · simp [(ww i a).1 j h, h.ne']
def Xh (p : ℕ) := ∑ t ∈ range nh, cx p t • G (2 * t)
def X (p : ℕ) := Sy p (Xh p)
lemma X_par (p) : X p ∈ Par p := Sy_par _ _
lemma X_eq (p) : X p = ∑ t ∈ range nh, cx p t • Ba p t := by lin [X, Xh, Ba]
lemma X_lin (l : F →ₗ[ℝ] ℝ) (p) : l (X p) = ∑ t ∈ range nh, cx p t * (l (G (2 * t)) + sgn p * l (G (2 * t + 1))) := by lin [X_eq, Ba_eq]
lemma sizes : M = 2 * Mh ∧ 5 ≤ M ∧ Mh ≤ nh := by refine ⟨rfl, ?_, Nat.le_add_right _ _⟩; rw [M, Mh]; /-> ⊢ 5 ≤ 2 * (3 + size 12) -/ omega
lemma X_on (H : Facts) {p q} (h : p < M) (k : q < M) : ip (X p) (X q) = dl p q := by
  by_cases e : p % 2 = q % 2
  --> e : p % 2 = q % 2
  · have n (p : ℕ) : p % 2 ≠ 2 := by omega
    have this p : X p = Ob (p % 2) (p / 2) := by simp only [X_eq, Ob, nb, Bf, if_neg (n p), cx, Ba, (Sy_congr : Sy (p % 2) = Sy p)]
    have s := sizes
    --> s : M = 2 * Mh ∧ 5 ≤ M ∧ Mh ≤ nh
    rw [this, this, e, Ob_on H (by omega), dl_eq]; /-> ⊢ (if p / 2 = q / 2 then 1 else 0) = if p = q then 1 else 0 -/ exact if_congr (by omega) rfl rfl
    --> ⊢ p / 2 < nb (q % 2)
    all_goals rw [nb, if_neg (n q)]; omega
  --> e : ¬p % 2 = q % 2
  · rw [ip_Mi.zero (X_par p) (X_par q), dl, if_neg (by omega), Nat.cast_zero]
lemma fxx_eq (B : F →ₗ[ℝ] F →ₗ[ℝ] ℝ) (f) (h : ∀ i j, B (G i) (G j) = form f i j) (p q) : B (X p) (X q) = fxx f p q :=
  (X_lin (B.flip (X q)) p).trans (by simp only [LinearMap.flip_apply, X_lin, h]; /-> ⊢ ∑ x ∈ range nh, cx p x * (∑ x_1 ∈ range nh, cx q x_1 * (form f (2 * x) (2 * x_1) + sgn q * form f (2 * x) (2 * x_1 + 1)) + sgn p * ∑ x_1 ∈ range nh, cx q x_1 * (form f (2 * x + 1) (2 * x_1) + sgn q * form f (2 * x + 1) (2 * x_1 + 1))) = fxx f p q -/ rfl)
lemma gr_X (p q) : gr (X p) (X q) = fxx 4 p q := fxx_eq gr 4 (by simp [gr_G, form]) p q
lemma der_X {k} (h : k < 3) (p q) : ip (X p) (Dn k (X q)) = fxx k p q :=
  fxx_eq (ip.compl₂ (Dn k)) k (by simp [der_G h, form, h.ne, show k ≠ 4 by omega]) p q
lemma ip_GX (i p) : ip (G i) (X p) = sgx i p := by simp only [X_lin, ip_G]; /-> ⊢ ∑ x ∈ range nh, cx p x * (ovl i (2 * x) + sgn p * ovl i (2 * x + 1)) = sgx i p -/ rfl
lemma ul_zero (i) {p} (h : 5 ≤ p) : ul i p = 0 := by simp only [ul, dl_eq]; /-> ⊢ (if 4 ≤ i then if p = 4 then 1 else 0 else if i / 2 = p / 2 then rh * sgn (i * p) else 0) = 0 -/ split_ifs <;> first | rfl | omega
lemma ul_on {i j} (h : i < 5) (k : j < 5) : ∑ p ∈ range M, ul i p * ul j p = if i = j then 1 else 0 := by
  rw [← sum_subset (range_mono sizes.2.1) fun p _ h => by rw [ul_zero i (by simpa using h), zero_mul]]
  --> ⊢ ∑ x ∈ range 5, ul i x * ul j x = if i = j then 1 else 0
  have : rh * rh = 1 / 2 := Real.mul_self_sqrt (by norm_num)
  interval_cases i <;> interval_cases j <;> norm_num [sum_range_succ, ul, dl, sgn, this]
lemma sum_nuc (f : ℝ → Space → ℝ) : ∑ a, f (nZ a) (nR a) = ∑ a ∈ range 7, f (nz a) (vz (nx a)) := by
  refine (Fin.sum_univ_fun_getElem nuclei fun n => f n.1 n.2).trans ?_
  --> ⊢ (List.map (fun n => f n.1 n.2) nuclei).sum = ∑ a ∈ range 7, f (nz a) (vz (nx a))
  simp [nuclei, sum_range_succ, nz, nx, vz, v3, pick, add_assoc]
lemma vnn_eq : nuclearRepulsion nuclei = vnn := by
  have : nuclei = [0, 1, 2, 3, 4, 5, 6].map fun a => (nz a, vz (nx a)) := by simp [nuclei, nz, nx, vz, v3, pick]
  simp only [this, List.map, nuclearRepulsion, List.sum_cons, List.sum_nil, vnn, nd, ← vz_dist, Real.sqrt_sq (norm_nonneg _), sum_range_succ, sum_range_zero]; ring
def Mu (w : ℕ) := gau (mq w) (mwd w) (mz w)
lemma mt_pos (w) : 0 < mwd w := by unfold mwd; /-> ⊢ 0 < if w < 84 then rt 1 (w % 14) else if w < 105 then rt 2 (w - 84) else rt 0 (ak ((w - 105) / 2)) -/ split_ifs <;> exact rt_pos _ _
def Ax (j : ℕ) := Mu (105 + j)
lemma Ax_eq (j) : Ax j = gau (rc 0 (ak (j / 2))) (rt 0 (ak (j / 2))) (az j) := by
  simp [Ax, Mu, gau, vz, mq, mwd, mz, show ¬105 + j < 84 by omega]
def Vn := ∑ w ∈ range 105, Mu w
def Vt := Vn + ∑ j ∈ range 14, aqd (j / 2) • Ax j
def Rad (k : ℕ) (z : ℕ → ℝ) := ∑ j ∈ range (rn k), gau (rc k j) (rt k j) z
lemma Rad_apply (k z x) : Rad k z x = rs k (‖x - vz z‖ ^ 2) := by simp [Rad, gau, ng_apply (rt_pos _ _), rs, heat_eq]
lemma Vn_eq (H : Facts) : Vn = -∑ a ∈ range 7, nz a • Rad (if a = 4 then 2 else 1) (nx a) := by
  have a b (h : b ∈ range 6) : ∑ t ∈ range 14, Mu (b * 14 + t) = -Rad 1 (nx (b + b / 4)) := by
    rw [Rad, H.frad.1, ← sum_neg_distrib]; refine sum_congr rfl fun t k => ?_; rw [mem_range] at h k
    --> h : b < 6;  t : ℕ;  k : t < 14  ⊢ Mu (b * 14 + t) = -gau (rc 1 t) (rt 1 t) (nx (b + b / 4))
    simp only [Mu, gau, vz, mq, mwd, mz, if_pos (show b * 14 + t < 84 by omega), divmod b k, neg_smul]
  have b : ∑ t ∈ range 21, Mu (84 + t) = (-4:ℝ) • Rad 2 (nx 4) := by
    rw [Rad, H.frad.2.1, smul_sum]; refine sum_congr rfl fun t k => ?_; rw [mem_range] at k
    --> t : ℕ;  k : t < 21  ⊢ Mu (84 + t) = -4 • gau (rc 2 t) (rt 2 t) (nx 4)
    simp [Mu, gau, vz, mq, mwd, mz, show 84 + t < 105 by omega, smul_smul]
  rw [Vn, sum_range_add _ 84 21, b, sum_blocks 6 14, sum_congr rfl a]; simp [sum_range_succ, nz]; /-> ⊢ -Rad 1 (nx 6) + (-Rad 1 (nx 5) + (-Rad 1 (nx 3) + (-Rad 1 (nx 2) + (-Rad 1 (nx 1) + -Rad 1 (nx 0))))) + -(4 • Rad 2 (nx 4)) = -Rad 1 (nx 6) + (-Rad 1 (nx 5) + (-(4 • Rad 2 (nx 4)) + (-Rad 1 (nx 3) + (-Rad 1 (nx 2) + (-Rad 1 (nx 1) + -Rad 1 (nx 0)))))) -/ module
lemma Mi_Vn (H : Facts) : Mi Vn = Vn := by
  have this k a b (h : (vz fun k => ms 1 k * nx a k) = vz (nx b)) : Mi (Rad k (nx a)) = Rad k (nx b) := by
    lin [Rad, Mi_gau (rt_pos _ _)]; /-> ⊢ (∑ x ∈ range (rn k), gau (rc k x) (rt k x) fun k => ms 1 k * nx a k) = ∑ j ∈ range (rn k), gau (rc k j) (rt k j) (nx b) -/ simp only [gau, h]
  simp [Vn_eq H, sum_range_succ, nz]
  --> ⊢ -Mi (Rad 1 (nx 6)) + (-Mi (Rad 1 (nx 5)) + (-(4 • Mi (Rad 2 (nx 4))) + (-Mi (Rad 1 (nx 3)) + (-Mi (Rad 1 (nx 2)) + (-Mi (Rad 1 (nx 1)) + -Mi (Rad 1 (nx 0))))))) = -Rad 1 (nx 6) + (-Rad 1 (nx 5) + (-(4 • Rad 2 (nx 4)) + (-Rad 1 (nx 3) + (-Rad 1 (nx 2) + (-Rad 1 (nx 1) + -Rad 1 (nx 0))))))
  rw [this 1 0 2, this 1 1 3, this 1 2 0, this 1 3 1, this 2 4 4, this 1 5 6, this 1 6 5]; /-> ⊢ -Rad 1 (nx 5) + (-Rad 1 (nx 6) + (-(4 • Rad 2 (nx 4)) + (-Rad 1 (nx 1) + (-Rad 1 (nx 0) + (-Rad 1 (nx 3) + -Rad 1 (nx 2)))))) = … -/ module
  --> ⊢ (vz fun k => ms 1 k * nx 6 k) = vz (nx 5)
  all_goals simp [vz, ms, nx, pick]
end QC
end

/-! ### Pointwise bounds on the potentials -/
noncomputable section
namespace QC
open Finset Numerics Real

lemma ex_cell (g : ℕ → ℝ) (r : ℝ) (h : g 0 ≤ r) (n) (k : r < g n) : ∃ i < n, g i ≤ r ∧ r < g (i + 1) := by
  induction n with
  | zero => linarith
  | succ n ih =>
    rcases lt_or_ge r (g n) with e | e
    · obtain ⟨i, a, b⟩ := ih e; exact ⟨i, by omega, b⟩
    · exact ⟨n, by omega, e, k⟩
lemma rs_taylor (k) {a t b : ℝ} (h : a ≤ t) (l : t ≤ b) : rs k a - (t - a) * rd k a - (b - a) ^ 2 * ra k 2 a ≤ rs k t := by
  simp only [rs, rd, ra, mul_sum, ← sum_sub_distrib, heat_eq]; refine sum_le_sum fun j _ => ?_
  --> j : ℕ;  x✝ : j ∈ range (rn k)
  --> ⊢ rc k j * hk (rt k j) a - (t - a) * (rc k j * hk (rt k j) a / rt k j) - (b - a) ^ 2 * (|rc k j| * hk (rt k j) a / rt k j ^ 2) ≤ rc k j * hk (rt k j) t
  have w0 := rt_pos k j; generalize rt k j = w at *; generalize rc k j = c
  --> w : ℝ;  w0 : 0 < w;  c : ℝ
  --> ⊢ c * hk w a - (t - a) * (c * hk w a / w) - (b - a) ^ 2 * (|c| * hk w a / w ^ 2) ≤ c * hk w t
  have e : hk w t = hk w a * exp (-((t - a) / w)) := by rw [hk, hk, div_mul_eq_mul_div, ← exp_add]; congr 2; /-> ⊢ -t / w = -a / w + -((t - a) / w) -/ ring
  have x0 : 0 ≤ (t - a) / w := div_nonneg (by linarith) w0.le
  have x1 : ((t - a) / w) ^ 2 ≤ ((b - a) / w) ^ 2 := by gcongr
  have key : 0 ≤ c * (exp (-((t - a) / w)) - 1 + (t - a) / w) + |c| * ((b - a) / w) ^ 2 := by
    generalize (t - a) / w = x at *
    --> x : ℝ;  e : hk w t = hk w a * rexp (-x);  x0 : 0 ≤ x;  x1 : x ^ 2 ≤ ((b - a) / w) ^ 2
    --> ⊢ 0 ≤ c * (rexp (-x) - 1 + x) + |c| * ((b - a) / w) ^ 2
    have e1 := add_one_le_exp (-x); have e2 := add_one_le_exp x
    --> e1 : -x + 1 ≤ rexp (-x);  e2 : x + 1 ≤ rexp x
    have e3 : exp (-x) ≤ 1 - x + x ^ 2 := by
      rw [exp_neg, inv_le_iff_one_le_mul₀ (exp_pos x)]
      --> ⊢ 1 ≤ (1 - x + x ^ 2) * rexp x
      nlinarith [pow_nonneg x0 3, mul_le_mul_of_nonneg_left e2 (by nlinarith : 0 ≤ 1 - x + x ^ 2)]
    nlinarith [neg_abs_le c, abs_nonneg c]
  rw [e]; /-> ⊢ … ≤ c * (hk w a * rexp (-((t - a) / w))) -/ linear_combination mul_nonneg (hk_pos w0 a).le key
lemma rs_anti (H : Facts) {k} (h : k < 3) {a b} (l : a ≤ b) : 0 ≤ rs k b ∧ rs k b ≤ rs k a :=
  ⟨sum_nonneg fun j m => (mul_pos (H.frad.2.2 k h j (mem_range.1 m)) (hk_pos (rt_pos _ _) _)).le,
    sum_le_sum fun j m => mul_le_mul_of_nonneg_left (hk_anti (rt_pos _ _) l) (H.frad.2.2 k h j (mem_range.1 m)).le⟩
lemma nuc_rad (H : Facts) {k} (h : k < 2) {r : ℝ} (r0' : 0 < r) : 1 / r ≤ rs 0 (r ^ 2) + rs (k + 1) (r ^ 2) + r0 (k + 1) + Numerics.hardy / r ^ 2 := by
  obtain ⟨h1, h2, h3, h4⟩ := H.fnuc k h
  --> h1 : rg (k + 1) 0 < Numerics.hardy;  h2 : 0 < r0 (k + 1)
  --> h3 : 1 < r0 (k + 1) * rg (k + 1) (rsteps (k + 1))
  --> h4 : ∀ i < rsteps (k + 1), 0 < rg (k + 1) i ∧ 0 < nucok (k + 1) (rg (k + 1) i) (rg (k + 1) (i + 1))
  have e0 : 0 < Numerics.hardy := by norm_num [Numerics.hardy]
  have p0 := (rs_anti H (k := 0) (by omega) (le_refl (r ^ 2))).1
  --> p0 : 0 ≤ rs 0 (r ^ 2)
  have p1 := (rs_anti H (k := k + 1) (by omega) (le_refl (r ^ 2))).1
  --> p1 : 0 ≤ rs (k + 1) (r ^ 2)
  rcases lt_or_ge r (rg (k + 1) 0) with a | a
  --> a : r < rg (k + 1) 0
  · have : 1 / r ≤ Numerics.hardy / r ^ 2 := by field_simp; /-> ⊢ r ≤ Numerics.hardy -/ linarith
    linarith
  --> a : rg (k + 1) 0 ≤ r
  rcases le_or_gt (rg (k + 1) (rsteps (k + 1))) r with b | b
  --> b : rg (k + 1) (rsteps (k + 1)) ≤ r
  · have : 1 / r ≤ r0 (k + 1) := by field_simp; /-> ⊢ 1 ≤ r * r0 (k + 1) -/ nlinarith
    linarith [div_pos e0 (pow_pos r0' 2)]
  --> b : r < rg (k + 1) (rsteps (k + 1))
  obtain ⟨i, i1, i2, i3⟩ := ex_cell _ r a _ b
  --> i : ℕ;  i1 : i < rsteps (k + 1);  i2 : rg (k + 1) i ≤ r;  i3 : r < rg (k + 1) (i + 1)
  obtain ⟨a0, ok⟩ := h4 i i1
  --> a0 : 0 < rg (k + 1) i;  ok : 0 < nucok (k + 1) (rg (k + 1) i) (rg (k + 1) (i + 1))
  clear a b h1 h3 h4
  generalize rg (k + 1) i = a at *; generalize rg (k + 1) (i + 1) = b at *
  --> a : ℝ;  i2 : a ≤ r;  a0 : 0 < a;  b : ℝ;  i3 : r < b;  ok : 0 < nucok (k + 1) a b
  have b0 : 0 < b := by linarith
  have l1 : a ^ 2 ≤ r ^ 2 := by gcongr
  have l2 : r ^ 2 ≤ b ^ 2 := by gcongr
  have c1 : Numerics.hardy / b ^ 2 ≤ Numerics.hardy / r ^ 2 := by gcongr
  have c2 : 1 / r ≤ 1 / a - (r ^ 2 - a ^ 2) * (1 / (a * b * (a + b))) := by
    field_simp; /-> ⊢ a * b * (a + b) ≤ r * (b * (a + b) - (r ^ 2 - a ^ 2)) -/ linarith [mul_nonneg (mul_nonneg (sub_nonneg.2 i2) (sub_nonneg.2 i3.le)) (by positivity : 0 ≤ a + b + r)]
  have c3 x : (r ^ 2 - a ^ 2) * x ≤ (b ^ 2 - a ^ 2) * |x| := (mul_le_mul_of_nonneg_left (le_abs_self x) (by linarith)).trans (by gcongr)
  simp only [nucok] at ok
  --> ok : 0 < rs 0 (a ^ 2) + rs (k + 1) (a ^ 2) + r0 (k + 1) + Numerics.hardy / b ^ 2 - 1 / a - (b ^ 2 - a ^ 2) ^ 2 * (ra 0 2 (a ^ 2) + ra (k + 1) 2 (a ^ 2)) - (b ^ 2 - a ^ 2) * |rd 0 (a ^ 2) + rd (k + 1) (a ^ 2) - 1 / (a * b * (a + b))|
  linarith [rs_taylor 0 l1 l2, rs_taylor (k + 1) l1 l2, c3 (rd 0 (a ^ 2) + rd (k + 1) (a ^ 2) - 1 / (a * b * (a + b)))]
lemma w_rad (H : Facts) {r : ℝ} (r0' : 0 < r) : 0 < r0 3 + rs 3 (r ^ 2) ∧ 1 ≤ (r0 3 + rs 3 (r ^ 2)) * (1 / r - rs 0 (r ^ 2) + kp) := by
  obtain ⟨h1, h2, h3, h4⟩ := H.fwrad
  --> h1 : rg 3 0 = 0;  h2 : 0 < rend;  h3 : 1 < max 0 (r0 3 - ra 3 0 (rend ^ 2)) * (kp - rs 0 (rend ^ 2))
  --> h4 : ∀ i < rsteps 3, 0 ≤ rg 3 i ∧ 1 < wok (rg 3 i) (rg 3 (i + 1))
  have key {a b c d : ℝ} (h : 1 < max 0 a * b) (k : a ≤ c) (l : b ≤ d) : 0 < c ∧ 1 ≤ c * d := by
    rcases le_or_gt a 0 with e | e
    --> e : a ≤ 0
    · rw [max_eq_left e] at h; /-> h : 1 < 0 * b -/ linarith
    --> e : 0 < a
    rw [max_eq_right e.le] at h
    --> h : 1 < a * b
    exact ⟨by linarith, h.le.trans (mul_le_mul k l (by nlinarith) (by linarith))⟩
  rcases le_or_gt rend r with b | b
  --> b : rend ≤ r
  · have l : rend ^ 2 ≤ r ^ 2 := by gcongr
    refine key h3 ?_ (by linarith [(rs_anti H (k := 0) (by omega) l).2, one_div_pos.2 r0'])
    --> ⊢ r0 3 - ra 3 0 (rend ^ 2) ≤ r0 3 + rs 3 (r ^ 2)
    rw [sub_eq_add_neg, add_le_add_iff_left, ra, ← sum_neg_distrib]; refine sum_le_sum fun j _ => ?_
    --> j : ℕ;  x✝ : j ∈ range (rn 3)
    --> ⊢ -(|rc 3 j| * heat (rt 3 j) (rend ^ 2) / rt 3 j ^ 0) ≤ rc 3 j * heat (rt 3 j) (r ^ 2)
    rw [pow_zero, div_one, heat_eq]
    --> ⊢ -(|rc 3 j| * hk (rt 3 j) (rend ^ 2)) ≤ rc 3 j * hk (rt 3 j) (r ^ 2)
    nlinarith [hk_anti (rt_pos 3 j) l, hk_pos (rt_pos 3 j) (r ^ 2), neg_abs_le (rc 3 j), abs_nonneg (rc 3 j)]
  --> b : r < rend
  obtain ⟨i, i1, i2, i3⟩ := ex_cell (rg 3) r (by linarith) _ b
  --> i : ℕ;  i1 : i < rsteps 3;  i2 : rg 3 i ≤ r;  i3 : r < rg 3 (i + 1)
  obtain ⟨a0, ok⟩ := h4 i i1
  --> a0 : 0 ≤ rg 3 i;  ok : 1 < wok (rg 3 i) (rg 3 (i + 1))
  clear b h1 h3 h4
  generalize rg 3 i = a at *; generalize rg 3 (i + 1) = b at *
  --> a : ℝ;  i2 : a ≤ r;  a0 : 0 ≤ a;  b : ℝ;  i3 : r < b;  ok : 1 < wok a b
  have l1 : a ^ 2 ≤ r ^ 2 := by gcongr
  have l2 : r ^ 2 ≤ b ^ 2 := by gcongr
  have c3 x : (r ^ 2 - a ^ 2) * x ≤ (b ^ 2 - a ^ 2) * max 0 x := (mul_le_mul_of_nonneg_left (le_max_right 0 x) (by linarith)).trans (by gcongr)
  exact key ok (by linarith [rs_taylor 3 l1 l2, c3 (rd 3 (a ^ 2))]) (by linarith [(rs_anti H (k := 0) (by omega) l1).2, one_div_le_one_div_of_le r0' i3.le])

lemma node_ok {t θ : ℝ} (t0 : 0 < t) (h0 : 0 ≤ θ) (h1 : θ ≤ 1) (c y d : ℝ) :
    let L := (1 - θ) * node c t y d + θ * node c t (y + d) d
    if c < 0 then exp (-(y + θ * d) ^ 2 / t) ≤ L else 0 ≤ L ∧ L ≤ exp (-(y + θ * d) ^ 2 / t) := by
  have h2 := sub_nonneg.2 h1
  --> h2 : 0 ≤ 1 - θ
  simp only [node]; split_ifs
  --> h✝ : c < 0
  --> ⊢ rexp (-(y + θ * d) ^ 2 / t) ≤ (1 - θ) * rexp ((d ^ 2 / 4 - y ^ 2) / t) + θ * rexp ((d ^ 2 / 4 - (y + d) ^ 2) / t)
  · refine le_trans (exp_le_exp.2 ?_) (convexOn_exp.2 trivial trivial h2 h0 (by ring))
    --> ⊢ -(y + θ * d) ^ 2 / t ≤ (1 - θ) • ((d ^ 2 / 4 - y ^ 2) / t) + θ • ((d ^ 2 / 4 - (y + d) ^ 2) / t)
    simp only [smul_eq_mul]; field_simp; /-> ⊢ -((y + θ * d) ^ 2 * 4) ≤ (1 - θ) * (d ^ 2 - y ^ 2 * 4) + θ * (d ^ 2 - 4 * (y + d) ^ 2) -/ linarith [sq_nonneg (d * (2 * θ - 1))]
  --> h✝ : ¬c < 0
  --> ⊢ 0 ≤ (1 - θ) * min (tang t (y - d / 2) (d / 2)) (tang t (y + d / 2) (-(d / 2))) + θ * min (tang t (y + d - d / 2) (d / 2)) (tang t (y + d + d / 2) (-(d / 2))) ∧ (1 - θ) * min (tang t (y - d / 2) (d / 2)) (tang t (y + d / 2) (-(d / 2))) + θ * min (tang t (y + d - d / 2) (d / 2)) (tang t (y + d + d / 2) (-(d / 2))) ≤ rexp (-(y + θ * d) ^ 2 / t)
  have p m d : 0 ≤ tang t m d := by
    unfold tang; split_ifs; swap; /-> h✝ : ¬|2 * m * d| + d ^ 2 < t  ⊢ 0 ≤ 0 -/ rfl
    --> h✝ : |2 * m * d| + d ^ 2 < t  ⊢ 0 ≤ rexp (-m ^ 2 / t) * (1 - (2 * m * d + d ^ 2) / t)
    exact mul_nonneg (exp_pos _).le (sub_nonneg.2 ((div_le_one t0).2 (by linarith [le_abs_self (2 * m * d)])))
  refine ⟨add_nonneg (mul_nonneg h2 (le_min (p _ _) (p _ _))) (mul_nonneg h0 (le_min (p _ _) (p _ _))), ?_⟩
  --> ⊢ (1 - θ) * min (tang t (y - d / 2) (d / 2)) (tang t (y + d / 2) (-(d / 2))) + θ * min (tang t (y + d - d / 2) (d / 2)) (tang t (y + d + d / 2) (-(d / 2))) ≤ rexp (-(y + θ * d) ^ 2 / t)
  refine (add_le_add (mul_le_mul_of_nonneg_left (min_le_right _ _) h2) (mul_le_mul_of_nonneg_left (min_le_left _ _) h0)).trans ?_
  --> ⊢ (1 - θ) * tang t (y + d / 2) (-(d / 2)) + θ * tang t (y + d - d / 2) (d / 2) ≤ rexp (-(y + θ * d) ^ 2 / t)
  simp only [tang, show y + d - d / 2 = y + d / 2 by ring, mul_neg, abs_neg, neg_sq]; split_ifs; swap; /-> h✝ : ¬|2 * (y + d / 2) * (d / 2)| + (d / 2) ^ 2 < t  ⊢ (1 - θ) * 0 + θ * 0 ≤ rexp (-(y + θ * d) ^ 2 / t) -/ simp [exp_nonneg]
  --> h✝ : |2 * (y + d / 2) * (d / 2)| + (d / 2) ^ 2 < t
  --> ⊢ (1 - θ) * (rexp (-(y + d / 2) ^ 2 / t) * (1 - (-(2 * (y + d / 2) * (d / 2)) + (d / 2) ^ 2) / t)) + θ * (rexp (-(y + d / 2) ^ 2 / t) * (1 - (2 * (y + d / 2) * (d / 2) + (d / 2) ^ 2) / t)) ≤ rexp (-(y + θ * d) ^ 2 / t)
  have a := mul_le_mul_of_nonneg_left (add_one_le_exp (-(y + θ * d) ^ 2 / t - -(y + d / 2) ^ 2 / t)) (exp_nonneg (-(y + d / 2) ^ 2 / t))
  --> a : rexp (-(y + d / 2) ^ 2 / t) * (-(y + θ * d) ^ 2 / t - -(y + d / 2) ^ 2 / t + 1) ≤ rexp (-(y + d / 2) ^ 2 / t) * rexp (-(y + θ * d) ^ 2 / t - -(y + d / 2) ^ 2 / t)
  rw [← exp_add, add_sub_cancel] at a
  --> a : rexp (-(y + d / 2) ^ 2 / t) * (-(y + θ * d) ^ 2 / t - -(y + d / 2) ^ 2 / t + 1) ≤ rexp (-(y + θ * d) ^ 2 / t)
  have b : 0 ≤ exp (-(y + d / 2) ^ 2 / t) * (θ * (1 - θ) * d ^ 2 / t) := by positivity
  linear_combination a + b
def bterm (z j : ℕ) (x : ℕ → ℝ) := bc z j * ∏ k ∈ range 3, exp (-(x k - bz z j k) ^ 2 / bt z j)
lemma bterm_eq (z j x) : bterm z j x = bc z j * exp (-(∑ k ∈ range 3, (x k - bz z j k) ^ 2) / bt z j) := by
  rw [bterm, ← exp_sum, ← sum_div, sum_neg_distrib]
lemma bt_pos (z j) : 0 < bt z j := by unfold bt; split_ifs; /-> h✝ : j < 119  ⊢ 0 < mwd j -/ exacts [mt_pos _, gt_pos _]
lemma leaf_ok (z b) (x : ℕ → ℝ) (hx : ∀ k < 3, blo z b k ≤ x k ∧ x k < bhi z b k) (n0 : bdat z b 0 ≠ 0) (ok : leaf z b = 0)
    (nr : ∀ i < bdat z b 2, near (bdat z b 1 + i) < bn z ∧ ∀ j < i, near (bdat z b 1 + j) ≠ near (bdat z b 1 + i)) :
    0 ≤ b0 z + ∑ j ∈ range (bn z), bterm z j x := by
  have fl j : 0 ≤ bterm z j x - bfloor z b j := by
    rw [bterm_eq, bfloor, sub_nonneg]; split_ifs with h; swap; /-> h : ¬bc z j < 0  ⊢ 0 ≤ bc z j * rexp ((-∑ k ∈ range 3, (x k - bz z j k) ^ 2) / bt z j) -/ exact mul_nonneg (not_lt.1 h) (exp_nonneg _)
    --> h : bc z j < 0
    --> ⊢ bc z j * rexp ((-∑ k ∈ range 3, max 0 (max (blo z b k - bz z j k) (bz z j k - bhi z b k)) ^ 2) / bt z j) ≤ bc z j * rexp ((-∑ k ∈ range 3, (x k - bz z j k) ^ 2) / bt z j)
    refine mul_le_mul_of_nonpos_left (exp_le_exp.2 (div_le_div_of_nonneg_right (neg_le_neg (sum_le_sum fun k m => ?_)) (bt_pos _ _).le)) h.le
    --> k : ℕ;  m : k ∈ range 3
    --> ⊢ max 0 (max (blo z b k - bz z j k) (bz z j k - bhi z b k)) ^ 2 ≤ (x k - bz z j k) ^ 2
    obtain ⟨l, u⟩ := hx k (mem_range.1 m)
    --> l : blo z b k ≤ x k;  u : x k < bhi z b k
    rw [← sq_abs (x k - _)]; gcongr
    --> ⊢ max 0 (max (blo z b k - bz z j k) (bz z j k - bhi z b k)) ≤ |x k - bz z j k|
    exact max_le (abs_nonneg _) (max_le (by linarith [le_abs_self (x k - bz z j k)]) (by linarith [neg_abs_le (x k - bz z j k)]))
  have sub := sum_le_sum_of_subset_of_nonneg (s := (range (bdat z b 2)).image fun i => near (bdat z b 1 + i)) (t := range (bn z))
    (image_subset_iff.2 fun i h => mem_range.2 (nr i (mem_range.1 h)).1) fun j _ _ => fl j
  --> sub : ∑ i ∈ image (fun i => near (bdat z b 1 + i)) (range (bdat z b 2)), (bterm z i x - bfloor z b i) ≤ ∑ i ∈ range (bn z), (bterm z i x - bfloor z b i)
  rw [sum_image fun i h j k e => le_antisymm (not_lt.1 fun l => (nr i (mem_range.1 h)).2 j l e.symm) (not_lt.1 fun l => (nr j (mem_range.1 k)).2 i l e),
    sum_sub_distrib, sum_sub_distrib] at sub
  --> sub : ∑ x_1 ∈ range (bdat z b 2), bterm z (near (bdat z b 1 + x_1)) x - ∑ x ∈ range (bdat z b 2), bfloor z b (near (bdat z b 1 + x)) ≤ ∑ x_1 ∈ range (bn z), bterm z x_1 x - ∑ x ∈ range (bn z), bfloor z b x
  have cell k (h : k < 3) : ∃ (p : ℕ) (θ : ℝ), p < bdat z b 0 ∧ 0 ≤ θ ∧ θ ≤ 1 ∧ x k = blo z b k + (p + θ) * bstep z b k := by
    obtain ⟨l, u⟩ := hx k h
    --> l : blo z b k ≤ x k;  u : x k < bhi z b k
    have n : (0:ℝ) < bdat z b 0 := by positivity
    have s : 0 < bstep z b k := div_pos (by linarith) n
    have y0 := div_nonneg (sub_nonneg.2 l) s.le
    --> y0 : 0 ≤ (x k - blo z b k) / bstep z b k
    refine ⟨_, _, (Nat.floor_lt y0).2 ?_, sub_nonneg.2 (Nat.floor_le y0), (Nat.self_sub_floor_lt_one _).le, by field_simp; /-> ⊢ x k = blo z b k + (bstep z b k * ↑⌊(x k - blo z b k) / bstep z b k⌋₊ + (x k - blo z b k - bstep z b k * ↑⌊(x k - blo z b k) / bstep z b k⌋₊)) -/ ring⟩
    --> ⊢ (x k - blo z b k) / bstep z b k < ↑(bdat z b 0)
    rw [div_lt_iff₀ s, bstep, mul_div_cancel₀ _ n.ne']; /-> ⊢ x k - blo z b k < bhi z b k - blo z b k -/ linarith
  choose! p θ p1 t0 t1 e using cell
  --> p : ℕ → ℕ;  θ : ℕ → ℝ;  p1 : ∀ k < 3, p k < bdat z b 0;  t0 : ∀ k < 3, 0 ≤ θ k;  t1 : ∀ k < 3, θ k ≤ 1
  --> e : ∀ k < 3, x k = blo z b k + (↑(p k) + θ k) * bstep z b k
  let w (k e : ℕ) := if e = 0 then 1 - θ k else θ k
  have tm j : bc z j * ∏ k ∈ range 3, ∑ e ∈ range 2, w k e * bnode z b j k (p k + e) ≤ bterm z j x := by
    have this k (m : k ∈ range 3) : let L := ∑ e ∈ range 2, w k e * bnode z b j k (p k + e)
        if bc z j < 0 then exp (-(x k - bz z j k) ^ 2 / bt z j) ≤ L else 0 ≤ L ∧ L ≤ exp (-(x k - bz z j k) ^ 2 / bt z j) := by
      rw [mem_range] at m
      --> m : k < 3
      have := node_ok (bt_pos z j) (t0 k m) (t1 k m) (bc z j) (blo z b k + p k * bstep z b k - bz z j k) (bstep z b k)
      simp only [sum_two, w, bnode, if_true, one_ne_zero, if_false, add_zero]
      rwa [show x k - bz z j k = blo z b k + p k * bstep z b k - bz z j k + θ k * bstep z b k by rw [e k m]; /-> ⊢ blo z b k + (↑(p k) + θ k) * bstep z b k - bz z j k = … -/ ring,
        show blo z b k + (p k + 1 : ℕ) * bstep z b k - bz z j k = blo z b k + p k * bstep z b k - bz z j k + bstep z b k by push_cast; /-> ⊢ blo z b k + (↑(p k) + 1) * bstep z b k - bz z j k = blo z b k + ↑(p k) * bstep z b k - bz z j k + bstep z b k -/ ring]
    by_cases h : bc z j < 0 <;> simp only [h, if_true, if_false] at this
    --> h : bc z j < 0
    --> this : ∀ k ∈ range 3, rexp (-(x k - bz z j k) ^ 2 / bt z j) ≤ ∑ e ∈ range 2, w k e * bnode z b j k (p k + e)
    · exact mul_le_mul_of_nonpos_left (prod_le_prod (fun _ _ => exp_nonneg _) this) h.le
    --> h : ¬bc z j < 0;  this : ∀ k ∈ range 3, 0 ≤ … ∧ ∑ e ∈ range 2, w k e * bnode z b j k (p k + e) ≤ …
    · exact mul_le_mul_of_nonneg_left (prod_le_prod (fun k m => (this k m).1) fun k m => (this k m).2) (not_lt.1 h)
  have tm := sum_le_sum (s := range (bdat z b 2)) fun i _ => tm (near (bdat z b 1 + i))
  --> tm : ∑ i ∈ range (bdat z b 2), bc z (near (bdat z b 1 + i)) * ∏ k ∈ range 3, ∑ e ∈ range 2, w k e * bnode z b (near (bdat z b 1 + i)) k (p k + e) ≤ ∑ i ∈ range (bdat z b 2), bterm z (near (bdat z b 1 + i)) x
  simp only [leaf, sum_eq_zero_iff, mem_range, ite_eq_left_iff, one_ne_zero, imp_false, not_not] at ok
  --> ok : ∀ i < bdat z b 0 + 1, ∀ i_1 < bdat z b 0 + 1, ∀ i_2 < bdat z b 0 + 1, ∑ i ∈ range (bdat z b 2), bfloor z b (near (bdat z b 1 + i)) - ∑ j ∈ range (bn z), bfloor z b j - b0 z < ∑ x ∈ range (bdat z b 2), bc z (near (bdat z b 1 + x)) * bnode z b (near (bdat z b 1 + x)) 0 i * bnode z b (near (bdat z b 1 + x)) 1 i_1 * bnode z b (near (bdat z b 1 + x)) 2 i_2
  have w0 k (h : k < 3) e : 0 ≤ w k e := by simp only [w]; /-> ⊢ 0 ≤ if e = 0 then 1 - θ k else θ k -/ split_ifs <;> linarith [t0 k h, t1 k h]
  have av k (h : k < 3) {a : ℝ} {f : ℕ → ℝ} (l : ∀ q < bdat z b 0 + 1, a ≤ f q) : a ≤ ∑ e ∈ range 2, w k e * f (p k + e) :=
    le_trans (by simp [sum_two, w]; linarith) (sum_le_sum fun e m => mul_le_mul_of_nonneg_left (l _ (by have := p1 k h; rw [mem_range] at m; omega)) (w0 k h e))
  have fin := av 0 (by omega) fun p a => av 1 (by omega) fun q b => av 2 (by omega) fun r c => (ok p a q b r c).le
  --> fin : ∑ i ∈ range (bdat z b 2), bfloor z b (near (bdat z b 1 + i)) - ∑ j ∈ range (bn z), bfloor z b j - b0 z ≤ ∑ e ∈ range 2, w 0 e * ∑ e_1 ∈ range 2, w 1 e_1 * ∑ e_2 ∈ range 2, w 2 e_2 * ∑ x ∈ range (bdat z b 2), bc z (near (bdat z b 1 + x)) * bnode z b (near (bdat z b 1 + x)) 0 (p 0 + e) * bnode z b (near (bdat z b 1 + x)) 1 (p 1 + e_1) * bnode z b (near (bdat z b 1 + x)) 2 (p 2 + e_2)
  have := fin.trans (le_trans (le_of_eq (by simp only [prod_range_succ, prod_range_zero, one_mul, mul_sum, sum_mul]; resum)) tm)
  --> this : ∑ i ∈ range (bdat z b 2), bfloor z b (near (bdat z b 1 + i)) - ∑ j ∈ range (bn z), bfloor z b j - b0 z ≤ ∑ i ∈ range (bdat z b 2), bterm z (near (bdat z b 1 + i)) x
  linarith
lemma box_ok (H : Facts) {z} (h : z < 4) (x : ℕ → ℝ) : 0 ≤ b0 z + ∑ j ∈ range (bn z), bterm z j x := by
  have tree b (l : b < boxes z + 1) (hx : ∀ k < 3, blo z b k ≤ x k ∧ x k < bhi z b k) : 0 ≤ b0 z + ∑ j ∈ range (bn z), bterm z j x := by
    induction b using Nat.strong_induction_on with | _ b ih =>
    --> ih : ∀ m < b, m < boxes z + 1 → (∀ k < 3, blo z m k ≤ x k ∧ x k < bhi z m k) → 0 ≤ b0 z + ∑ j ∈ range (bn z), bterm z j x
    have := H.fbox z h b l
    split_ifs at this with e; swap; /-> e : ¬bdat z b 0 = 0;  this : leaf z b = 0 ∧ (∀ k < 3, blo z b k < bhi z b k) ∧ ∀ i < bdat z b 2, near (bdat z b 1 + i) < bn z ∧ ∀ j < i, near (bdat z b 1 + j) ≠ near (bdat z b 1 + i) -/ exact leaf_ok z b x hx e this.1 this.2.2
    --> e : bdat z b 0 = 0
    --> this : bdat z b 1 < 3 ∧ bdat z b 2 < b ∧ bdat z b 3 < b ∧ blo z (bdat z b 3) (bdat z b 1) = bhi z (bdat z b 2) (bdat z b 1) ∧ ∀ k < 3, blo z (bdat z b 2) k = blo z b k ∧ bhi z (bdat z b 3) k = bhi z b k ∧ (k = bdat z b 1 ∨ bhi z (bdat z b 2) k = bhi z b k ∧ blo z (bdat z b 3) k = blo z b k)
    obtain ⟨a1, a2, a3, a4, a5⟩ := this
    --> a1 : bdat z b 1 < 3;  a2 : bdat z b 2 < b;  a3 : bdat z b 3 < b
    --> a4 : blo z (bdat z b 3) (bdat z b 1) = bhi z (bdat z b 2) (bdat z b 1)
    --> a5 : ∀ k < 3, blo z (bdat z b 2) k = blo z b k ∧ bhi z (bdat z b 3) k = bhi z b k ∧ (k = bdat z b 1 ∨ bhi z (bdat z b 2) k = bhi z b k ∧ blo z (bdat z b 3) k = blo z b k)
    rcases lt_or_ge (x (bdat z b 1)) (bhi z (bdat z b 2) (bdat z b 1)) with c | c
    --> c : x (bdat z b 1) < bhi z (bdat z b 2) (bdat z b 1)
    · refine ih _ a2 (by omega) fun k m => ?_
      --> k : ℕ;  m : k < 3  ⊢ blo z (bdat z b 2) k ≤ x k ∧ x k < bhi z (bdat z b 2) k
      obtain ⟨u, v, rfl | ⟨s, t⟩⟩ := a5 k m <;> constructor <;> linarith [(hx _ m).1, (hx _ m).2]
    --> c : bhi z (bdat z b 2) (bdat z b 1) ≤ x (bdat z b 1)
    · refine ih _ a3 (by omega) fun k m => ?_
      --> k : ℕ;  m : k < 3  ⊢ blo z (bdat z b 3) k ≤ x k ∧ x k < bhi z (bdat z b 3) k
      obtain ⟨u, v, rfl | ⟨s, t⟩⟩ := a5 k m <;> constructor <;> linarith [(hx _ m).1, (hx _ m).2]
  obtain ⟨r1, r2⟩ := H.froot z h
  --> r1 : 0 < b0 z - ∑ j ∈ range (bn z), |bc z j| * rexp (-10000 / bt z j)
  --> r2 : ∀ k < 3, blo z (boxes z) k = -128 ∧ bhi z (boxes z) k = 128 ∧ ∀ j < bn z, |bz z j k| < 28
  by_cases c : ∀ k < 3, |x k| < 128
  --> c : ∀ k < 3, |x k| < 128
  · exact tree _ (Nat.lt_succ_self _) fun k m => by rw [(r2 k m).1, (r2 k m).2.1]; /-> k : ℕ;  m : k < 3  ⊢ -128 ≤ x k ∧ x k < 128 -/ exact (abs_lt.1 (c k m)).imp_left le_of_lt
  --> c : ¬∀ k < 3, |x k| < 128
  push Not at c; obtain ⟨k, m, c⟩ := c
  --> k : ℕ;  m : k < 3;  c : 128 ≤ |x k|
  refine r1.le.trans ?_
  --> ⊢ b0 z - ∑ j ∈ range (bn z), |bc z j| * rexp (-10000 / bt z j) ≤ b0 z + ∑ j ∈ range (bn z), bterm z j x
  rw [sub_eq_add_neg, add_le_add_iff_left, ← sum_neg_distrib]; refine sum_le_sum fun j l => neg_le_of_abs_le ?_
  --> j : ℕ;  l : j ∈ range (bn z)  ⊢ |bterm z j x| ≤ |bc z j| * rexp (-10000 / bt z j)
  have := bt_pos z j
  --> this : 0 < bt z j
  rw [bterm_eq, abs_mul, abs_exp]; gcongr
  --> ⊢ 10000 ≤ ∑ k ∈ range 3, (x k - bz z j k) ^ 2
  refine le_trans ?_ (single_le_sum (fun _ _ => sq_nonneg _) (mem_range.2 m))
  --> ⊢ 10000 ≤ (x k - bz z j k) ^ 2
  have : 100 ≤ |x k - bz z j k| := by linarith [(r2 k m).2.2 j (mem_range.1 l), abs_sub_abs_le_abs_sub (x k) (bz z j k)]
  rw [← sq_abs]; /-> ⊢ 10000 ≤ |x k - bz z j k| ^ 2 -/ nlinarith
lemma cover_ineq (H : Facts) {v} (h : v < 2) (u : F) : 0 ≤ eta v * gr u u + (ip (pm Vt u) u + k0 v * ip u u) +
    ∑ s ∈ range 2, ∑ m ∈ range (nC v), ip (Ba s (oC v + m)) u ^ 2 / (2 * gqd (oC v + m)) := by
  have pw z (h : z < 4) (u : F) : 0 ≤ b0 z * ip u u + ∑ j ∈ range (bn z), bq z j * ip (ng (bt z j) (vz (bz z j))) (pm u u) := by
    have := I1_mono (u := 0) (v := b0 z • pm u u + ∑ j ∈ range (bn z), bq z j • pm (ng (bt z j) (vz (bz z j))) (pm u u)) fun x => by
      --> x : Space
      --> ⊢ 0 x ≤ (b0 z • (pm u) u + ∑ j ∈ range (bn z), bq z j • (pm (ng (bt z j) (vz (bz z j)))) ((pm u) u)) x
      refine (mul_nonneg (box_ok H h fun k => pick k (x 0) (x 1) (x 2)) (mul_self_nonneg (u x))).trans_eq ?_
      --> ⊢ (b0 z + ∑ j ∈ range (bn z), bterm z j fun k => pick k (x.ofLp 0) (x.ofLp 1) (x.ofLp 2)) * (u x * u x) = …
      simp [add_mul, sum_mul, bterm_eq, sum_three, ng_apply (bt_pos _ _), bc, heat_eq, hk, nsq, vz, pick]; /-> ⊢ ∑ i ∈ range (bn z), bq z i * ((√(π * bt z i))⁻¹ * ((bt z i)⁻¹ * π⁻¹)) * rexp ((-(x.ofLp 2 - bz z i 2) ^ 2 + (-(x.ofLp 1 - bz z i 1) ^ 2 + -(x.ofLp 0 - bz z i 0) ^ 2)) / bt z i) * (u x * u x) = ∑ x_1 ∈ range (bn z), bq z x_1 * (rexp ((-(x.ofLp 2 - bz z x_1 2) ^ 2 + (-(x.ofLp 1 - bz z x_1 1) ^ 2 + -(x.ofLp 0 - bz z x_1 0) ^ 2)) / bt z x_1) / (π * bt z x_1 * √(π * bt z x_1)) * (u x * u x)) -/ resum
    --> this : I1 0 ≤ I1 (b0 z • (pm u) u + ∑ j ∈ range (bn z), bq z j • (pm (ng (bt z j) (vz (bz z j)))) ((pm u) u))
    lin [← ip_eq] at this; /-> this : 0 ≤ b0 z * (ip u) u + ∑ x ∈ range (bn z), bq z x * (ip (ng (bt z x) (vz (bz z x)))) ((pm u) u) -/ exact this
  have e : (2 * v + 1) / 2 = v := by omega
  let C j := G (2 * oC v + j)
  have a : 0 ≤ k0 v * ip u u + (ip (pm Vt u) u + ∑ j ∈ range (2 * nC v), ip (C j) (pm u u)) := by
    refine (pw (2 * v) (by omega) u).trans_eq ?_
    --> ⊢ b0 (2 * v) * (ip u) u + ∑ j ∈ range (bn (2 * v)), bq (2 * v) j * (ip (ng (bt (2 * v) j) (vz (bz (2 * v) j)))) ((pm u) u) = …
    rw [bn, sum_range_add, sum_range_add _ 105 14, ip_pm]; lin [Vt, Vn]
    refine congrArg₂ _ (by simp [b0]) (congrArg₂ _ (congrArg₂ _ ?_ ?_) ?_) <;> refine sum_congr (by simp) fun j m => ?_ <;> rw [mem_range] at m
    --> j : ℕ;  m : j < 105
    --> ⊢ bq (2 * v) j * (ip (ng (bt (2 * v) j) (vz (bz (2 * v) j)))) ((pm u) u) = (ip (Mu j)) ((pm u) u)
    · simp [bq, bt, vz, bz, m, show j < 119 by omega, Mu, gau]
    --> j : ℕ;  m : j < 14
    --> ⊢ bq (2 * v) (105 + j) * (ip (ng (bt (2 * v) (105 + j)) (vz (bz (2 * v) (105 + j))))) ((pm u) u) = aqd (j / 2) * (ip (Ax j)) ((pm u) u)
    · simp [bq, bt, vz, bz, show 105 + j < 119 by omega, Ax, Mu, gau, mul_assoc]
    --> j : ℕ;  m : j < 2 * nC v
    --> ⊢ bq (2 * v) (119 + j) * (ip (ng (bt (2 * v) (119 + j)) (vz (bz (2 * v) (119 + j))))) ((pm u) u) = (ip (C j)) ((pm u) u)
    · simp [bq, bt, vz, bz, show ¬119 + j < 105 by omega, C, G, gau, bi]
  have b u : ∑ j ∈ range (2 * nC v), gt (2 * oC v + j) / 2 * ip (C j) (pm u u) ≤ eta v * ip u u := by
    have := pw (2 * v + 1) (by omega) u
    --> this : 0 ≤ b0 (2 * v + 1) * (ip u) u + ∑ j ∈ range (bn (2 * v + 1)), bq (2 * v + 1) j * (ip (ng (bt (2 * v + 1) j) (vz (bz (2 * v + 1) j)))) ((pm u) u)
    rw [bn, sum_range_add, sum_eq_zero fun j m => by simp [bq, mem_range.1 m]] at this
    --> this : 0 ≤ b0 (2 * v + 1) * (ip u) u + (0 + ∑ x ∈ range (2 * nC ((2 * v + 1) / 2)), bq (2 * v + 1) (119 + x) * (ip (ng (bt (2 * v + 1) (119 + x)) (vz (bz (2 * v + 1) (119 + x))))) ((pm u) u))
    simpa [bq, bt, vz, bz, C, G, gau, bi, b0, e, mul_assoc] using this
  have b := sum_le_sum (s := univ) fun k _ => b (D k u)
  --> b : ∑ i, ∑ j ∈ range (2 * nC v), gt (2 * oC v + j) / 2 * (ip (C j)) ((pm ((D i) u)) ((D i) u)) ≤ ∑ i, eta v * (ip ((D i) u)) ((D i) u)
  rw [← mul_sum, ← gr_apply, sum_comm] at b
  --> b : ∑ y ∈ range (2 * nC v), ∑ x, gt (2 * oC v + y) / 2 * (ip (C y)) ((pm ((D x) u)) ((D x) u)) ≤ eta v * (gr u) u
  have c : ∑ j ∈ range (2 * nC v), ip (C j) (pm u u) ≤ ∑ j ∈ range (2 * nC v),
      (∑ k, gt (2 * oC v + j) / 2 * ip (C j) (pm (D k u) (D k u)) + ip (C j) u ^ 2 / gqd (oC v + j / 2)) := sum_le_sum fun j m => by
    --> j : ℕ;  m : j ∈ range (2 * nC v)
    --> ⊢ (ip (C j)) ((pm u) u) ≤ ∑ k, gt (2 * oC v + j) / 2 * (ip (C j)) ((pm ((D k) u)) ((D k) u)) + (ip (C j)) u ^ 2 / gqd (oC v + j / 2)
    have q := H.fcov v h (j / 2) (by rw [mem_range] at m; /-> m : j < 2 * nC v  ⊢ j / 2 < nC v -/ omega)
    --> q : 0 < gqd (oC v + j / 2)
    lin [C, G, gau, gq, show (2 * oC v + j) / 2 = oC v + j / 2 by omega, ← mul_sum]
    --> ⊢ gqd (oC v + j / 2) * (ip (ng (gt (2 * oC v + j)) (vz (gz (2 * oC v + j))))) ((pm u) u) ≤ gt (2 * oC v + j) / 2 * (gqd (oC v + j / 2) * ∑ i, (ip (ng (gt (2 * oC v + j)) (vz (gz (2 * oC v + j))))) ((pm ((D i) u)) ((D i) u))) + (gqd (oC v + j / 2) * (ip (ng (gt (2 * oC v + j)) (vz (gz (2 * oC v + j))))) u) ^ 2 / gqd (oC v + j / 2)
    exact (mul_le_mul_of_nonneg_left (poincare (gt_pos _) _ u) q.le).trans_eq (by field_simp)
  have d : ∑ j ∈ range (2 * nC v), ip (C j) u ^ 2 / gqd (oC v + j / 2) = ∑ s ∈ range 2, ∑ m ∈ range (nC v), ip (Ba s (oC v + m)) u ^ 2 / (2 * gqd (oC v + m)) := by
    simp only [sum_par, sum_two, ← sum_add_distrib]; refine sum_congr rfl fun m _ => ?_
    --> m : ℕ;  x✝ : m ∈ range (nC v)
    --> ⊢ (ip (C (2 * m + 0))) u ^ 2 / gqd (oC v + (2 * m + 0) / 2) + (ip (C (2 * m + 1))) u ^ 2 / gqd (oC v + (2 * m + 1) / 2) = (ip (Ba 0 (oC v + m))) u ^ 2 / (2 * gqd (oC v + m)) + (ip (Ba 1 (oC v + m))) u ^ 2 / (2 * gqd (oC v + m))
    simp [Ba_eq, C, mul_add, add_assoc, show (2 * m + 1) / 2 = m by omega]; /-> ⊢ (ip (G (2 * oC v + 2 * m))) u ^ 2 / gqd (oC v + m) + (ip (G (2 * oC v + (2 * m + 1)))) u ^ 2 / gqd (oC v + m) = ((ip (G (2 * oC v + 2 * m))) u + (ip (G (2 * oC v + (2 * m + 1)))) u) ^ 2 / (2 * gqd (oC v + m)) + ((ip (G (2 * oC v + 2 * m))) u + -(ip (G (2 * oC v + (2 * m + 1)))) u) ^ 2 / (2 * gqd (oC v + m)) -/ ring
  rw [sum_add_distrib] at c; /-> c : … ≤ ∑ x ∈ range (2 * nC v), ∑ k, gt (2 * oC v + x) / 2 * (ip (C x)) ((pm ((D k) u)) ((D k) u)) + ∑ x ∈ range (2 * nC v), (ip (C x)) u ^ 2 / gqd (oC v + x / 2) -/ linarith
lemma nuc_ineq (H : Facts) (u : F) : ∑ a ∈ range 7, nz a * N1 (vz (nx a)) (pm u u) ≤
    ∑ a ∈ range 7, nz a * ip (Rad 0 (nx a)) (pm u u) - ip Vn (pm u u) + (6 * r0 1 + 4 * r0 2) * ip u u + 40 * Numerics.hardy * gr u u := by
  have h k (h : k < 2) a := nuc_bound u (Rad 0 (nx a) + Rad (k + 1) (nx a)) (vz (nx a)) (r0 (k + 1)) Numerics.hardy (by norm_num [Numerics.hardy]) fun x n => by
    --> k : ℕ;  h : k < 2;  a : ℕ;  x : Space;  n : x ≠ vz (nx a)
    --> ⊢ 1 / ‖x - vz (nx a)‖ ≤ (Rad 0 (nx a) + Rad (k + 1) (nx a)) x + r0 (k + 1) + Numerics.hardy / ‖x - vz (nx a)‖ ^ 2
    simpa only [add_apply, Rad_apply] using nuc_rad H h (norm_sub_pos_iff.2 n)
  --> h : ∀ k < 2, ∀ (a : ℕ), (N1 (vz (nx a))) ((pm u) u) ≤ (ip (Rad 0 (nx a) + Rad (k + 1) (nx a))) ((pm u) u) + r0 (k + 1) * (ip u) u + 4 * Numerics.hardy * (gr u) u
  have a := h 0 (by omega); have b := h 1 (by omega) 4
  --> a : ∀ (a : ℕ), (N1 (vz (nx a))) ((pm u) u) ≤ (ip (Rad 0 (nx a) + Rad (0 + 1) (nx a))) ((pm u) u) + r0 (0 + 1) * (ip u) u + 4 * Numerics.hardy * (gr u) u
  --> b : (N1 (vz (nx 4))) ((pm u) u) ≤ (ip (Rad 0 (nx 4) + Rad (1 + 1) (nx 4))) ((pm u) u) + r0 (1 + 1) * (ip u) u + 4 * Numerics.hardy * (gr u) u
  simp [Vn_eq H, sum_range_succ, nz] at a b ⊢
  --> a : ∀ (a : ℕ), (N1 (vz (nx a))) ((pm u) u) ≤ (ip (Rad 0 (nx a))) ((pm u) u) + (ip (Rad 1 (nx a))) ((pm u) u) + r0 1 * (ip u) u + 4 * Numerics.hardy * (gr u) u
  --> b : (N1 (vz (nx 4))) ((pm u) u) ≤ (ip (Rad 0 (nx 4))) ((pm u) u) + (ip (Rad 2 (nx 4))) ((pm u) u) + r0 2 * (ip u) u + 4 * Numerics.hardy * (gr u) u
  --> ⊢ (long)
  linarith [a 0, a 1, a 2, a 3, a 5, a 6]
end QC
end

/-! ### The trial function -/
noncomputable section
namespace QC
open Finset Numerics Matrix
open scoped RealInnerProductSpace
variable {n : ℕ} {e : Fin n → F}

structure Ctx (e : Fin n → F) : Prop where
  facts : Facts
  on : ON e
  mem : ∀ i < 2 * (nh + oT + nT + oU + nU), G i ∈ (ev e).range
lemma Ctx.back (C : Ctx e) {u} (h : u ∈ (ev e).range) : ev e (cv e u) = u := by obtain ⟨w, rfl⟩ := h; /-> w : Vec n  ⊢ (ev e) ((cv e) ((ev e) w)) = (ev e) w -/ rw [cv_ev C.on]
lemma dot_cv (u w) : cv e u ⬝ᵥ w = ip u (ev e w) := by simp [dotProduct, ev_apply, cv_apply, ip_comm u, mul_comm]
lemma Ctx.dot (C : Ctx e) (u) {v} (h : v ∈ (ev e).range) : cv e u ⬝ᵥ cv e v = ip u v := by rw [dot_cv, C.back h]
lemma Ctx.X (C : Ctx e) (p) : X p ∈ (ev e).range := by
  simp only [X_eq, Ba_eq]; refine sum_mem fun t h => ?_; rw [mem_range] at h
  --> t : ℕ;  h : t < nh  ⊢ cx p t • (G (2 * t) + sgn p • G (2 * t + 1)) ∈ (ev e).range
  exact Submodule.smul_mem _ _ (add_mem (C.mem _ (by omega)) (Submodule.smul_mem _ _ (C.mem _ (by omega))))
lemma mat_ev (B : F →ₗ[ℝ] F →ₗ[ℝ] ℝ) (u v) : u ⬝ᵥ mat e (B · ·) *ᵥ v = B (ev e u) (ev e v) := by
  lin [ev_apply, dotProduct, mulVec, mat, of_apply, mul_sum]; /-> ⊢ ∑ i, ∑ i_1, u i * ((B (e i)) (e i_1) * v i_1) = ∑ x, ∑ i, v x * (u i * (B (e i)) (e x)) -/ resum
def xv (e : Fin n → F) (p : ℕ) := cv e (X p)
def ph (e : Fin n → F) (i : ℕ) := ∑ p ∈ range M, ul i p • xv e p
def PO (e : Fin n → F) (m : ℕ) := ∑ p ∈ range m, vecMulVec (xv e p) (xv e p)
lemma vv_mul (a b u : Vec n) : vecMulVec a b *ᵥ u = (b ⬝ᵥ u) • a := by simp [vecMulVec_mulVec]
lemma fold (m) (f : ℕ → ℕ → ℝ) (h : ∀ i j, f i j = f j i) : ∑ i ∈ range m, ∑ j ∈ range (i + 1), fw i j * f i j = ∑ i ∈ range m, ∑ j ∈ range m, f i j := by
  induction m with
  | zero => rfl
  | succ m ih =>
    have : ∑ j ∈ range m, fw m j * f m j = 2 * ∑ j ∈ range m, f m j := by
      rw [mul_sum]; exact sum_congr rfl fun j h => by simp [fw, (mem_range.1 h).ne']
    rw [sum_range_succ, ih]; simp only [sum_range_succ, sum_add_distrib, this, h _ m]; simp [fw]; ring
lemma trial (C : Ctx e) : ∃ y ∈ Sc, ⟪y, y⟫ = 1 ∧ En e y = EU ∧ Km e y = KU ∧ ∑ i ∈ range 5, g2 y (ph e i) (ph e i) (ph e i) (ph e i) / 2 - 4 = vlo ∧
    Γ y (PO e 5) (PO e 5) / 4 - 15 / 4 * γ y (PO e 5) + 16 = vhi := by
  have gm i (h : i ∈ range nU) : G (ui i) ∈ (ev e).range := C.mem _ (by rw [mem_range] at h; unfold ui; /-> i : ℕ;  h : i < nU  ⊢ 2 * (oU + i) < 2 * (nh + oT + nT + oU + nU) -/ omega)
  have ob a : Ob 2 a = ∑ i ∈ range nU, co 2 a i • G (ui i) := by simp [Ob, nb, Bf]
  have om a : Ob 2 a ∈ (ev e).range := ob a ▸ sum_mem fun i h => Submodule.smul_mem _ _ (gm i h)
  obtain ⟨V, hV⟩ : ∃ V : ℕ → Vec n, ∀ a, V a = cv e (Ob 2 a) := ⟨_, fun _ => rfl⟩
  obtain ⟨y, y0, y1, y2, y3⟩ := apsg (range nU) V (fun a h b k => by
      --> a : ℕ;  h : a ∈ range nU;  b : ℕ;  k : b ∈ range nU  ⊢ V a ⬝ᵥ V b = if a = b then 1 else 0
      rw [hV, hV, C.dot _ (om b), Ob_on C.facts (by omega) a (by simpa [nb] using h) b (by simpa [nb] using k)]) uc
    (fun i j a h => by simp only [uc, amp1]; split_ifs <;> first | omega | simp) 5 fun i h => by
      --> i : ℕ;  h : i < 5  ⊢ ∑ a ∈ range nU, uc i a * uc i a = 1
      have := C.facts.fan i h
      --> this : 0 < anorm i
      simp only [uc, div_mul_div_comm, ← sum_div, Real.mul_self_sqrt this.le]; /-> ⊢ (∑ i_1 ∈ range nU, amp1 i i_1 * amp1 i i_1) / anorm i = 1 -/ exact div_self this.ne'
  --> y : FS n;  y0 : y ∈ Sec (List.replicate 5 true ++ List.replicate 5 false);  y1 : ⟪y, y⟫ = 1
  --> y2 : ∀ (σ τ : Bool) (u v : Vec n), ⟪((an σ) u) y, ((an τ) v) y⟫ = if σ = τ then ∑ i ∈ range 5, (fun i => gF (range nU) V fun a => uc i a * uc i a) i u v else 0
  have d5 u v : ∑ i ∈ range 5, gF (range nU) V (fun a => uc i a * uc i a) u v = gF (range nU) V un u v := by
    simp only [gF, un, sum_mul]; /-> ⊢ ∑ i ∈ range 5, ∑ x ∈ range nU, uc i x * uc i x * u ⬝ᵥ V x * v ⬝ᵥ V x = ∑ x ∈ range nU, ∑ i ∈ range 5, uc i x * uc i x * u ⬝ᵥ V x * v ⬝ᵥ V x -/ exact sum_comm
  have r1 u v : g1 y u v = 2 * gF (range nU) V un u v := by simp only [g1, y2, d5]; /-> ⊢ (∑ x, if True then gF (range nU) V un u v else 0) = 2 * gF (range nU) V un u v -/ simp
  have no1 A : γ y A = 2 * ∑ a ∈ range nU, un a * V a ⬝ᵥ A *ᵥ V a := by
    induction A using mat_ind with
    --> u v : Fin n → ℝ  ⊢ (γ y) (vecMulVec u v) = 2 * ∑ a ∈ range nU, un a * V a ⬝ᵥ vecMulVec u v *ᵥ V a
    | vv u v => lin [γ_vv, r1, gF, vv_mul, dotProduct_smul, smul_dotProduct, mul_sum, dotProduct_comm (V _)]; /-> ⊢ ∑ i ∈ range nU, 2 * (un i * u ⬝ᵥ V i * v ⬝ᵥ V i) = ∑ i ∈ range nU, 2 * (un i * (v ⬝ᵥ V i * u ⬝ᵥ V i)) -/ resum
    --> B : Mat n;  h : (γ y) A = 2 * ∑ a ∈ range nU, un a * V a ⬝ᵥ A *ᵥ V a
    --> k : (γ y) B = 2 * ∑ a ∈ range nU, un a * V a ⬝ᵥ B *ᵥ V a
    --> ⊢ (γ y) (A + B) = 2 * ∑ a ∈ range nU, un a * V a ⬝ᵥ (A + B) *ᵥ V a
    | add A B h k => lin [h, k, add_mulVec, dotProduct_add, mul_add, sum_add_distrib]
  have no2 A B : Γ y A B = ∑ a ∈ range nU, ∑ b ∈ range nU, (2 * (∑ i ∈ range 5, uc i a * uc i b) * (V a ⬝ᵥ A *ᵥ V b * V a ⬝ᵥ B *ᵥ V b) +
      (un a * un b - ∑ i ∈ range 5, uc i a * uc i a * (uc i b * uc i b)) * (4 * (V a ⬝ᵥ A *ᵥ V a * V b ⬝ᵥ B *ᵥ V b) - 2 * (V a ⬝ᵥ A *ᵥ V b * V b ⬝ᵥ B *ᵥ V a))) := by
    induction A using mat_ind with
    --> h : ((Γ y) A) B✝ = ∑ a ∈ range nU, ∑ b ∈ range nU, ((2 * ∑ i ∈ range 5, uc i a * uc i b) * (V a ⬝ᵥ A *ᵥ V b * V a ⬝ᵥ B✝ *ᵥ V b) + (un a * un b - ∑ i ∈ range 5, uc i a * uc i a * (uc i b * uc i b)) * (4 * (V a ⬝ᵥ A *ᵥ V a * V b ⬝ᵥ B✝ *ᵥ V b) - 2 * (V a ⬝ᵥ A *ᵥ V b * V b ⬝ᵥ B✝ *ᵥ V a)))
    --> k : ((Γ y) B) B✝ = ∑ a ∈ range nU, ∑ b ∈ range nU, ((2 * ∑ i ∈ range 5, uc i a * uc i b) * (V a ⬝ᵥ B *ᵥ V b * V a ⬝ᵥ B✝ *ᵥ V b) + (un a * un b - ∑ i ∈ range 5, uc i a * uc i a * (uc i b * uc i b)) * (4 * (V a ⬝ᵥ B *ᵥ V a * V b ⬝ᵥ B✝ *ᵥ V b) - 2 * (V a ⬝ᵥ B *ᵥ V b * V b ⬝ᵥ B✝ *ᵥ V a)))
    --> ⊢ ((Γ y) (A + B)) B✝ = ∑ a ∈ range nU, ∑ b ∈ range nU, (… * (V a ⬝ᵥ (A + B) *ᵥ V b * V a ⬝ᵥ B✝ *ᵥ V b) + … * (4 * (V a ⬝ᵥ (A + B) *ᵥ V a * V b ⬝ᵥ B✝ *ᵥ V b) - 2 * (V a ⬝ᵥ (A + B) *ᵥ V b * V b ⬝ᵥ B✝ *ᵥ V a)))
    | add A B h k => lin [h, k, add_mulVec, dotProduct_add, ← sum_add_distrib]; resum
    | vv u a =>
    --> u a : Fin n → ℝ
    --> ⊢ ((Γ y) (vecMulVec u a)) B = ∑ a_1 ∈ range nU, ∑ b ∈ range nU, ((2 * ∑ i ∈ range 5, uc i a_1 * uc i b) * (V a_1 ⬝ᵥ vecMulVec u a *ᵥ V b * V a_1 ⬝ᵥ B *ᵥ V b) + (un a_1 * un b - ∑ i ∈ range 5, uc i a_1 * uc i a_1 * (uc i b * uc i b)) * (4 * (V a_1 ⬝ᵥ vecMulVec u a *ᵥ V a_1 * V b ⬝ᵥ B *ᵥ V b) - 2 * (V a_1 ⬝ᵥ vecMulVec u a *ᵥ V b * V b ⬝ᵥ B *ᵥ V a_1)))
    induction B using mat_ind with
    --> h : ((Γ y) (vecMulVec u a)) A = ∑ a_1 ∈ range nU, ∑ b ∈ range nU, ((2 * ∑ i ∈ range 5, uc i a_1 * uc i b) * (V a_1 ⬝ᵥ vecMulVec u a *ᵥ V b * V a_1 ⬝ᵥ A *ᵥ V b) + (un a_1 * un b - ∑ i ∈ range 5, uc i a_1 * uc i a_1 * (uc i b * uc i b)) * (4 * (V a_1 ⬝ᵥ vecMulVec u a *ᵥ V a_1 * V b ⬝ᵥ A *ᵥ V b) - 2 * (V a_1 ⬝ᵥ vecMulVec u a *ᵥ V b * V b ⬝ᵥ A *ᵥ V a_1)))
    --> k : ((Γ y) (vecMulVec u a)) B = ∑ a_1 ∈ range nU, ∑ b ∈ range nU, ((2 * ∑ i ∈ range 5, uc i a_1 * uc i b) * (V a_1 ⬝ᵥ vecMulVec u a *ᵥ V b * V a_1 ⬝ᵥ B *ᵥ V b) + (un a_1 * un b - ∑ i ∈ range 5, uc i a_1 * uc i a_1 * (uc i b * uc i b)) * (4 * (V a_1 ⬝ᵥ vecMulVec u a *ᵥ V a_1 * V b ⬝ᵥ B *ᵥ V b) - 2 * (V a_1 ⬝ᵥ vecMulVec u a *ᵥ V b * V b ⬝ᵥ B *ᵥ V a_1)))
    --> ⊢ ((Γ y) (vecMulVec u a)) (A + B) = ∑ a_1 ∈ range nU, ∑ b ∈ range nU, (… * (V a_1 ⬝ᵥ vecMulVec u a *ᵥ V b * V a_1 ⬝ᵥ (A + B) *ᵥ V b) + … * (4 * (V a_1 ⬝ᵥ vecMulVec u a *ᵥ V a_1 * V b ⬝ᵥ (A + B) *ᵥ V b) - 2 * (V a_1 ⬝ᵥ vecMulVec u a *ᵥ V b * V b ⬝ᵥ (A + B) *ᵥ V a_1)))
    | add A B h k => lin [h, k, add_mulVec, dotProduct_add, ← sum_add_distrib]; resum
    | vv v b =>
      --> v b : Fin n → ℝ  ⊢ (long)
      simp only [Γ_vv, y3, d5]; simp only [gF, sum_mul_sum]
      lin [sum_range_succ, sum_range_zero, zero_add, mul_sum, ← sum_add_distrib, ← sum_sub_distrib, vv_mul, dotProduct_smul, smul_dotProduct, dotProduct_comm (V _)]; resum
  have ugk k A (h : ∀ a b, V a ⬝ᵥ A *ᵥ V b = uo k a b) : Γ y Aᵀ A = ug k := by
    have this a b : V a ⬝ᵥ Aᵀ *ᵥ V b = uo k b a := by rw [← h, mulVec_transpose, dotProduct_comm, dotProduct_mulVec]
    simp only [no2, h, this, ug]
  have vx a p : V a ⬝ᵥ xv e p = ux a p := by rw [hV, xv, C.dot _ (C.X p)]; /-> ⊢ (ip (Ob 2 a)) (X p) = ux a p -/ lin [ob, ip_GX, ux]
  refine ⟨y, y0, y1, ?_, ?_, ?_, ?_⟩
  --> ⊢ En e y = EU
  · have fm t c (h : ∀ a, c a = uw t a) p q : gF (range nU) V c (bv p) (bv q) = ∑ i ∈ range nU, ∑ j ∈ range nU, um i j t * (cv e (G (ui i)) p * cv e (G (ui j)) q) := by
      lin [gF, bv, single_dotProduct, one_mul, hV, ob, Finset.sum_apply, Pi.smul_apply, um, mul_sum, sum_mul, h]; /-> ⊢ ∑ x ∈ range nU, ∑ x_1 ∈ range nU, ∑ i ∈ range nU, uw t x * (co 2 x i * (cv e) (G (ui i)) p) * (co 2 x x_1 * (cv e) (G (ui x_1)) q) = ∑ x ∈ range nU, ∑ j ∈ range nU, ∑ i ∈ range nU, uw t i * co 2 i x * co 2 i j * ((cv e) (G (ui x)) p * (cv e) (G (ui j)) q) -/ resum
    have f5 := fm 5 un (by simp [uw])
    --> f5 : ∀ (p q : Fin n), gF (range nU) V un (bv p) (bv q) = ∑ i ∈ range nU, ∑ j ∈ range nU, um i j 5 * ((cv e) (G (ui i)) p * (cv e) (G (ui j)) q)
    have one (B : F →ₗ[ℝ] F →ₗ[ℝ] ℝ) : γ y (mat e (B · ·)) = 2 * ∑ i ∈ range nU, ∑ j ∈ range nU, um i j 5 * B (G (ui i)) (G (ui j)) := by
      simp only [γ_apply, r1, f5, mul_sum]; symm; refine pull2 fun i h => pull2 fun j k => ?_
      --> i : ℕ;  h : i ∈ range nU;  j : ℕ;  k : j ∈ range nU
      --> ⊢ 2 * (um i j 5 * (B (G (ui i))) (G (ui j))) = ∑ j_1, ∑ k, mat e (fun x1 x2 => (B x1) x2) j_1 k * (2 * (um i j 5 * ((cv e) (G (ui i)) j_1 * (cv e) (G (ui j)) k)))
      conv_lhs => rw [← C.back (gm i h), ← C.back (gm j k)]
      --> ⊢ 2 * (um i j 5 * (B ((ev e) ((cv e) (G (ui i))))) ((ev e) ((cv e) (G (ui j))))) = …
      lin [ev_apply, mat, of_apply, mul_sum]; /-> ⊢ ∑ x, ∑ i_1, 2 * (um i j 5 * ((cv e) (G (ui j)) x * ((cv e) (G (ui i)) i_1 * (B (e i_1)) (e x)))) = ∑ j_1, ∑ k, (B (e j_1)) (e k) * … -/ resum
    let R (i j k l : ℕ) := ∑ t ∈ range 5, (2 * (um i k (6 + t) * um j l (6 + t)) - 4 * (um i j t * um k l t) + 2 * (um i l t * um k j t)) + 4 * (um i j 5 * um k l 5) - 2 * (um i l 5 * um k j 5)
    have er i j k l : ueri i j k l = KC (pm (G (ui i)) (G (ui j))) (pm (G (ui k)) (G (ui l))) := by
      lin [pm_G, gau, KC_ng (pt_pos _ _) (pt_pos _ _), vz_dist, ueri, uq, ut, uz, coul_eq (add_pos (pt_pos _ _) (pt_pos _ _))]; ring
    have two : W2 e y (KC · ·) = ∑ i ∈ range nU, ∑ j ∈ range nU, ∑ k ∈ range nU, ∑ l ∈ range nU, R i j k l * ueri i j k l := by
      have this p q r s : g2 y (bv p) (bv q) (bv r) (bv s) = ∑ i ∈ range nU, ∑ j ∈ range nU, ∑ k ∈ range nU, ∑ l ∈ range nU,
          R i j k l * (cv e (G (ui i)) p * cv e (G (ui j)) r * cv e (G (ui k)) q * cv e (G (ui l)) s) := by
        simp only [y3, d5, f5, R, sub_mul, add_mul, sum_add_distrib (s := range nU), sum_sub_distrib (s := range nU)]
        refine congrArg₂ _ (congrArg₂ _ ?_ ?_) ?_
        · simp only [sum_mul]; refine pull4 fun t h => ?_; rw [mem_range] at h
          --> t : ℕ;  h : t < 5  ⊢ (long)
          simp only [fm (6 + t) (uc t) (by simp [uw, show 6 + t ≠ 5 by omega, show ¬6 + t < 5 by omega]), fm t (fun a => uc t a * uc t a) (by simp [uw, h, h.ne]), sub_mul, add_mul, sum_add_distrib, sum_sub_distrib, sum_mul_sum]
          simp only [mul_sum]; refine congrArg₂ _ (congrArg₂ _ ?_ ?_) ?_ <;> resum
        --> ⊢ 4 * ((∑ i ∈ range nU, ∑ j ∈ range nU, um i j 5 * ((cv e) (G (ui i)) p * (cv e) (G (ui j)) r)) * ∑ i ∈ range nU, ∑ j ∈ range nU, um i j 5 * ((cv e) (G (ui i)) q * (cv e) (G (ui j)) s)) = ∑ x ∈ range nU, ∑ x_1 ∈ range nU, ∑ x_2 ∈ range nU, ∑ x_3 ∈ range nU, 4 * (um x x_1 5 * um x_2 x_3 5) * ((cv e) (G (ui x)) p * (cv e) (G (ui x_1)) r * (cv e) (G (ui x_2)) q * (cv e) (G (ui x_3)) s)
        all_goals simp only [sum_mul_sum]; simp only [mul_sum]; resum
      simp only [W2, this, mul_sum]; symm; refine pull4 fun i a => pull4 fun j b => pull4 fun k c => pull4 fun l d => ?_
      --> i : ℕ;  a : i ∈ range nU;  j : ℕ;  b : j ∈ range nU;  k : ℕ;  c : k ∈ range nU;  l : ℕ
      --> d : l ∈ range nU
      --> ⊢ R i j k l * ueri i j k l = ∑ j_1, ∑ k_1, ∑ l_1, ∑ m, (KC ((pm (e j_1)) (e l_1))) ((pm (e k_1)) (e m)) * (R i j k l * ((cv e) (G (ui i)) j_1 * (cv e) (G (ui j)) l_1 * (cv e) (G (ui k)) k_1 * (cv e) (G (ui l)) m))
      conv_lhs => rw [er, ← C.back (gm i a), ← C.back (gm j b), ← C.back (gm k c), ← C.back (gm l d)]
      --> ⊢ R i j k l * (KC ((pm ((ev e) ((cv e) (G (ui i))))) ((ev e) ((cv e) (G (ui j)))))) ((pm ((ev e) ((cv e) (G (ui k))))) ((ev e) ((cv e) (G (ui l))))) = …
      generalize R i j k l = r
      --> r : ℝ  ⊢ r * … = ∑ j_1, ∑ k_1, ∑ l_1, ∑ m, … * (r * …)
      lin [ev_apply, mul_sum]; /-> ⊢ ∑ x, ∑ x_1, ∑ x_2, ∑ i_1, r * ((cv e) (G (ui l)) x * ((cv e) (G (ui k)) x_1 * ((cv e) (G (ui j)) x_2 * ((cv e) (G (ui i)) i_1 * (KC ((pm (e i_1)) (e x_2))) ((pm (e x_1)) (e x)))))) = … -/ resum
    have us i j t : um i j t = um j i t := by simp only [um]; /-> ⊢ ∑ a ∈ range nU, uw t a * co 2 a i * co 2 a j = ∑ a ∈ range nU, uw t a * co 2 a j * co 2 a i -/ resum
    have e1 i j k l : ueri i j k l = ueri i j l k := by rw [er, er, pm_comm (G (ui k))]
    have e2 i j k l : ueri i j k l = ueri k l i j := by simp only [ueri, sq3]; /-> ⊢ uq i j * uq k l * coul (ut i j + ut k l) ((uz i j 0 - uz k l 0) * (uz i j 0 - uz k l 0) + (uz i j 1 - uz k l 1) * (uz i j 1 - uz k l 1) + (uz i j 2 - uz k l 2) * (uz i j 2 - uz k l 2)) = uq k l * uq i j * coul (ut k l + ut i j) ((uz k l 0 - uz i j 0) * (uz k l 0 - uz i j 0) + (uz k l 1 - uz i j 1) * (uz k l 1 - uz i j 1) + (uz k l 2 - uz i j 2) * (uz k l 2 - uz i j 2)) -/ ring_nf
    have u0 i j k l : urdm i j k l = (R i j k l + R i j l k) / 2 := by
      simp [urdm, R, uk, sum_range_succ, us l k, us k j, us l j]; ring
    have u1 i j k l : urdm i j k l = urdm i j l k := by rw [u0, u0, add_comm]
    have u2 i j k l : urdm i j k l = urdm k l i j := by
      simp [urdm, uk, sum_range_succ, us k i, us l i, us k j, us l j]; ring
    clear_value R
    have rep : W2 e y (KC · ·) = urep := by
      have a i j : ∑ k ∈ range nU, ∑ l ∈ range nU, R i j k l * ueri i j k l = ∑ k ∈ range nU, ∑ l ∈ range (k + 1), fw k l * (urdm i j k l * ueri i j k l) := by
        rw [QC.fold _ _ fun k l => by rw [u1, e1]]; simp only [u0, div_mul_eq_mul_div, add_mul, ← sum_div, sum_add_distrib]
        --> ⊢ … = (∑ x ∈ range nU, ∑ x_1 ∈ range nU, R i j x x_1 * ueri i j x x_1 + ∑ x ∈ range nU, ∑ x_1 ∈ range nU, R i j x_1 x * ueri i j x x_1) / 2
        rw [sum_comm (f := fun k l => R i j l k * _), sum_congr rfl fun l _ => sum_congr rfl fun k _ => congrArg (R i j l k * ·) (e1 i j k l)]; /-> ⊢ … = (… + ∑ l ∈ range nU, ∑ k ∈ range nU, R i j l k * ueri i j l k) / 2 -/ ring
      simp only [two, a]
      --> ⊢ ∑ x ∈ range nU, ∑ x_1 ∈ range nU, ∑ k ∈ range nU, ∑ l ∈ range (k + 1), fw k l * (urdm x x_1 k l * ueri x x_1 k l) = urep
      rw [urep, QC.fold nU, ← QC.fold nU]
      --> ⊢ ∑ i ∈ range nU, ∑ j ∈ range (i + 1), fw i j * ∑ k ∈ range nU, ∑ l ∈ range (k + 1), fw k l * (urdm i j k l * ueri i j k l) = ∑ i ∈ range nU, ∑ j ∈ range nU, ∑ j_1 ∈ range (i + 1), fw i j_1 * ∑ l ∈ range (j + 1), fw j l * (urdm i j_1 j l * ueri i j_1 j l)
      · simp only [mul_sum]; /-> ⊢ ∑ x ∈ range nU, ∑ x_1 ∈ range (x + 1), ∑ x_2 ∈ range nU, ∑ i ∈ range (x_2 + 1), fw x x_1 * (fw x_2 i * (urdm x x_1 x_2 i * ueri x x_1 x_2 i)) = ∑ x ∈ range nU, ∑ x_1 ∈ range nU, ∑ x_2 ∈ range (x + 1), ∑ i ∈ range (x_1 + 1), fw x x_2 * (fw x_1 i * (urdm x x_2 x_1 i * ueri x x_2 x_1 i)) -/ exact sum_congr rfl fun _ _ => sum_comm
      --> ⊢ ∀ (i j : ℕ), ∑ k ∈ range nU, ∑ l ∈ range (k + 1), fw k l * (urdm i j k l * ueri i j k l) = ∑ k ∈ range nU, ∑ l ∈ range (k + 1), fw k l * (urdm j i k l * ueri j i k l)
      · intro i j; refine sum_congr rfl fun k _ => sum_congr rfl fun l _ => ?_; /-> i j k : ℕ;  x✝¹ : k ∈ range nU;  l : ℕ;  x✝ : l ∈ range (k + 1)  ⊢ fw k l * (urdm i j k l * ueri i j k l) = fw k l * (urdm j i k l * ueri j i k l) -/ rw [u2, u1, u2, e2, e1, e2]
      --> ⊢ ∀ (i j : ℕ), ∑ j_1 ∈ range (i + 1), fw i j_1 * ∑ l ∈ range (j + 1), fw j l * (urdm i j_1 j l * ueri i j_1 j l) = ∑ j_1 ∈ range (j + 1), fw j j_1 * ∑ l ∈ range (i + 1), fw i l * (urdm j j_1 i l * ueri j j_1 i l)
      · intro i k; simp only [mul_sum]; refine pull1 fun j _ => sum_congr rfl fun l _ => ?_; rw [u2, e2]; /-> i k j : ℕ;  x✝¹ : j ∈ range (i + 1);  l : ℕ;  x✝ : l ∈ range (k + 1)  ⊢ fw i j * (fw k l * (urdm k l i j * ueri k l i j)) = fw k l * (fw i j * (urdm k l i j * ueri k l i j)) -/ ring
    have nu a := one (pm.compr₂ (N1 (vz (nx a))))
    --> nu : ∀ (a : ℕ), (γ y) (mat e fun x1 x2 => ((pm.compr₂ (N1 (vz (nx a)))) x1) x2) = 2 * ∑ i ∈ range nU, ∑ j ∈ range nU, um i j 5 * ((pm.compr₂ (N1 (vz (nx a)))) (G (ui i))) (G (ui j))
    simp only [LinearMap.compr₂_apply] at nu
    --> nu : ∀ (a : ℕ), (γ y) (mat e fun x1 x2 => (N1 (vz (nx a))) ((pm x1) x2)) = 2 * ∑ i ∈ range nU, ∑ j ∈ range nU, um i j 5 * (N1 (vz (nx a))) ((pm (G (ui i))) (G (ui j)))
    rw [En, rep, sum_nuc fun z r => z * γ y (mat e fun u v => N1 r (pm u v)), vnn_eq, one gr, EU]
    --> ⊢ (2 * ∑ i ∈ range nU, ∑ j ∈ range nU, um i j 5 * (gr (G (ui i))) (G (ui j))) / 2 + (urep / 2 - ∑ a ∈ range 7, nz a * (γ y) (mat e fun u v => (N1 (vz (nx a))) ((pm u) v)) + vnn * ⟪y, y⟫) = ∑ i ∈ range nU, ∑ j ∈ range nU, um i j 5 * kin (ui i) (ui j) + (urep / 2 - ∑ a ∈ range 7, nz a * (2 * ∑ i ∈ range nU, ∑ j ∈ range nU, um i j 5 * unuc a i j) + vnn)
    lin [nu, gr_G, pm_G, gau, N1_ng (pt_pos _ _), vz_dist, unuc, uq, ut, uz, coul_eq (pt_pos _ _), y1]; ring1
  --> ⊢ Km e y = KU
  · rw [Km, KU, sum_range]; refine congrArg (· / 2) (sum_congr rfl fun k _ => ugk _ _ fun a b => (mat_ev (ip.compl₂ (D k)) _ _).trans ?_)
    --> k : Fin 3;  x✝ : k ∈ univ;  a b : ℕ
    --> ⊢ ((ip.compl₂ (D k)) ((ev e) (V a))) ((ev e) (V b)) = uo (↑k) a b
    rw [hV, hV, C.back (om a), C.back (om b), ← Dn_val]; /-> ⊢ ((ip.compl₂ (Dn ↑k)) (Ob 2 a)) (Ob 2 b) = uo (↑k) a b -/ lin [LinearMap.compl₂_apply, ob, der_G k.2, uo, if_pos k.2, ud1, ud0]
  --> ⊢ ∑ i ∈ range 5, g2 y (ph e i) (ph e i) (ph e i) (ph e i) / 2 - 4 = vlo
  · refine congrArg (· - 4) (sum_congr rfl fun i _ => congrArg (· / 2) ?_)
    --> i : ℕ;  x✝ : i ∈ range 5  ⊢ g2 y (ph e i) (ph e i) (ph e i) (ph e i) = ug (4 + i)
    rw [← ugk (4 + i) (vecMulVec (ph e i) (ph e i)), transpose_vecMulVec, Γ_vv]
    --> ⊢ ∀ (a b : ℕ), V a ⬝ᵥ vecMulVec (ph e i) (ph e i) *ᵥ V b = uo (4 + i) a b
    intro a b
    --> a b : ℕ
    have this a : V a ⬝ᵥ ph e i = uf a i := by lin [ph, dotProduct_sum, dotProduct_smul, vx, uf]
    simp [vv_mul, dotProduct_comm _ (V b), this, uo, show ¬4 + i < 3 by omega, show 4 + i ≠ 3 by omega, mul_comm]
  --> ⊢ ((Γ y) (PO e 5)) (PO e 5) / 4 - 15 / 4 * (γ y) (PO e 5) + 16 = vhi
  · have this a b : V a ⬝ᵥ PO e 5 *ᵥ V b = uo 3 a b := by simp [PO, sum_mulVec, dotProduct_sum, vv_mul, dotProduct_comm _ (V b), vx, uo, mul_comm]
    rw [vhi, ← ugk 3 _ this, no1, show (PO e 5)ᵀ = PO e 5 by simp [PO, transpose_sum]]; simp only [this]; /-> ⊢ ((Γ y) (PO e 5)) (PO e 5) / 4 - 15 / 4 * (2 * ∑ x ∈ range nU, un x * uo 3 x x) + 16 = ((Γ y) (PO e 5)) (PO e 5) / 4 - 15 / 2 * ∑ x ∈ range nU, un x * uo 3 x x + 16 -/ ring
end QC
end

/-! ### The one-electron inequalities -/
noncomputable section
namespace QC
open Finset Numerics

macro "ifs" : tactic => `(tactic| simp (disch := omega) only [if_pos, if_neg, Nat.add_sub_cancel_left])
def Op0 (k : ℕ) : F →ₗ[ℝ] F := if k = 3 then .id else Dn k
def BF (a : ℕ) := ∑ j ∈ range (fl a), Op0 (fk a) (gau (tq a j) (tt a j) (tz 0 a j))
lemma tt_pos (a j) : 0 < tt a j := by unfold tt; split_ifs; /-> h✝ : a / nh < 15  ⊢ 0 < mixt (mwd (fm a j)) (gt (fg a)) -/ exacts [mixt_pos (mt_pos _) (gt_pos _), gt_pos _]
lemma fk_cases (a) : fk a = 3 ∨ ∃ k : Fin 3, fk a = k := by
  unfold fk; split_ifs; /-> h✝ : 15 ≤ a / nh ∧ a / nh < 18  ⊢ a / nh - 15 = 3 ∨ ∃ k, a / nh - 15 = ↑k -/ exacts [.inr ⟨⟨_, by omega⟩, rfl⟩, .inl rfl]
lemma pick_eq (k : Fin 3) (z y : ℕ → ℝ) : pick k (z 0 - y 0) (z 1 - y 1) (z 2 - y 2) = z k - y k := by fin_cases k <;> simp [pick]
lemma gram_eq (s a b) : gram s a b = Cg (Sy s (BF a)) (Sy s (BF b)) := by
  have ker a b i j (z y : ℕ → ℝ) : Cg (Op0 (fk a) (ng (tt a i) (vz z))) (Op0 (fk b) (ng (tt b j) (vz y))) =
      cker (fk a) (fk b) (tt a i + tt b j) (z 0 - y 0) (z 1 - y 1) (z 2 - y 2) / (4 * Real.pi) := by
    have p := tt_pos a i; have q := tt_pos b j
    --> p : 0 < tt a i;  q : 0 < tt b j
    have n (k : Fin 3) : k.1 ≠ 3 := k.2.ne
    rcases fk_cases a with h | ⟨k, h⟩ <;> rcases fk_cases b with m | ⟨l, m⟩ <;>
      simp only [h, m, Op0, cker, n, if_true, if_false, LinearMap.id_apply, Dn_val, pick_eq, ← vz_dist, jn_eq, ppi]
    --> h : fk a = 3;  m : fk b = 3
    --> ⊢ (Cg (ng (tt a i) (vz z))) (ng (tt b j) (vz y)) = coul (tt a i + tt b j) (‖vz z - vz y‖ ^ 2) / (4 * Real.pi)
    · rw [Cg_ng p q, coul_eq (add_pos p q)]; /-> ⊢ Jn 0 (tt a i + tt b j) (‖vz z - vz y‖ ^ 2) / 4 = Real.pi * Jn 0 (tt a i + tt b j) (‖vz z - vz y‖ ^ 2) / (4 * Real.pi) -/ field_simp
    --> h : fk a = 3;  l : Fin 3;  m : fk b = ↑l
    --> ⊢ (Cg (ng (tt a i) (vz z))) ((D l) (ng (tt b j) (vz y))) = -2 * Real.pi * (z ↑l - y ↑l) * Jn 1 (tt a i + tt b j) (‖vz z - vz y‖ ^ 2) / (4 * Real.pi)
    · rw [Cg_comm, Cg_Dng q p, add_comm, norm_sub_rev]; simp only [vz_apply]; field_simp; /-> ⊢ (y ↑l - z ↑l) * … = -(Jn 1 (tt a i + tt b j) (‖vz z - vz y‖ ^ 2) * (z ↑l - y ↑l)) -/ ring
    --> k : Fin 3;  h : fk a = ↑k;  m : fk b = 3
    --> ⊢ (Cg ((D k) (ng (tt a i) (vz z)))) (ng (tt b j) (vz y)) = 2 * Real.pi * (z ↑k - y ↑k) * Jn 1 (tt a i + tt b j) (‖vz z - vz y‖ ^ 2) / (4 * Real.pi)
    · rw [Cg_Dng p q]; simp only [vz_apply]; /-> ⊢ 2 * (z ↑k - y ↑k) * … / 4 = 2 * Real.pi * (z ↑k - y ↑k) * Jn 1 (tt a i + tt b j) (‖vz z - vz y‖ ^ 2) / (4 * Real.pi) -/ field_simp
    --> k : Fin 3;  h : fk a = ↑k;  l : Fin 3;  m : fk b = ↑l
    --> ⊢ (Cg ((D k) (ng (tt a i) (vz z)))) ((D l) (ng (tt b j) (vz y))) = Real.pi * (2 * dl ↑l ↑k * Jn 1 (tt a i + tt b j) (‖vz z - vz y‖ ^ 2) - 4 * (z ↑k - y ↑k) * (z ↑l - y ↑l) * Jn 2 (tt a i + tt b j) (‖vz z - vz y‖ ^ 2)) / (4 * Real.pi)
    · rw [Cg_DDng p q]; simp only [vz_apply, dl, Fin.val_inj]; push_cast; /-> ⊢ ((2 * if l = k then 1 else 0) * … - …) / 4 = Real.pi * ((2 * if l = k then 1 else 0) * Jn 1 (tt a i + tt b j) (‖vz z - vz y‖ ^ 2) - 4 * (z ↑k - y ↑k) * (z ↑l - y ↑l) * Jn 2 (tt a i + tt b j) (‖vz z - vz y‖ ^ 2)) / (4 * Real.pi) -/ field_simp
  rw [← max_min (f := fun a b => Cg (Sy s (BF a)) (Sy s (BF b))) fun _ _ => Cg_comm _ _]
  --> ⊢ gram s a b = (Cg ((Sy s) (BF (max a b)))) ((Sy s) (BF (min a b)))
  simp only [gram, gram1, min_le_max, if_true]
  --> ⊢ (if fk (min a b) = 3 then 1 else ms 0 (fk (min a b))) * gram0 0 (max a b) (min a b) / (2 * ppi) + sgn s * ((if fk (min a b) = 3 then 1 else ms 1 (fk (min a b))) * gram0 1 (max a b) (min a b) / (2 * ppi)) = …
  generalize max a b = c; generalize min a b = d
  --> c d : ℕ
  --> ⊢ (if fk d = 3 then 1 else ms 0 (fk d)) * gram0 0 c d / (2 * ppi) + sgn s * ((if fk d = 3 then 1 else ms 1 (fk d)) * gram0 1 c d / (2 * ppi)) = (Cg ((Sy s) (BF c))) ((Sy s) (BF d))
  have m j : Mi (Op0 (fk d) (gau (tq d j) (tt d j) (tz 0 d j))) = (if fk d = 3 then 1 else ms 1 (fk d)) • Op0 (fk d) (gau (tq d j) (tt d j) (tz 1 d j)) := by
    have : gau (tq d j) (tt d j) (tz 1 d j) = Mi (gau (tq d j) (tt d j) (tz 0 d j)) := by
      rw [Mi_gau (tt_pos _ _)]; refine congrArg _ (funext fun k => ?_); /-> k : ℕ  ⊢ tz 1 d j k = ms 1 k * tz 0 d j k -/ simp only [tz, show ms 0 k = 1 by simp [ms], one_mul]
    rcases fk_cases d with h | ⟨k, h⟩
    --> h : fk d = 3
    · simp [h, this, Op0]
    --> k : Fin 3;  h : fk d = ↑k
    · simp [h, this, Op0, k.2.ne, Dn_val, D_Mi, smul_smul]
  rw [Cg_Mi.sy (Sy_par _ _), Sy_apply]
  --> ⊢ … = 2 * (Cg (BF c)) (BF d + sgn s • Mi (BF d))
  generalize (if fk d = 3 then 1 else ms 1 (fk d)) = r at *
  --> r : ℝ;  m : ∀ (j : ℕ), … = r • …  ⊢ … + sgn s * (r * gram0 1 c d / (2 * ppi)) = …
  lin [BF, m]; lin [gau, ker, gram0, ms, sgn_0, ite_self, ppi, mul_sum, sum_div, ← sum_add_distrib]; resum
lemma ov2_eq (s i a) : ov2 s i a = ip (Sy s (BF a)) (X (2 * i + s)) := by
  have this i : ip (BF a) (G i) = ov0 a i := by
    lin [BF, ov0]; simp only [G, gau]; refine sum_congr rfl fun j _ => ?_
    --> j : ℕ;  x✝ : j ∈ range (fl a)
    --> ⊢ (ip ((Op0 (fk a)) (tq a j • ng (tt a j) (vz (tz 0 a j))))) (gq i • ng (gt i) (vz (gz i))) = tq a j * gq i * oker (fk a) (tt a j + gt i) (tz 0 a j 0 - gz i 0) (tz 0 a j 1 - gz i 1) (tz 0 a j 2 - gz i 2)
    rcases fk_cases a with h | ⟨k, h⟩
    --> h : fk a = 3
    · simp [h, Op0, oker, ip_ng (tt_pos _ _) (gt_pos _), vz_dist, heat_eq]; /-> ⊢ gq i * (tq a j * hk (tt a j + gt i) (sq3 (tz 0 a j 0 - gz i 0) (tz 0 a j 1 - gz i 1) (tz 0 a j 2 - gz i 2))) = tq a j * gq i * hk (tt a j + gt i) (sq3 (tz 0 a j 0 - gz i 0) (tz 0 a j 1 - gz i 1) (tz 0 a j 2 - gz i 2)) -/ ring
    --> k : Fin 3;  h : fk a = ↑k
    · simp [h, k.2.ne, Op0, oker, Dn_val, ip_Dng (tt_pos _ _) (gt_pos _), vz_dist, heat_eq, pick_eq, vz_apply]; /-> ⊢ gq i * (tq a j * (2 * (tz 0 a j ↑k - gz i ↑k) / (tt a j + gt i) * hk (tt a j + gt i) (sq3 (tz 0 a j 0 - gz i 0) (tz 0 a j 1 - gz i 1) (tz 0 a j 2 - gz i 2)))) = tq a j * gq i * (2 * (tz 0 a j ↑k - gz i ↑k) / (tt a j + gt i) * hk (tt a j + gt i) (sq3 (tz 0 a j 0 - gz i 0) (tz 0 a j 1 - gz i 1) (tz 0 a j 2 - gz i 2))) -/ ring
  rw [ip_Mi.sy (X_par _) _ (by omega), X_lin, (sgn_congr : sgn (2 * i + s) = sgn s)]; simp only [this, ov2, ov1, mul_sum]; /-> ⊢ ∑ t ∈ range nh, cx (2 * i + s) t * (2 * (ov0 a (2 * t) + sgn s * ov0 a (2 * t + 1))) = ∑ i_1 ∈ range nh, 2 * (cx (2 * i + s) i_1 * (ov0 a (2 * i_1) + sgn s * ov0 a (2 * i_1 + 1))) -/ resum
def Opb (b : ℕ) : F →ₗ[ℝ] F := if b = 0 then pm Vn else if b < 15 then pm (Ax (b - 1)) else if b < 18 then Dn (b - 15) else .id
lemma nE_pos : 0 < nE := by have := sizes; rw [nE]; /-> this : M = 2 * Mh ∧ 5 ≤ M ∧ Mh ≤ nh  ⊢ 0 < 3 * Mh -/ omega
lemma nh_pos : 0 < nh := by have := sizes; /-> this : M = 2 * Mh ∧ 5 ≤ M ∧ Mh ≤ nh -/ omega
lemma BF_plain (m) : BF (18 * nh + m) = G (2 * m) := by
  have : 18 ≤ (18 * nh + m) / nh := (Nat.le_div_iff_mul_le nh_pos).2 (by omega)
  simp only [BF, G, gau, vz, fl, fk, tq, tt, tz, fg]; generalize (18 * nh + m) / nh = b at *; ifs; /-> b : ℕ;  this : 18 ≤ b  ⊢ ∑ x ∈ range 1, (Op0 3) (gq (2 * m) • ng (gt (2 * m)) (v3 (ms 0 0 * gz (2 * m) 0) (ms 0 1 * gz (2 * m) 1) (ms 0 2 * gz (2 * m) 2))) = gq (2 * m) • ng (gt (2 * m)) (v3 (gz (2 * m) 0) (gz (2 * m) 1) (gz (2 * m) 2)) -/ simp [Op0, ms]
lemma BF_op {b t} (h : b < 19) (k : t < nh) : BF (b * nh + t) = Opb b (G (2 * t)) := by
  by_cases l : b < 15
  --> l : b < 15
  · have : BF (b * nh + t) = pm (∑ j ∈ range (fl (b * nh + t)), Mu (fm (b * nh + t) j)) (G (2 * t)) := by
      lin [Mu, G, pm_gau (mt_pos _) (gt_pos _)]; simp only [BF, gau, vz, fk, tq, tt, tz, fg, divmod b k]; ifs; simp [Op0, ms]
    rw [this]; simp only [fl, fm, divmod b k, Opb, if_pos l]
    --> ⊢ (pm (∑ x ∈ range (if b = 0 then 105 else 1), Mu (if b = 0 then x else 104 + b))) (G (2 * t)) = (if b = 0 then pm Vn else pm (Ax (b - 1))) (G (2 * t))
    by_cases z : b = 0 <;> simp only [z, if_true, if_false, Vn, sum_range_one, Ax]
    --> z : ¬b = 0  ⊢ (pm (Mu (104 + b))) (G (2 * t)) = (pm (Mu (105 + (b - 1)))) (G (2 * t))
    rw [show 105 + (b - 1) = 104 + b by omega]
  --> l : ¬b < 15
  obtain m | rfl : b < 18 ∨ b = 18 := by omega
  · simp only [BF, G, gau, vz, fl, fk, tq, tt, tz, fg, divmod b k, Opb]; ifs; /-> ⊢ ∑ x ∈ range 1, (Op0 (b - 15)) (gq (2 * t) • ng (gt (2 * t)) (v3 (ms 0 0 * gz (2 * t) 0) (ms 0 1 * gz (2 * t) 1) (ms 0 2 * gz (2 * t) 2))) = (Dn (b - 15)) (gq (2 * t) • ng (gt (2 * t)) (v3 (gz (2 * t) 0) (gz (2 * t) 1) (gz (2 * t) 2))) -/ simp [Op0, ms, show b - 15 ≠ 3 by omega]
  --> ⊢ BF (18 * nh + t) = (Opb 18) (G (2 * t))
  · simp [BF_plain, Opb]
lemma BF_X {b} (h : b < 19) (s p) : ∑ t ∈ range nh, cx p t • Sy s (BF (b * nh + t)) = Sy s (Opb b (Xh p)) := by
  lin [Xh]; /-> ⊢ ∑ t ∈ range nh, cx p t • (Sy s) (BF (b * nh + t)) = ∑ x ∈ range nh, cx p x • (Sy s) ((Opb b) (G (2 * x))) -/ exact sum_congr rfl fun t k => by rw [BF_op h (mem_range.1 k)]
lemma Sy_pm {r A} (h : A ∈ Par r) (s q u) (k : s % 2 = (r + q) % 2) : Sy s (pm A u) = pm A (Sy q u) := by
  lin [Sy_apply, Mi_pm, par_iff.1 h, smul_smul, ← sgn_add, (sgn_congr : sgn (s + r) = sgn q)]
lemma Ax_par (r) (c : ℕ → ℝ) : ∑ j ∈ range 14, (sgn (j * r) * c (j / 2)) • Ax j ∈ Par r := by
  rw [sum_par 7, sum_comm]; refine sum_mem fun m _ => ?_
  --> m : ℕ;  x✝ : m ∈ range 7
  --> ⊢ ∑ x ∈ range 2, (sgn ((2 * m + x) * r) * c ((2 * m + x) / 2)) • Ax (2 * m + x) ∈ Par r
  have d : (2 * m + 1) / 2 = m := by omega
  have : Mi (Ax (2 * m)) = Ax (2 * m + 1) := by
    simp only [Ax_eq, Mi_gau (rt_pos _ _)]; /-> ⊢ (gau (rc 0 (ak (2 * m / 2))) (rt 0 (ak (2 * m / 2))) fun k => ms 1 k * az (2 * m) k) = gau (rc 0 (ak ((2 * m + 1) / 2))) (rt 0 (ak ((2 * m + 1) / 2))) (az (2 * m + 1)) -/ simp [gau, vz, az, d, ms, sgn_add]
  convert (Par r).smul_mem (c m) (Sy_par r (Ax (2 * m))) using 1
  --> ⊢ ∑ x ∈ range 2, (sgn ((2 * m + x) * r) * c ((2 * m + x) / 2)) • Ax (2 * m + x) = c m • (Sy r) (Ax (2 * m))
  simp [sum_two, Sy_apply, this, d, sgn_eq, pow_mul, pow_add, smul_smul, mul_comm (c m)]
def Vk (k : ℕ) : F →ₗ[ℝ] F := pm Vt + k0 (k / 2) • .id
lemma Vk_Sy (H : Facts) (k s u) : Sy s (Vk k u) = Vk k (Sy s u) := by
  have : Vt ∈ Par 0 := add_mem (by simp [par_iff, Mi_Vn H]) (by simpa using Ax_par 0 aqd)
  lin [Vk, Sy_pm this s s u (by omega), LinearMap.id_apply]
lemma Vk_comm (k u v) : ip (Vk k u) v = ip (Vk k v) u := by lin [Vk, LinearMap.id_apply, ip_pm, pm_comm u, ip_comm u]
lemma X_s (i s) : Sy s (Xh (2 * i + s)) = X (2 * i + s) := by rw [X, (Sy_congr : Sy (2 * i + s) = Sy s)]
lemma vcf_eq (H : Facts) (k s i) : ∑ b ∈ range 19, vcf k b • Sy s (Opb b (Xh (2 * i + s))) = Vk k (X (2 * i + s)) := by
  rw [← X_s, ← Vk_Sy H]; /-> ⊢ ∑ b ∈ range 19, vcf k b • (Sy s) ((Opb b) (Xh (2 * i + s))) = (Sy s) ((Vk k) (Xh (2 * i + s))) -/ simp [sum_range_succ, vcf, Opb, Vk, Vt, add_assoc]
lemma fxx_zero {l p q} (h : l < 3) (z : (p + q + l / 2) % 2 ≠ 1) : fxx l p q = 0 := by
  rw [← der_X h]; /-> ⊢ (ip (X p)) ((Dn l) (X q)) = 0 -/ exact ip_Mi.zero (X_par p) (show _ ∈ Par (q + l / 2 + 1) by rw [X, Dn_Sy h]; /-> ⊢ (Sy (q + l / 2 + 1)) ((Dn l) (Xh q)) ∈ Par (q + l / 2 + 1) -/ exact Sy_par _ _)
lemma zk_zero (k) {l p q} (h : l < 3) (z : (p + q + l / 2) % 2 ≠ 1) : zk k l p q = 0 := by simp only [zk, m5, m4, m3, m2, m1, yk, if_neg z, fxx_zero h z]; /-> ⊢ (-al k * if min k 1 = 0 then -0 else if q < 5 then 0 else if p < 5 then 0 else 0) - ↑(min k 1) * kf * (((0 + if q < 5 then 0 else 0) + if 1 = 0 then -0 else if q < 5 then 0 else if p < 5 then 0 else 0) - √(1 - spo p) * (mgz p * ((0 + if q < 5 then 0 else 0) + if 1 = 0 then -0 else if q < 5 then 0 else if p < 5 then 0 else 0)) + -2 * if p < 5 then 0 else 0) = 0 -/ simp
def XT (A : ℕ → ℕ → ℝ) (s i : ℕ) := ∑ j ∈ range nh, A i j • X (2 * j + s)
lemma vct_eq (H : Facts) (k s i) : ∑ b ∈ range 19, vcf k b • ∑ t ∈ range nh, cxt k s i t • Sy s (BF (b * nh + t)) = Vk k (XT (tht k s) s i) := by
  lin [XT, ← vcf_eq H]; simp only [smul_sum (s := range 19)]; refine pull1 fun b m => ?_
  --> b : ℕ;  m : b ∈ range 19
  --> ⊢ … = ∑ j ∈ range nh, tht k s i j • vcf k b • (Sy s) ((Opb b) (Xh (2 * j + s)))
  simp only [← BF_X (mem_range.1 m), cxt, sum_smul, smul_sum]; /-> ⊢ ∑ x ∈ range nh, ∑ x_1 ∈ range nh, vcf k b • (tht k s i x_1 * cx (2 * x_1 + s) x) • (Sy s) (BF (b * nh + x)) = ∑ x ∈ range nh, ∑ x_1 ∈ range nh, tht k s i x • vcf k b • cx (2 * x + s) x_1 • (Sy s) (BF (b * nh + x_1)) -/ exact pull1 fun _ _ => sum_congr rfl fun _ _ => by module
def Xi (k p : ℕ) := ∑ q ∈ range M, ((1 / 2 : ℝ) • pm (∑ j ∈ range 14, ya (min k 1) j q p • Ax j) (X q) + ∑ l ∈ range 3, zk k l q p • Dn l (X q))
lemma ycf_eq (k s i) : ∑ q ∈ range M, ∑ b ∈ range 19, ycf k b q (2 * i + s) • Sy s (Opb b (Xh q)) = Xi k (2 * i + s) := by
  refine sum_congr rfl fun q _ => ?_
  --> q : ℕ;  x✝ : q ∈ range M
  --> ⊢ … = (1 / 2) • (pm (∑ j ∈ range 14, ya (min k 1) j q (2 * i + s) • Ax j)) (X q) + ∑ l ∈ range 3, zk k l q (2 * i + s) • (Dn l) (X q)
  have a := Sy_pm (A := ∑ j ∈ range 14, ya (min k 1) j q (2 * i + s) • Ax j) (Ax_par (q + (2 * i + s)) fun m => yad (min k 1) m q (2 * i + s) - yad (min k 1) m (2 * i + s) q) s q (Xh q) (by omega)
  --> a : (Sy s) ((pm (∑ j ∈ range 14, ya (min k 1) j q (2 * i + s) • Ax j)) (Xh q)) = (pm (∑ j ∈ range 14, ya (min k 1) j q (2 * i + s) • Ax j)) ((Sy q) (Xh q))
  have b l (h : l ∈ range 3) : zk k l q (2 * i + s) • Dn l (X q) = zk k l q (2 * i + s) • Sy s (Dn l (Xh q)) := by
    by_cases z : (q + (2 * i + s) + l / 2) % 2 = 1; swap; /-> z : ¬(q + (2 * i + s) + l / 2) % 2 = 1 -/ simp [zk_zero k (mem_range.1 h) z]
    --> z : (q + (2 * i + s) + l / 2) % 2 = 1
    rw [X, Dn_Sy (mem_range.1 h), (Sy_congr : Sy (q + l / 2 + 1) = Sy s)]
  rw [sum_congr rfl b, X, ← a]; simp [sum_range_succ, ycf, Opb]; module
def Hh (k s b : ℕ) := if b < nD then ∑ j ∈ range (hl b), hc k s b j • Sy s (BF (hs k b + j)) else Sy s (BF (hs k b))
lemma Hh_par (k s b) : Hh k s b ∈ Par s := by
  unfold Hh; split_ifs; /-> h✝ : b < nD  ⊢ ∑ j ∈ range (hl b), hc k s b j • (Sy s) (BF (hs k b + j)) ∈ Par s -/ exacts [sum_mem fun _ _ => Submodule.smul_mem _ _ (Sy_par _ _), Sy_par _ _]
lemma nD_eq : nD = 2 * nh + nE := rfl
lemma Hh_0 (k s) {i} (h : i < nh) : Hh k s i = X (2 * i + s) := by
  have := nD_eq
  --> this : nD = 2 * nh + nE
  simp only [Hh, hl, hc, hs]; ifs
  --> ⊢ ∑ x ∈ range nh, cx (2 * i + s) (x % nh) • (Sy s) (BF (18 * nh + x)) = X (2 * i + s)
  exact (sum_congr rfl fun t m => by rw [Nat.mod_eq_of_lt (mem_range.1 m)]).trans ((BF_X (b := 18) (by omega) s (2 * i + s)).trans (X_s i s))
lemma Hh_1 (H : Facts) (k s) {i} (h : i < nh) : Hh k s (nh + i) = Vk k (XT (tht k s) s i) + if i < Mh then Xi k (2 * i + s) else 0 := by
  have := nD_eq
  --> this : nD = 2 * nh + nE
  have : Hh k s (nh + i) = ∑ b ∈ range 19, (vcf k b • ∑ t ∈ range nh, cxt k s i t • Sy s (BF (b * nh + t)) + ∑ q ∈ range (if i < Mh then M else 0), ycf k b q (2 * i + s) • Sy s (Opb b (Xh q))) := by
    simp only [Hh, hl, hc, hs]; ifs; rw [sum_blocks]; refine sum_congr rfl fun b m => ?_
    --> b : ℕ;  m : b ∈ range 19
    --> ⊢ ∑ t ∈ range nh, (vcf k ((b * nh + t) / nh) * cxt k s i ((b * nh + t) % nh) + ∑ x ∈ range (if i < Mh then M else 0), ycf k ((b * nh + t) / nh) x (2 * i + s) * cx x ((b * nh + t) % nh)) • (Sy s) (BF (0 + (b * nh + t))) = … + …
    simp only [← BF_X (mem_range.1 m), smul_sum, smul_smul]; rw [sum_comm, ← sum_add_distrib]
    --> ⊢ … = ∑ x ∈ range nh, ((vcf k b * cxt k s i x) • (Sy s) (BF (b * nh + x)) + ∑ x_1 ∈ range (if i < Mh then M else 0), (ycf k b x_1 (2 * i + s) * cx x_1 x) • (Sy s) (BF (b * nh + x)))
    exact sum_congr rfl fun t l => by simp only [divmod b (mem_range.1 l), zero_add, add_smul, sum_smul]
  rw [this, sum_add_distrib, vct_eq H, sum_comm]; split_ifs
  --> h✝ : i < Mh
  --> ⊢ (Vk k) (XT (tht k s) s i) + ∑ x ∈ range M, ∑ x_1 ∈ range 19, ycf k x_1 x (2 * i + s) • (Sy s) ((Opb x_1) (Xh x)) = (Vk k) (XT (tht k s) s i) + Xi k (2 * i + s)
  · rw [ycf_eq]
  --> h✝ : ¬i < Mh
  --> ⊢ (Vk k) (XT (tht k s) s i) + ∑ x ∈ range 0, ∑ x_1 ∈ range 19, ycf k x_1 x (2 * i + s) • (Sy s) ((Opb x_1) (Xh x)) = (Vk k) (XT (tht k s) s i) + 0
  · rw [sum_range_zero]
lemma el_lt {b} (h : b < nE) : b / Mh < 3 := Nat.div_lt_of_lt_mul (by rw [nE] at h; /-> h : b < 3 * Mh  ⊢ b < Mh * 3 -/ omega)
lemma Hh_2 (k s) {b} (h : b < nE) : Hh k s (nh + (nh + b)) = Dn (b / Mh) (X (ep s b)) := by
  have := nD_eq
  --> this : nD = 2 * nh + nE
  simp only [Hh, hl, hc, hs, show nh + (nh + b) - 2 * nh = b by omega]; ifs
  --> ⊢ ∑ x ∈ range nh, cx (ep s b) (x % nh) • (Sy s) (BF ((15 + b / Mh) * nh + x)) = (Dn (b / Mh)) (X (ep s b))
  refine (sum_congr rfl fun t m => by rw [Nat.mod_eq_of_lt (mem_range.1 m)]).trans ((BF_X (b := 15 + b / Mh) (by have := el_lt h; omega) s (ep s b)).trans ?_)
  --> ⊢ (Sy s) ((Opb (15 + b / Mh)) (Xh (ep s b))) = (Dn (b / Mh)) (X (ep s b))
  have l := el_lt h; rw [X, Dn_Sy l, Opb, ep]; generalize b / Mh = d at *; generalize b % Mh = r; ifs; /-> d : ℕ;  l : d < 3;  r : ℕ  ⊢ (Sy s) ((Dn d) (Xh (2 * r + (s + d / 2 + 1) % 2))) = (Sy (2 * r + (s + d / 2 + 1) % 2 + d / 2 + 1)) ((Dn d) (Xh (2 * r + (s + d / 2 + 1) % 2))) -/ rw [(Sy_congr : Sy (2 * r + (s + d / 2 + 1) % 2 + d / 2 + 1) = Sy s)]
lemma Hh_3 (k s) {m} (h : m < nT) : Hh k s (nh + (nh + nE + m)) = Ba s (oT + m) := by
  have := nD_eq
  --> this : nD = 2 * nh + nE
  rw [show nh + (nh + nE + m) = nD + m by omega]; simp only [Hh, hs]; ifs; /-> ⊢ (Sy s) (BF (18 * nh + (oT + m))) = Ba s (oT + m) -/ rw [BF_plain, Ba]
lemma Hh_4 (k s m) : Hh k s (nh + (nh + nE + nT + m)) = Ba s (oC (k / 2) + m) := by
  have := nD_eq
  --> this : nD = 2 * nh + nE
  rw [show nh + (nh + nE + nT + m) = nD + (nT + m) by omega]; simp only [Hh, hs]; ifs; /-> ⊢ (Sy s) (BF (18 * nh + (oC (k / 2) + m))) = Ba s (oC (k / 2) + m) -/ rw [BF_plain, Ba]
lemma ho_eq (k s b i) : ho k s b i = ip (Hh k s b) (X (2 * i + s)) := by unfold ho Hh; /-> ⊢ (if b < nD then ∑ j ∈ range (hl b), hc k s b j * ov2 s i (hs k b + j) else ov2 s i (hs k b)) = (ip (if b < nD then ∑ j ∈ range (hl b), hc k s b j • (Sy s) (BF (hs k b + j)) else (Sy s) (BF (hs k b)))) (X (2 * i + s)) -/ split_ifs <;> lin [ov2_eq]
lemma cg_eq (H : Facts) {k} (s) {b d} (h : b < nh + nB k) (m : d < nh + nB k) : cg k s b d = Cg (Hh k s b) (Hh k s d) := by
  have := nD_eq; have := H.fone.1; rw [nB] at h m
  --> h : b < nh + (nh + nE + nT + nC (k / 2));  m : d < nh + (nh + nE + nT + nC (k / 2))
  --> this✝ : nD = 2 * nh + nE;  this : nh ≤ oT
  have g {a d} (m : d < nD) (h : a < 18 * nh + oT + nT ∨ 18 * nh + oC (k / 2) ≤ a ∧ a < 18 * nh + oC (k / 2) + nC (k / 2)) : hg k s a d = Cg (Sy s (BF a)) (Hh k s d) := by
    lin [hg, if_pos h, Hh, if_pos m, gram_eq]
  unfold cg; split_ifs with x y y
  --> x : d < nD;  y : b < nD
  --> ⊢ ∑ j ∈ range (hl b), hc k s b j * hg k s (hs k b + j) d = (Cg (Hh k s b)) (Hh k s d)
  · rw [Hh, if_pos y]; lin []; refine sum_congr rfl fun j l => ?_
    --> j : ℕ;  l : j ∈ range (hl b)
    --> ⊢ hc k s b j * hg k s (hs k b + j) d = hc k s b j * (Cg ((Sy s) (BF (hs k b + j)))) (Hh k s d)
    rw [g x]; rw [mem_range] at l; have := Nat.mul_le_mul_right nh (show 15 + (b - 2 * nh) / Mh ≤ 17 by have := el_lt (b := b - 2 * nh) (by have := nE_pos; omega); omega); unfold hl at l; unfold hs; /-> l : j < if b < nh then nh else if b < 2 * nh then 19 * nh else nh;  this : (15 + (b - 2 * nh) / Mh) * nh ≤ 17 * nh  ⊢ (long) -/ split_ifs at l ⊢ <;> omega
  --> x : d < nD;  y : ¬b < nD  ⊢ hg k s (hs k b) d = (Cg (Hh k s b)) (Hh k s d)
  · rw [Hh, if_neg y, g x]; unfold hs; split_ifs <;> omega
  --> x : ¬d < nD;  y : b < nD  ⊢ hg k s (hs k d) b = (Cg (Hh k s b)) (Hh k s d)
  · rw [Cg_comm, Hh, if_neg x, g y]; unfold hs; split_ifs <;> omega
  --> x : ¬d < nD;  y : ¬b < nD  ⊢ gram s (hs k b) (hs k d) = (Cg (Hh k s b)) (Hh k s d)
  · simp only [Hh, if_neg x, if_neg y, gram_eq]
def xx (u : F) (p : ℕ) := ip (X p) u
def U0 (k s : ℕ) (u : F) := ∑ i ∈ range nh, xx u (2 * i + s) • XT (tht k s) s i
lemma XT_par (A s i) : XT A s i ∈ Par s := sum_mem fun i _ => Submodule.smul_mem _ _ (X_s i s ▸ Sy_par _ _)
lemma U0_par (k s u) : U0 k s u ∈ Par s := sum_mem fun i _ => Submodule.smul_mem _ _ (XT_par _ _ _)
def U1 (k s : ℕ) (u : F) := ∑ i ∈ range nh, xx u (2 * i + s) • XT (tau k s) s i
lemma hw_eq (k s b i) : hw k s b i = ip (Hh k s b) (XT (tau k s) s i) := by lin [hw, XT, ho_eq]
def ell (k s b : ℕ) (u : F) := ip (Hh k s (nh + b)) u - ∑ i ∈ range nh, hp k s b i * xx u (2 * i + s)
lemma class_psd (H : Facts) {k s} (k3 : k < 3) (s2 : s < 2) (u) (ξ : ℕ → ℝ) (h : ∀ i < nh, ξ i = xx u (2 * i + s)) : ∃ f ∈ Par s,
    Cg f f / sig k + 2 * (ip f u + ip f (U1 k s u)) ≤ ∑ b ∈ range (nB k), ξ b * (∑ d ∈ range (nB k), hd k s b d * ξ d + 2 * ell k s b u) := by
  let L b := ∑ i ∈ range nh, lag k s b i • Hh k s i
  let A := ∑ b ∈ range (nB k), ξ b • Hh k s (nh + b); let B := ∑ b ∈ range (nB k), ξ b • L b
  refine ⟨A - B, sub_mem (sum_mem fun _ _ => Submodule.smul_mem _ _ (Hh_par _ _ _)) (sum_mem fun _ _ => Submodule.smul_mem _ _ (sum_mem fun _ _ => Submodule.smul_mem _ _ (Hh_par _ _ _))), ?_⟩
  --> ⊢ (Cg (A - B)) (A - B) / sig k + 2 * ((ip (A - B)) u + (ip (A - B)) (U1 k s u)) ≤ …
  have row b (m : b ∈ range (nB k)) : ∑ d ∈ range (nB k), ξ b * hm k s b d * ξ d = ξ b * (∑ d ∈ range (nB k), hd k s b d * ξ d + 2 * ell k s b u) -
      ((Cg (ξ b • Hh k s (nh + b)) A - Cg (ξ b • L b) ((2:ℝ) • A - B)) / sig k + 2 * ip (ξ b • Hh k s (nh + b) - ξ b • L b) (u + U1 k s u)) := by
    rw [mem_range] at m
    --> m : b < nB k
    have a : Cg (Hh k s (nh + b)) A = ∑ d ∈ range (nB k), ξ d * cg k s (nh + b) (nh + d) := by
      lin [A]; /-> ⊢ ∑ x ∈ range (nB k), ξ x * (Cg (Hh k s (nh + b))) (Hh k s (nh + x)) = … -/ exact sum_congr rfl fun d l => by rw [mem_range] at l; /-> d : ℕ;  l : d < nB k  ⊢ ξ d * (Cg (Hh k s (nh + b))) (Hh k s (nh + d)) = ξ d * cg k s (nh + b) (nh + d) -/ rw [cg_eq H] <;> omega
    have c : Cg (L b) ((2:ℝ) • A - B) = ∑ d ∈ range (nB k), ξ d * ∑ i ∈ range nh, lag k s b i * xc k s d i := by
      lin [A, B, mul_sum (range (nB k)), ← sum_sub_distrib]; refine sum_congr rfl fun d l => ?_
      --> d : ℕ;  l : d ∈ range (nB k)  ⊢ 2 * (ξ d * (Cg (L b)) (Hh k s (nh + d))) - ξ d * (Cg (L b)) (L d) = …
      have this w : Cg (L b) w = ∑ i ∈ range nh, lag k s b i * Cg (Hh k s i) w := by lin [L]
      simp only [this, mul_sum, ← sum_sub_distrib]; refine sum_congr rfl fun i r => ?_; rw [mem_range] at l r
      --> l : d < nB k;  i : ℕ;  r : i < nh
      --> ⊢ 2 * (ξ d * (lag k s b i * (Cg (Hh k s i)) (Hh k s (nh + d)))) - ξ d * (lag k s b i * (Cg (Hh k s i)) (L d)) = ξ d * (lag k s b i * xc k s d i)
      have : Cg (Hh k s i) (L d) = ∑ j ∈ range nh, lag k s d j * cg0 k s i j := by
        lin [L]; /-> ⊢ ∑ x ∈ range nh, lag k s d x * (Cg (Hh k s i)) (Hh k s x) = ∑ j ∈ range nh, lag k s d j * cg0 k s i j -/ exact sum_congr rfl fun j l => by rw [mem_range] at l; /-> j : ℕ;  l : j < nh  ⊢ lag k s d j * (Cg (Hh k s i)) (Hh k s j) = lag k s d j * cg0 k s i j -/ rw [cg0, cg_eq H] <;> omega
      rw [this, xc, cg_eq H s (by omega) (by omega)]; /-> ⊢ … - ξ d * (lag k s b i * ∑ j ∈ range nh, lag k s d j * cg0 k s i j) = ξ d * (lag k s b i * (2 * (Cg (Hh k s i)) (Hh k s (nh + d)) - ∑ j ∈ range nh, lag k s d j * cg0 k s i j)) -/ ring
    have j : ∑ d ∈ range (nB k), ξ d * (if d < nh then 2 * hj k s b d else 0) = 2 * (ell k s b u - ip (Hh k s (nh + b) - L b) (u + U1 k s u)) := by
      have l : ip (L b) u = ∑ i ∈ range nh, lag k s b i * xx u (2 * i + s) := by
        lin [L]; /-> ⊢ ∑ x ∈ range nh, lag k s b x * (ip (Hh k s x)) u = ∑ i ∈ range nh, lag k s b i * xx u (2 * i + s) -/ exact sum_congr rfl fun i m => by rw [Hh_0 _ _ (mem_range.1 m), xx]
      have l2 i : hj k s b i = lag k s b i - hp k s b i - (ip (Hh k s (nh + b)) (XT (tau k s) s i) - ip (L b) (XT (tau k s) s i)) := by lin [hj, L, hw_eq]
      simp only [mul_ite, mul_zero]; rw [sum_cut (by rw [nB]; omega), sum_congr rfl fun i m => by rw [h i (mem_range.1 m), mul_left_comm], ← mul_sum]
      --> ⊢ 2 * ∑ i ∈ range nh, xx u (2 * i + s) * hj k s b i = …
      lin [ell, l, l2, U1, mul_sub (xx _ _), sum_sub_distrib, mul_comm (lag _ _ _ _), mul_comm (hp _ _ _ _)]; ring
    have : ∑ d ∈ range (nB k), ξ b * hm k s b d * ξ d = ξ b * (∑ d ∈ range (nB k), hd k s b d * ξ d - (Cg (Hh k s (nh + b)) A - Cg (L b) ((2:ℝ) • A - B)) / sig k +
        ∑ d ∈ range (nB k), ξ d * (if d < nh then 2 * hj k s b d else 0)) := by
      rw [a, c, ← sum_sub_distrib, sum_div, ← sum_sub_distrib, ← sum_add_distrib, mul_sum]; /-> ⊢ … = ∑ i ∈ range (nB k), ξ b * (hd k s b i * ξ i - (ξ i * cg k s (nh + b) (nh + i) - ξ i * ∑ i_1 ∈ range nh, lag k s b i_1 * xc k s i i_1) / sig k + ξ i * if i < nh then 2 * hj k s b i else 0) -/ exact sum_congr rfl fun d _ => by rw [hm]; /-> d : ℕ;  x✝ : d ∈ range (nB k)  ⊢ ξ b * (hd k s b d - (cg k s (nh + b) (nh + d) - ∑ i ∈ range nh, lag k s b i * xc k s d i) / sig k + if d < nh then 2 * hj k s b d else 0) * ξ d = ξ b * (hd k s b d * ξ d - (ξ d * cg k s (nh + b) (nh + d) - ξ d * ∑ i ∈ range nh, lag k s b i * xc k s d i) / sig k + ξ d * if d < nh then 2 * hj k s b d else 0) -/ ring
    rw [this, j]; clear_value A B L; lin []; ring
  have p := (H.fone.2 k k3).2.2 s s2 ξ
  rw [sum_congr rfl row] at p
  --> p : 0 ≤ ∑ x ∈ range (nB k), (ξ x * (∑ d ∈ range (nB k), hd k s x d * ξ d + 2 * ell k s x u) - (((Cg (ξ x • Hh k s (nh + x))) A - (Cg (ξ x • L x)) (2 • A - B)) / sig k + 2 * (ip (ξ x • Hh k s (nh + x) - ξ x • L x)) (u + U1 k s u)))
  simp only [sum_sub_distrib, sum_add_distrib, ← sum_div, ← mul_sum, ← LinearMap.sum_apply, ← map_sum] at p
  --> p : 0 ≤ ∑ x ∈ range (nB k), … - (((Cg (∑ x ∈ range (nB k), ξ x • Hh k s (nh + x))) A - (Cg (∑ x ∈ range (nB k), ξ x • L x)) (2 • A - B)) / sig k + 2 * (ip (∑ x ∈ range (nB k), ξ x • Hh k s (nh + x) - ∑ x ∈ range (nB k), ξ x • L x)) (u + U1 k s u))
  change 0 ≤ _ - ((Cg A A - Cg B _) / _ + 2 * ip (A - B) _) at p
  --> p : 0 ≤ … - (((Cg A) A - (Cg B) (2 • A - B)) / sig k + 2 * (ip (A - B)) (u + U1 k s u))
  clear row; clear_value A B; lin [Cg_comm B A] at p ⊢; /-> p : 0 ≤ … - (((Cg A) A - (2 * (Cg A) B - (Cg B) B)) / sig k + 2 * ((ip A) u - (ip B) u + ((ip A) (U1 k s u) - (ip B) (U1 k s u))))  ⊢ ((Cg A) A - (Cg A) B - ((Cg A) B - (Cg B) B)) / sig k + 2 * ((ip A) u - (ip B) u + ((ip A) (U1 k s u) - (ip B) (U1 k s u))) ≤ … -/ linear_combination p
def Tf (c s m : ℕ) := Ba s (oT + m) - ∑ i ∈ range Mh, (2 * pid c m (2 * i + s)) • X (2 * i + s)
def rr (c l p : ℕ) (u : F) := ip (Dn l (X p)) u + ∑ q ∈ range M, moff c l p q * xx u q
lemma class_ineq (H : Facts) {k s} (k3 : k < 3) (s2 : s < 2) (u) (t : ℕ → ℝ) : ∃ f ∈ Par s, Cg f f / sig k + 2 * (ip f u + ip f (U1 k s u)) ≤
    (∑ i ∈ range Mh, xx u (2 * i + s) * (∑ j ∈ range Mh, nmd k s i j * xx u (2 * j + s) + 2 * ip (Xi k (2 * i + s)) u) +
      (ip (Vk k (U0 k s u)) ((2:ℝ) • u - U0 k s u) - eta (k / 2) * gr (U0 k s u) (U0 k s u) - sig k * gr (U1 k s u) (U1 k s u))) +
    -∑ b ∈ range nE, omg k s b * rr (min k 1) (b / Mh) (ep s b) u ^ 2 +
    ∑ m ∈ range nT, t m * (∑ l ∈ range nT, ys k s m l * t l + 2 * ip (Tf (min k 1) s m) u) +
    -∑ m ∈ range (nC (k / 2)), ip (Ba s (oC (k / 2) + m)) (u - U0 k s u) ^ 2 / (2 * gqd (oC (k / 2) + m)) := by
  obtain ⟨ξ, x1, x2, x3, x4⟩ : ∃ ξ : ℕ → ℝ, (∀ i < nh, ξ i = xx u (2 * i + s)) ∧ (∀ b < nE, ξ (nh + b) = -omg k s b * ell k s (nh + b) u) ∧ (∀ m < nT, ξ (nh + nE + m) = t m) ∧
      ∀ m, ξ (nh + nE + nT + m) = -ell k s (nh + nE + nT + m) u / (2 * gqd (oC (k / 2) + m)) := by
    refine ⟨fun b => if b < nh then xx u (2 * b + s) else if b < nh + nE then -omg k s (b - nh) * ell k s b u else if b < nh + nE + nT then t (b - (nh + nE)) else
      -ell k s b u / (2 * gqd (oC (k / 2) + (b - (nh + nE + nT)))), fun _ _ => ?_, fun _ _ => ?_, fun _ _ => ?_, fun _ => ?_⟩ <;> ifs
  obtain ⟨f, f1, f2⟩ := class_psd H k3 s2 u ξ x1
  --> f : F;  f1 : f ∈ Par s
  --> f2 : (Cg f) f / sig k + 2 * ((ip f) u + (ip f) (U1 k s u)) ≤ ∑ b ∈ range (nB k), ξ b * (∑ d ∈ range (nB k), hd k s b d * ξ d + 2 * ell k s b u)
  refine ⟨f, f1, f2.trans_eq ?_⟩; clear f2
  --> ⊢ ∑ b ∈ range (nB k), ξ b * (∑ d ∈ range (nB k), hd k s b d * ξ d + 2 * ell k s b u) = …
  have nb : nB k = nh + nE + nT + nC (k / 2) := rfl
  have le := sizes.2.2
  --> le : Mh ≤ nh
  refine (sum_range_add _ (nh + nE + nT) _).trans (congrArg₂ _ ((sum_range_add _ _ _).trans (congrArg₂ _ ((sum_range_add _ _ _).trans (congrArg₂ _ ?_ ?_)) ?_)) ?_)
  --> ⊢ ∑ x ∈ range nh, ξ x * (∑ d ∈ range (nB k), hd k s x d * ξ d + 2 * ell k s x u) = …
  · have this (v w z : F) : ip (Vk k (U0 k s u)) v - eta (k / 2) * gr (U0 k s u) w - sig k * gr (U1 k s u) z =
        ∑ i ∈ range nh, xx u (2 * i + s) * (ip (Vk k (XT (tht k s) s i)) v - eta (k / 2) * gr (XT (tht k s) s i) w - sig k * gr (XT (tau k s) s i) z) := by
      lin [U0, U1, mul_sum, ← sum_sub_distrib]; /-> ⊢ ∑ x ∈ range nh, (xx u (2 * x + s) * (ip ((Vk k) (XT (tht k s) s x))) v - eta (k / 2) * (xx u (2 * x + s) * (gr (XT (tht k s) s x)) w) - sig k * (xx u (2 * x + s) * (gr (XT (tau k s) s x)) z)) = … -/ resum
    rw [this, ← sum_cut le, ← sum_add_distrib]; refine sum_congr rfl fun i m => ?_; rw [mem_range] at m
    --> i : ℕ;  m : i < nh
    --> ⊢ ξ i * (∑ d ∈ range (nB k), hd k s i d * ξ d + 2 * ell k s i u) = (if i < Mh then … else 0) + xx u (2 * i + s) * ((ip ((Vk k) (XT (tht k s) s i))) (2 • u - U0 k s u) - eta (k / 2) * (gr (XT (tht k s) s i)) (U0 k s u) - sig k * (gr (XT (tau k s) s i)) (U1 k s u))
    have v0 j : vx k s i j = ip (Vk k (XT (tht k s) s i)) (X (2 * j + s)) + eta (k / 2) * gr (XT (tht k s) s i) (X (2 * j + s)) := by
      rw [← vct_eq H]; /-> ⊢ vx k s i j = (ip (∑ b ∈ range 19, vcf k b • ∑ t ∈ range nh, cxt k s i t • (Sy s) (BF (b * nh + t)))) (X (2 * j + s)) + … -/ lin [vx, XT, ov2_eq, gr_X]
    have v1 j : gx k s i j = gr (XT (tau k s) s i) (X (2 * j + s)) := by lin [gx, XT, gr_X]
    have v d : ∑ j ∈ range nh, (tht k s d j * vx k s i j + sig k * (tau k s d j * gx k s i j)) = ip (Vk k (XT (tht k s) s i)) (XT (tht k s) s d) +
        eta (k / 2) * gr (XT (tht k s) s i) (XT (tht k s) s d) + sig k * gr (XT (tau k s) s i) (XT (tau k s) s d) := by
      lin [v0, v1, XT.eq_1 _ s d, mul_sum, ← sum_add_distrib]; resum
    have : ∑ d ∈ range (nB k), hd k s i d * ξ d = (if i < Mh then ∑ j ∈ range Mh, nmd k s i j * xx u (2 * j + s) else 0) -
        ip (Vk k (XT (tht k s) s i)) (U0 k s u) - eta (k / 2) * gr (XT (tht k s) s i) (U0 k s u) - sig k * gr (XT (tau k s) s i) (U1 k s u) := by
      simp only [hd, if_pos m, ite_mul, zero_mul, v]; rw [sum_cut (by omega), ← sum_cut le, ite_sum_zero]
      --> ⊢ ∑ a ∈ range nh, ((if i < Mh ∧ a < Mh then nmd k s i a else 0) - ((ip ((Vk k) (XT (tht k s) s i))) (XT (tht k s) s a) + eta (k / 2) * (gr (XT (tht k s) s i)) (XT (tht k s) s a) + sig k * (gr (XT (tau k s) s i)) (XT (tau k s) s a))) * ξ a = (∑ x ∈ range nh, if i < Mh then if x < Mh then nmd k s i x * xx u (2 * x + s) else 0 else 0) - … - … - …
      lin [U0, U1, mul_sum, ← sum_sub_distrib, ite_and]; exact sum_congr rfl fun j l => by rw [x1 j (mem_range.1 l)]; /-> j : ℕ;  l : j ∈ range nh  ⊢ (long) -/ split_ifs <;> ring
    rw [this, x1 i m, ell, Hh_1 H _ _ m]; simp only [hp, if_pos m, zero_mul, sum_const_zero]; split_ifs <;> lin [] <;> ring
  --> ⊢ ∑ x ∈ range nE, ξ (nh + x) * (∑ d ∈ range (nB k), hd k s (nh + x) d * ξ d + 2 * ell k s (nh + x) u) = …
  · rw [← sum_neg_distrib]; refine sum_congr rfl fun b m => ?_; rw [mem_range] at m
    --> b : ℕ;  m : b < nE
    --> ⊢ ξ (nh + b) * (∑ d ∈ range (nB k), hd k s (nh + b) d * ξ d + 2 * ell k s (nh + b) u) = -(omg k s b * …)
    have e : ell k s (nh + b) u = rr (min k 1) (b / Mh) (ep s b) u := by
      have z i : moff (min k 1) (b / Mh) (ep s b) (2 * i + (1 - s)) = 0 := by
        have z : (ep s b + (2 * i + (1 - s)) + b / Mh / 2) % 2 ≠ 1 := by rw [ep]; generalize b / Mh = d; generalize b % Mh = r; /-> d r : ℕ  ⊢ (2 * r + (s + d / 2 + 1) % 2 + (2 * i + (1 - s)) + d / 2) % 2 ≠ 1 -/ omega
        simp only [moff, dO, m1, yk, if_neg z, fxx_zero (el_lt m) z]; /-> ⊢ ((↑(min k 1) * if 2 * i + (1 - s) < 5 then 0 else 0) + if min k 1 = 0 then -0 else if 2 * i + (1 - s) < 5 then 0 else if ep s b < 5 then 0 else 0) = 0 -/ simp
      simp only [ell, hp]; ifs; simp only [ite_mul, zero_mul, sum_cut le, Hh_2 _ _ m, rr, sizes.1, sum_par, sum_two]
      --> ⊢ (ip ((Dn (b / Mh)) (X (ep s b)))) u - ∑ a ∈ range Mh, -moff (min k 1) (b / Mh) (ep s b) (2 * a + s) * xx u (2 * a + s) = (ip ((Dn (b / Mh)) (X (ep s b)))) u + (∑ i ∈ range Mh, moff (min k 1) (b / Mh) (ep s b) (2 * i + 0) * xx u (2 * i + 0) + ∑ i ∈ range Mh, moff (min k 1) (b / Mh) (ep s b) (2 * i + 1) * xx u (2 * i + 1))
      interval_cases s <;> simp at z <;> simp [z]
    have : 0 < omg k s b := by unfold omg; /-> ⊢ 0 < 1e-3 + |om k (ep s b)| -/ positivity
    simp only [hd]; ifs; simp only [ite_mul, zero_mul, sum_ite_eq, mem_range]; ifs; rw [x2 b m, e]; field_simp; /-> ⊢ -(rr (min k 1) (b / Mh) (ep s b) u ^ 2 * (-1 + 2)) = -rr (min k 1) (b / Mh) (ep s b) u ^ 2 -/ ring
  --> ⊢ ∑ x ∈ range nT, ξ (nh + nE + x) * (∑ d ∈ range (nB k), hd k s (nh + nE + x) d * ξ d + 2 * ell k s (nh + nE + x) u) = …
  · refine sum_congr rfl fun b m => ?_; rw [mem_range] at m
    --> b : ℕ;  m : b < nT
    --> ⊢ ξ (nh + nE + b) * (∑ d ∈ range (nB k), hd k s (nh + nE + b) d * ξ d + 2 * ell k s (nh + nE + b) u) = t b * (∑ l ∈ range nT, ys k s b l * t l + 2 * (ip (Tf (min k 1) s b)) u)
    rw [x3 b m]; congr 2
    --> ⊢ ∑ d ∈ range (nB k), hd k s (nh + nE + b) d * ξ d = ∑ l ∈ range nT, ys k s b l * t l
    · rw [nb, sum_range_add, sum_range_add, sum_eq_zero (s := range (nh + nE)), sum_eq_zero (s := range (nC _)), zero_add, add_zero]
      --> ⊢ ∑ x ∈ range nT, hd k s (nh + nE + b) (nh + nE + x) * ξ (nh + nE + x) = ∑ l ∈ range nT, ys k s b l * t l
      refine sum_congr rfl ?_
      --> ⊢ ∀ x ∈ range nT, hd k s (nh + nE + b) (nh + nE + x) * ξ (nh + nE + x) = ys k s b x * t x
      all_goals intro l h; rw [mem_range] at h; simp only [hd]; ifs
      --> l : ℕ;  h : l < nT  ⊢ ys k s b l * ξ (nh + nE + l) = ys k s b l * t l
      exacts [by rw [x3 l h], zero_mul _, zero_mul _]
    --> ⊢ 2 * ell k s (nh + nE + b) u = 2 * (ip (Tf (min k 1) s b)) u
    · simp only [ell, hp]; ifs; /-> ⊢ 2 * ((ip (Hh k s (nh + (nh + nE + b)))) u - ∑ x ∈ range nh, (if x < Mh then 2 * pid (min k 1) b (2 * x + s) else 0) * xx u (2 * x + s)) = 2 * (ip (Tf (min k 1) s b)) u -/ lin [ite_mul, zero_mul, sum_cut le, Hh_3 _ _ m, Tf, xx]
  --> ⊢ ∑ x ∈ range (nC (k / 2)), ξ (nh + nE + nT + x) * (∑ d ∈ range (nB k), hd k s (nh + nE + nT + x) d * ξ d + 2 * ell k s (nh + nE + nT + x) u) = …
  · rw [← sum_neg_distrib]; refine sum_congr rfl fun b m => ?_; rw [mem_range] at m
    --> b : ℕ;  m : b < nC (k / 2)
    --> ⊢ ξ (nh + nE + nT + b) * (∑ d ∈ range (nB k), hd k s (nh + nE + nT + b) d * ξ d + 2 * ell k s (nh + nE + nT + b) u) = -((ip (Ba s (oC (k / 2) + b))) (u - U0 k s u) ^ 2 / (2 * gqd (oC (k / 2) + b)))
    have e : ell k s (nh + nE + nT + b) u = ip (Ba s (oC (k / 2) + b)) (u - U0 k s u) := by
      simp only [ell, hp]; ifs; /-> ⊢ (ip (Hh k s (nh + (nh + nE + nT + b)))) u - ∑ x ∈ range nh, (∑ j ∈ range nh, tht k s x j * ho k s (nh + (nh + nE + nT + b)) j) * xx u (2 * x + s) = … -/ lin [ho_eq, Hh_4, U0, XT, mul_comm (xx _ _)]
    have := H.fcov (k / 2) (by omega) b m
    --> this : 0 < gqd (oC (k / 2) + b)
    simp only [hd]; ifs; simp only [ite_mul, zero_mul, sum_ite_eq, mem_range]; ifs; rw [x4, e]; field_simp; /-> ⊢ -(… * (-1 + 2)) = -(ip (Ba s (oC (k / 2) + b))) (u - U0 k s u) ^ 2 -/ ring
def Pu (m : ℕ) (u : F) := ∑ p ∈ range m, xx u p • X p
lemma one_ineq (H : Facts) {k} (k3 : k < 3) (u) (t : ℕ → ℕ → ℝ) : 0 ≤ (1 / 2 - al k - 40 * Numerics.hardy) * gr u u + 2 * (al k * (min k 1 : ℕ)) * gr (Pu 5 u) u + ip (Vk k u) u +
    ∑ p ∈ range M, xx u p * (∑ q ∈ range M, nm k p q * xx u q + 2 * ip (Xi k p) u) - ∑ l ∈ range 3, ∑ p ∈ range M, om k p * rr (min k 1) l p u ^ 2 +
    ∑ s ∈ range 2, ∑ m ∈ range nT, t s m * (∑ l ∈ range nT, ys k s m l * t s l + 2 * ip (Tf (min k 1) s m) u) := by
  obtain ⟨f, f1, f2⟩ := class_ineq H k3 (s := 0) (by omega) u (t 0)
  --> f : F;  f1 : f ∈ Par 0
  obtain ⟨g, g1, g2⟩ := class_ineq H k3 (s := 1) (by omega) u (t 1)
  --> g : F;  g1 : g ∈ Par 1
  have s0 := (H.fone.2 k k3).1
  --> s0 : 0 < sig k
  have z0 m w : ip (Sy 0 w) (u - (U0 m 0 u + U0 m 1 u)) = ip (Sy 0 w) (u - U0 m 0 u) := by lin [ip_Mi.zero (Sy_par 0 w) (U0_par m 1 u), add_zero]
  have z1 m w : ip (Sy 1 w) (u - (U0 m 0 u + U0 m 1 u)) = ip (Sy 1 w) (u - U0 m 1 u) := by lin [ip_Mi.zero (Sy_par 1 w) (U0_par m 0 u), zero_add]
  have o : ∑ l ∈ range 3, ∑ p ∈ range M, om k p * rr (min k 1) l p u ^ 2 ≤ ∑ b ∈ range nE, (omg k 0 b * rr (min k 1) (b / Mh) (ep 0 b) u ^ 2 + omg k 1 b * rr (min k 1) (b / Mh) (ep 1 b) u ^ 2) := by
    rw [nE, sum_blocks]; refine sum_le_sum fun l _ => ?_
    --> l : ℕ;  x✝ : l ∈ range 3
    --> ⊢ … ≤ ∑ t ∈ range Mh, (omg k 0 (l * Mh + t) * rr (min k 1) ((l * Mh + t) / Mh) (ep 0 (l * Mh + t)) u ^ 2 + omg k 1 (l * Mh + t) * rr (min k 1) ((l * Mh + t) / Mh) (ep 1 (l * Mh + t)) u ^ 2)
    rw [sizes.1, sum_par, sum_comm]; refine sum_le_sum fun i b => ?_
    --> i : ℕ;  b : i ∈ range Mh
    --> ⊢ ∑ x ∈ range 2, om k (2 * i + x) * rr (min k 1) l (2 * i + x) u ^ 2 ≤ omg k 0 (l * Mh + i) * rr (min k 1) ((l * Mh + i) / Mh) (ep 0 (l * Mh + i)) u ^ 2 + omg k 1 (l * Mh + i) * rr (min k 1) ((l * Mh + i) / Mh) (ep 1 (l * Mh + i)) u ^ 2
    have this p (a : ℝ) : om k p * a ^ 2 ≤ (0.001 + |om k p|) * a ^ 2 := by gcongr; /-> ⊢ om k p ≤ 1e-3 + |om k p| -/ linarith [le_abs_self (om k p)]
    simp only [omg, ep, divmod l (mem_range.1 b), sum_two]
    --> ⊢ om k (2 * i + 0) * rr (min k 1) l (2 * i + 0) u ^ 2 + om k (2 * i + 1) * rr (min k 1) l (2 * i + 1) u ^ 2 ≤ (1e-3 + |om k (2 * i + (0 + l / 2 + 1) % 2)|) * rr (min k 1) l (2 * i + (0 + l / 2 + 1) % 2) u ^ 2 + (1e-3 + |om k (2 * i + (1 + l / 2 + 1) % 2)|) * rr (min k 1) l (2 * i + (1 + l / 2 + 1) % 2) u ^ 2
    obtain z | z : (0 + l / 2 + 1) % 2 = 0 ∧ (1 + l / 2 + 1) % 2 = 1 ∨ (0 + l / 2 + 1) % 2 = 1 ∧ (1 + l / 2 + 1) % 2 = 0 := by omega
    all_goals rw [z.1, z.2]
    --> ⊢ … ≤ (1e-3 + |om k (2 * i + 0)|) * rr (min k 1) l (2 * i + 0) u ^ 2 + (1e-3 + |om k (2 * i + 1)|) * rr (min k 1) l (2 * i + 1) u ^ 2
    exacts [add_le_add (this _ _) (this _ _), (add_le_add (this _ _) (this _ _)).trans_eq (add_comm _ _)]
  have x : ∑ p ∈ range M, xx u p * (∑ q ∈ range M, nm k p q * xx u q + 2 * ip (Xi k p) u) =
      ∑ s ∈ range 2, ∑ i ∈ range Mh, xx u (2 * i + s) * (∑ j ∈ range Mh, nmd k s i j * xx u (2 * j + s) + 2 * ip (Xi k (2 * i + s)) u) := by
    have d (i : ℕ) : (2 * i + 1) / 2 = i := by omega
    simp only [sizes.1, sum_par, sum_two]; simp [nm, d]
  have c := cover_ineq H (v := k / 2) (by omega) (u - (U0 k 0 u + U0 k 1 u))
  --> c : 0 ≤ eta (k / 2) * (gr (u - (U0 k 0 u + U0 k 1 u))) (u - (U0 k 0 u + U0 k 1 u)) + ((ip ((pm Vt) (u - (U0 k 0 u + U0 k 1 u)))) (u - (U0 k 0 u + U0 k 1 u)) + k0 (k / 2) * (ip (u - (U0 k 0 u + U0 k 1 u))) (u - (U0 k 0 u + U0 k 1 u))) + ∑ s ∈ range 2, ∑ m ∈ range (nC (k / 2)), (ip (Ba s (oC (k / 2) + m))) (u - (U0 k 0 u + U0 k 1 u)) ^ 2 / (2 * gqd (oC (k / 2) + m))
  have vk w : ip (pm Vt w) w + k0 (k / 2) * ip w w = ip (Vk k w) w := by lin [Vk, LinearMap.id_apply]
  have w : sig k • (U1 k 0 u + U1 k 1 u) = eta (k / 2) • (U0 k 0 u + U0 k 1 u) + (al k * (min k 1 : ℕ)) • Pu 5 u := by
    rw [Pu, ← sum_cut (k := 2 * nh) (by have := sizes; omega), sum_par, sum_two]
    --> ⊢ sig k • (U1 k 0 u + U1 k 1 u) = eta (k / 2) • (U0 k 0 u + U0 k 1 u) + (al k * ↑(min k 1)) • ((∑ i ∈ range nh, if 2 * i + 0 < 5 then xx u (2 * i + 0) • X (2 * i + 0) else 0) + ∑ i ∈ range nh, if 2 * i + 1 < 5 then xx u (2 * i + 1) • X (2 * i + 1) else 0)
    simp only [U0, U1, ← sum_add_distrib, smul_sum]; refine sum_congr rfl fun i h => ?_
    --> i : ℕ;  h : i ∈ range nh
    --> ⊢ sig k • (xx u (2 * i + 0) • XT (tau k 0) 0 i + xx u (2 * i + 1) • XT (tau k 1) 1 i) = eta (k / 2) • (xx u (2 * i + 0) • XT (tht k 0) 0 i + xx u (2 * i + 1) • XT (tht k 1) 1 i) + (al k * ↑(min k 1)) • ((if 2 * i + 0 < 5 then xx u (2 * i + 0) • X (2 * i + 0) else 0) + …)
    have this s : sig k • XT (tau k s) s i = eta (k / 2) • XT (tht k s) s i + (if 2 * i + s < 5 then al k * (min k 1 : ℕ) else 0) • X (2 * i + s) := by
      simp only [XT, tau, smul_sum, smul_smul, mul_div_cancel₀ _ s0.ne', add_smul, sum_add_distrib]
      --> ⊢ ∑ x ∈ range nh, (eta (k / 2) * tht k s i x) • X (2 * x + s) + ∑ x ∈ range nh, (… * dl i x) • X (2 * x + s) = ∑ x ∈ range nh, (eta (k / 2) * tht k s i x) • X (2 * x + s) + (if 2 * i + s < 5 then al k * ↑(min k 1) else 0) • X (2 * i + s)
      generalize (if 2 * i + s < 5 then al k * (min k 1 : ℕ) else 0) = r; /-> r : ℝ  ⊢ … + ∑ x ∈ range nh, (r * dl i x) • X (2 * x + s) = … + r • X (2 * i + s) -/ simp [dl_eq, mem_range.1 h]
    rw [smul_add, smul_comm, this, smul_comm (sig k), this]; /-> ⊢ xx u (2 * i + 0) • (eta (k / 2) • XT (tht k 0) 0 i + (if 2 * i + 0 < 5 then al k * ↑(min k 1) else 0) • X (2 * i + 0)) + xx u (2 * i + 1) • (eta (k / 2) • XT (tht k 1) 1 i + (if 2 * i + 1 < 5 then al k * ↑(min k 1) else 0) • X (2 * i + 1)) = … -/ split_ifs <;> module
  replace w := congrArg (gr · u) w
  --> w : (gr (sig k • (U1 k 0 u + U1 k 1 u))) u = (gr (eta (k / 2) • (U0 k 0 u + U0 k 1 u) + (al k * ↑(min k 1)) • Pu 5 u)) u
  have cg := Cg_ineq (f + g) (sig k • (u + (U1 k 0 u + U1 k 1 u)))
  --> cg : 0 ≤ (gr (sig k • (u + (U1 k 0 u + U1 k 1 u)))) (sig k • (u + (U1 k 0 u + U1 k 1 u))) + 2 * (ip (f + g)) (sig k • (u + (U1 k 0 u + U1 k 1 u))) + (Cg (f + g)) (f + g)
  have cg : 0 ≤ sig k * (gr u u + 2 * (gr (U1 k 0 u) u + gr (U1 k 1 u) u) + gr (U1 k 0 u) (U1 k 0 u) + gr (U1 k 1 u) (U1 k 1 u)) +
      2 * (ip f u + ip f (U1 k 0 u) + ip g u + ip g (U1 k 1 u)) + Cg f f / sig k + Cg g g / sig k := by
    have p s : U1 k s u ∈ Par s := sum_mem fun i _ => Submodule.smul_mem _ _ (XT_par _ _ _)
    lin [Cg_Mi.zero f1 g1, Cg_Mi.zero g1 f1, ip_Mi.zero f1 (p 1), ip_Mi.zero g1 (p 0), gr_Mi.zero (p 0) (p 1), gr_Mi.zero (p 1) (p 0), gr_comm u (U1 _ _ _)] at cg
    --> cg : 0 ≤ sig k * (sig k * ((gr u) u + ((gr (U1 k 0 u)) u + (gr (U1 k 1 u)) u)) + (sig k * ((gr (U1 k 0 u)) u + ((gr (U1 k 0 u)) (U1 k 0 u) + 0)) + sig k * ((gr (U1 k 1 u)) u + (0 + (gr (U1 k 1 u)) (U1 k 1 u))))) + 2 * (sig k * ((ip f) u + (ip g) u + ((ip f) (U1 k 0 u) + 0 + (0 + (ip g) (U1 k 1 u))))) + ((Cg f) f + 0 + (0 + (Cg g) g))
    field_simp; /-> ⊢ 0 * sig k ≤ sig k * (… + …) + (Cg f) f + (Cg g) g -/ linear_combination cg
  have vp : Vk k (U0 k 0 u) ∈ Par 0 := by
    lin [U0, XT]; /-> ⊢ ∑ x ∈ range nh, xx u (2 * x + 0) • ∑ x_1 ∈ range nh, tht k 0 x x_1 • (Vk k) (X (2 * x_1 + 0)) ∈ Par 0 -/ exact sum_mem fun i _ => Submodule.smul_mem _ _ (sum_mem fun j _ => Submodule.smul_mem _ _ (by rw [← X_s, ← Vk_Sy H]; /-> i : ℕ;  x✝¹ : i ∈ range nh;  j : ℕ;  x✝ : j ∈ range nh  ⊢ (Sy 0) ((Vk k) (Xh (2 * j + 0))) ∈ Par 0 -/ exact Sy_par _ _))
  rw [sum_add_distrib] at o; rw [x]; simp only [sum_two, Ba, z0, z1, vk] at c f2 g2 ⊢
  --> o : … ≤ ∑ x ∈ range nE, omg k 0 x * rr (min k 1) (x / Mh) (ep 0 x) u ^ 2 + ∑ x ∈ range nE, omg k 1 x * rr (min k 1) (x / Mh) (ep 1 x) u ^ 2
  --> c : 0 ≤ … + (ip ((Vk k) (u - (U0 k 0 u + U0 k 1 u)))) (u - (U0 k 0 u + U0 k 1 u)) + (∑ x ∈ range (nC (k / 2)), (ip ((Sy 0) (G (2 * (oC (k / 2) + x))))) (u - U0 k 0 u) ^ 2 / (2 * gqd (oC (k / 2) + x)) + ∑ x ∈ range (nC (k / 2)), (ip ((Sy 1) (G (2 * (oC (k / 2) + x))))) (u - U0 k 1 u) ^ 2 / (2 * gqd (oC (k / 2) + x)))
  --> ⊢ (long)
  lin [gr_comm u (U0 _ _ _), Vk_comm k u (U0 _ _ _), Vk_comm k (U0 k 1 u) (U0 k 0 u), ip_Mi.zero vp (U0_par k 1 u),
    gr_Mi.zero (U0_par k 0 u) (U0_par k 1 u), gr_Mi.zero (U0_par k 1 u) (U0_par k 0 u)] at c f2 g2 w ⊢
  --> w : sig k * ((gr (U1 k 0 u)) u + (gr (U1 k 1 u)) u) = eta (k / 2) * ((gr (U0 k 0 u)) u + (gr (U0 k 1 u)) u) + al k * ↑(min k 1) * (gr (Pu 5 u)) u
  --> ⊢ (long)
  linear_combination c + f2 + g2 + o + cg + 2 * w + gr u u * sig.eq_1 k
end QC
end

/-! ### Integrals of the inverse short-range repulsion -/
noncomputable section
namespace QC
open Finset Numerics

def K0 : F →ₗ[ℝ] F →ₗ[ℝ] ℝ := (LinearMap.mul ℝ ℝ).compl₁₂ I1 I1
lemma K0_apply (u v) : K0 u v = I1 u * I1 v := rfl
def KR (k : ℕ) := ∑ j ∈ range (rn k), rc k j • KG (rt k j)
def KW := r0 3 • K0 + KR 3
lemma KW_Mi : Inv KW := fun u v => by lin [KW, KR, K0_apply, I1_Mi, KG_Mi (rt_pos _ _) _ _]
lemma KW_comm (u v) : KW u v = KW v u := by
  have this {r} (h : 0 < r) : KG r u v = KG r v u := by
    rw [← add_halves r, ← (sm3 (half_pos h) u v).2, ← (sm3 (half_pos h) v u).2]; /-> ⊢ ∫ (z : Space), (fun z => (ip (ng (r / 2) z)) u * (ip (ng (r / 2) z)) v) z = ∫ (z : Space), (fun z => (ip (ng (r / 2) z)) v * (ip (ng (r / 2) z)) u) z -/ simp only [mul_comm]
  lin [KW, KR, K0_apply, this (rt_pos _ _), mul_comm (I1 u)]
lemma wslow_eq (i j k l) : wslow i j k l = KW (pm (G i) (G j)) (pm (G k) (G l)) := by
  lin [pm_G, gau]; lin [KW, KR, K0_apply, I1_ng (pt_pos _ _), KG_ng (rt_pos _ _) (pt_pos _ _) (pt_pos _ _), vz_dist, wslow, wf, heat_eq]; /-> ⊢ ovl i j * ovl k l * (r0 3 + ∑ k_1 ∈ range (rn 3), rc 3 k_1 * hk (rt 3 k_1 + (pt i j + pt k l)) (sq3 (pz i j 0 - pz k l 0) (pz i j 1 - pz k l 1) (pz i j 2 - pz k l 2))) = ovl k l * (ovl i j * (r0 3 * (1 * 1) + ∑ k_1 ∈ range (rn 3), rc 3 k_1 * hk (rt 3 k_1 + (pt i j + pt k l)) (sq3 (pz i j 0 - pz k l 0) (pz i j 1 - pz k l 1) (pz i j 2 - pz k l 2)))) -/ ring
lemma wfast_eq (i j k l) : wfast i j k l = KW (pm (G i) (G j)) (pm (G k) (G l)) := by
  rw [← wslow_eq]; simp only [wfast, wslow, sgp, wf, wz]; congr 2
  --> ⊢ ∑ r ∈ range (rn 3), wk (cls (i / 2)) (cls (j / 2)) (cls (k / 2)) (cls (l / 2)) r 0 * Real.exp (wk (cls (i / 2)) (cls (j / 2)) (cls (k / 2)) (cls (l / 2)) r 1 * sq3 (pz i j 0 - pz k l 0) (pz i j 1 - pz k l 1) (pz i j 2 - pz k l 2)) = ∑ k_1 ∈ range (rn 3), rc 3 k_1 * heat (rt 3 k_1 + (pt i j + pt k l)) (sq3 (pz i j 0 - pz k l 0) (pz i j 1 - pz k l 1) (pz i j 2 - pz k l 2))
  refine sum_congr rfl fun r _ => ?_
  --> r : ℕ;  x✝ : r ∈ range (rn 3)  ⊢ … = rc 3 r * heat (rt 3 r + (pt i j + pt k l)) …
  generalize sq3 _ _ _ = d
  --> d : ℝ  ⊢ … * Real.exp (… * d) = rc 3 r * heat (rt 3 r + (pt i j + pt k l)) d
  simp [wk, heat, show ∀ i j, cw (cls (i / 2)) (cls (j / 2)) = pt i j from fun _ _ => rfl]
  --> ⊢ rc 3 r * ((√(ppi * (rt 3 r + (pt i j + pt k l))))⁻¹ * ((rt 3 r + (pt i j + pt k l))⁻¹ * ppi⁻¹)) * Real.exp (-1 / (rt 3 r + (pt i j + pt k l)) * d) = rc 3 r * (Real.exp (-d / (rt 3 r + (pt i j + pt k l))) / (ppi * (rt 3 r + (pt i j + pt k l)) * √(ppi * (rt 3 r + (pt i j + pt k l)))))
  generalize rt 3 r + _ = t; /-> t : ℝ  ⊢ rc 3 r * ((√(ppi * t))⁻¹ * (t⁻¹ * ppi⁻¹)) * Real.exp (-1 / t * d) = rc 3 r * (Real.exp (-d / t) / (ppi * t * √(ppi * t))) -/ ring_nf
attribute [irreducible] KW
def W4 (a b c d : F) := KW (pm a b) (pm c d)
lemma W4_l (a b c d) : W4 a b c d = W4 b a c d := by rw [W4, pm_comm, W4]
lemma W4_r (a b c d) : W4 a b c d = W4 a b d c := by rw [W4, pm_comm c, W4]
lemma W4_s (a b c d) : W4 a b c d = W4 c d a b := KW_comm _ _
lemma W4_X (p b c d) : W4 (X p) b c d = ∑ t ∈ range nh, cx p t * W4 (Ba p t) b c d := by lin [W4, X_eq]
lemma Ba_congr {i j} (h : i % 2 = j % 2 := by omega) : Ba i = Ba j := funext fun t => by rw [Ba, Sy_congr h, Ba]
lemma wa_eq (H : Facts) {t u v w} (h1 : t < nh) (h2 : u ≤ t) (h3 : v < nh) (h4 : w ≤ v) (a b c d a') (z : a' % 2 = a % 2 ∧ (a + b + c + d) % 2 = 0) :
    wa (tri v w) c d a' (tri t u) = W4 (Ba a t) (Ba b u) (Ba c v) (Ba d w) := by
  have this {t u v w} (h1 : t < nh) (h2 : u ≤ t) (h3 : v < nh) (h4 : w ≤ v) (l : tri v w ≤ tri t u) {a b c d} (z : (a + b + c + d) % 2 = 0) :
      pmn b (w4 (tri t u) (tri v w) 0 c d) (w4 (tri t u) (tri v w) 1 c d) = W4 (Ba a t) (Ba b u) (Ba c v) (Ba d w) := by
    have e : pm (Ba a t) (Ba b u) = Sy (a + b) (pm (G (2 * t)) (Ba b u)) := by
      rw [Ba]; /-> ⊢ (pm ((Sy a) (G (2 * t)))) (Ba b u) = (Sy (a + b)) ((pm (G (2 * t))) (Ba b u)) -/ lin [Sy_apply, Mi_pm, show Mi (Ba b u) = sgn b • Ba b u from par_iff.1 (Sy_par _ _), smul_smul, sgn_add, mul_assoc, sgn_sq, mul_one]
    rw [W4, e, KW_Mi.sy (v := pm (Ba c v) (Ba d w)) (par_pm (Sy_par c _) (Sy_par d _)) _ (by omega)]
    --> ⊢ … = 2 * (KW ((pm (G (2 * t))) (Ba b u))) ((pm (Ba c v)) (Ba d w))
    lin [w4, w8, if_pos l, H.ftri t h1 u (by omega), H.ftri v h3 w (by omega), pmn_eq, wfast_eq, Ba_eq, add_zero]; ring
  rw [wa]; split_ifs with l
  --> l : tri v w ≤ tri t u
  --> ⊢ pmn (a' + c + d) (w4 (tri t u) (tri v w) 0 c d) (w4 (tri t u) (tri v w) 1 c d) = …
  · rw [this h1 h2 h3 h4 l (a := a) (by omega), (Ba_congr : Ba (a' + c + d) = Ba b)]
  --> l : ¬tri v w ≤ tri t u
  --> ⊢ pmn d (w4 (tri v w) (tri t u) 0 a' (a' + c + d)) (w4 (tri v w) (tri t u) 1 a' (a' + c + d)) = …
  · rw [this h3 h4 h1 h2 (by omega) (a := c) (by omega), (Ba_congr : Ba (a' + c + d) = Ba b), Ba_congr z.1, W4_s]
lemma key_par {p r} (h : p < M) (k : key r ≤ key p) : p % 2 = 0 ∨ (p + r) % 2 = 0 := by
  by_contra n; rw [key, key, show p % 2 = 1 by omega, show r % 2 = 0 by omega] at k; /-> k : r + (1 - 0) * M ≤ p + (1 - 1) * M;  n : ¬(p % 2 = 0 ∨ (p + r) % 2 = 0)  ⊢ False -/ omega
lemma w7_eq (H : Facts) {p r q s} (h1 : p < M) (h2 : r < M) (h3 : q < M) (h4 : s < M) (z : (p + r + q + s) % 2 = 0) : w7 p r q s = W4 (X p) (X r) (X q) (X s) := by
  have e2 {p r v w} (h : p < M) (k : key r ≤ key p) (h3 : v < nh) (h4 : w ≤ v) c d c' (z : c' = c % 2 ∧ (p + r + c + d) % 2 = 0) : w2 (tri v w) c' p r = W4 (Ba c v) (Ba d w) (X p) (X r) := by
    have := key_par h k
    --> this : p % 2 = 0 ∨ (p + r) % 2 = 0
    rw [w2, if_pos k, W4_s, W4_l, W4_X]; refine sum_congr rfl fun u a => congrArg _ ?_
    --> u : ℕ;  a : u ∈ range nh
    --> ⊢ w1 (tri v w) c' ((c' + p + r) % 2) p u = W4 (Ba r u) (X p) (Ba c v) (Ba d w)
    rw [w1, if_pos (by omega), W4_l, W4_X, (Ba_congr : Ba c = Ba c'), (Ba_congr : Ba d = Ba ((c' + p + r) % 2))]; refine sum_congr rfl fun t b => congrArg _ ?_
    --> t : ℕ;  b : t ∈ range nh
    --> ⊢ (if u ≤ t then wa (tri v w) c' ((c' + p + r) % 2) (p % 2) (tri t u) else wa (tri v w) c' ((c' + p + r) % 2) ((p + c' + (c' + p + r) % 2) % 2) (tri u t)) = W4 (Ba p t) (Ba r u) (Ba c' v) (Ba ((c' + p + r) % 2) w)
    rw [mem_range] at a b; split_ifs; swap; rw [W4_l]
    --> a : u < nh;  b : t < nh;  h✝ : ¬u ≤ t  ⊢ … = W4 (Ba r u) (Ba p t) (Ba c' v) (Ba ((c' + p + r) % 2) w)
    all_goals apply wa_eq H <;> omega
  have e5 {p r q s} (h : p < M) (k : key r ≤ key p) (h' : q < M) (k' : key s ≤ key q) (z : (p + r + q + s) % 2 = 0) : w5 p r q (s / 2) = W4 (X p) (X r) (X q) (X s) := by
    have := key_par h' k'
    --> this : q % 2 = 0 ∨ (q + s) % 2 = 0
    rw [w5, show 2 * (s / 2) + (q + p + r) % 2 = s by omega, if_pos ⟨k, k'⟩, W4_s, W4_l, W4_X]; refine sum_congr rfl fun u a => congrArg _ ?_
    --> u : ℕ;  a : u ∈ range nh  ⊢ w3 p r q u = W4 (Ba s u) (X q) (X p) (X r)
    rw [w3, if_pos ⟨k, by omega⟩, W4_l, W4_X]; refine sum_congr rfl fun t b => congrArg _ ?_
    --> t : ℕ;  b : t ∈ range nh
    --> ⊢ (if u ≤ t then w2 (tri t u) (q % 2) p r else w2 (tri u t) ((q + p + r) % 2) p r) = W4 (Ba q t) (Ba s u) (X p) (X r)
    rw [mem_range] at a b; split_ifs; swap; rw [W4_l]
    --> a : u < nh;  b : t < nh;  h✝ : ¬u ≤ t
    --> ⊢ w2 (tri u t) ((q + p + r) % 2) p r = W4 (Ba s u) (Ba q t) (X p) (X r)
    all_goals apply e2 <;> omega
  unfold w7 w6; split_ifs
  on_goal 2 => rw [W4_r]
  on_goal 3 => rw [W4_l]
  on_goal 4 => rw [W4_l, W4_r]
  --> h✝¹ : key r ≤ key p;  h✝ : key s ≤ key q  ⊢ w5 p r q (s / 2) = W4 (X p) (X r) (X q) (X s)
  all_goals apply e5 <;> omega

open TensorProduct in
/-- The tensor square of `F`, with the one property that is used. -/
lemma ex_T2 : ∃ (T : ModuleCat.{0} ℝ) (t : F →ₗ[ℝ] F →ₗ[ℝ] T), (∀ P : T → Prop, (∀ u v, P (t u v)) → (∀ a b, P a → P b → P (a + b)) → ∀ a, P a) ∧
    ∀ (V : Type) [AddCommGroup V] [Module ℝ V], ∃ l : (F →ₗ[ℝ] F →ₗ[ℝ] V) →ₗ[ℝ] T →ₗ[ℝ] V, ∀ B u v, l B (t u v) = B u v :=
  ⟨.of ℝ (F ⊗[ℝ] F), TensorProduct.mk ℝ F F, fun P h k a => TensorProduct.induction_on a (by simpa using h 0 0) h k, fun V _ _ => ⟨uncurry _ _ _ _, fun _ _ _ => rfl⟩⟩
def T2 : Type := ex_T2.choose
instance : AddCommGroup T2 := ex_T2.choose.isAddCommGroup
instance : Module ℝ T2 := ex_T2.choose.isModule
def tx : F →ₗ[ℝ] F →ₗ[ℝ] T2 := ex_T2.choose_spec.choose
@[elab_as_elim] lemma T2.ind {P : T2 → Prop} (a) (h : ∀ u v, P (tx u v)) (k : ∀ a b, P a → P b → P (a + b)) : P a := ex_T2.choose_spec.choose_spec.1 P h k a
def tl {V : Type} [AddCommGroup V] [Module ℝ V] : (F →ₗ[ℝ] F →ₗ[ℝ] V) →ₗ[ℝ] T2 →ₗ[ℝ] V := (ex_T2.choose_spec.choose_spec.2 V).choose
@[simp] lemma tl_tx {V : Type} [AddCommGroup V] [Module ℝ V] (B : F →ₗ[ℝ] F →ₗ[ℝ] V) (u v) : tl B (tx u v) = B u v := (ex_T2.choose_spec.choose_spec.2 V).choose_spec B u v
attribute [irreducible] tl tx
def BK (K : F →ₗ[ℝ] F →ₗ[ℝ] ℝ) : T2 →ₗ[ℝ] T2 →ₗ[ℝ] ℝ := tl <| LinearMap.compr₂ (LinearMap.mk₂ ℝ (fun a b => K.compl₁₂ (pm a) (pm b))
  (by intros; ext; simp) (by intros; ext; simp) (by intros; ext; simp) (by intros; ext; simp)) tl
@[simp] lemma BK_tx (K a b c d) : BK K (tx a b) (tx c d) = K (pm a c) (pm b d) := by simp [BK]
def Sw : T2 →ₗ[ℝ] T2 := tl tx.flip
def Mr : T2 →ₗ[ℝ] T2 := tl (tx.compl₁₂ Mi Mi)
@[simp] lemma Sw_tx (a b) : Sw (tx a b) = tx b a := tl_tx _ _ _
@[simp] lemma Mr_tx (a b) : Mr (tx a b) = tx (Mi a) (Mi b) := tl_tx _ _ _
attribute [irreducible] BK Sw Mr
lemma BW_sym (a b) : BK KW a b = BK KW b a ∧ BK KW (Sw a) b = BK KW a (Sw b) ∧ BK KW (Mr a) b = BK KW a (Mr b) := by
  induction a using T2.ind with
  --> h : ((BK KW) a) b✝ = ((BK KW) b✝) a ∧ ((BK KW) (Sw a)) b✝ = ((BK KW) a) (Sw b✝) ∧ ((BK KW) (Mr a)) b✝ = ((BK KW) a) (Mr b✝)
  --> k : ((BK KW) b) b✝ = ((BK KW) b✝) b ∧ ((BK KW) (Sw b)) b✝ = ((BK KW) b) (Sw b✝) ∧ ((BK KW) (Mr b)) b✝ = ((BK KW) b) (Mr b✝)
  --> ⊢ ((BK KW) (a + b)) b✝ = ((BK KW) b✝) (a + b) ∧ ((BK KW) (Sw (a + b))) b✝ = ((BK KW) (a + b)) (Sw b✝) ∧ ((BK KW) (Mr (a + b))) b✝ = ((BK KW) (a + b)) (Mr b✝)
  | k a b h k => lin []; /-> ⊢ ((BK KW) a) b✝ + ((BK KW) b) b✝ = ((BK KW) b✝) a + ((BK KW) b✝) b ∧ ((BK KW) (Sw a)) b✝ + ((BK KW) (Sw b)) b✝ = ((BK KW) a) (Sw b✝) + ((BK KW) b) (Sw b✝) ∧ ((BK KW) (Mr a)) b✝ + ((BK KW) (Mr b)) b✝ = ((BK KW) a) (Mr b✝) + ((BK KW) b) (Mr b✝) -/ exact ⟨by rw [h.1, k.1], by rw [h.2.1, k.2.1], by rw [h.2.2, k.2.2]⟩
  --> u v : F
  --> ⊢ ((BK KW) ((tx u) v)) b = ((BK KW) b) ((tx u) v) ∧ ((BK KW) (Sw ((tx u) v))) b = ((BK KW) ((tx u) v)) (Sw b) ∧ ((BK KW) (Mr ((tx u) v))) b = ((BK KW) ((tx u) v)) (Mr b)
  | h u v => induction b using T2.ind with
    --> h : ((BK KW) ((tx u) v)) a = ((BK KW) a) ((tx u) v) ∧ ((BK KW) (Sw ((tx u) v))) a = ((BK KW) ((tx u) v)) (Sw a) ∧ ((BK KW) (Mr ((tx u) v))) a = ((BK KW) ((tx u) v)) (Mr a)
    --> k : ((BK KW) ((tx u) v)) b = ((BK KW) b) ((tx u) v) ∧ ((BK KW) (Sw ((tx u) v))) b = ((BK KW) ((tx u) v)) (Sw b) ∧ ((BK KW) (Mr ((tx u) v))) b = ((BK KW) ((tx u) v)) (Mr b)
    --> ⊢ ((BK KW) ((tx u) v)) (a + b) = ((BK KW) (a + b)) ((tx u) v) ∧ ((BK KW) (Sw ((tx u) v))) (a + b) = ((BK KW) ((tx u) v)) (Sw (a + b)) ∧ ((BK KW) (Mr ((tx u) v))) (a + b) = ((BK KW) ((tx u) v)) (Mr (a + b))
    | k a b h k => lin []; /-> ⊢ ((BK KW) ((tx u) v)) a + ((BK KW) ((tx u) v)) b = ((BK KW) a) ((tx u) v) + ((BK KW) b) ((tx u) v) ∧ ((BK KW) (Sw ((tx u) v))) a + ((BK KW) (Sw ((tx u) v))) b = ((BK KW) ((tx u) v)) (Sw a) + ((BK KW) ((tx u) v)) (Sw b) ∧ ((BK KW) (Mr ((tx u) v))) a + ((BK KW) (Mr ((tx u) v))) b = ((BK KW) ((tx u) v)) (Mr a) + ((BK KW) ((tx u) v)) (Mr b) -/ exact ⟨by rw [h.1, k.1], by rw [h.2.1, k.2.1], by rw [h.2.2, k.2.2]⟩
    --> a b : F
    --> ⊢ ((BK KW) ((tx u) v)) ((tx a) b) = ((BK KW) ((tx a) b)) ((tx u) v) ∧ ((BK KW) (Sw ((tx u) v))) ((tx a) b) = ((BK KW) ((tx u) v)) (Sw ((tx a) b)) ∧ ((BK KW) (Mr ((tx u) v))) ((tx a) b) = ((BK KW) ((tx u) v)) (Mr ((tx a) b))
    | h a b => simp only [BK_tx, Sw_tx, Mr_tx]; /-> ⊢ (KW ((pm u) a)) ((pm v) b) = (KW ((pm a) u)) ((pm b) v) ∧ (KW ((pm v) a)) ((pm u) b) = (KW ((pm u) b)) ((pm v) a) ∧ (KW ((pm (Mi u)) a)) ((pm (Mi v)) b) = (KW ((pm u) (Mi a))) ((pm v) (Mi b)) -/ exact ⟨by rw [pm_comm u, pm_comm v], KW_comm _ _, by rw [← KW_Mi]; /-> ⊢ (KW (Mi ((pm (Mi u)) a))) (Mi ((pm (Mi v)) b)) = (KW ((pm u) (Mi a))) ((pm v) (Mi b)) -/ simp [Mi_pm]⟩
def gm (i : ℕ) := tx (X (i / M)) (X (i % M)) + sgn (gk i) • tx (X (i % M)) (X (i / M))
lemma Sw_gm (i) : Sw (gm i) = sgn (gk i) • gm i := by simp [gm, smul_smul, add_comm]
lemma Mr_gm (i) : Mr (gm i) = sgn (i / M + i % M) • gm i := by lin [gm, Mr_tx, par_iff.1 (X_par _), sgn_add]; /-> ⊢ sgn (i % M) • sgn (i / M) • (tx (X (i / M))) (X (i % M)) + sgn (gk i) • sgn (i / M) • sgn (i % M) • (tx (X (i % M))) (X (i / M)) = (sgn (i / M) * sgn (i % M)) • ((tx (X (i / M))) (X (i % M)) + sgn (gk i) • (tx (X (i % M))) (X (i / M))) -/ module
lemma gk_lt (i) : gk i < 2 := by unfold gk; /-> ⊢ (if i % M ≤ i / M then 0 else 1) < 2 -/ split_ifs <;> omega
lemma sgn_ne {i j : ℕ} {x : ℝ} (h : sgn i * x = sgn j * x) (k : i % 2 ≠ j % 2) : x = 0 := by
  unfold sgn at h; /-> h : (if i % 2 = 0 then 1 else -1) * x = (if j % 2 = 0 then 1 else -1) * x -/ split_ifs at h <;> first | omega | linarith
lemma BW_off {i j} (h : blk i ≠ blk j) : BK KW (gm i) (gm j) = 0 := by
  obtain ⟨-, a, b⟩ := BW_sym (gm i) (gm j)
  --> a : ((BK KW) (Sw (gm i))) (gm j) = ((BK KW) (gm i)) (Sw (gm j))
  --> b : ((BK KW) (Mr (gm i))) (gm j) = ((BK KW) (gm i)) (Mr (gm j))
  lin [Sw_gm, Mr_gm] at a b
  --> a : sgn (gk i) * ((BK KW) (gm i)) (gm j) = sgn (gk j) * ((BK KW) (gm i)) (gm j)
  --> b : sgn (i / M + i % M) * ((BK KW) (gm i)) (gm j) = sgn (j / M + j % M) * ((BK KW) (gm i)) (gm j)
  have := gk_lt i; have := gk_lt j; unfold blk at h
  --> h : 2 * gk i + (i / M + i % M) % 2 ≠ 2 * gk j + (j / M + j % M) % 2;  this✝ : gk i < 2
  --> this : gk j < 2
  by_cases e : gk i = gk j; /-> e : gk i = gk j -/ exacts [sgn_ne b (by omega), sgn_ne a (by omega)]
lemma M_pos : 0 < M := by have := sizes; omega
lemma wg_eq (H : Facts) {i j} (a : i < M * M) (b : j < M * M) (h : blk i = blk j) : wg i j = BK KW (gm i) (gm j) := by
  have a1 := Nat.div_lt_of_lt_mul a; have b1 := Nat.div_lt_of_lt_mul b; have a2 := Nat.mod_lt i M_pos; have b2 := Nat.mod_lt j M_pos
  --> a1 : i / M < M;  b1 : j / M < M;  a2 : i % M < M;  b2 : j % M < M
  unfold blk at h
  --> h : 2 * gk i + (i / M + i % M) % 2 = 2 * gk j + (j / M + j % M) % 2
  rw [wg, w7_eq H a1 b1 a2 b2 (by omega), w7_eq H a1 b2 a2 b1 (by omega)]
  --> ⊢ 2 * pmn (gk j) (W4 (X (i / M)) (X (j / M)) (X (i % M)) (X (j % M))) (W4 (X (i / M)) (X (j % M)) (X (i % M)) (X (j / M))) = ((BK KW) (gm i)) (gm j)
  lin [gm, BK_tx, pmn_eq, W4, show gk i = gk j by omega, KW_comm (pm (X (i % M)) _)]
  linear_combination -KW (pm (X (i / M)) (X (j / M))) (pm (X (i % M)) (X (j % M))) * sgn_sq (gk j)
def GT (i : ℕ) := G (2 * oT + i)
def RT (a : ℕ) := ∑ u ∈ range (tn (a / 4)), tc (a / 4) u • tx (GT (ta a u 0)) (GT (ta a u 1))
def Im (f e : ℕ) (R : T2) := if f % 2 = 0 then if e % 2 = 0 then R else Mr R else Sw (if e % 2 = 0 then R else Mr R)
def R0 (j : ℕ) := ∑ u ∈ range (tn j), tc j u • tx (GT (tu j u 0)) (GT (tu j u 1))
lemma RT_eq (a) : RT a = Im (a / 2) a (R0 (a / 4)) := by
  have this i : GT (mflip a i) = if a % 2 = 0 then GT i else Mi (GT i) := by
    unfold GT mflip; split_ifs; /-> h✝ : a % 2 = 0  ⊢ G (2 * oT + (2 * (i / 2) + (i + a) % 2)) = G (2 * oT + i) -/ exacts [congrArg G (by omega), (Mi_G _ _ (by omega)).symm]
  simp only [RT, ta, this, Im, R0, zero_add, show (1 + a / 2) % 2 = 1 - a / 2 % 2 by omega]
  rcases Nat.mod_two_eq_zero_or_one a with h | h <;> rcases Nat.mod_two_eq_zero_or_one (a / 2) with k | k <;> simp [h, k]
lemma sgn_mul (a b) : sgn (a * b) = if a % 2 = 0 then 1 else sgn b := by
  rw [sgn_eq, pow_mul, ← sgn_eq, sgn]; /-> ⊢ (if a % 2 = 0 then 1 else -1) ^ b = if a % 2 = 0 then 1 else sgn b -/ split_ifs <;> simp [sgn_eq]
lemma wc_eq (a i) : wc a i = BK KW (RT a) (gm i) := by
  have e0 j i l : BK KW (R0 j) (tx (G i) (G l)) = wc0 i l j := by lin [R0, wc0, wfast_eq, BK_tx, GT]
  have e1 j p l : BK KW (R0 j) (tx (X p) (G l)) = wc1 j p l := (X_lin (BK KW (R0 j) ∘ₗ tx.flip (G l)) p).trans (by simp [e0, wc1])
  have e2 j p q : BK KW (R0 j) (tx (X p) (X q)) = wc2 j p q := (X_lin (BK KW (R0 j) ∘ₗ tx (X p)) q).trans (by simp [e1, wc2])
  rw [RT_eq, wc, tsg, sgn_mul, sgn_mul, Im]
  --> ⊢ ((if a % 2 = 0 then 1 else sgn (i / M + i % M)) * if a / 2 % 2 = 0 then 1 else sgn (gk i)) * (wc2 (a / 4) (i / M) (i % M) + sgn (gk i) * wc2 (a / 4) (i % M) (i / M)) = ((BK KW) (if a / 2 % 2 = 0 then if a % 2 = 0 then R0 (a / 4) else Mr (R0 (a / 4)) else Sw (if a % 2 = 0 then R0 (a / 4) else Mr (R0 (a / 4))))) (gm i)
  split_ifs <;> (try lin [(BW_sym _ _).2.1, (BW_sym _ _).2.2, Sw_gm, Mr_gm]) <;> lin [gm, e2] <;> ring
lemma ww_eq (a d) : ww (max a d / 4) (4 * (min a d / 4) + 2 * ((a / 2 + d / 2) % 2) + (a + d) % 2) = BK KW (RT a) (RT d) := by
  wlog h : d ≤ a
  --> this : ∀ (a d : ℕ), d ≤ a → ww (max a d / 4) (4 * (min a d / 4) + 2 * ((a / 2 + d / 2) % 2) + (a + d) % 2) = ((BK KW) (RT a)) (RT d)
  --> h : ¬d ≤ a
  · rw [(BW_sym _ _).1, ← this d a (by omega), max_comm, min_comm, add_comm a, add_comm (a / 2)]
  --> h : d ≤ a
  have e j a (h : a / 4 ≤ j) : ww j a = BK KW (R0 j) (RT a) := by
    rw [ww, if_pos h]; lin [R0]; /-> ⊢ ∑ u ∈ range (tn j), tc j u * ∑ v ∈ range (tn (a / 4)), tc (a / 4) v * wslow (2 * oT + tu j u 0) (2 * oT + ta a v 0) (2 * oT + tu j u 1) (2 * oT + ta a v 1) = ∑ x ∈ range (tn j), tc j x * ((BK KW) ((tx (GT (tu j x 0))) (GT (tu j x 1)))) (RT a) -/ lin [RT, wslow_eq, BK_tx, GT]
  have s R : Sw (Sw R) = R ∧ Mr (Mr R) = R ∧ Mr (Sw R) = Sw (Mr R) := by induction R using T2.ind <;> simp [*]
  rw [max_eq_left h, min_eq_right h, e _ _ (by omega)]
  --> ⊢ ((BK KW) (R0 (a / 4))) (RT (4 * (d / 4) + 2 * ((a / 2 + d / 2) % 2) + (a + d) % 2)) = ((BK KW) (RT a)) (RT d)
  generalize z : 4 * (d / 4) + 2 * ((a / 2 + d / 2) % 2) + (a + d) % 2 = c
  --> c : ℕ;  z : 4 * (d / 4) + 2 * ((a / 2 + d / 2) % 2) + (a + d) % 2 = c
  --> ⊢ ((BK KW) (R0 (a / 4))) (RT c) = ((BK KW) (RT a)) (RT d)
  simp only [RT_eq, Im, show c / 4 = d / 4 by omega, show c / 2 % 2 = (a / 2 % 2 + d / 2 % 2) % 2 by omega, show c % 2 = (a % 2 + d % 2) % 2 by omega]
  rcases Nat.mod_two_eq_zero_or_one a with h | h <;> rcases Nat.mod_two_eq_zero_or_one (a / 2) with k | k <;>
    rcases Nat.mod_two_eq_zero_or_one d with l | l <;> rcases Nat.mod_two_eq_zero_or_one (d / 2) with m | m <;> simp [h, k, l, m, (BW_sym _ _).2.1, (BW_sym _ _).2.2, s]
lemma blk_lt (i) : blk i < 4 := by have := gk_lt i; unfold blk; /-> this : gk i < 2  ⊢ 2 * gk i + (i / M + i % M) % 2 < 4 -/ omega
lemma sum_idx (H : Facts) {A} [AddCommMonoid A] (f : ℕ → A) : ∑ i ∈ range (M * M), f i = ∑ b ∈ range 4, ∑ t ∈ range (bsz b), f (idx b t) := by
  obtain ⟨h, k⟩ := H.fidx
  --> h : ∀ i < M * M, pos i < bsz (blk i) ∧ idx (blk i) (pos i) = i
  --> k : ∀ b < 4, ∀ t < bsz b, idx b t < M * M ∧ blk (idx b t) = b ∧ pos (idx b t) = t
  rw [sum_sigma']
  --> ⊢ ∑ i ∈ range (M * M), f i = ∑ x ∈ (range 4).sigma fun b => range (bsz b), f (idx x.fst x.snd)
  refine sum_nbij' (fun i => ⟨blk i, pos i⟩) (fun a => idx a.1 a.2) ?_ ?_ ?_ ?_ ?_ <;> simp +contextual [h, k, blk_lt]
def wr (b i j : ℕ) : ℝ := (wi b i j - 33554432) / (zs b i * zs b j)
lemma zq_eq (H : Facts) {b i j} (b4 : b < 4) (h : i < bsz b) (k : j < bsz b) :
    zq b (max i j) (min i j) = ∑ k ∈ range (bsz b), ∑ l ∈ range (bsz b), zr b i k * wr b k l * zr b j l := by
  have ws k l : wi b k l = wi b l k := by rw [wi, max_comm, min_comm, wi]
  wlog l : j ≤ i
  --> this : Facts → ∀ {b i j : ℕ}, b < 4 → i < bsz b → j < bsz b → (∀ (k l : ℕ), wi b k l = wi b l k) → j ≤ i → zq b (max i j) (min i j) = ∑ k ∈ range (bsz b), ∑ l ∈ range (bsz b), zr b i k * wr b k l * zr b j l
  --> l : ¬j ≤ i
  · rw [max_comm, min_comm, this H b4 k h ws (by omega)]; /-> ⊢ ∑ k ∈ range (bsz b), ∑ l ∈ range (bsz b), zr b j k * wr b k l * zr b i l = … -/ exact pull1 fun k _ => sum_congr rfl fun l _ => by rw [wr, ws, wr]; /-> k : ℕ;  x✝¹ : k ∈ range (bsz b);  l : ℕ;  x✝ : l ∈ range (bsz b)  ⊢ zr b j k * ((↑(wi b l k) - 33554432) / (zs b k * zs b l)) * zr b i l = zr b i l * ((↑(wi b l k) - 33554432) / (zs b l * zs b k)) * zr b j k -/ ring
  --> l : j ≤ i
  have a k (m : k < bsz b) : (ai b i k : ℝ) - 2147483648 = ∑ l ∈ range (bsz b), ((zi b i l : ℝ) - 131072) * (wi b k l - 33554432) := by
    have := H.fai b b4 i h k m
    --> this : 0 < ai b i k
    rw [ai] at this ⊢; rw [Nat.cast_sub (Nat.le_of_lt (Nat.lt_of_sub_pos this))]
    --> this : 0 < ∑ k_1 ∈ range (bsz b), zi b i k_1 * wi b k k_1 + bsz b * (131072 * 33554432) + 2147483648 - (33554432 * zrow b i + 131072 * wrow b k)
    --> ⊢ ↑(∑ k_1 ∈ range (bsz b), zi b i k_1 * wi b k k_1 + bsz b * (131072 * 33554432) + 2147483648) - ↑(33554432 * zrow b i + 131072 * wrow b k) - 2147483648 = …
    simp only [zrow, wrow, sub_mul, mul_sub, sum_sub_distrib, ← sum_mul, ← mul_sum, sum_const, card_range, nsmul_eq_mul]; push_cast; /-> ⊢ ∑ x ∈ range (bsz b), ↑(zi b i x) * ↑(wi b k x) + ↑(bsz b) * 4398046511104 + 2147483648 - (33554432 * ∑ x ∈ range (bsz b), ↑(zi b i x) + 131072 * ∑ x ∈ range (bsz b), ↑(wi b k x)) - 2147483648 = ∑ x ∈ range (bsz b), ↑(zi b i x) * ↑(wi b k x) - 131072 * ∑ i ∈ range (bsz b), ↑(wi b k i) - ((∑ i_1 ∈ range (bsz b), ↑(zi b i i_1)) * 33554432 - ↑(bsz b) * 131072 * 33554432) -/ ring
  have c : zq b i j = (∑ k ∈ range (bsz b), ((ai b i k : ℝ) - 2147483648) * (zi b j k - 131072)) * (zs b i * zs b j / (1073741824 * 1073741824)) := by
    simp only [zq, zwz, if_pos l, zrow, arow, sub_mul, mul_sub, sum_sub_distrib, ← sum_mul, ← mul_sum, sum_const, card_range, nsmul_eq_mul]; push_cast; ring
  rw [max_eq_left l, min_eq_right l, c, sum_mul, sum_comm]; refine sum_congr rfl fun k m => ?_; rw [mem_range] at m
  --> k : ℕ;  m : k < bsz b
  --> ⊢ (↑(ai b i k) - 2147483648) * (↑(zi b j k) - 131072) * (zs b i * zs b j / (1073741824 * 1073741824)) = ∑ x ∈ range (bsz b), zr b i x * wr b x k * zr b j k
  rw [a k m, sum_mul, sum_mul]; refine sum_congr rfl fun l n => ?_
  --> l : ℕ;  n : l ∈ range (bsz b)
  --> ⊢ (↑(zi b i l) - 131072) * (↑(wi b k l) - 33554432) * (↑(zi b j k) - 131072) * … = zr b i l * wr b l k * zr b j k
  have := (H.fwi b b4).1 k m; have := (H.fwi b b4).1 l (mem_range.1 n)
  --> this✝ : 0 < zs b k;  this : 0 < zs b l
  simp only [zr, wr, ws l k]; /-> ⊢ … = (↑(zi b i l) - 131072) * zs b i * zs b l / 1073741824 * ((↑(wi b k l) - 33554432) / (zs b l * zs b k)) * ((↑(zi b j k) - 131072) * zs b j * zs b k / 1073741824) -/ field_simp
end QC
end

/-! ### The long-range repulsion -/
noncomputable section
namespace QC
open Finset Numerics Matrix
open scoped RealInnerProductSpace
variable {n : ℕ} {e : Fin n → F} (x : FS n)

def act (e : Fin n → F) (A : ℕ → ℕ → ℝ) : Mat n := ∑ p ∈ range M, ∑ q ∈ range M, A p q • vecMulVec (xv e p) (xv e q)
lemma Ctx.xdot (C : Ctx e) {p q} (h : p < M) (k : q < M) : xv e p ⬝ᵥ xv e q = if p = q then 1 else 0 := by
  rw [xv, xv, C.dot _ (C.X q), X_on C.facts h k, dl_eq]
lemma act_T (A) : (act e A)ᵀ = act e fun p q => A q p := by simp only [act, transpose_sum, transpose_smul, transpose_vecMulVec]; /-> ⊢ ∑ x ∈ range M, ∑ i ∈ range M, A x i • vecMulVec (xv e i) (xv e x) = ∑ x ∈ range M, ∑ x_1 ∈ range M, A x_1 x • vecMulVec (xv e x) (xv e x_1) -/ exact sum_comm
lemma act_congr {A B} (h : ∀ p < M, ∀ q < M, A p q = B p q) : act e A = act e B :=
  sum_congr rfl fun p a => sum_congr rfl fun q b => by rw [h p (mem_range.1 a) q (mem_range.1 b)]
lemma act_add (A B : ℕ → ℕ → ℝ) : act e (fun p q => A p q + B p q) = act e A + act e B := by simp only [act, add_smul, sum_add_distrib]
lemma act_sub (A B : ℕ → ℕ → ℝ) : act e (fun p q => A p q - B p q) = act e A - act e B := by simp only [act, sub_smul, sum_sub_distrib]
lemma act_smul (c : ℝ) (A : ℕ → ℕ → ℝ) : act e (fun p q => c * A p q) = c • act e A := by simp only [act, smul_sum, smul_smul]
lemma act_sum (s : Finset ℕ) (A : ℕ → ℕ → ℕ → ℝ) : act e (fun p q => ∑ i ∈ s, A i p q) = ∑ i ∈ s, act e (A i) := by
  simp only [act, sum_smul]; /-> ⊢ ∑ x ∈ range M, ∑ x_1 ∈ range M, ∑ i ∈ s, A i x x_1 • vecMulVec (xv e x) (xv e x_1) = ∑ i ∈ s, ∑ p ∈ range M, ∑ q ∈ range M, A i p q • vecMulVec (xv e p) (xv e q) -/ exact (pull2 fun _ _ => rfl).symm
lemma act_mul (C : Ctx e) (A B) : act e A * act e B = act e fun p q => ∑ r ∈ range M, A p r * B r q := by
  simp only [act, sum_mul, sum_smul]; refine sum_congr rfl fun p _ => pull1 fun r h => ?_
  --> p : ℕ;  x✝ : p ∈ range M;  r : ℕ;  h : r ∈ range M
  --> ⊢ A p r • vecMulVec (xv e p) (xv e r) * ∑ p ∈ range M, ∑ q ∈ range M, B p q • vecMulVec (xv e p) (xv e q) = ∑ j ∈ range M, (A p r * B r j) • vecMulVec (xv e p) (xv e j)
  rw [sum_comm]; simp only [mul_sum, smul_mul_smul_comm, vecMulVec_mul_vecMulVec, vecMulVec_smul]; refine sum_congr rfl fun q _ => ?_
  --> q : ℕ;  x✝ : q ∈ range M
  --> ⊢ ∑ x ∈ range M, (A p r * B x q) • (xv e r ⬝ᵥ xv e x) • vecMulVec (xv e p) (xv e q) = (A p r * B r q) • vecMulVec (xv e p) (xv e q)
  rw [sum_congr rfl fun s k => by rw [C.xdot (mem_range.1 h) (mem_range.1 k)]]; /-> ⊢ ∑ s ∈ range M, (A p r * B s q) • (if r = s then 1 else 0) • vecMulVec (xv e p) (xv e q) = … -/ simp [mem_range.1 h]
lemma act_dl : act e dl = PO e M := sum_congr rfl fun p h => by simp [dl_eq, mem_range.1 h]
lemma P_act (C : Ctx e) (A) : PO e M * act e A = act e A := by rw [← act_dl, act_mul C]; /-> ⊢ (act e fun p q => ∑ r ∈ range M, dl p r * A r q) = act e A -/ exact act_congr fun p h q _ => by simp [dl_eq, h]
lemma Ctx.proj (C : Ctx e) : Proj (PO e M) := ⟨by simp [PO, transpose_sum], by have := P_act C dl; /-> this : PO e M * act e dl = act e dl  ⊢ PO e M * PO e M = PO e M -/ rwa [act_dl] at this⟩
def G1 (e : Fin n → F) (x : FS n) (p q : ℕ) := g1 x (xv e p) (xv e q)
def G2 (e : Fin n → F) (x : FS n) (p q r s : ℕ) := g2 x (xv e p) (xv e q) (xv e r) (xv e s)
def L1 (e : Fin n → F) (x : FS n) (h : ℕ → ℕ → ℝ) := ∑ p : Fin M, ∑ q : Fin M, h p q * G1 e x p q
def L2 (e : Fin n → F) (x : FS n) (V : ℕ → ℕ → ℕ → ℕ → ℝ) := ∑ p : Fin M, ∑ q : Fin M, ∑ r : Fin M, ∑ s : Fin M, V p q r s * G2 e x p q r s
lemma γ_act (A) : γ x (act e A) = ∑ p ∈ range M, ∑ q ∈ range M, A p q * G1 e x p q := by lin [act, γ_vv, G1]
lemma Γ_act (A B) : Γ x (act e A) (act e B) = ∑ p ∈ range M, ∑ q ∈ range M, ∑ r ∈ range M, ∑ s ∈ range M, A p r * B q s * G2 e x p q r s := by
  lin [act, Γ_vv, G2, mul_sum]; /-> ⊢ ∑ x_1 ∈ range M, ∑ x_2 ∈ range M, ∑ x_3 ∈ range M, ∑ i ∈ range M, B x_1 x_2 * (A x_3 i * g2 x (xv e x_3) (xv e x_1) (xv e i) (xv e x_2)) = ∑ p ∈ range M, ∑ q ∈ range M, ∑ r ∈ range M, ∑ s ∈ range M, A p r * B q s * g2 x (xv e p) (xv e q) (xv e r) (xv e s) -/ resum
lemma act_vec (A w) : act e A *ᵥ w = ∑ p ∈ range M, (∑ q ∈ range M, A p q * ip (X q) (ev e w)) • xv e p := by
  simp only [act, sum_mulVec, smul_mulVec, vv_mul, sum_smul, smul_smul, xv, dot_cv]
attribute [irreducible] act
lemma bessel (h : ON e) (u) : cv e u ⬝ᵥ cv e u ≤ ip u u := by
  have a := ip_nonneg (u - ev e (cv e u)); lin [ip_comm _ u, ← dot_cv, cv_ev h] at a; /-> a : 0 ≤ (ip u) u - (cv e) u ⬝ᵥ (cv e) u - ((cv e) u ⬝ᵥ (cv e) u - (cv e) u ⬝ᵥ (cv e) u) -/ linarith
lemma mat_op (T : F →ₗ[ℝ] F) (w) : mat e (fun u v => ip u (T v)) *ᵥ w = cv e (T (ev e w)) := by
  ext; rw [cv_apply]; /-> x✝ : Fin n  ⊢ ((mat e fun u v => (ip u) (T v)) *ᵥ w) x✝ = (ip (e x✝)) (T ((ev e) w)) -/ lin [ev_apply, mulVec, dotProduct, mat, of_apply, mul_comm]
lemma qf_T (A B : Mat n) (w : Vec n) : w ⬝ᵥ (Aᵀ * B) *ᵥ w = A *ᵥ w ⬝ᵥ B *ᵥ w := by rw [← mulVec_mulVec, dotProduct_mulVec, vecMul_transpose]
lemma psd_vec {ι : Type} [Fintype ι] (A : ι → ι → ℝ) (h : ∀ u : ι → ℝ, 0 ≤ ∑ i, ∑ j, u i * A i j * u j) {V} [AddCommGroup V] [Module ℝ V] (B : V →ₗ[ℝ] V →ₗ[ℝ] ℝ)
    (B0 : ∀ v, 0 ≤ B v v) (B1 : ∀ u v, B u v = B v u) (v : ι → V) : 0 ≤ ∑ i, ∑ j, A i j * B (v i) (v j) := by
  obtain ⟨m, w, k⟩ := gram_of A h
  --> m : ℕ;  w : Fin m → ι → ℝ;  k : ∀ (i j : ι), (A i j + A j i) / 2 = ∑ r, w r i * w r j
  have : 0 ≤ ∑ i, ∑ j, (A i j + A j i) / 2 * B (v i) (v j) :=
    (sum_nonneg (s := univ) fun r _ => B0 (∑ i, w r i • v i)).trans_eq (by lin [k, mul_sum, sum_mul]; /-> ⊢ ∑ x, ∑ x_1, ∑ i, w x x_1 * (w x i * (B (v i)) (v x_1)) = ∑ x, ∑ x_1, ∑ i, w i x * w i x_1 * (B (v x)) (v x_1) -/ resum)
  have t : ∑ i, ∑ j, A j i * B (v i) (v j) = ∑ i, ∑ j, A i j * B (v i) (v j) := by rw [sum_comm]; /-> ⊢ ∑ y, ∑ x, A y x * (B (v x)) (v y) = ∑ i, ∑ j, A i j * (B (v i)) (v j) -/ simp only [B1]
  simp only [div_mul_eq_mul_div, ← sum_div, add_mul, sum_add_distrib] at this; /-> this : 0 ≤ (∑ x, ∑ x_1, A x x_1 * (B (v x)) (v x_1) + ∑ x, ∑ x_1, A x_1 x * (B (v x)) (v x_1)) / 2 -/ linarith
lemma psd_use {m A} (h : psd m A) {V} [AddCommGroup V] [Module ℝ V] (B : V →ₗ[ℝ] V →ₗ[ℝ] ℝ)
    (B0 : ∀ v, 0 ≤ B v v) (B1 : ∀ u v, B u v = B v u) (v : ℕ → V) : 0 ≤ ∑ i ∈ range m, ∑ j ∈ range m, A i j * B (v i) (v j) := by
  simp only [sum_range]; /-> ⊢ 0 ≤ ∑ i, ∑ i_1, A ↑i ↑i_1 * (B (v ↑i)) (v ↑i_1) -/ exact psd_vec (fun i j : Fin m => A i j) (fun u => by simpa [sum_range] using h fun i => if h : i < m then u ⟨i, h⟩ else 0) B B0 B1 fun i => v i
lemma γ_pos (A : Mat n) (h : ∀ w, 0 ≤ w ⬝ᵥ A *ᵥ w) : 0 ≤ γ x A :=
  (sum_nonneg (s := univ) fun σ _ => psd_vec (fun i j => A i j) (fun w => by simpa [dotProduct, mulVec, mul_sum, mul_assoc] using h w) (innerₗ _)
    (fun _ => real_inner_self_nonneg) (fun _ _ => real_inner_comm _ _) fun p => an σ (bv p) x).trans_eq (by simp only [γ_apply, g1, mul_sum, innerₗ_apply_apply]; /-> ⊢ ∑ i, ∑ i_1, ∑ j, A i_1 j * ⟪((an i) (bv i_1)) x, ((an i) (bv j)) x⟫ = ∑ x_1, ∑ q, ∑ i, A x_1 q * ⟪((an i) (bv x_1)) x, ((an i) (bv q)) x⟫ -/ resum)
def mm (e : Fin n → F) : F →ₗ[ℝ] Mat n where
  toFun f := mat e fun u v => ip f (pm u v)
  map_add' _ _ := by ext; /-> i✝ j✝ : Fin n  ⊢ mat e (fun u v => (ip (x✝¹ + x✝)) ((pm u) v)) i✝ j✝ = ((mat e fun u v => (ip x✝¹) ((pm u) v)) + mat e fun u v => (ip x✝) ((pm u) v)) i✝ j✝ -/ simp [mat]
  map_smul' _ _ := by ext; /-> i✝ j✝ : Fin n  ⊢ mat e (fun u v => (ip (x✝¹ • x✝)) ((pm u) v)) i✝ j✝ = ((RingHom.id ℝ) x✝¹ • mat e fun u v => (ip x✝) ((pm u) v)) i✝ j✝ -/ simp [mat]
lemma mm_apply (f p q) : mm e f p q = ip f (pm (e p) (e q)) := rfl
attribute [irreducible] mm
lemma mm_T (f) : (mm e f)ᵀ = mm e f := by ext; /-> i✝ j✝ : Fin n  ⊢ ((mm e) f)ᵀ i✝ j✝ = (mm e) f i✝ j✝ -/ rw [transpose_apply, mm_apply, mm_apply, pm_comm]
lemma mm_vec (f w) : mm e f *ᵥ w = cv e (pm f (ev e w)) := by
  rw [← mat_op]; congr 1; ext; /-> i✝ j✝ : Fin n  ⊢ (mm e) f i✝ j✝ = mat e (fun u v => (ip u) ((pm f) v)) i✝ j✝ -/ rw [mm_apply, mat, of_apply, ← ip_pm, ← ip_pm, pm_comm f]
lemma Γ_sa {A B : Mat n} (h : Aᵀ = A) (k : Bᵀ = -B) : Γ x A B = 0 := by have := Γ_T x A B; lin [h, k] at this; /-> this : -((Γ x) A) B = ((Γ x) A) B -/ linarith
lemma long1 (h : ON e) (N : HasN x 10) {t} (t0 : 0 < t) (s s' : Finset ℕ) (q : ℕ → ℝ) (z z' : ℕ → Space) (y : ℕ → Mat n) (ya : ∀ j, (y j)ᵀ = -y j) :
    ∑ i ∈ s, q i * γ x (mm e (ng t (z i))) + ∑ j ∈ s', γ x (mm e (ng t (z' j)) * y j) ≤ W2 e x (KG t · ·) / 2 +
      (5 * hk t 0 + (∑ i ∈ s, ∑ j ∈ s, q i * q j * hk t (‖z i - z j‖ ^ 2)) / 2) * ⟪x, x⟫ + (∑ i ∈ s', ∑ j ∈ s', hk t (‖z' i - z' j‖ ^ 2) * ⟪dG (y i) x, dG (y j) x⟫) / 2 := by
  obtain ⟨r, rfl⟩ : ∃ r, t = r + r := ⟨t / 2, by ring⟩
  --> ⊢ ∑ i ∈ s, q i * (γ x) ((mm e) (ng (r + r) (z i))) + ∑ j ∈ s', (γ x) ((mm e) (ng (r + r) (z' j)) * y j) ≤ (W2 e x fun x1 x2 => ((KG (r + r)) x1) x2) / 2 + (5 * hk (r + r) 0 + (∑ i ∈ s, ∑ j ∈ s, q i * q j * hk (r + r) (‖z i - z j‖ ^ 2)) / 2) * ⟪x, x⟫ + (∑ i ∈ s', ∑ j ∈ s', hk (r + r) (‖z' i - z' j‖ ^ 2) * ⟪(dG (y i)) x, (dG (y j)) x⟫) / 2
  have r0 : 0 < r := by linarith
  have lin1 (l : Mat n →ₗ[ℝ] ℝ) {A : Space → Mat n} {B} (h : ∀ p q, HI (fun w => A w p q) (B p q)) : HI (fun w => l (A w)) (l B) := by
    have (A : Mat n) : l A = ∑ p, ∑ q, A p q * l (single p q 1) := by
      conv_lhs => rw [matrix_eq_sum_single A]
      --> ⊢ l (∑ i, ∑ j, single i j (A i j)) = ∑ p, ∑ q, A p q * l (single p q 1)
      simp only [map_sum, ← smul_eq_mul, ← map_smul]; /-> ⊢ ∑ x, ∑ x_1, l (single x x_1 (A x x_1)) = ∑ x, ∑ x_1, l (A x x_1 • single x x_1 1) -/ simp
    simp only [this B, this (A _)]; /-> ⊢ HI (fun w => ∑ p, ∑ q, A w p q * l (single p q 1)) (∑ p, ∑ q, B p q * l (single p q 1)) -/ exact .sum fun p => .sum fun q => (h p q).mulc _
  have i1 (l : Mat n →ₗ[ℝ] ℝ) z : HI (fun w => ng r z w * l (mm e (ng r w))) (l (mm e (ng (r + r) z))) := by
    simpa using lin1 l (A := fun w => ng r z w • mm e (ng r w)) (B := mm e (ng (r + r) z)) fun p q => by simpa [mm_apply, mul_comm] using sm2 r0 (pm (e p) (e q)) z
  have i2 := lin1 (γ x) (A := fun w => mm e (ng (r * r / (r + r)) w)) (B := 1) fun p q => by
    --> p q : Fin n  ⊢ HI (fun w => (mm e) (ng (r * r / (r + r)) w) p q) (1 p q)
    simpa only [mm_apply, ← ip_eq, h p q, Matrix.one_apply] using sm1 (by positivity : 0 < r * r / (r + r)) (pm (e p) (e q))
  --> i2 : HI (fun w => (γ x) ((mm e) (ng (r * r / (r + r)) w))) ((γ x) 1)
  have i3 : HI (fun w => Γ x (mm e (ng r w)) (mm e (ng r w))) (W2 e x (KG (r + r) · ·)) := by
    simp only [Γ_apply, mm_apply]; /-> ⊢ HI (fun w => ∑ p, ∑ q, ∑ r_1, ∑ s, (ip (ng r w)) ((pm (e p)) (e r_1)) * (ip (ng r w)) ((pm (e q)) (e s)) * g2 x (bv p) (bv q) (bv r_1) (bv s)) … -/ exact .sum fun _ => .sum fun _ => .sum fun _ => .sum fun _ => (sm3 r0 _ _).mulc _
  have I := (((i3.add (i2.cmul (hk (r + r) 0))).add ((HI.sum (s := s) fun i => .sum (s := s) fun j => (sm0 r0 (z i) (z j)).cmul (q i * q j)).mulc ⟪x, x⟫)).add
    (.sum (s := s') fun i => .sum (s := s') fun j => (sm0 r0 (z' i) (z' j)).mulc ⟪dG (y i) x, dG (y j) x⟫)).sub
    (((HI.sum (s := s) fun i => (i1 (γ x) (z i)).cmul (q i)).add (.sum (s := s') fun j => i1 (γ x ∘ₗ LinearMap.mulRight ℝ (y j)) (z' j))).cmul 2)
  have := (MeasureTheory.integral_nonneg fun w => ?_).trans_eq I.2
  --> this : 0 ≤ (W2 e x fun x1 x2 => ((KG (r + r)) x1) x2) + hk (r + r) 0 * (γ x) 1 + (∑ i ∈ s, ∑ i_1 ∈ s, q i * q i_1 * hk (r + r) (‖z i - z i_1‖ ^ 2)) * ⟪x, x⟫ + ∑ i ∈ s', ∑ i_1 ∈ s', hk (r + r) (‖z' i - z' i_1‖ ^ 2) * ⟪(dG (y i)) x, (dG (y i_1)) x⟫ - 2 * (∑ i ∈ s, q i * (γ x) ((mm e) (ng (r + r) (z i))) + ∑ i ∈ s', (γ x ∘ₗ LinearMap.mulRight ℝ (y i)) ((mm e) (ng (r + r) (z' i))))
  · simp only [N.γ, LinearMap.comp_apply, LinearMap.mulRight_apply] at this; /-> this : 0 ≤ … + hk (r + r) 0 * (10 * ⟪x, x⟫) + … + … - 2 * (… + ∑ i ∈ s', (γ x) ((mm e) (ng (r + r) (z' i)) * y i)) -/ linarith
  --> w : Space  ⊢ (long)
  have b := γ_pos x (mm e (pm (ng r w) (ng r w)) - (mm e (ng r w))ᵀ * mm e (ng r w)) fun v => by
    --> v : Fin n → ℝ
    --> ⊢ 0 ≤ v ⬝ᵥ ((mm e) ((pm (ng r w)) (ng r w)) - ((mm e) (ng r w))ᵀ * (mm e) (ng r w)) *ᵥ v
    rw [sub_mulVec, dotProduct_sub, qf_T, mm_vec, mm_vec, sub_nonneg]; refine (bessel h _).trans_eq ?_
    --> ⊢ (ip ((pm (ng r w)) ((ev e) v))) ((pm (ng r w)) ((ev e) v)) = v ⬝ᵥ (cv e) ((pm ((pm (ng r w)) (ng r w))) ((ev e) v))
    rw [dotProduct_comm, dot_cv, ip_eq, ip_eq]; congr 1; ext; simp only [pm_apply]; /-> ⊢ (ng r w) x✝ * ((ev e) v) x✝ * ((ng r w) x✝ * ((ev e) v) x✝) = (ng r w) x✝ * (ng r w) x✝ * ((ev e) v) x✝ * ((ev e) v) x✝ -/ ring
  --> b : 0 ≤ (γ x) ((mm e) ((pm (ng r w)) (ng r w)) - ((mm e) (ng r w))ᵀ * (mm e) (ng r w))  ⊢ (long)
  rw [pm_ng r0 r0, ← add_smul, inv_smul_smul₀ t0.ne', sub_self, norm_zero, zero_pow two_ne_zero] at b
  --> b : 0 ≤ (γ x) ((mm e) (hk (r + r) 0 • ng (r * r / (r + r)) w) - ((mm e) (ng r w))ᵀ * (mm e) (ng r w))
  --> ⊢ (long)
  have y0 j : γ x (y j) = 0 := by have := γ_T x (y j); lin [ya] at this; /-> this : -(γ x) (y j) = (γ x) (y j) -/ linarith
  have a := real_inner_self_nonneg (x := dG (mm e (ng r w)) x - ((∑ i ∈ s, q i * ng r (z i) w) • x + ∑ j ∈ s', ng r (z' j) w • dG (y j) x))
  --> a : 0 ≤ ⟪(dG ((mm e) (ng r w))) x - ((∑ i ∈ s, q i * (ng r (z i)) w) • x + ∑ j ∈ s', (ng r (z' j)) w • (dG (y j)) x), (dG ((mm e) (ng r w))) x - ((∑ i ∈ s, q i * (ng r (z i)) w) • x + ∑ j ∈ s', (ng r (z' j)) w • (dG (y j)) x)⟫
  --> ⊢ (long)
  rw [real_inner_sub_sub_self, real_inner_add_add_self] at a
  --> a : 0 ≤ ⟪(dG ((mm e) (ng r w))) x, (dG ((mm e) (ng r w))) x⟫ - 2 * ⟪(dG ((mm e) (ng r w))) x, (∑ i ∈ s, q i * (ng r (z i)) w) • x + …⟫ + (⟪(∑ i ∈ s, q i * (ng r (z i)) w) • x, (∑ i ∈ s, q i * (ng r (z i)) w) • x⟫ + 2 * ⟪(∑ i ∈ s, q i * (ng r (z i)) w) • x, …⟫ + ⟪∑ j ∈ s', (ng r (z' j)) w • (dG (y j)) x, ∑ j ∈ s', (ng r (z' j)) w • (dG (y j)) x⟫)
  --> ⊢ (long)
  have c : ⟪∑ j ∈ s', ng r (z' j) w • dG (y j) x, ∑ j ∈ s', ng r (z' j) w • dG (y j) x⟫ = ∑ i ∈ s', ∑ j ∈ s', ng r (z' i) w * ng r (z' j) w * ⟪dG (y i) x, dG (y j) x⟫ := by
    ilin [mul_sum]; /-> ⊢ ∑ x_1 ∈ s', ∑ x_2 ∈ s', (ng r (z' x_1)) w * ((ng r (z' x_2)) w * ⟪(dG (y x_2)) x, (dG (y x_1)) x⟫) = … -/ resum
  have d : ∑ i ∈ s, ∑ j ∈ s, q i * q j * (ng r (z i) w * ng r (z j) w) = (∑ i ∈ s, q i * ng r (z i) w) ^ 2 := by rw [sq, sum_mul_sum]; /-> ⊢ … = ∑ i ∈ s, ∑ j ∈ s, q i * (ng r (z i)) w * (q j * (ng r (z j)) w) -/ resum
  rw [c] at a; ilin [real_inner_comm x, dG_in, y0, dG_dG x (mm _ _), mm_T, Γ_sa x (mm_T _) (ya _), add_zero, mul_zero, sum_const_zero] at a b
  --> a : 0 ≤ (γ x) ((mm e) (ng r w) * (mm e) (ng r w)) + ((Γ x) ((mm e) (ng r w))) ((mm e) (ng r w)) - 2 * ((∑ i ∈ s, q i * (ng r (z i)) w) * (γ x) ((mm e) (ng r w)) + ∑ x_1 ∈ s', (ng r (z' x_1)) w * (γ x) ((mm e) (ng r w) * y x_1)) + ((∑ i ∈ s, q i * (ng r (z i)) w) * ((∑ i ∈ s, q i * (ng r (z i)) w) * ⟪x, x⟫) + ∑ i ∈ s', ∑ j ∈ s', (ng r (z' i)) w * (ng r (z' j)) w * ⟪(dG (y i)) x, (dG (y j)) x⟫)
  --> b : 0 ≤ hk (r + r) 0 * (γ x) ((mm e) (ng (r * r / (r + r)) w)) - (γ x) ((mm e) (ng r w) * (mm e) (ng r w))
  --> ⊢ (long)
  simp only [Pi.zero_apply, d, LinearMap.comp_apply, LinearMap.mulRight_apply, ← mul_assoc (q _), ← sum_mul]; /-> ⊢ 0 ≤ ((Γ x) ((mm e) (ng r w))) ((mm e) (ng r w)) + hk (r + r) 0 * (γ x) ((mm e) (ng (r * r / (r + r)) w)) + (∑ i ∈ s, q i * (ng r (z i)) w) ^ 2 * ⟪x, x⟫ + ∑ i ∈ s', ∑ i_1 ∈ s', (ng r (z' i)) w * (ng r (z' i_1)) w * ⟪(dG (y i)) x, (dG (y i_1)) x⟫ - 2 * ((∑ i ∈ s, q i * (ng r (z i)) w) * (γ x) ((mm e) (ng r w)) + ∑ i ∈ s', (ng r (z' i)) w * (γ x) ((mm e) (ng r w) * y i)) -/ linarith
def YA (e : Fin n → F) (c j : ℕ) := act e (ya c j)
lemma long2 (C : Ctx e) (N : HasN x 10) (c) : γ x (mm e (∑ a ∈ range 7, nz a • Rad 0 (nx a) + ∑ j ∈ range 14, aqd (j / 2) • Ax j)) + ∑ j ∈ range 14, γ x (mm e (Ax j) * YA e c j) ≤
    W2 e x (KR 0 · ·) / 2 + elong * ⟪x, x⟫ + (∑ j ∈ range 14, ⟪dG (YA e c j) x, dG (act e (kya c j)) x⟫) / 2 := by
  have y j : (YA e c j)ᵀ = -YA e c j := by
    rw [YA, act_T, ← neg_one_smul ℝ, ← act_smul]; /-> ⊢ (act e fun p q => ya c j q p) = act e fun p q => -1 * ya c j p q -/ exact act_congr fun p _ q _ => by simp only [ya, add_comm p]; /-> p : ℕ;  x✝¹ : p < M;  q : ℕ;  x✝ : q < M  ⊢ sgn (j * (q + p)) * (yad c (j / 2) q p - yad c (j / 2) p q) = -1 * (sgn (j * (q + p)) * (yad c (j / 2) p q - yad c (j / 2) q p)) -/ ring
  have := sum_le_sum (s := range (rn 0)) fun r h => mul_le_mul_of_nonneg_left (long1 x C.on N (rt_pos 0 r) (range 21) (range 14) (chq r) (fun i => vz (chz i)) (fun j => vz (az j))
    (fun j => dl r (ak (j / 2)) • YA e c j) (by simp [y])) (C.facts.frad.2.2 0 (by omega) r (mem_range.1 h)).le
  have pk {j} (h : j ∈ range 14) (f : ℕ → ℝ) : (∀ r, dl r (ak (j / 2)) = 0 → f r = 0) → ∑ r ∈ range (rn 0), f r = f (ak (j / 2)) := fun z =>
    sum_eq_single_of_mem _ (mem_range.2 (C.facts.fak _ (by rw [mem_range] at h; omega))) fun r _ k => z r (by simp [dl_eq, k])
  have d1 r : dl r r = 1 := by simp [dl_eq]
  simp only [mul_add (rc _ _), sum_add_distrib] at this
  refine le_of_eq_of_le (Eq.symm ?_) (this.trans_eq (congrArg₂ _ (congrArg₂ _ ?_ ?_) ?_))
  --> ⊢ ∑ x_1 ∈ range (rn 0), rc 0 x_1 * ∑ i ∈ range 21, chq x_1 i * (γ x) ((mm e) (ng (rt 0 x_1) (vz (chz i)))) + ∑ x_1 ∈ range (rn 0), rc 0 x_1 * ∑ j ∈ range 14, (γ x) ((mm e) (ng (rt 0 x_1) (vz (az j))) * dl x_1 (ak (j / 2)) • YA e c j) = …
  · lin [mul_sum, sum_comm (s := range (rn 0))]; rw [sum_range_add _ 7 14]
    refine congrArg₂ _ (congrArg₂ _ ?_ ?_) ?_ <;> refine sum_congr rfl fun j h => ?_
    --> j : ℕ;  h : j ∈ range 7
    --> ⊢ ∑ x_1 ∈ range (rn 0), rc 0 x_1 * (chq x_1 j * (γ x) ((mm e) (ng (rt 0 x_1) (vz (chz j))))) = nz j * (γ x) ((mm e) (Rad 0 (nx j)))
    · simp [chq, chz, vz, mem_range.1 h, Rad, gau, mul_sum]; /-> ⊢ ∑ x_1 ∈ range (rn 0), rc 0 x_1 * (nz j * (γ x) ((mm e) (ng (rt 0 x_1) (v3 (nx j 0) (nx j 1) (nx j 2))))) = ∑ i ∈ range (rn 0), nz j * (rc 0 i * (γ x) ((mm e) (ng (rt 0 i) (v3 (nx j 0) (nx j 1) (nx j 2))))) -/ resum
    --> j : ℕ;  h : j ∈ range 14
    --> ⊢ ∑ x_1 ∈ range (rn 0), rc 0 x_1 * (chq x_1 (7 + j) * (γ x) ((mm e) (ng (rt 0 x_1) (vz (chz (7 + j)))))) = aqd (j / 2) * (γ x) ((mm e) (Ax j))
    · simp [chq, chz, vz, Ax_eq, gau]; rw [pk h _ (by simp +contextual), d1]; /-> ⊢ rc 0 (ak (j / 2)) * (1 * aqd (j / 2) * (γ x) ((mm e) (ng (rt 0 (ak (j / 2))) (v3 (az j 0) (az j 1) (az j 2))))) = aqd (j / 2) * (rc 0 (ak (j / 2)) * (γ x) ((mm e) (ng (rt 0 (ak (j / 2))) (v3 (az j 0) (az j 1) (az j 2))))) -/ ring
    --> j : ℕ;  h : j ∈ range 14  ⊢ ∑ x_1 ∈ range (rn 0), rc 0 x_1 * … = (γ x) ((mm e) (Ax j) * YA e c j)
    · rw [pk h _ (by simp +contextual), d1]; /-> ⊢ rc 0 (ak (j / 2)) * (γ x) ((mm e) (ng (rt 0 (ak (j / 2))) (vz (az j))) * 1 • YA e c j) = (γ x) ((mm e) (Ax j) * YA e c j) -/ simp [Ax_eq, gau]
  --> ⊢ ∑ x_1 ∈ range (rn 0), rc 0 x_1 * ((W2 e x fun x1 x2 => ((KG (rt 0 x_1)) x1) x2) / 2) = …
  · lin [W2, KR, sum_div, mul_sum, sum_mul]; /-> ⊢ ∑ x_1 ∈ range (rn 0), ∑ x_2, ∑ x_3, ∑ x_4, ∑ i, rc 0 x_1 * (((KG (rt 0 x_1)) ((pm (e x_2)) (e x_4))) ((pm (e x_3)) (e i)) * g2 x (bv x_2) (bv x_3) (bv x_4) (bv i) / 2) = ∑ x_1, ∑ x_2, ∑ x_3, ∑ x_4, ∑ i ∈ range (rn 0), rc 0 i * ((KG (rt 0 i)) ((pm (e x_1)) (e x_3))) ((pm (e x_2)) (e x_4)) * g2 x (bv x_1) (bv x_2) (bv x_3) (bv x_4) / 2 -/ resum
  --> ⊢ ∑ x_1 ∈ range (rn 0), rc 0 x_1 * ((5 * hk (rt 0 x_1) 0 + (∑ i ∈ range 21, ∑ j ∈ range 21, chq x_1 i * chq x_1 j * hk (rt 0 x_1) (‖vz (chz i) - vz (chz j)‖ ^ 2)) / 2) * ⟪x, x⟫) = elong * ⟪x, x⟫
  · rw [elong, sum_mul]; simp only [vz_dist, heat_eq]; resum
  --> ⊢ ∑ x_1 ∈ range (rn 0), rc 0 x_1 * ((∑ i ∈ range 14, ∑ j ∈ range 14, hk (rt 0 x_1) (‖vz (az i) - vz (az j)‖ ^ 2) * ⟪(dG (dl x_1 (ak (i / 2)) • YA e c i)) x, (dG (dl x_1 (ak (j / 2)) • YA e c j)) x⟫) / 2) = …
  · rw [sum_congr rfl fun _ _ => (mul_div_assoc _ _ _).symm, ← sum_div]; congr 1; unfold kya
    --> ⊢ ∑ i ∈ range (rn 0), rc 0 i * ∑ i_1 ∈ range 14, ∑ j ∈ range 14, hk (rt 0 i) (‖vz (az i_1) - vz (az j)‖ ^ 2) * ⟪(dG (dl i (ak (i_1 / 2)) • YA e c i_1)) x, (dG (dl i (ak (j / 2)) • YA e c j)) x⟫ = ∑ j ∈ range 14, ⟪(dG (YA e c j)) x, (dG (act e fun p q => ∑ i ∈ range 14, ka j i * ya c i p q)) x⟫
    ilin [act_sum, act_smul, mul_sum, sum_comm (s := range (rn 0)), vz_dist]; refine sum_congr rfl fun i h => sum_congr rfl fun j _ => ?_
    --> i : ℕ;  h : i ∈ range 14;  j : ℕ;  x✝ : j ∈ range 14
    --> ⊢ ∑ x_1 ∈ range (rn 0), rc 0 x_1 * (hk (rt 0 x_1) (sq3 (az i 0 - az j 0) (az i 1 - az j 1) (az i 2 - az j 2)) * (dl x_1 (ak (j / 2)) * (dl x_1 (ak (i / 2)) * ⟪(dG (YA e c i)) x, (dG (YA e c j)) x⟫))) = ka i j * ⟪(dG (YA e c i)) x, (dG (act e (ya c j))) x⟫
    rw [pk h _ (by simp +contextual), d1, ka, heat_eq, YA, YA]; /-> ⊢ rc 0 (ak (i / 2)) * (hk (rt 0 (ak (i / 2))) … * (dl (ak (i / 2)) (ak (j / 2)) * (1 * ⟪(dG (act e (ya c i))) x, (dG (act e (ya c j))) x⟫))) = dl (ak (i / 2)) (ak (j / 2)) * rc 0 (ak (i / 2)) * hk (rt 0 (ak (i / 2))) (sq3 (az i 0 - az j 0) (az i 1 - az j 1) (az i 2 - az j 2)) * ⟪(dG (act e (ya c i))) x, (dG (act e (ya c j))) x⟫ -/ ring

end QC
end

/-! ### The short-range repulsion -/
noncomputable section
namespace QC
open Finset Numerics Matrix
open scoped RealInnerProductSpace
variable {n : ℕ} {e : Fin n → F} (x : FS n)

def am (e : Fin n → F) (x : FS n) (k : Bool × Bool) : T2 →ₗ[ℝ] FS n := tl ((an k.2).flip.compl₁₂ ((an k.1).flip x ∘ₗ cv e) (cv e))
lemma am_tx (k u v) : am e x k (tx u v) = an k.2 (cv e v) (an k.1 (cv e u) x) := tl_tx _ _ _
def GG (e : Fin n → F) (x : FS n) : T2 →ₗ[ℝ] T2 →ₗ[ℝ] ℝ := ∑ k, (innerₗ _).compl₁₂ (am e x k) (am e x k)
lemma GG_apply (a b) : GG e x a b = ∑ k, ⟪am e x k a, am e x k b⟫ := by simp [GG]
attribute [irreducible] am GG
lemma GG_tx (u v a b) : GG e x (tx u v) (tx a b) = g2 x (cv e u) (cv e v) (cv e a) (cv e b) := by simp only [GG_apply, am_tx, g2, Fintype.sum_prod_type]
lemma GG_pos (a) : 0 ≤ GG e x a a := by rw [GG_apply]; /-> ⊢ 0 ≤ ∑ k, ⟪(am e x k) a, (am e x k) a⟫ -/ exact sum_nonneg fun _ _ => real_inner_self_nonneg
lemma GG_comm (a b) : GG e x a b = GG e x b a := by simp only [GG_apply, real_inner_comm]
def KS := KC - KR 0 + kp • K0
open MeasureTheory in
structure Ker (K : F →ₗ[ℝ] F →ₗ[ℝ] ℝ) (w : Space → ℝ) : Prop where
  i (u v : F) : Integrable (fun p : Space × Space => w (p.1 - p.2) * (u p.1 * v p.2)) (volume.prod volume)
  e (u v : F) : K u v = ∫ p : Space × Space, w (p.1 - p.2) * (u p.1 * v p.2) ∂volume.prod volume
lemma Ker.add {K L w z} (h : Ker K w) (k : Ker L z) : Ker (K + L) fun y => w y + z y := by
  constructor <;> intro u v <;> lin [add_mul]; /-> u v : F  ⊢ Integrable (fun p => w (p.1 - p.2) * (u p.1 * v p.2) + z (p.1 - p.2) * (u p.1 * v p.2)) (volume.prod volume) -/ exacts [(h.i u v).add (k.i u v), by rw [MeasureTheory.integral_add (h.i u v) (k.i u v), h.e, k.e]]
lemma Ker.sub {K L w z} (h : Ker K w) (k : Ker L z) : Ker (K - L) fun y => w y - z y := by
  constructor <;> intro u v <;> lin [sub_mul]; /-> u v : F  ⊢ Integrable (fun p => w (p.1 - p.2) * (u p.1 * v p.2) - z (p.1 - p.2) * (u p.1 * v p.2)) (volume.prod volume) -/ exacts [(h.i u v).sub (k.i u v), by rw [MeasureTheory.integral_sub (h.i u v) (k.i u v), h.e, k.e]]
lemma Ker.smul {K w} (h : Ker K w) (c : ℝ) : Ker (c • K) fun y => c * w y := by
  constructor <;> intro u v <;> lin [mul_assoc]; /-> u v : F  ⊢ Integrable (fun p => c * (w (p.1 - p.2) * (u p.1 * v p.2))) (volume.prod volume) -/ exacts [(h.i u v).const_mul c, by rw [MeasureTheory.integral_const_mul, h.e]]
lemma ker_K2 {w} (h : Adm w) : Ker (K2 h) w := ⟨h.int2, K2_apply h⟩
lemma ker_K0 : Ker K0 fun _ => 1 := by
  constructor <;> intro u v <;> simp only [one_mul, K0_apply, I1_apply]; /-> u v : F  ⊢ Integrable (fun p => u p.1 * v p.2) (volume.prod volume) -/ exacts [u.integrable.mul_prod v.integrable, (MeasureTheory.integral_prod_mul u v).symm]
lemma ker_KR (k) : Ker (KR k) fun y => rs k (‖y‖ ^ 2) := by
  unfold KR rs; generalize rn k = m; induction m with
  --> ⊢ Ker (∑ j ∈ range 0, rc k j • KG (rt k j)) fun y => ∑ j ∈ range 0, rc k j * heat (rt k j) (‖y‖ ^ 2)
  | zero => constructor <;> simp
  | succ m ih =>
    --> m : ℕ
    --> ih : Ker (∑ j ∈ range m, rc k j • KG (rt k j)) fun y => ∑ j ∈ range m, rc k j * heat (rt k j) (‖y‖ ^ 2)
    --> ⊢ Ker (∑ j ∈ range (m + 1), rc k j • KG (rt k j)) fun y => ∑ j ∈ range (m + 1), rc k j * heat (rt k j) (‖y‖ ^ 2)
    have := ih.add ((ker_K2 (adm_F (ng (rt k m) 0))).smul (rc k m))
    --> this : Ker (∑ j ∈ range m, rc k j • KG (rt k j) + rc k m • K2 ⋯) fun y => ∑ j ∈ range m, rc k j * heat (rt k j) (‖y‖ ^ 2) + rc k m * (ng (rt k m) 0) y
    simp only [ng_apply (rt_pos _ _), sub_zero] at this; simp only [sum_range_succ, heat_eq]; /-> this : Ker … fun y => … + rc k m * hk (rt k m) (‖y‖ ^ 2)  ⊢ Ker (∑ j ∈ range m, rc k j • KG (rt k j) + rc k m • KG (rt k m)) fun y => ∑ j ∈ range m, rc k j * hk (rt k j) (‖y‖ ^ 2) + rc k m * hk (rt k m) (‖y‖ ^ 2) -/ exact this
open MeasureTheory in
set_option maxHeartbeats 1000000 in
lemma short0 (H : Facts) (a b : T2) : 0 ≤ BK KS a a - 2 * BK K0 a b + BK KW b b := by
  let E (p : Space × Space) : T2 →ₗ[ℝ] ℝ := tl (LinearMap.mk₂ ℝ (fun u v : F => u p.1 * v p.2) (by simp [add_mul]) (by simp [mul_assoc]) (by simp [mul_add]) (by simp [mul_left_comm]))
  have E0 p u v : E p (tx u v) = u p.1 * v p.2 := tl_tx _ _ _
  clear_value E
  have ex {K w} (h : Ker K w) a b : Integrable (fun p => w (p.1 - p.2) * (E p a * E p b)) (volume.prod volume) ∧ BK K a b = ∫ p, w (p.1 - p.2) * (E p a * E p b) ∂volume.prod volume := by
    induction a using T2.ind with
    --> h : Integrable (fun p => w (p.1 - p.2) * ((E p) a * (E p) b✝)) (volume.prod volume) ∧ ((BK K) a) b✝ = ∫ (p : Space × Space), w (p.1 - p.2) * ((E p) a * (E p) b✝) ∂volume.prod volume
    --> k : Integrable (fun p => w (p.1 - p.2) * ((E p) b * (E p) b✝)) (volume.prod volume) ∧ ((BK K) b) b✝ = ∫ (p : Space × Space), w (p.1 - p.2) * ((E p) b * (E p) b✝) ∂volume.prod volume
    --> ⊢ Integrable (fun p => w (p.1 - p.2) * ((E p) (a + b) * (E p) b✝)) (volume.prod volume) ∧ ((BK K) (a + b)) b✝ = ∫ (p : Space × Space), w (p.1 - p.2) * ((E p) (a + b) * (E p) b✝) ∂volume.prod volume
    | k a b h k => lin [add_mul, mul_add]; /-> ⊢ Integrable (fun p => w (p.1 - p.2) * ((E p) a * (E p) b✝) + w (p.1 - p.2) * ((E p) b * (E p) b✝)) (volume.prod volume) ∧ ((BK K) a) b✝ + ((BK K) b) b✝ = ∫ (p : Space × Space), w (p.1 - p.2) * ((E p) a * (E p) b✝) + w (p.1 - p.2) * ((E p) b * (E p) b✝) ∂volume.prod volume -/ exact ⟨h.1.add k.1, by rw [integral_add h.1 k.1, h.2, k.2]⟩
    --> u v : F
    --> ⊢ Integrable (fun p => w (p.1 - p.2) * ((E p) ((tx u) v) * (E p) b)) (volume.prod volume) ∧ ((BK K) ((tx u) v)) b = ∫ (p : Space × Space), w (p.1 - p.2) * ((E p) ((tx u) v) * (E p) b) ∂volume.prod volume
    | h u v => induction b using T2.ind with
      --> h : Integrable (fun p => w (p.1 - p.2) * ((E p) ((tx u) v) * (E p) a)) (volume.prod volume) ∧ ((BK K) ((tx u) v)) a = ∫ (p : Space × Space), w (p.1 - p.2) * ((E p) ((tx u) v) * (E p) a) ∂volume.prod volume
      --> k : Integrable (fun p => w (p.1 - p.2) * ((E p) ((tx u) v) * (E p) b)) (volume.prod volume) ∧ ((BK K) ((tx u) v)) b = ∫ (p : Space × Space), w (p.1 - p.2) * ((E p) ((tx u) v) * (E p) b) ∂volume.prod volume
      --> ⊢ Integrable (fun p => w (p.1 - p.2) * ((E p) ((tx u) v) * (E p) (a + b))) (volume.prod volume) ∧ ((BK K) ((tx u) v)) (a + b) = ∫ (p : Space × Space), w (p.1 - p.2) * ((E p) ((tx u) v) * (E p) (a + b)) ∂volume.prod volume
      | k a b h k => lin [mul_add]; /-> ⊢ Integrable (fun p => w (p.1 - p.2) * ((E p) ((tx u) v) * (E p) a) + w (p.1 - p.2) * ((E p) ((tx u) v) * (E p) b)) (volume.prod volume) ∧ ((BK K) ((tx u) v)) a + ((BK K) ((tx u) v)) b = ∫ (p : Space × Space), w (p.1 - p.2) * ((E p) ((tx u) v) * (E p) a) + w (p.1 - p.2) * ((E p) ((tx u) v) * (E p) b) ∂volume.prod volume -/ exact ⟨h.1.add k.1, by rw [integral_add h.1 k.1, h.2, k.2]⟩
      --> a b : F
      --> ⊢ Integrable (fun p => w (p.1 - p.2) * ((E p) ((tx u) v) * (E p) ((tx a) b))) (volume.prod volume) ∧ ((BK K) ((tx u) v)) ((tx a) b) = ∫ (p : Space × Space), w (p.1 - p.2) * ((E p) ((tx u) v) * (E p) ((tx a) b)) ∂volume.prod volume
      | h a b => simpa only [E0, BK_tx, pm_apply, mul_mul_mul_comm (u _) (v _)] using And.intro (h.i (pm u a) (pm v b)) (h.e (pm u a) (pm v b))
  have s := ex (((ker_K2 adm_inv).sub (ker_KR 0)).add (ker_K0.smul kp)) a a; have m := ex ker_K0 a b; have w := ex ((ker_K0.smul (r0 3)).add (ker_KR 3)) b b
  --> s : Integrable (fun p => (1 / ‖p.1 - p.2‖ - rs 0 (‖p.1 - p.2‖ ^ 2) + kp * 1) * ((E p) a * (E p) a)) (volume.prod volume) ∧ ((BK (K2 adm_inv - KR 0 + kp • K0)) a) a = ∫ (p : Space × Space), (1 / ‖p.1 - p.2‖ - rs 0 (‖p.1 - p.2‖ ^ 2) + kp * 1) * ((E p) a * (E p) a) ∂volume.prod volume
  --> m : Integrable (fun p => 1 * ((E p) a * (E p) b)) (volume.prod volume) ∧ ((BK K0) a) b = ∫ (p : Space × Space), 1 * ((E p) a * (E p) b) ∂volume.prod volume
  --> w : Integrable (fun p => (r0 3 * 1 + rs 3 (‖p.1 - p.2‖ ^ 2)) * ((E p) b * (E p) b)) (volume.prod volume) ∧ ((BK (r0 3 • K0 + KR 3)) b) b = ∫ (p : Space × Space), (r0 3 * 1 + rs 3 (‖p.1 - p.2‖ ^ 2)) * ((E p) b * (E p) b) ∂volume.prod volume
  beta_reduce at s m w
  rw [KS, KC, KW, s.2, m.2, w.2, ← integral_const_mul, ← integral_sub s.1 (m.1.const_mul 2), ← integral_add (s.1.sub' (m.1.const_mul 2)) w.1]
  --> ⊢ 0 ≤ ∫ (a_1 : Space × Space), (1 / ‖a_1.1 - a_1.2‖ - rs 0 (‖a_1.1 - a_1.2‖ ^ 2) + kp * 1) * ((E a_1) a * (E a_1) a) - 2 * (1 * ((E a_1) a * (E a_1) b)) + (r0 3 * 1 + rs 3 (‖a_1.1 - a_1.2‖ ^ 2)) * ((E a_1) b * (E a_1) b) ∂volume.prod volume
  refine integral_nonneg_of_ae (ae_offdiag.mono fun p h => ?_)
  --> p : Space × Space;  h : 0 < ‖p.1 - p.2‖  ⊢ 0 p ≤ (fun a_1 => …) p
  obtain ⟨w0, w1⟩ := w_rad H h
  --> w0 : 0 < r0 3 + rs 3 (‖p.1 - p.2‖ ^ 2)
  --> w1 : 1 ≤ (r0 3 + rs 3 (‖p.1 - p.2‖ ^ 2)) * (1 / ‖p.1 - p.2‖ - rs 0 (‖p.1 - p.2‖ ^ 2) + kp)
  simp only [Pi.zero_apply, Pi.sub_apply]; refine nonneg_of_mul_nonneg_right ?_ w0
  --> ⊢ 0 ≤ (r0 3 + rs 3 (‖p.1 - p.2‖ ^ 2)) * ((1 / ‖p.1 - p.2‖ - rs 0 (‖p.1 - p.2‖ ^ 2) + kp * 1) * ((E p) a * (E p) a) - 2 * (1 * ((E p) a * (E p) b)) + (r0 3 * 1 + rs 3 (‖p.1 - p.2‖ ^ 2)) * ((E p) b * (E p) b))
  linarith [sq_nonneg (E p a - (r0 3 + rs 3 (‖p.1 - p.2‖ ^ 2)) * E p b), mul_le_mul_of_nonneg_left w1 (sq_nonneg (E p a))]
lemma short1 (C : Ctx e) {ι : Type} [Fintype ι] (R S : ι → T2) :
    2 * ∑ a, GG e x (R a) (S a) ≤ W2 e x (KS · ·) + ∑ a, ∑ b, BK KW (R a) (R b) * GG e x (S a) (S b) := by
  let B (p : Fin n × Fin n) := tx (e p.1) (e p.2)
  have c p : cv e (e p) = bv p := by ext; /-> ⊢ (cv e) (e p) x✝ = bv p x✝ -/ simp [cv_apply, C.on _ _, bv, Pi.single_apply]
  have := psd_vec (Sum.elim (fun p => Sum.elim (fun q => BK KS (B p) (B q)) 0) fun a => Sum.elim (fun p => -2 * BK K0 (B p) (R a)) fun b => BK KW (R a) (R b))
    (fun u => (short0 C.facts (∑ p, u (.inl p) • B p) (∑ a, u (.inr a) • R a)).trans_eq (by
      --> u : Fin n × Fin n ⊕ ι → ℝ
      --> ⊢ ((BK KS) (∑ p, u (Sum.inl p) • B p)) (∑ p, u (Sum.inl p) • B p) - 2 * ((BK K0) (∑ p, u (Sum.inl p) • B p)) (∑ a, u (Sum.inr a) • R a) + ((BK KW) (∑ a, u (Sum.inr a) • R a)) (∑ a, u (Sum.inr a) • R a) = ∑ i, ∑ j, u i * ((fun p => (fun q => ((BK KS) (B p)) (B q)) ⊕ᵥ 0) ⊕ᵥ fun a => (fun p => -2 * ((BK K0) (B p)) (R a)) ⊕ᵥ fun b => ((BK KW) (R a)) (R b)) i j * u j
      rw [sub_eq_add_neg, ← neg_mul, add_assoc, Fintype.sum_sum_type]
      --> ⊢ … + (-2 * … + …) = ∑ a₁, ∑ j, u (Sum.inl a₁) * … (Sum.inl a₁) j * u j + ∑ a₂, ∑ j, u (Sum.inr a₂) * ((fun p => (fun q => ((BK KS) (B p)) (B q)) ⊕ᵥ 0) ⊕ᵥ fun a => (fun p => -2 * ((BK K0) (B p)) (R a)) ⊕ᵥ fun b => ((BK KW) (R a)) (R b)) (Sum.inr a₂) j * u j
      lin [Fintype.sum_sum_type, Sum.elim_inl, Sum.elim_inr, Pi.zero_apply, mul_zero, zero_mul, sum_const_zero, add_zero, sum_add_distrib, mul_sum]
      refine congrArg₂ _ ?_ (congrArg₂ _ ?_ ?_) <;> resum)) (GG e x) (GG_pos x) (GG_comm x) (Sum.elim B S)
  --> this : 0 ≤ ∑ i, ∑ j, ((fun p => (fun q => ((BK KS) (B p)) (B q)) ⊕ᵥ 0) ⊕ᵥ fun a => (fun p => -2 * ((BK K0) (B p)) (R a)) ⊕ᵥ fun b => ((BK KW) (R a)) (R b)) i j * ((GG e x) ((B ⊕ᵥ S) i)) ((B ⊕ᵥ S) j)
  have m R S : ∑ p, BK K0 (B p) R * GG e x S (B p) = GG e x R S := by
    rw [GG_comm x R]; induction R using T2.ind with
    --> R : ι → T2
    --> this : 0 ≤ ∑ i, ∑ j, (… ⊕ᵥ fun a => (fun p => -2 * ((BK K0) (B p)) (R a)) ⊕ᵥ fun b => ((BK KW) (R a)) (R b)) i j * …
    --> a b : T2;  h : ∑ p, ((BK K0) (B p)) a * ((GG e x) S) (B p) = ((GG e x) S) a
    --> k : ∑ p, ((BK K0) (B p)) b * ((GG e x) S) (B p) = ((GG e x) S) b
    --> ⊢ ∑ p, ((BK K0) (B p)) (a + b) * ((GG e x) S) (B p) = ((GG e x) S) (a + b)
    | k a b h k => lin [add_mul, sum_add_distrib, h, k]
    | h u v =>
      --> R : ι → T2
      --> this : 0 ≤ ∑ i, ∑ j, (… ⊕ᵥ fun a => (fun p => -2 * ((BK K0) (B p)) (R a)) ⊕ᵥ fun b => ((BK KW) (R a)) (R b)) i j * …
      --> u v : F  ⊢ ∑ p, ((BK K0) (B p)) ((tx u) v) * ((GG e x) S) (B p) = ((GG e x) S) ((tx u) v)
      simp only [B, GG_apply, am_tx, c, BK_tx, K0_apply, ← ip_eq]; rw [← vec_exp (cv e u), ← vec_exp (cv e v), Fintype.sum_prod_type]
      --> ⊢ ∑ x_1, ∑ y, (ip (e (x_1, y).1)) u * (ip (e (x_1, y).2)) v * ∑ x_2, ⟪(am e x x_2) S, ((an x_2.2) (bv (x_1, y).2)) (((an x_2.1) (bv (x_1, y).1)) x)⟫ = ∑ x_1, ⟪(am e x x_1) S, ((an x_1.2) (∑ p, (cv e) v p • bv p)) (((an x_1.1) (∑ p, (cv e) u p • bv p)) x)⟫
      ilin [mul_sum, cv_apply]; /-> ⊢ ∑ x_1, ∑ x_2, ∑ i, (ip (e x_1)) u * (ip (e x_2)) v * ⟪(am e x i) S, ((an i.2) (bv x_2)) (((an i.1) (bv x_1)) x)⟫ = ∑ x_1, ∑ x_2, ∑ i, (ip (e x_2)) u * ((ip (e i)) v * ⟪(am e x x_1) S, ((an x_1.2) (bv i)) (((an x_1.1) (bv x_2)) x)⟫) -/ resum
  simp only [Fintype.sum_sum_type, Sum.elim_inl, Sum.elim_inr, Pi.zero_apply, zero_mul, sum_const_zero, sum_add_distrib, mul_assoc, ← mul_sum, m] at this
  --> this : 0 ≤ ∑ a₁, ∑ a₁_1, ((BK KS) (B a₁)) (B a₁_1) * ((GG e x) (B a₁)) (B a₁_1) + -2 * ∑ i, ((GG e x) (R i)) (S i) + (0 + ∑ a₂, ∑ a₂_1, ((BK KW) (R a₂)) (R a₂_1) * ((GG e x) (S a₂)) (S a₂_1))
  simp only [B, Fintype.sum_prod_type, BK_tx, GG_tx, c] at this; rw [W2]; /-> this : 0 ≤ ∑ x_1, ∑ x_2, ∑ x_3, ∑ x_4, (KS ((pm (e x_1)) (e x_3))) ((pm (e x_2)) (e x_4)) * g2 x (bv x_1) (bv x_2) (bv x_3) (bv x_4) + -2 * ∑ i, ((GG e x) (R i)) (S i) + …  ⊢ 2 * ∑ a, ((GG e x) (R a)) (S a) ≤ ∑ p, ∑ q, ∑ r, ∑ s, (KS ((pm (e p)) (e r))) ((pm (e q)) (e s)) * g2 x (bv p) (bv q) (bv r) (bv s) + … -/ linarith
def Ph (i : ℕ) := ∑ p ∈ range M, ul i p • X p
lemma cv_Ph (i) : cv e (Ph i) = ph e i := by lin [Ph, ph, xv]
def PP (a : ℕ) := tx (Ph (th a 0)) (Ph (th a 1))
lemma short2 (C : Ctx e) : ∑ b ∈ range 4, ∑ i ∈ range (bsz b), ∑ j ∈ range (bsz b), (zr b i j - zq b (max i j) (min i j) / 2) * GG e x (gm (idx b i)) (gm (idx b j)) +
    ∑ a ∈ range 32, GG e x (RT a - ∑ b ∈ range 4, ∑ i ∈ range (bsz b), tw a b i • gm (idx b i) - ∑ d ∈ range 32, (wp d a / 2) • PP d) (PP a) ≤ W2 e x (KS · ·) / 2 := by
  have H := C.facts
  --> H : Facts
  obtain ⟨g, g0⟩ : ∃ g : ℕ → ℕ → T2, ∀ b i, gm (idx b i) = g b i := ⟨_, fun _ _ => rfl⟩
  let Z b i := ∑ j ∈ range (bsz b), zr b j i • g b j
  let R a := RT a - ∑ b ∈ range 4, ∑ i ∈ range (bsz b), tB a b i • g b i
  have main : 2 * (∑ b ∈ range 4, ∑ i ∈ range (bsz b), GG e x (g b i) (Z b i) + ∑ a ∈ range 32, GG e x (R a) (PP a)) ≤ W2 e x (KS · ·) +
      (∑ b ∈ range 4, ∑ i ∈ range (bsz b), (∑ c ∈ range 4, ∑ j ∈ range (bsz c), BK KW (g b i) (g c j) * GG e x (Z b i) (Z c j) + ∑ a ∈ range 32, BK KW (g b i) (R a) * GG e x (Z b i) (PP a)) +
      ∑ a ∈ range 32, (∑ b ∈ range 4, ∑ i ∈ range (bsz b), BK KW (R a) (g b i) * GG e x (PP a) (Z b i) + ∑ d ∈ range 32, BK KW (R a) (R d) * GG e x (PP a) (PP d))) := by
    clear_value Z R
    simpa only [sum_range, Fintype.sum_sum_type, Fintype.sum_sigma, Sum.elim_inl, Sum.elim_inr] using
      short1 x C (ι := ((b : Fin 4) × Fin (bsz b)) ⊕ Fin 32) (Sum.elim (fun p => g p.1 p.2) fun a => R a) (Sum.elim (fun p => Z p.1 p.2) fun a => PP a)
  have bl {b i} (h : b ∈ range 4) (k : i ∈ range (bsz b)) (f : ℕ → ℕ → ℝ) : ∑ c ∈ range 4, ∑ j ∈ range (bsz c), BK KW (g b i) (g c j) * f c j = ∑ j ∈ range (bsz b), wgt b i j * f b j := by
    have I {b i} (h : b ∈ range 4) (k : i ∈ range (bsz b)) := H.fidx.2 b (mem_range.1 h) i (mem_range.1 k)
    --> I : ∀ {b i : ℕ}, b ∈ range 4 → i ∈ range (bsz b) → idx b i < M * M ∧ blk (idx b i) = b ∧ pos (idx b i) = i
    simp only [← g0]
    --> ⊢ ∑ x ∈ range 4, ∑ x_1 ∈ range (bsz x), ((BK KW) (gm (idx b i))) (gm (idx x x_1)) * f x x_1 = …
    rw [sum_eq_single_of_mem b h fun c l n => sum_eq_zero fun j m => by rw [BW_off (by rw [(I h k).2.1, (I l m).2.1]; exact n.symm), zero_mul]]
    --> ⊢ ∑ x ∈ range (bsz b), ((BK KW) (gm (idx b i))) (gm (idx b x)) * f b x = ∑ j ∈ range (bsz b), wgt b i j * f b j
    exact sum_congr rfl fun j m => by rw [wgt, wg_eq H (I h k).1 (I h m).1 (by rw [(I h k).2.1, (I h m).2.1])]
  have rs a {b i} (h : b ∈ range 4) (k : i ∈ range (bsz b)) : BK KW (g b i) (R a) = tres a b i := by
    lin [R, mul_comm (tB _ _ _), bl h k, tres, wc_eq, g0, (BW_sym (RT a) _).1]
  have rr a d : BK KW (R a) (R d) = wp a d := by
    have : BK KW (R a) (R d) = BK KW (RT a) (R d) - ∑ b ∈ range 4, ∑ i ∈ range (bsz b), tB a b i * BK KW (g b i) (R d) := by generalize R d = r; /-> r : T2  ⊢ ((BK KW) (R a)) r = ((BK KW) (RT a)) r - ∑ b ∈ range 4, ∑ i ∈ range (bsz b), tB a b i * ((BK KW) (g b i)) r -/ lin [R]
    rw [this, sum_congr rfl fun b h => sum_congr rfl fun i k => by rw [rs d h k]]; lin [R, wp, ww_eq, sum_add_distrib, wc_eq, g0]; /-> ⊢ ((BK KW) (RT a)) (RT d) - ∑ x ∈ range 4, ∑ x_1 ∈ range (bsz x), tB d x x_1 * ((BK KW) (RT a)) (g x x_1) - ∑ b ∈ range 4, ∑ i ∈ range (bsz b), tB a b i * tres d b i = ((BK KW) (RT a)) (RT d) - (∑ x ∈ range 4, ∑ x_1 ∈ range (bsz x), tB d x x_1 * ((BK KW) (RT a)) (g x x_1) + ∑ b ∈ range 4, ∑ i ∈ range (bsz b), tB a b i * tres d b i) -/ ring
  have zz := sum_le_sum (s := range 4) fun b h => show 2 * ∑ i ∈ range (bsz b), ∑ j ∈ range (bsz b), (zr b i j - zq b (max i j) (min i j) / 2) * GG e x (g b i) (g b j) +
      ∑ i ∈ range (bsz b), ∑ c ∈ range 4, ∑ j ∈ range (bsz c), BK KW (g b i) (g c j) * GG e x (Z b i) (Z c j) ≤ 2 * ∑ i ∈ range (bsz b), GG e x (g b i) (Z b i) by
    have p := psd_use (A := fun i j => wr b i j - wgt b i j) (H.fwi b (mem_range.1 h)).2 (GG e x) (GG_pos x) (GG_comm x) (Z b)
    --> p : 0 ≤ ∑ i ∈ range (bsz b), ∑ j ∈ range (bsz b), (wr b i j - wgt b i j) * ((GG e x) (Z b i)) (Z b j)
    have a : ∑ i ∈ range (bsz b), GG e x (g b i) (Z b i) = ∑ i ∈ range (bsz b), ∑ j ∈ range (bsz b), zr b i j * GG e x (g b i) (g b j) := by
      simp only [GG_comm x _ (Z _ _)]; lin [Z]; /-> ⊢ ∑ x_1 ∈ range (bsz b), ∑ x_2 ∈ range (bsz b), zr b x_2 x_1 * ((GG e x) (g b x_2)) (g b x_1) = … -/ exact sum_comm
    have c : ∑ i ∈ range (bsz b), ∑ j ∈ range (bsz b), zq b (max i j) (min i j) * GG e x (g b i) (g b j) = ∑ i ∈ range (bsz b), ∑ j ∈ range (bsz b), wr b i j * GG e x (Z b i) (Z b j) := by
      rw [sum_congr rfl fun i k => sum_congr rfl fun j l => by rw [zq_eq H (mem_range.1 h) (mem_range.1 k) (mem_range.1 l)]]; lin [Z, mul_sum, sum_mul]; /-> ⊢ ∑ x_1 ∈ range (bsz b), ∑ x_2 ∈ range (bsz b), ∑ x_3 ∈ range (bsz b), ∑ i ∈ range (bsz b), zr b x_1 x_3 * wr b x_3 i * zr b x_2 i * ((GG e x) (g b x_1)) (g b x_2) = ∑ x_1 ∈ range (bsz b), ∑ x_2 ∈ range (bsz b), ∑ x_3 ∈ range (bsz b), ∑ i ∈ range (bsz b), wr b x_1 x_2 * (zr b x_3 x_2 * (zr b i x_1 * ((GG e x) (g b i)) (g b x_3))) -/ resum
    rw [sum_congr rfl fun i k => bl h k fun c j => GG e x (Z b i) (Z c j)]
    --> ⊢ … + ∑ i ∈ range (bsz b), ∑ j ∈ range (bsz b), wgt b i j * ((GG e x) (Z b i)) (Z b j) ≤ …
    simp only [sub_mul, sum_sub_distrib, div_mul_eq_mul_div, ← sum_div] at p ⊢; /-> p : 0 ≤ ∑ x_1 ∈ range (bsz b), ∑ x_2 ∈ range (bsz b), wr b x_1 x_2 * ((GG e x) (Z b x_1)) (Z b x_2) - ∑ x_1 ∈ range (bsz b), ∑ x_2 ∈ range (bsz b), wgt b x_1 x_2 * ((GG e x) (Z b x_1)) (Z b x_2)  ⊢ 2 * (∑ x_1 ∈ range (bsz b), ∑ x_2 ∈ range (bsz b), zr b x_1 x_2 * ((GG e x) (g b x_1)) (g b x_2) - (∑ i ∈ range (bsz b), ∑ i_1 ∈ range (bsz b), zq b (max i i_1) (min i i_1) * ((GG e x) (g b i)) (g b i_1)) / 2) + … ≤ … -/ linarith
  --> zz : ∑ i ∈ range 4, (2 * ∑ i_1 ∈ range (bsz i), ∑ j ∈ range (bsz i), (zr i i_1 j - zq i (max i_1 j) (min i_1 j) / 2) * ((GG e x) (g i i_1)) (g i j) + ∑ i_1 ∈ range (bsz i), ∑ c ∈ range 4, ∑ j ∈ range (bsz c), ((BK KW) (g i i_1)) (g c j) * ((GG e x) (Z i i_1)) (Z c j)) ≤ ∑ i ∈ range 4, 2 * ∑ i_1 ∈ range (bsz i), ((GG e x) (g i i_1)) (Z i i_1)
  have x1 : ∑ b ∈ range 4, ∑ i ∈ range (bsz b), ∑ a ∈ range 32, BK KW (g b i) (R a) * GG e x (Z b i) (PP a) =
      ∑ a ∈ range 32, ∑ b ∈ range 4, ∑ i ∈ range (bsz b), BK KW (R a) (g b i) * GG e x (PP a) (Z b i) :=
    pull1 fun b _ => pull1 fun i _ => sum_congr rfl fun a _ => by rw [GG_comm, (BW_sym _ _).1]
  have x2 a : GG e x (RT a - ∑ b ∈ range 4, ∑ i ∈ range (bsz b), tw a b i • g b i - ∑ d ∈ range 32, (wp d a / 2) • PP d) (PP a) =
      GG e x (R a) (PP a) - ∑ b ∈ range 4, ∑ i ∈ range (bsz b), BK KW (R a) (g b i) * GG e x (PP a) (Z b i) - (∑ d ∈ range 32, wp d a * GG e x (PP d) (PP a)) / 2 := by
    have : ∑ b ∈ range 4, ∑ i ∈ range (bsz b), BK KW (R a) (g b i) * GG e x (PP a) (Z b i) = ∑ b ∈ range 4, ∑ i ∈ range (bsz b), (∑ j ∈ range (bsz b), zr b i j * tres a b j) * GG e x (g b i) (PP a) := by
      simp only [sum_mul]; refine sum_congr rfl fun b h => pull1 fun i k => ?_; rw [(BW_sym _ _).1, rs a h k, GG_comm]; lin [Z, mul_sum]; /-> b : ℕ;  h : b ∈ range 4;  i : ℕ;  k : i ∈ range (bsz b)  ⊢ ∑ i_1 ∈ range (bsz b), tres a b i * (zr b i_1 i * ((GG e x) (g b i_1)) (PP a)) = ∑ j ∈ range (bsz b), zr b j i * tres a b i * ((GG e x) (g b j)) (PP a) -/ resum
    rw [this]; lin [R, tw, add_mul, sum_add_distrib, div_mul_eq_mul_div, ← sum_div]; ring
  simp only [sum_add_distrib, ← mul_sum, rr] at main zz
  --> zz : 2 * ∑ i ∈ range 4, … + ∑ x_1 ∈ range 4, ∑ i ∈ range (bsz x_1), ∑ c ∈ range 4, ∑ j ∈ range (bsz c), ((BK KW) (g x_1 i)) (g c j) * ((GG e x) (Z x_1 i)) (Z c j) ≤ 2 * ∑ i ∈ range 4, …
  rw [sum_comm (f := fun a d => wp a d * _)] at main
  simp only [g0, x2, sum_sub_distrib, ← sum_div]; /-> ⊢ ∑ x_1 ∈ range 4, ∑ x_2 ∈ range (bsz x_1), ∑ x_3 ∈ range (bsz x_1), (zr x_1 x_2 x_3 - zq x_1 (max x_2 x_3) (min x_2 x_3) / 2) * ((GG e x) (g x_1 x_2)) (g x_1 x_3) + (∑ x_1 ∈ range 32, ((GG e x) (R x_1)) (PP x_1) - ∑ x_1 ∈ range 32, ∑ b ∈ range 4, ∑ i ∈ range (bsz b), ((BK KW) (R x_1)) (g b i) * ((GG e x) (PP x_1)) (Z b i) - (∑ i ∈ range 32, ∑ d ∈ range 32, wp d i * ((GG e x) (PP d)) (PP i)) / 2) ≤ … -/ linarith
end QC
end

/-! ### One-electron operators and tails -/
noncomputable section
namespace QC
open Finset Numerics Matrix
open scoped RealInnerProductSpace
variable {n : ℕ} {e : Fin n → F} (x : FS n)

lemma act_occ : act e occ = PO e 5 := by
  rw [act, PO, ← sum_cut sizes.2.1]; refine sum_congr rfl fun p h => ?_; unfold occ; /-> p : ℕ;  h : p ∈ range M  ⊢ ∑ q ∈ range M, (if p < 5 then dl p q else 0) • vecMulVec (xv e p) (xv e q) = if p < 5 then vecMulVec (xv e p) (xv e p) else 0 -/ split_ifs <;> simp [dl_eq, mem_range.1 h]
lemma O_act (C : Ctx e) (A) : PO e 5 * act e A = act e fun p q => if p < 5 then A p q else 0 := by
  rw [← act_occ, act_mul C]; /-> ⊢ (act e fun p q => ∑ r ∈ range M, occ p r * A r q) = act e fun p q => if p < 5 then A p q else 0 -/ exact act_congr fun p h q _ => by unfold occ; /-> p : ℕ;  h : p < M;  q : ℕ;  x✝ : q < M  ⊢ ∑ r ∈ range M, (if p < 5 then dl p r else 0) * A r q = if p < 5 then A p q else 0 -/ split_ifs <;> simp [dl_eq, h]
lemma PO_T (m) : (PO e m)ᵀ = PO e m := by simp [PO, transpose_sum]
lemma act_O (C : Ctx e) (A) : act e A * PO e 5 = act e fun p q => if q < 5 then A p q else 0 :=
  transpose_injective (by rw [transpose_mul, PO_T, act_T, O_act C, act_T])
lemma Ctx.projO (C : Ctx e) : Proj (PO e 5) := ⟨PO_T 5, by
  --> ⊢ PO e 5 * PO e 5 = PO e 5
  nth_rw 2 3 [← act_occ]; rw [O_act C]; /-> ⊢ (act e fun p q => if p < 5 then occ p q else 0) = act e occ -/ exact act_congr fun p _ q _ => by unfold occ; /-> p : ℕ;  x✝¹ : p < M;  q : ℕ;  x✝ : q < M  ⊢ (if p < 5 then if p < 5 then dl p q else 0 else 0) = if p < 5 then dl p q else 0 -/ split_ifs <;> rfl⟩
lemma P_O (C : Ctx e) : PO e M * PO e 5 = PO e 5 ∧ PO e 5 * PO e M = PO e 5 := by
  have := P_act C occ; rw [act_occ] at this; /-> this : PO e M * PO e 5 = PO e 5 -/ exact ⟨this, by simpa [PO_T] using congrArg transpose this⟩
lemma act_tmul (C : Ctx e) (A B : ℕ → ℕ → ℝ) : (act e fun p q => ∑ r ∈ range M, A r p * B r q) = (act e A)ᵀ * act e B := by rw [act_T, act_mul C]
lemma PBP (C : Ctx e) (B : F →ₗ[ℝ] F →ₗ[ℝ] ℝ) : PO e M * mat e (B · ·) * PO e M = act e fun p q => B (X p) (X q) := by
  rw [mul_assoc, PO, sum_mul, act]; refine sum_congr rfl fun p _ => ?_
  --> p : ℕ;  x✝ : p ∈ range M
  --> ⊢ vecMulVec (xv e p) (xv e p) * ((mat e fun x1 x2 => (B x1) x2) * ∑ p ∈ range M, vecMulVec (xv e p) (xv e p)) = ∑ q ∈ range M, (B (X p)) (X q) • vecMulVec (xv e p) (xv e q)
  simp only [mul_sum, mul_vecMulVec, vv_mul, mat_ev, smul_vecMulVec]; /-> ⊢ ∑ x ∈ range M, (B ((ev e) (xv e p))) ((ev e) (xv e x)) • vecMulVec (xv e p) (xv e x) = … -/ simp only [xv, C.back (C.X _)]
def Dm (e : Fin n → F) (l : ℕ) := mat e fun u v => ip u (Dn l v)
def GRm (e : Fin n → F) := mat e (gr · ·)
lemma Dm_T (l) : (Dm e l)ᵀ = -Dm e l := by ext p q; /-> p q : Fin n  ⊢ (Dm e l)ᵀ p q = (-Dm e l) p q -/ exact (ip_D _ _ _).trans (congrArg _ (ip_comm _ _))
lemma PDP (C : Ctx e) {l} (h : l < 3) : PO e M * Dm e l * PO e M = act e (fxx l) := (PBP C (ip.compl₂ (Dn l))).trans (act_congr fun p _ q _ => der_X h p q)
lemma act_dO (C : Ctx e) {l} (h : l < 3) : act e (dO l) = PO e M * Dm e l * PO e 5 := by
  rw [← (P_O C).1, ← mul_assoc, PDP C h, act_O C]; /-> ⊢ act e (dO l) = act e fun p q => if q < 5 then fxx l p q else 0 -/ rfl
lemma act_grO (C : Ctx e) : act e grO = (PO e 5)ᵀ * (GRm e * PO e 5) := by
  have := congrArg (fun A => PO e 5 * (A * PO e 5)) (PBP C gr)
  --> this : PO e 5 * ((PO e M * mat e fun x1 x2 => (gr x1) x2) * PO e M * PO e 5) = PO e 5 * ((act e fun p q => (gr (X p)) (X q)) * PO e 5)
  simp only [act_O C, O_act C, gr_X, mul_assoc, P_O C] at this; rw [← mul_assoc, (P_O C).2] at this; rw [PO_T]; /-> this : PO e 5 * ((mat e fun x1 x2 => (gr x1) x2) * PO e 5) = act e fun p q => if p < 5 then if q < 5 then fxx 4 p q else 0 else 0  ⊢ act e grO = PO e 5 * (GRm e * PO e 5) -/ exact this.symm
lemma GR_ge (C : Ctx e) (w) : ∑ l ∈ range 3, Dm e l *ᵥ w ⬝ᵥ Dm e l *ᵥ w ≤ w ⬝ᵥ GRm e *ᵥ w := by
  rw [GRm, mat_ev, gr_apply, sum_range]; /-> ⊢ ∑ i, Dm e ↑i *ᵥ w ⬝ᵥ Dm e ↑i *ᵥ w ≤ ∑ k, (ip ((D k) ((ev e) w))) ((D k) ((ev e) w)) -/ exact sum_le_sum fun l _ => by rw [Dm, mat_op, Dn_val]; /-> l : Fin 3;  x✝ : l ∈ univ  ⊢ (cv e) ((D l) ((ev e) w)) ⬝ᵥ (cv e) ((D l) ((ev e) w)) ≤ (ip ((D l) ((ev e) w))) ((D l) ((ev e) w)) -/ exact bessel C.on _
def dg (e : Fin n → F) (f : ℕ → ℝ) := act e fun p q => f p * dl p q
lemma dg_eq (f) : dg e f = ∑ p ∈ range M, f p • vecMulVec (xv e p) (xv e p) := by rw [dg, act]; /-> ⊢ ∑ p ∈ range M, ∑ q ∈ range M, (f p * dl p q) • vecMulVec (xv e p) (xv e q) = … -/ exact sum_congr rfl fun p h => by simp [dl_eq, mem_range.1 h]
lemma dg_T (f) : (dg e f)ᵀ = dg e f := by simp [dg_eq, transpose_sum]
lemma dg_act (C : Ctx e) (f A) : dg e f * act e A = act e fun p q => f p * A p q := by rw [dg, act_mul C]; /-> ⊢ (act e fun p q => ∑ r ∈ range M, f p * dl p r * A r q) = act e fun p q => f p * A p q -/ exact act_congr fun p h q _ => by simp [dl_eq, h]
def Dg (e : Fin n → F) (f : ℕ → ℝ) := 1 + dg e fun p => f p - 1
lemma Dg_mul (C : Ctx e) (f g h) (z : ∀ p < M, f p * g p = h p) : (Dg e f)ᵀ * Dg e g = Dg e h := by
  simp only [Dg, transpose_add, transpose_one, dg_T, Matrix.add_mul, Matrix.mul_add, Matrix.one_mul, Matrix.mul_one, add_assoc]; rw [dg.eq_1 e fun p => g p - 1, dg_act C, add_right_inj]
  --> ⊢ (dg e fun p => f p - 1) + ((act e fun p q => (g p - 1) * dl p q) + act e fun p q => (f p - 1) * ((g p - 1) * dl p q)) = dg e fun p => h p - 1
  simp only [dg, ← act_add]; /-> ⊢ (act e fun p q => (f p - 1) * dl p q + ((g p - 1) * dl p q + (f p - 1) * ((g p - 1) * dl p q))) = act e fun p q => (h p - 1) * dl p q -/ exact act_congr fun p k q _ => by rw [← z p k]; /-> p : ℕ;  k : p < M;  q : ℕ;  x✝ : q < M  ⊢ (f p - 1) * dl p q + ((g p - 1) * dl p q + (f p - 1) * ((g p - 1) * dl p q)) = (f p * g p - 1) * dl p q -/ ring
def B0 (e : Fin n → F) := dg e fun p => 1 - spo p
lemma B_sq (C : Ctx e) : (dg e fun p => √(1 - spo p))ᵀ * (dg e fun p => √(1 - spo p)) = B0 e ∧ (Dg e fun p => √(spo p))ᵀ * (Dg e fun p => √(spo p)) = 1 - B0 e := by
  have s := C.facts.fkpar.2.2.2
  --> s : ∀ p < M, 0 < spo p ∧ spo p < 1
  constructor
  --> ⊢ ((dg e fun p => √(1 - spo p))ᵀ * dg e fun p => √(1 - spo p)) = B0 e
  · rw [dg_T]; /-> ⊢ ((dg e fun p => √(1 - spo p)) * dg e fun p => √(1 - spo p)) = B0 e -/ exact (dg_act C _ _).trans (act_congr fun p h q _ => by rw [← mul_assoc, Real.mul_self_sqrt (sub_pos.2 (s p h).2).le])
  --> ⊢ ((Dg e fun p => √(spo p))ᵀ * Dg e fun p => √(spo p)) = 1 - B0 e
  · rw [Dg_mul C _ _ spo fun p h => Real.mul_self_sqrt (s p h).1.le]; simp only [Dg, B0, dg_eq, sub_smul, sum_sub_distrib]; /-> ⊢ 1 + (∑ x ∈ range M, spo x • vecMulVec (xv e x) (xv e x) - ∑ x ∈ range M, 1 • vecMulVec (xv e x) (xv e x)) = 1 - (∑ x ∈ range M, 1 • vecMulVec (xv e x) (xv e x) - ∑ x ∈ range M, spo x • vecMulVec (xv e x) (xv e x)) -/ abel
def oM (e : Fin n → F) (l : ℕ) := PO e 5 * Dm e l * (1 - PO e M)
def rM (e : Fin n → F) (c l : ℕ) := Dm e l * (1 - (c : ℝ) • PO e 5) - act e (m1 c l)
def H1 (e : Fin n → F) (c : ℕ) := (1 / 2 : ℝ) • GRm e - ∑ a ∈ range 7, nz a • mat e (fun u v => N1 (vz (nx a)) (pm u v)) +
  (mm e (∑ a ∈ range 7, nz a • Rad 0 (nx a) + ∑ j ∈ range 14, aqd (j / 2) • Ax j) + ∑ j ∈ range 14, mm e (Ax j) * YA e c j)
def OM (e : Fin n → F) (k l : ℕ) := (rM e (min k 1) l)ᵀ * (dg e (om k) * rM e (min k 1) l)
def AA (e : Fin n → F) (k : ℕ) := H1 e (min k 1) + kappa (k / 2) • 1 + act e (nm2 k) -
  ∑ l ∈ range 3, (al k • ((rM e (min k 1) l)ᵀ * rM e (min k 1) l) - (2 * (min k 1 : ℕ) * kf) • ((act e (m5 l))ᵀ * rM e (min k 1) l) + OM e k l)
set_option maxHeartbeats 1000000 in
lemma AA_ineq (C : Ctx e) {k} (k3 : k < 3) (w : Vec n) (t : ℕ → ℕ → ℝ) : 0 ≤ w ⬝ᵥ AA e k *ᵥ w +
    ∑ s ∈ range 2, ∑ m ∈ range nT, t s m * (∑ l ∈ range nT, ys k s m l * t s l + 2 * ip (Tf (min k 1) s m) (ev e w)) := by
  refine (one_ineq C.facts k3 (ev e w) t).trans (add_le_add ?_ le_rfl)
  --> ⊢ (1 / 2 - al k - 40 * Numerics.hardy) * (gr ((ev e) w)) ((ev e) w) + 2 * (al k * ↑(min k 1)) * (gr (Pu 5 ((ev e) w))) ((ev e) w) + (ip ((Vk k) ((ev e) w))) ((ev e) w) + ∑ p ∈ range M, xx ((ev e) w) p * (∑ q ∈ range M, nm k p q * xx ((ev e) w) q + 2 * (ip (Xi k p)) ((ev e) w)) - ∑ l ∈ range 3, ∑ p ∈ range M, om k p * rr (min k 1) l p ((ev e) w) ^ 2 ≤ w ⬝ᵥ AA e k *ᵥ w
  obtain ⟨u, hu⟩ : ∃ u, ev e w = u := ⟨_, rfl⟩
  have eX p : ev e (xv e p) = X p := C.back (C.X p)
  have xw p w : xv e p ⬝ᵥ w = ip (X p) (ev e w) := dot_cv _ _
  have pu m : ev e (PO e m *ᵥ w) = Pu m u := by lin [PO, sum_mulVec, vv_mul, eX, xw, hu, Pu, xx]
  have xD p l w : xv e p ⬝ᵥ Dm e l *ᵥ w = -ip (Dn l (X p)) (ev e w) := by rw [Dm, mat_op, dotProduct_comm, dot_cv, eX, ip_comm, Dn, ip_D]
  have o l : w ⬝ᵥ OM e k l *ᵥ w = ∑ p ∈ range M, om k p * rr (min k 1) l p u ^ 2 ∨ 3 ≤ l := by
    refine (lt_or_ge l 3).imp_left fun l3 => ?_
    --> l3 : l < 3  ⊢ w ⬝ᵥ OM e k l *ᵥ w = ∑ p ∈ range M, om k p * rr (min k 1) l p u ^ 2
    have a : PO e M * rM e (min k 1) l = PO e M * Dm e l - act e (moff (min k 1) l) := by
      unfold moff; rw [act_add, act_smul, act_dO C l3, rM, mul_sub, P_act C]; simp only [mul_sub, mul_one, mul_smul_comm, mul_assoc]; /-> ⊢ PO e M * Dm e l - ↑(min k 1) • (PO e M * (Dm e l * PO e 5)) - act e (m1 (min k 1) l) = PO e M * Dm e l - (↑(min k 1) • (PO e M * (Dm e l * PO e 5)) + act e (m1 (min k 1) l)) -/ abel
    have b {p} (h : p ∈ range M) A v : xv e p ⬝ᵥ act e A *ᵥ v = ∑ q ∈ range M, A p q * ip (X q) (ev e v) := by
      rw [act_vec, dotProduct_sum, sum_congr rfl fun q b => by rw [dotProduct_smul, C.xdot (mem_range.1 h) (mem_range.1 b)]]; /-> ⊢ (∑ q ∈ range M, (∑ q_1 ∈ range M, A q q_1 * (ip (X q_1)) ((ev e) v)) • if p = q then 1 else 0) = … -/ simp [mem_range.1 h]
    rw [OM, qf_T, ← mulVec_mulVec, dg_eq, sum_mulVec, dotProduct_sum]; refine sum_congr rfl fun p h => ?_
    --> p : ℕ;  h : p ∈ range M
    --> ⊢ rM e (min k 1) l *ᵥ w ⬝ᵥ (om k p • vecMulVec (xv e p) (xv e p)) *ᵥ rM e (min k 1) l *ᵥ w = om k p * rr (min k 1) l p u ^ 2
    have c v : xv e p ⬝ᵥ PO e M *ᵥ v = xv e p ⬝ᵥ v := by rw [← act_dl, b h]; /-> ⊢ ∑ q ∈ range M, dl p q * (ip (X q)) ((ev e) v) = xv e p ⬝ᵥ v -/ simp [dl_eq, mem_range.1 h, xw]
    replace a := congrArg (xv e p ⬝ᵥ · *ᵥ w) a
    --> a : xv e p ⬝ᵥ (PO e M * rM e (min k 1) l) *ᵥ w = xv e p ⬝ᵥ (PO e M * Dm e l - act e (moff (min k 1) l)) *ᵥ w
    simp only [sub_mulVec, dotProduct_sub, ← mulVec_mulVec, c, b h, xD, hu] at a
    --> a : xv e p ⬝ᵥ rM e (min k 1) l *ᵥ w = -(ip ((Dn l) (X p))) u - ∑ x ∈ range M, moff (min k 1) l p x * (ip (X x)) u
    rw [smul_mulVec, vv_mul, dotProduct_smul, dotProduct_smul, dotProduct_comm _ (xv e p), a]; simp only [rr, xx, smul_eq_mul]; /-> ⊢ om k p * ((-(ip ((Dn l) (X p))) u - ∑ x ∈ range M, moff (min k 1) l p x * (ip (X x)) u) * (-(ip ((Dn l) (X p))) u - ∑ x ∈ range M, moff (min k 1) l p x * (ip (X x)) u)) = om k p * ((ip ((Dn l) (X p))) u + ∑ q ∈ range M, moff (min k 1) l p q * (ip (X q)) u) ^ 2 -/ ring
  replace o := sum_congr rfl fun l h => (o l).resolve_right (mem_range.1 h).not_ge
  --> o : ∑ l ∈ range 3, w ⬝ᵥ OM e k l *ᵥ w = ∑ l ∈ range 3, ∑ p ∈ range M, om k p * rr (min k 1) l p u ^ 2
  have z : ∑ p ∈ range M, xx u p * (∑ q ∈ range M, nm k p q * xx u q + 2 * ip (Xi k p) u) = w ⬝ᵥ act e (nm k) *ᵥ w +
      (∑ j ∈ range 14, w ⬝ᵥ (mm e (Ax j) * YA e (min k 1) j) *ᵥ w + -2 * ∑ l ∈ range 3, act e (zk k l) *ᵥ w ⬝ᵥ Dm e l *ᵥ w) := by
    simp only [dotProduct_comm w, ← mulVec_mulVec, mm_vec, dot_cv, YA, act_vec]
    --> ⊢ … = (∑ p ∈ range M, (∑ q ∈ range M, nm k p q * (ip (X q)) ((ev e) w)) • xv e p) ⬝ᵥ w + (∑ x ∈ range 14, (ip ((pm (Ax x)) ((ev e) (∑ p ∈ range M, (∑ q ∈ range M, ya (min k 1) x p q * (ip (X q)) ((ev e) w)) • xv e p)))) ((ev e) w) + -2 * ∑ x ∈ range 3, (∑ p ∈ range M, (∑ q ∈ range M, zk k x p q * (ip (X q)) ((ev e) w)) • xv e p) ⬝ᵥ Dm e x *ᵥ w)
    lin [sum_dotProduct, smul_dotProduct, xD, eX, Xi]; simp only [xw, hu, xx, mul_add, mul_sum, sum_mul, sum_add_distrib]
    refine congrArg₂ _ ?_ (congrArg₂ _ ?_ ?_) <;> resum
  have h1 : (1 / 2 - 40 * Numerics.hardy) * gr u u + ip (Vk k u) u + ∑ j ∈ range 14, w ⬝ᵥ (mm e (Ax j) * YA e (min k 1) j) *ᵥ w ≤ w ⬝ᵥ H1 e (min k 1) *ᵥ w + kappa (k / 2) * w ⬝ᵥ w := by
    have a f : w ⬝ᵥ mm e f *ᵥ w = ip f (pm u u) := by rw [dotProduct_comm, mm_vec, dot_cv, hu, ip_pm]
    have b R : w ⬝ᵥ mat e (fun u v => N1 R (pm u v)) *ᵥ w = N1 R (pm u u) := hu ▸ mat_ev (pm.compr₂ (N1 R)) w w
    have c : w ⬝ᵥ w = ip u u := by rw [← hu, ← dot_cv, cv_ev C.on]
    simp only [H1, add_mulVec, sub_mulVec, smul_mulVec, sum_mulVec, dotProduct_add, dotProduct_sub, dotProduct_smul, dotProduct_sum, a, b, c, GRm, mat_ev, hu]
    --> ⊢ … ≤ (1 / 2) • (gr u) u - ∑ x ∈ range 7, nz x • (N1 (vz (nx x))) ((pm u) u) + ((ip (∑ a ∈ range 7, nz a • Rad 0 (nx a) + ∑ j ∈ range 14, aqd (j / 2) • Ax j)) ((pm u) u) + ∑ i ∈ range 14, w ⬝ᵥ ((mm e) (Ax i) * YA e (min k 1) i) *ᵥ w) + kappa (k / 2) * (ip u) u
    lin [Vk, Vt, k0, ip_pm, LinearMap.id_apply]; /-> ⊢ … + ((ip Vn) ((pm u) u) + ∑ x ∈ range 14, aqd (x / 2) * (ip (Ax x)) ((pm u) u) + (kappa (k / 2) - 6 * r0 1 - 4 * r0 2) * (ip u) u) + … ≤ 1 / 2 * (gr u) u - ∑ x ∈ range 7, nz x * (N1 (vz (nx x))) ((pm u) u) + (∑ x ∈ range 7, nz x * (ip (Rad 0 (nx x))) ((pm u) u) + ∑ x ∈ range 14, aqd (x / 2) * (ip (Ax x)) ((pm u) u) + …) + kappa (k / 2) * (ip u) u -/ linarith [nuc_ineq C.facts u]
  have n2 : act e (nm2 k) = act e (nm k) + (al k * (min k 1 : ℕ)) • act e grO - ∑ l ∈ range 3,
      ((2:ℝ) • ((act e (zk k l))ᵀ * (((min k 1 : ℕ) : ℝ) • (Dm e l * PO e 5) + act e (m1 (min k 1) l))) + al k • ((act e (m1 (min k 1) l))ᵀ * act e (m1 (min k 1) l))) := by
    unfold nm2; rw [act_sub, act_add, act_smul, act_sum]; refine congrArg₂ _ rfl (sum_congr rfl fun l h => ?_)
    --> l : ℕ;  h : l ∈ range 3
    --> ⊢ (act e fun p q => 2 * ∑ r ∈ range M, zk k l r p * (↑(min k 1) * dO l r q + m1 (min k 1) l r q) + al k * ∑ r ∈ range M, m1 (min k 1) l r p * m1 (min k 1) l r q) = … + …
    have : (act e (zk k l))ᵀ * PO e M = (act e (zk k l))ᵀ := by rw [← PO_T M, ← transpose_mul, P_act C]
    rw [act_add, act_smul, act_smul, act_tmul C, act_tmul C, act_add, act_smul, act_dO C (mem_range.1 h)]
    --> ⊢ 2 • ((act e (zk k l))ᵀ * (↑(min k 1) • (PO e M * Dm e l * PO e 5) + act e (m1 (min k 1) l))) + … = 2 • ((act e (zk k l))ᵀ * (↑(min k 1) • (Dm e l * PO e 5) + act e (m1 (min k 1) l))) + al k • ((act e (m1 (min k 1) l))ᵀ * act e (m1 (min k 1) l))
    simp only [Matrix.mul_add, mul_smul_comm, ← Matrix.mul_assoc, this]
  have zz l : act e (zk k l) = -al k • act e (m1 (min k 1) l) - ((min k 1 : ℕ) * kf) • act e (m5 l) := by unfold zk; /-> ⊢ (act e fun q p => -al k * m1 (min k 1) l q p - ↑(min k 1) * kf * m5 l q p) = … -/ rw [act_sub, act_smul, act_smul]
  have c2 : ((min k 1 : ℕ) : ℝ) ^ 2 = (min k 1 : ℕ) := by interval_cases k <;> simp
  have g := GR_ge C (w - ((min k 1 : ℕ) : ℝ) • PO e 5 *ᵥ w)
  --> g : ∑ l ∈ range 3, Dm e l *ᵥ (w - ↑(min k 1) • PO e 5 *ᵥ w) ⬝ᵥ Dm e l *ᵥ (w - ↑(min k 1) • PO e 5 *ᵥ w) ≤ (w - ↑(min k 1) • PO e 5 *ᵥ w) ⬝ᵥ GRm e *ᵥ (w - ↑(min k 1) • PO e 5 *ᵥ w)
  have gO : w ⬝ᵥ act e grO *ᵥ w = gr (Pu 5 u) (Pu 5 u) := by rw [act_grO C, qf_T, ← mulVec_mulVec, GRm, mat_ev, pu]
  rw [GRm, mat_ev] at g; lin [hu, pu, gr_comm u (Pu _ _)] at g
  --> g : … ≤ (gr u) u - ↑(min k 1) * (gr (Pu 5 u)) u - ↑(min k 1) * ((gr (Pu 5 u)) u - ↑(min k 1) * (gr (Pu 5 u)) (Pu 5 u))
  have a0 := (C.facts.fone.2 k k3).2.1
  --> a0 : 0 < al k
  rw [hu, z, AA, n2, ← o]; generalize min k 1 = c at *
  --> c : ℕ;  o : ∑ l ∈ range 3, w ⬝ᵥ OM e k l *ᵥ w = ∑ l ∈ range 3, ∑ p ∈ range M, om k p * rr c l p u ^ 2
  --> z : … = w ⬝ᵥ act e (nm k) *ᵥ w + (∑ j ∈ range 14, w ⬝ᵥ ((mm e) (Ax j) * YA e c j) *ᵥ w + …)
  --> h1 : … + ∑ j ∈ range 14, w ⬝ᵥ ((mm e) (Ax j) * YA e c j) *ᵥ w ≤ w ⬝ᵥ H1 e c *ᵥ w + kappa (k / 2) * w ⬝ᵥ w
  --> n2 : act e (nm2 k) = act e (nm k) + (al k * ↑c) • act e grO - ∑ l ∈ range 3, (2 • ((act e (zk k l))ᵀ * (↑c • (Dm e l * PO e 5) + act e (m1 c l))) + al k • ((act e (m1 c l))ᵀ * act e (m1 c l)))
  --> zz : ∀ (l : ℕ), act e (zk k l) = -al k • act e (m1 c l) - (↑c * kf) • act e (m5 l);  c2 : ↑c ^ 2 = ↑c
  --> g : ∑ l ∈ range 3, Dm e l *ᵥ (w - ↑c • PO e 5 *ᵥ w) ⬝ᵥ Dm e l *ᵥ (w - ↑c • PO e 5 *ᵥ w) ≤ (gr u) u - ↑c * (gr (Pu 5 u)) u - ↑c * ((gr (Pu 5 u)) u - ↑c * (gr (Pu 5 u)) (Pu 5 u))
  --> ⊢ (long)
  simp only [sum_three, add_mulVec, sub_mulVec, smul_mulVec, dotProduct_add, dotProduct_sub, dotProduct_smul, qf_T, gO, one_mulVec]
  generalize ∑ j ∈ range 14, w ⬝ᵥ (mm e (Ax j) * YA e c j) *ᵥ w = Y at *
  --> Y : ℝ;  z : … = w ⬝ᵥ act e (nm k) *ᵥ w + (Y + …)
  --> h1 : (1 / 2 - 40 * Numerics.hardy) * (gr u) u + (ip ((Vk k) u)) u + Y ≤ w ⬝ᵥ H1 e c *ᵥ w + kappa (k / 2) * w ⬝ᵥ w
  --> ⊢ (long)
  simp only [sum_three, rM, zz, ← mulVec_mulVec, add_mulVec, sub_mulVec, smul_mulVec, mulVec_sub, mulVec_smul, one_mulVec, dotProduct_add, dotProduct_sub, dotProduct_smul,
    sub_dotProduct, smul_dotProduct, smul_eq_mul, dotProduct_comm (Dm e _ *ᵥ _) (act e _ *ᵥ _)] at g ⊢
  linear_combination h1 + al k * g + al k * gr (Pu 5 u) (Pu 5 u) * c2
lemma Ctx.phdot (C : Ctx e) {i j} (h : i < 5) (k : j < 5) : ph e i ⬝ᵥ ph e j = if i = j then 1 else 0 := by
  rw [← ul_on h k, ph, sum_dotProduct]; refine sum_congr rfl fun p a => ?_
  --> p : ℕ;  a : p ∈ range M  ⊢ ul i p • xv e p ⬝ᵥ ph e j = ul i p * ul j p
  rw [smul_dotProduct, ph, dotProduct_sum, sum_congr rfl fun q b => by rw [dotProduct_smul, C.xdot (mem_range.1 a) (mem_range.1 b)]]; /-> ⊢ (ul i p • ∑ q ∈ range M, ul j q • if p = q then 1 else 0) = ul i p * ul j p -/ simp [mem_range.1 a]
def EE (e : Fin n → F) (A : ℕ → ℕ → ℝ) (y : FS n) := ∑ a ∈ range 32, ∑ d ∈ range 32, A a d * g2 y (ph e (th a 0)) (ph e (th a 1)) (ph e (th d 0)) (ph e (th d 1))
lemma EE_le0 (C : Ctx e) (A) : EE e A x ≤ (∑ a ∈ range 32, ∑ d ∈ range 32, |A a d| * (cap a * cap d)) * ⟪x, x⟫ := by
  have this a (h : a ∈ range 32) : 0 < cap a ∧ g2 x (ph e (th a 0)) (ph e (th a 1)) (ph e (th a 0)) (ph e (th a 1)) ≤ cap a ^ 2 * ⟪x, x⟫ := by
    have u w : ph e (th a w) ⬝ᵥ ph e (th a w) = 1 := by
      have : th a w < 5 := by rw [th, if_pos (mem_range.1 h)]; /-> ⊢ thd (2 * (a / 4) + a % 2) ((w + a / 2) % 2) % 5 < 5 -/ omega
      rw [C.phdot this this, if_pos rfl]
    unfold cap; split_ifs with k
    --> k : th a 0 = th a 1
    --> ⊢ 0 < √2 ∧ g2 x (ph e (th a 0)) (ph e (th a 1)) (ph e (th a 0)) (ph e (th a 1)) ≤ √2 ^ 2 * ⟪x, x⟫
    · rw [k, g2_diag, Real.sq_sqrt two_pos.le]; /-> ⊢ 0 < √2 ∧ 2 * ⟪(pr (ph e (th a 1))) x, (pr (ph e (th a 1))) x⟫ ≤ 2 * ⟪x, x⟫ -/ exact ⟨by positivity, by linarith [pr_le x (u 1)]⟩
    --> k : ¬th a 0 = th a 1
    --> ⊢ 0 < 2 ∧ g2 x (ph e (th a 0)) (ph e (th a 1)) (ph e (th a 0)) (ph e (th a 1)) ≤ 2 ^ 2 * ⟪x, x⟫
    · exact ⟨two_pos, by linarith [g2_le4 x (u 0) (u 1)]⟩
  simp only [sum_mul]; refine sum_le_sum fun a h => sum_le_sum fun d k => ?_
  --> a : ℕ;  h : a ∈ range 32;  d : ℕ;  k : d ∈ range 32
  --> ⊢ A a d * g2 x (ph e (th a 0)) (ph e (th a 1)) (ph e (th d 0)) (ph e (th d 1)) ≤ |A a d| * (cap a * cap d) * ⟪x, x⟫
  obtain ⟨a0, a1⟩ := this a h; obtain ⟨d0, d1⟩ := this d k
  --> a0 : 0 < cap a
  --> a1 : g2 x (ph e (th a 0)) (ph e (th a 1)) (ph e (th a 0)) (ph e (th a 1)) ≤ cap a ^ 2 * ⟪x, x⟫
  --> d0 : 0 < cap d
  --> d1 : g2 x (ph e (th d 0)) (ph e (th d 1)) (ph e (th d 0)) (ph e (th d 1)) ≤ cap d ^ 2 * ⟪x, x⟫
  have c := g2_cs x (ph e (th a 0)) (ph e (th a 1)) (ph e (th d 0)) (ph e (th d 1)) (cap d)
  --> c : ∀ (t : ℝ), 0 ≤ cap d ^ 2 * g2 x (ph e (th a 0)) (ph e (th a 1)) (ph e (th a 0)) (ph e (th a 1)) + t ^ 2 * g2 x (ph e (th d 0)) (ph e (th d 1)) (ph e (th d 0)) (ph e (th d 1)) + 2 * cap d * t * g2 x (ph e (th a 0)) (ph e (th a 1)) (ph e (th d 0)) (ph e (th d 1))
  refine (le_abs_self _).trans ?_; rw [abs_mul, mul_assoc]; gcongr
  --> ⊢ |g2 x (ph e (th a 0)) (ph e (th a 1)) (ph e (th d 0)) (ph e (th d 1))| ≤ cap a * cap d * ⟪x, x⟫
  refine abs_le.2 ⟨le_of_mul_le_mul_left ?_ (mul_pos a0 d0), le_of_mul_le_mul_left ?_ (mul_pos a0 d0)⟩
  --> ⊢ cap a * cap d * -(cap a * cap d * ⟪x, x⟫) ≤ cap a * cap d * …
  · linear_combination (c (cap a) + cap d ^ 2 * a1 + cap a ^ 2 * d1) / 2
  --> ⊢ cap a * cap d * … ≤ cap a * cap d * (cap a * cap d * ⟪x, x⟫)
  · linear_combination (c (-cap a) + cap d ^ 2 * a1 + cap a ^ 2 * d1) / 2
lemma EE_le (C : Ctx e) (A) : EE e A x ≤ (∑ a ∈ range 32, ∑ d ∈ range 32, |∑ i ∈ range 32, ∑ j ∈ range 32, if rp i = a ∧ rp j = d then A i j else 0| * (cap a * cap d)) * ⟪x, x⟫ := by
  refine le_of_eq_of_le ?_ (EE_le0 x C _)
  --> ⊢ EE e A x = EE e (fun a d => ∑ i ∈ range 32, ∑ j ∈ range 32, if rp i = a ∧ rp j = d then A i j else 0) x
  have this a (h : a ∈ range 32) : rp a < 32 ∧ th (rp a) 0 = th a 0 ∧ th (rp a) 1 = th a 1 := by
    unfold rp; split_ifs with k; /-> k : rpd a < 32 ∧ th (rpd a) 0 = th a 0 ∧ th (rpd a) 1 = th a 1  ⊢ rpd a < 32 ∧ th (rpd a) 0 = th a 0 ∧ th (rpd a) 1 = th a 1 -/ exacts [k, ⟨mem_range.1 h, rfl, rfl⟩]
  simp only [EE, sum_mul]; refine pull2 fun i h => pull2 fun j k => ?_
  --> i : ℕ;  h : i ∈ range 32;  j : ℕ;  k : j ∈ range 32
  --> ⊢ A i j * g2 x (ph e (th i 0)) (ph e (th i 1)) (ph e (th j 0)) (ph e (th j 1)) = ∑ j_1 ∈ range 32, ∑ k ∈ range 32, (if rp i = j_1 ∧ rp j = k then A i j else 0) * g2 x (ph e (th j_1 0)) (ph e (th j_1 1)) (ph e (th k 0)) (ph e (th k 1))
  simp [ite_and, this i h, this j k]
def PiF (c i : ℕ) := ∑ p ∈ range M, pif c i p • X p
def TT (e : Fin n → F) (c : ℕ) (y : FS n) := ∑ a ∈ range 32, ∑ u ∈ range (tn (a / 4)), tc (a / 4) u *
  g2 y (cv e (GT (ta a u 0) - PiF c (ta a u 0))) (cv e (GT (ta a u 1) + PiF c (ta a u 1))) (ph e (th a 0)) (ph e (th a 1))
def Om (e : Fin n → F) (k : ℕ) := act e fun p q => omega k p ^ 2 * dl p q
lemma ty_comm (k i j) : ty k i j = ty k j i := by simp only [ty, ys, max_comm, min_comm, mul_comm (sgn i)]
lemma AA_blk (C : Ctx e) {k} (k3 : k < 3) {L : Type} [Fintype L] (I : L → ℕ) (h : ∀ l, I l < 2 * nT) :
    Blk (AA e k) (fun l => cv e (GT (I l) - PiF (min k 1) (I l))) fun l m => ty k (I l) (I m) := by
  refine blk_of _ _ _ (fun _ _ => ty_comm _ _ _) fun w t => (AA_ineq C k3 w fun s m => ∑ l, if I l / 2 = m then t l * sgn (s * I l) / 2 else 0).trans_eq ?_
  --> w : Vec n;  t : L → ℝ
  --> ⊢ w ⬝ᵥ AA e k *ᵥ w + ∑ s ∈ range 2, ∑ m ∈ range nT, (∑ l, if I l / 2 = m then t l * sgn (s * I l) / 2 else 0) * ((∑ l ∈ range nT, ys k s m l * ∑ l_1, if I l_1 / 2 = l then t l_1 * sgn (s * I l_1) / 2 else 0) + 2 * (ip (Tf (min k 1) s m)) ((ev e) w)) = ∑ i, ∑ j, w i * AA e k i j * w j + 2 * ∑ l, t l * … ⬝ᵥ w + ∑ l, ∑ k_1, t l * ty k (I l) (I k_1) * t k_1
  have p s (f : ℕ → ℝ) : ∑ m ∈ range nT, (∑ l, if I l / 2 = m then t l * sgn (s * I l) / 2 else 0) * f m = ∑ l, t l * sgn (s * I l) / 2 * f (I l / 2) := by
    simp only [sum_mul]; rw [sum_comm]; /-> ⊢ ∑ y, ∑ x ∈ range nT, (if I y / 2 = x then t y * sgn (s * I y) / 2 else 0) * f x = … -/ exact sum_congr rfl fun l _ => by have := h l; /-> l : L;  x✝ : l ∈ univ;  this : I l < 2 * nT  ⊢ ∑ x ∈ range nT, (if I l / 2 = x then t l * sgn (s * I l) / 2 else 0) * f x = … -/ simp [show I l / 2 < nT by omega]
  have f c i : GT i - PiF c i = (1 / 2 : ℝ) • Tf c 0 (i / 2) + (sgn i / 2) • Tf c 1 (i / 2) := by
    have a : GT i = (1 / 2 : ℝ) • Ba 0 (oT + i / 2) + (sgn i / 2) • Ba 1 (oT + i / 2) := by
      rw [GT, show 2 * oT + i = 2 * (oT + i / 2) + i % 2 by omega]
      --> ⊢ G (2 * (oT + i / 2) + i % 2) = (1 / 2) • Ba 0 (oT + i / 2) + (sgn i / 2) • Ba 1 (oT + i / 2)
      rcases Nat.mod_two_eq_zero_or_one i with z | z <;> simp [Ba_eq, sgn, z] <;> module
    simp only [a, Tf, smul_sub, sub_add_sub_comm, PiF, sizes.1, sum_par, sum_two, smul_sum, smul_smul, pif, mul_comm i, sgn_mul]
    refine congrArg₂ _ rfl (congrArg₂ _ ?_ ?_) <;> refine sum_congr rfl fun j _ => congrArg (· • _) ?_ <;> simp; /-> j : ℕ;  x✝ : j ∈ range Mh  ⊢ sgn i * pid c (i / 2) (2 * j + 1) = sgn i / 2 * (2 * pid c (i / 2) (2 * j + 1)) -/ ring
  simp only [mul_comm (ys _ _ _ _), p]
  --> ⊢ w ⬝ᵥ AA e k *ᵥ w + ∑ x ∈ range 2, ∑ l, t l * sgn (x * I l) / 2 * (∑ l_1, t l_1 * sgn (x * I l_1) / 2 * ys k x (I l / 2) (I l_1 / 2) + 2 * (ip (Tf (min k 1) x (I l / 2))) ((ev e) w)) = …
  rw [add_assoc]; refine congrArg₂ _ (by simp only [dotProduct, mulVec, mul_sum, mul_assoc]) ?_
  --> ⊢ ∑ x ∈ range 2, ∑ l, t l * sgn (x * I l) / 2 * (∑ l_1, t l_1 * sgn (x * I l_1) / 2 * ys k x (I l / 2) (I l_1 / 2) + 2 * (ip (Tf (min k 1) x (I l / 2))) ((ev e) w)) = 2 * ∑ l, t l * (cv e) (GT (I l) - PiF (min k 1) (I l)) ⬝ᵥ w + ∑ l, ∑ k_1, t l * ty k (I l) (I k_1) * t k_1
  simp only [dot_cv]; simp only [f]; lin [sum_two, zero_mul, one_mul, sgn_0, ty]; rw [mul_sum, ← sum_add_distrib, ← sum_add_distrib]
  refine sum_congr rfl fun l _ => ?_
  --> l : L;  x✝ : l ∈ univ  ⊢ (long)
  rw [mul_add, mul_add, add_add_add_comm, add_comm, mul_sum, mul_sum, ← sum_add_distrib]; refine congrArg₂ _ ?_ ?_ <;> resum
lemma tail1 (C : Ctx e) {k} (k3 : k < 3) : 0 ≤ γ x ((8 / 9 : ℝ) • AA e k + ntl k • Om e k) + (TT e (min k 1) x + EE e (etl k) x) := by
  obtain ⟨n0, n1, n2⟩ := C.facts.fnu k k3
  --> n0 : 0 < nu k;  n1 : nu k + ntl k < 8 / 9;  n2 : ∀ p < M, 0 < omega k p
  let L := (a : Fin 32) × Fin (tn (a / 4))
  have sL (f : ℕ → ℕ → ℝ) : ∑ l : L, f l.1 l.2 = ∑ a ∈ range 32, ∑ u ∈ range (tn (a / 4)), f a u := by simp only [sum_range]; /-> ⊢ ∑ l, f ↑l.fst ↑l.snd = ∑ i, ∑ i_1, f ↑i ↑i_1 -/ exact Fintype.sum_sigma _
  have lt w (l : L) : ta l.1 l.2 w < 2 * nT := by
    have := C.facts.ftu (l.1 / 4) (by omega) l.2 l.2.2 ((w + l.1 / 2) % 2) (by omega); rw [ta, mflip]; /-> this : tu (↑l.fst / 4) (↑l.snd) ((w + ↑l.fst / 2) % 2) < 2 * nT  ⊢ 2 * (tu (↑l.fst / 4) (↑l.snd) ((w + ↑l.fst / 2) % 2) / 2) + (tu (↑l.fst / 4) (↑l.snd) ((w + ↑l.fst / 2) % 2) + ↑l.fst) % 2 < 2 * nT -/ omega
  have b0 := AA_blk C k3 _ (lt 0)
  --> b0 : Blk (AA e k) (fun l => (cv e) (GT (ta (↑l.fst) (↑l.snd) 0) - PiF (min k 1) (ta (↑l.fst) (↑l.snd) 0))) fun l m => ty k (ta (↑l.fst) (↑l.snd) 0) (ta (↑m.fst) (↑m.snd) 0)
  have b1 : Blk (Om e k) (fun i => (2:ℝ) • cv e (PiF (min k 1) i)) fun i j => ∑ p ∈ range M, pio k i p * pio k j p := by
    refine ⟨Fin M, inferInstance, fun p => omega k p • xv e p, fun p i => pio k i p, fun y => ?_, fun i => ?_, fun _ _ => sum_range _⟩
    --> y : FS n
    --> ⊢ (γ y) (Om e k) = ∑ r, g1 y ((fun p => omega k ↑p • xv e ↑p) r) ((fun p => omega k ↑p • xv e ↑p) r)
    · rw [Om, γ_act, sum_range]; refine sum_congr rfl fun p _ => ?_; simp [dl_eq, G1, ← γ_vv]; /-> p : Fin M;  x✝ : p ∈ univ  ⊢ omega k ↑p ^ 2 * (γ y) (vecMulVec (xv e ↑p) (xv e ↑p)) = omega k ↑p * (omega k ↑p * (γ y) (vecMulVec (xv e ↑p) (xv e ↑p))) -/ ring
    --> i : ℕ  ⊢ … i = ∑ r, (fun p i => pio k i ↑p) r i • (fun p => omega k ↑p • xv e ↑p) r
    · lin [PiF, sum_range, smul_sum, smul_smul, pio, xv]; /-> ⊢ ∑ x, (2 * pif (min k 1) i ↑x) • (cv e) (X ↑x) = ∑ r, (2 * pif (min k 1) i ↑r / omega k ↑r * omega k ↑r) • (cv e) (X ↑r) -/ exact sum_congr rfl fun p _ => by rw [div_mul_cancel₀ _ (n2 p p.2).ne']
  have ss c i j : ip (GT i + PiF c i) (GT j + PiF c j) = tg0 (3 + c) i j := by
    have : ip (PiF c i) (PiF c j) = ∑ p ∈ range M, pif c i p * pif c j p := by
      rw [PiF]; lin []; refine sum_congr rfl fun p a => ?_; lin [PiF]
      --> p : ℕ;  a : p ∈ range M
      --> ⊢ pif c i p * ∑ x ∈ range M, pif c j x * (ip (X p)) (X x) = pif c i p * pif c j p
      rw [sum_congr rfl fun q b => by rw [X_on C.facts (mem_range.1 a) (mem_range.1 b)]]; /-> ⊢ pif c i p * ∑ q ∈ range M, pif c j q * dl p q = pif c i p * pif c j p -/ simp [dl_eq, mem_range.1 a]
    lin [this]; rw [tg0]; ifs; lin [PiF, GT, ip_comm (X _), ip_GX, ip_G, add_mul, sum_add_distrib, mul_comm (sgx _ _)]; /-> ⊢ ovl (2 * oT + i) (2 * oT + j) + ∑ x ∈ range M, pif c i x * sgx (2 * oT + j) x + (∑ x ∈ range M, pif c j x * sgx (2 * oT + i) x + ∑ p ∈ range M, pif c i p * pif c j p) = ovl (2 * oT + i) (2 * oT + j) + (∑ x ∈ range M, pif c j x * sgx (2 * oT + i) x + ∑ p ∈ range M, pif c i p * pif c j p + ∑ x ∈ range M, pif c i x * sgx (2 * oT + j) x) -/ ring
  have r w y : ∑ l : L, ∑ m : L, tc (l.1 / 4) l.2 * tc (m.1 / 4) m.2 * ty k (ta l.1 l.2 0) (ta m.1 m.2 0) * tg0 w (ta l.1 l.2 1) (ta m.1 m.2 1) *
      g2 y (ph e (th l.1 0)) (ph e (th l.1 1)) (ph e (th m.1 0)) (ph e (th m.1 1)) = EE e (red k w) y := by
    have s i j : tg0 w i j = tg0 w j i := by
      by_cases z : w < 3
      --> z : w < 3
      · simp only [tg0, if_pos z, ty_comm w i, mul_comm]
      --> z : ¬w < 3
      · obtain ⟨c, rfl⟩ := Nat.exists_eq_add_of_le (not_lt.1 z); /-> c : ℕ;  z : ¬3 + c < 3  ⊢ tg0 (3 + c) i j = tg0 (3 + c) j i -/ rw [← ss, ← ss, ip_comm]
    simp only [EE, red, tg, min_le_max, if_true, max_min s, L, Fintype.sum_sigma, sum_range, mul_sum, sum_mul]
    exact sum_congr rfl fun _ _ => pull1 fun _ _ => by resum
  have s2 i : cv e (GT i - PiF (min k 1) i) + (2:ℝ) • cv e (PiF (min k 1) i) = cv e (GT i + PiF (min k 1) i) := by lin []; /-> ⊢ (cv e) (GT i) - (cv e) (PiF (min k 1) i) + 2 • (cv e) (PiF (min k 1) i) = (cv e) (GT i) + (cv e) (PiF (min k 1) i) -/ module
  have b2 := (AA_blk C k3 _ (lt 1)).add (b1.comp fun l : L => ta l.1 l.2 1)
  --> b2 : Blk (AA e k + Om e k) (fun l => (cv e) (GT (ta (↑l.fst) (↑l.snd) 1) - PiF (min k 1) (ta (↑l.fst) (↑l.snd) 1)) + 2 • (cv e) (PiF (min k 1) (ta (↑l.fst) (↑l.snd) 1))) fun l k_1 => ty k (ta (↑l.fst) (↑l.snd) 1) (ta (↑k_1.fst) (↑k_1.snd) 1) + ∑ p ∈ range M, pio k (ta (↑l.fst) (↑l.snd) 1) p * pio k (ta (↑k_1.fst) (↑k_1.snd) 1) p
  have t0 i j : ty k i j + ∑ p ∈ range M, pio k i p * pio k j p = tg0 k i j := by rw [tg0, if_pos k3]
  simp only [s2, t0] at b2
  --> b2 : Blk (AA e k + Om e k) (fun l => (cv e) (GT (ta (↑l.fst) (↑l.snd) 1) + …)) fun l k_1 => tg0 k (ta (↑l.fst) (↑l.snd) 1) (ta (↑k_1.fst) (↑k_1.snd) 1)
  have m := tail_ineq x b0 b2 (fun l : L => tc (l.1 / 4) l.2) (fun l => ph e (th l.1 0)) (fun l => ph e (th l.1 1)) (2 * nu k) (ntl k * (4 * nu k)) fun y => by
    --> y : FS n
    --> ⊢ ∑ l, ∑ k_1, tc (↑l.fst / 4) ↑l.snd * tc (↑k_1.fst / 4) ↑k_1.snd * ty k (ta (↑l.fst) (↑l.snd) 0) (ta (↑k_1.fst) (↑k_1.snd) 0) * tg0 k (ta (↑l.fst) (↑l.snd) 1) (ta (↑k_1.fst) (↑k_1.snd) 1) * g2 y (ph e (th (↑l.fst) 0)) (ph e (th (↑l.fst) 1)) (ph e (th (↑k_1.fst) 0)) (ph e (th (↑k_1.fst) 1)) ≤ ntl k * (4 * nu k) * ⟪y, y⟫
    rw [r, ntl, div_mul_cancel₀ _ (by positivity)]; /-> ⊢ EE e (red k k) y ≤ (∑ a ∈ range 32, ∑ d ∈ range 32, |∑ i ∈ range 32, ∑ j ∈ range 32, if rp i = a ∧ rp j = d then redn k i j else 0| * (cap a * cap d)) * ⟪y, y⟫ -/ exact EE_le y C _
  have mem (l : L) : GT (ta l.1 l.2 1) + PiF (min k 1) (ta l.1 l.2 1) ∈ (ev e).range :=
    add_mem (C.mem _ (by have := lt 1 l; omega)) (sum_mem fun _ _ => Submodule.smul_mem _ _ (C.X _))
  simp only [C.dot _ (mem _), ss] at m
  have t : TT e (min k 1) x = _ := (sL _).symm
  --> t : TT e (min k 1) x = ∑ l, tc (↑l.fst / 4) ↑l.snd * g2 x ((cv e) (GT (ta (↑l.fst) (↑l.snd) 0) - PiF (min k 1) (ta (↑l.fst) (↑l.snd) 0))) ((cv e) (GT (ta (↑l.fst) (↑l.snd) 1) + PiF (min k 1) (ta (↑l.fst) (↑l.snd) 1))) (ph e (th (↑l.fst) 0)) (ph e (th (↑l.fst) 1))
  rw [r, ← t] at m
  --> m : 0 ≤ (2 * nu k) ^ 2 * (γ x) (AA e k) + 2 * (2 * nu k) * TT e (min k 1) x + EE e (red k (3 + min k 1)) x + ntl k * (4 * nu k) * (γ x) (AA e k + Om e k)
  have e1 : EE e (red k (3 + min k 1)) x = 4 * nu k * EE e (etl k) x := by
    simp only [EE, etl, mul_sum]; /-> ⊢ ∑ a ∈ range 32, ∑ d ∈ range 32, red k (3 + min k 1) a d * g2 x (ph e (th a 0)) (ph e (th a 1)) (ph e (th d 0)) (ph e (th d 1)) = ∑ x_1 ∈ range 32, ∑ i ∈ range 32, 4 * nu k * (red k (3 + min k 1) x_1 i / (4 * nu k) * g2 x (ph e (th x_1 0)) (ph e (th x_1 1)) (ph e (th i 0)) (ph e (th i 1))) -/ exact sum_congr rfl fun _ _ => sum_congr rfl fun _ _ => by field_simp
  have p := γ_pos x (AA e k) fun w => by simpa using AA_ineq C k3 w 0
  --> p : 0 ≤ (γ x) (AA e k)
  refine nonneg_of_mul_nonneg_right ?_ n0
  --> ⊢ 0 ≤ nu k * ((γ x) ((8 / 9) • AA e k + ntl k • Om e k) + (TT e (min k 1) x + EE e (etl k) x))
  lin [e1] at m ⊢; /-> m : 0 ≤ … + 4 * nu k * EE e (etl k) x + ntl k * (4 * nu k) * ((γ x) (AA e k) + (γ x) (Om e k))  ⊢ 0 ≤ nu k * (8 / 9 * (γ x) (AA e k) + ntl k * (γ x) (Om e k) + (TT e (min k 1) x + EE e (etl k) x)) -/ linear_combination m / 4 + nu k * γ x (AA e k) * n1
lemma tail2 (C : Ctx e) (N : HasN x 10) {c} (c2 : c < 2) : 0 ≤ Γ x ((8 / 9 : ℝ) • AA e c + ntl c • Om e c) (B0 e) +
    Γ x ((8 / 9 : ℝ) • AA e (2 * c) + ntl (2 * c) • Om e (2 * c)) (1 - B0 e) + 8 * (TT e c x + EE e (etl c) x) + eb c * γ x (1 - B0 e) := by
  rw [← (B_sq C).2, ← (B_sq C).1]
  --> ⊢ 0 ≤ … ((dg e fun p => √(1 - spo p))ᵀ * dg e fun p => √(1 - spo p)) + … ((Dg e fun p => √(spo p))ᵀ * Dg e fun p => √(spo p)) + 8 * (TT e c x + EE e (etl c) x) + eb c * (γ x) ((Dg e fun p => √(spo p))ᵀ * Dg e fun p => √(spo p))
  refine spectators x (T := fun y => TT e c y + EE e (etl c) y) (.add (.sum fun _ => .sum fun _ => (duo_g2 _ _ _ _).mul _) (.sum fun _ => .sum fun _ => (duo_g2 _ _ _ _).mul _)) N
    (by rw [(B_sq C).2, (B_sq C).1, add_sub_cancel]) _ _ _ (fun y => ?_) fun y => ?_
  --> y : FS n  ⊢ 0 ≤ (γ y) ((8 / 9) • AA e c + ntl c • Om e c) + (TT e c y + EE e (etl c) y)
  · have := tail1 y C (k := c) (by omega); /-> this : 0 ≤ (γ y) ((8 / 9) • AA e c + ntl c • Om e c) + (TT e (min c 1) y + EE e (etl c) y) -/ rwa [show min c 1 = c by omega] at this
  --> y : FS n
  --> ⊢ 0 ≤ (γ y) ((8 / 9) • AA e (2 * c) + ntl (2 * c) • Om e (2 * c)) + (TT e c y + EE e (etl c) y) + eb c * ⟪y, y⟫
  · have := tail1 y C (k := 2 * c) (by omega); rw [show min (2 * c) 1 = c by omega] at this
    --> this : 0 ≤ (γ y) ((8 / 9) • AA e (2 * c) + ntl (2 * c) • Om e (2 * c)) + (TT e c y + EE e (etl (2 * c)) y)
    have b : EE e (fun a d => etl (2 * c) a d - etl c a d) y ≤ eb c * ⟪y, y⟫ := EE_le y C _
    simp only [EE, sub_mul, sum_sub_distrib] at this b ⊢; linarith
lemma TT_eq (c) : TT e c x = ∑ a ∈ range 32, GG e x (RT a - ∑ u ∈ range (tn (a / 4)), tc (a / 4) u • tx (PiF c (ta a u 0)) (PiF c (ta a u 1))) (PP a) := by
  rw [TT, sum_blocks 8 4, sum_blocks 8 4]; refine sum_congr rfl fun j h => ?_; rw [mem_range] at h
  --> j : ℕ;  h : j < 8  ⊢ (long)
  rw [sum_par 2, sum_par 2]; refine sum_congr rfl fun s k => ?_; rw [mem_range] at k
  --> s : ℕ;  k : s < 2  ⊢ (long)
  rw [sum_two, sum_two]; generalize ha : j * 4 + (2 * 0 + s) = a; generalize hb : j * 4 + (2 * 1 + s) = b
  --> a : ℕ;  ha : j * 4 + (2 * 0 + s) = a;  b : ℕ;  hb : j * 4 + (2 * 1 + s) = b  ⊢ (long)
  have d : b / 4 = a / 4 := by omega
  have sw w w' (z : w + w' = 1) : (∀ u, ta b u w = ta a u w') ∧ th b w = th a w' := by
    simp only [ta, th, mflip, d, show (w + b / 2) % 2 = (w' + a / 2) % 2 by omega, show b % 2 = a % 2 by omega]
    exact ⟨fun u => by omega, by ifs⟩
  lin [RT, PP, d, (sw 0 1 rfl).1, (sw 0 1 rfl).2, (sw 1 0 rfl).1, (sw 1 0 rfl).2, GG_tx, cv_Ph, ← sum_sub_distrib, ← sum_add_distrib]
  refine sum_congr rfl fun u _ => ?_
  --> u : ℕ;  x✝ : u ∈ range (tn (a / 4))  ⊢ (long)
  simp only [g2_swap x _ _ (ph e (th a 1)) (ph e (th a 0))]; ilin [g2, Fintype.sum_bool]; ring
lemma K_down (l) : -γ x ((rM e 0 l)ᵀ * rM e 0 l) - Γ x (act e (yk 0 l)) (act e (yk 0 l)) ≤ Γ x (Dm e l)ᵀ (Dm e l) := by
  have : rM e 0 l = Dm e l + act e (yk 0 l) := by simp [rM, act, m1]
  rw [Γ_shift x (Dm_T l) (y := act e (yk 0 l)) (by rw [act_T]; exact act_congr fun p _ q _ => by simp only [yk, add_comm]), ← this]; /-> ⊢ … ≤ ((Γ x) (rM e 0 l)ᵀ) (rM e 0 l) - ((Γ x) (act e (yk 0 l))) (act e (yk 0 l)) -/ linarith [gpos x (rM e 0 l)]
lemma K_hyp (C : Ctx e) {l} (h : l < 3) : (act e (yk 1 l))ᵀ = act e (yk 1 l) ∧ PO e 5 * rM e 1 l = oM e l ∧ oM e l * oM e l = 0 ∧ act e (m4 l) + (-2:ℝ) • (PO e 5 * act e (yk 1 l)) = act e (m5 l) ∧
    (dg e fun p => √(1 - spo p))ᵀ * act e (m3 l) + act e (m4 l) = act e (m2 l) ∧ Dm e l + (act e (yk 1 l) + (oM e l + (oM e l)ᵀ)) = act e (m2 l) + (rM e 1 l + oM e l) ∧
    oM e l * (oM e l)ᵀ = (Dm e l * PO e 5)ᵀ * (Dm e l * PO e 5) - (act e (dO l))ᵀ * act e (dO l) := by
  have p := P_O C
  --> p : PO e M * PO e 5 = PO e 5 ∧ PO e 5 * PO e M = PO e 5
  refine ⟨by rw [act_T]; exact act_congr fun p _ q _ => by simp only [yk, add_comm], ?_, ?_, ?_, ?_, ?_, ?_⟩
  --> ⊢ PO e 5 * rM e 1 l = oM e l
  · have : PO e 5 * act e (m1 1 l) = PO e 5 * (act e (fxx l) - act e (dO l)) := by
      rw [← act_sub, O_act C, O_act C]; /-> ⊢ (act e fun p q => if p < 5 then m1 1 l p q else 0) = act e fun p q => if p < 5 then fxx l p q - dO l p q else 0 -/ exact act_congr fun p _ q _ => by by_cases a : p < 5 <;> by_cases b : q < 5 <;> simp [m1, dO, a, b]
    rw [rM, mul_sub, this, ← PDP C h, act_dO C h, oM]; /-> ⊢ PO e 5 * (Dm e l * (1 - ↑1 • PO e 5)) - PO e 5 * (PO e M * Dm e l * PO e M - PO e M * Dm e l * PO e 5) = PO e 5 * Dm e l * (1 - PO e M) -/ simp [mul_sub, ← mul_assoc, p]
  --> ⊢ oM e l * oM e l = 0
  · have : (1 - PO e M) * PO e 5 = 0 := by simp [sub_mul, p]
    simp only [oM, mul_assoc]; rw [← mul_assoc (1 - PO e M), this]; /-> ⊢ PO e 5 * (Dm e l * (0 * (Dm e l * (1 - PO e M)))) = 0 -/ simp
  --> ⊢ act e (m4 l) + -2 • (PO e 5 * act e (yk 1 l)) = act e (m5 l)
  · rw [O_act C, ← act_smul, ← act_add]; /-> ⊢ (act e fun p q => m4 l p q + -2 * if p < 5 then yk 1 l p q else 0) = act e (m5 l) -/ rfl
  --> ⊢ (dg e fun p => √(1 - spo p))ᵀ * act e (m3 l) + act e (m4 l) = act e (m2 l)
  · rw [dg_T, dg_act C, ← act_add]; /-> ⊢ (act e fun p q => √(1 - spo p) * m3 l p q + m4 l p q) = act e (m2 l) -/ exact act_congr fun p _ q _ => add_sub_cancel _ _
  --> ⊢ Dm e l + (act e (yk 1 l) + (oM e l + (oM e l)ᵀ)) = act e (m2 l) + (rM e 1 l + oM e l)
  · rw [show act e (m2 l) = act e (yk 1 l) + act e (dO l) + act e (m1 1 l) by rw [← act_add, ← act_add]; rfl, act_dO C h]
    --> ⊢ … = act e (yk 1 l) + PO e M * Dm e l * PO e 5 + act e (m1 1 l) + (rM e 1 l + oM e l)
    simp only [rM, oM, transpose_mul, transpose_sub, transpose_one, PO_T, Dm_T, Nat.cast_one, one_smul]; /-> ⊢ Dm e l + (act e (yk 1 l) + (PO e 5 * Dm e l * (1 - PO e M) + (1 - PO e M) * (-Dm e l * PO e 5))) = … + (Dm e l * (1 - PO e 5) - act e (m1 1 l) + PO e 5 * Dm e l * (1 - PO e M)) -/ noncomm_ring
  --> ⊢ oM e l * (oM e l)ᵀ = (Dm e l * PO e 5)ᵀ * (Dm e l * PO e 5) - (act e (dO l))ᵀ * act e (dO l)
  · simp only [act_dO C h, oM, transpose_mul, transpose_sub, transpose_one, PO_T, Dm_T, mul_assoc]
    --> ⊢ PO e 5 * (Dm e l * ((1 - PO e M) * ((1 - PO e M) * (-Dm e l * PO e 5)))) = PO e 5 * (-Dm e l * (Dm e l * PO e 5)) - PO e 5 * (-Dm e l * (PO e M * (PO e M * (Dm e l * PO e 5))))
    rw [← mul_assoc (1 - PO e M), C.proj.co.2, ← mul_assoc (PO e M) (PO e M), C.proj.2]; /-> ⊢ PO e 5 * (Dm e l * ((1 - PO e M) * (-Dm e l * PO e 5))) = … - PO e 5 * (-Dm e l * (PO e M * (Dm e l * PO e 5))) -/ noncomm_ring
def RR (e : Fin n → F) (l : ℕ) := (rM e 1 l)ᵀ * (dg e omr * rM e 1 l)
lemma OM_eq (C : Ctx e) (k) {l} (h : l < 3) : OM e k l = ((min k 1 : ℕ) * kf) • ((41 / kpar 2 + 1 + 3 * kpar 0) • ((oM e l)ᵀ * oM e l) + arr k • RR e l) := by
  have : dg e (om k) = ((min k 1 : ℕ) * kf) • ((41 / kpar 2 + 1 + 3 * kpar 0) • PO e 5 + arr k • dg e omr) := by
    simp only [dg, ← act_occ, ← act_smul, ← act_add]; /-> ⊢ (act e fun p q => om k p * dl p q) = act e fun p q => ↑(min k 1) * kf * ((41 / kpar 2 + 1 + 3 * kpar 0) * occ p q + arr k * (omr p * dl p q)) -/ exact act_congr fun p _ q _ => by unfold om occ; /-> p : ℕ;  x✝¹ : p < M;  q : ℕ;  x✝ : q < M  ⊢ ↑(min k 1) * kf * ((if p < 5 then 41 / kpar 2 + 1 + 3 * kpar 0 else 0) + arr k * omr p) * dl p q = ↑(min k 1) * kf * (((41 / kpar 2 + 1 + 3 * kpar 0) * if p < 5 then dl p q else 0) + arr k * (omr p * dl p q)) -/ split_ifs <;> ring
  rw [OM, this, ← (K_hyp C h).2.1, transpose_mul, PO_T, mul_assoc, ← mul_assoc (PO e 5), C.projO.2, RR]
  --> ⊢ (rM e (min k 1) l)ᵀ * ((↑(min k 1) * kf) • ((41 / kpar 2 + 1 + 3 * kpar 0) • PO e 5 + arr k • dg e omr) * rM e (min k 1) l) = (↑(min k 1) * kf) • ((41 / kpar 2 + 1 + 3 * kpar 0) • ((rM e 1 l)ᵀ * (PO e 5 * rM e 1 l)) + arr k • ((rM e 1 l)ᵀ * (dg e omr * rM e 1 l)))
  obtain z | z : min k 1 = 0 ∨ min k 1 = 1 := by omega
  all_goals simp [z, Matrix.mul_add, Matrix.add_mul]
lemma K_rho (C : Ctx e) {l} (h : l < 3) : (Dg e fun p => √(spo p))ᵀ * (Dg e fun p => (√(spo p))⁻¹) = 1 ∧
    ((Dg e fun p => (√(spo p))⁻¹) * (rM e 1 l + oM e l))ᵀ * ((Dg e fun p => (√(spo p))⁻¹) * (rM e 1 l + oM e l)) = (rM e 1 l)ᵀ * rM e 1 l + RR e l := by
  have s := C.facts.fkpar.2.2.2
  --> s : ∀ p < M, 0 < spo p ∧ spo p < 1
  constructor
  --> ⊢ ((Dg e fun p => √(spo p))ᵀ * Dg e fun p => (√(spo p))⁻¹) = 1
  · rw [Dg_mul C _ _ 1 fun p h => mul_inv_cancel₀ (Real.sqrt_pos.2 (s p h).1).ne']; /-> ⊢ Dg e 1 = 1 -/ simp [Dg, dg_eq]
  --> ⊢ ((Dg e fun p => (√(spo p))⁻¹) * (rM e 1 l + oM e l))ᵀ * ((Dg e fun p => (√(spo p))⁻¹) * (rM e 1 l + oM e l)) = (rM e 1 l)ᵀ * rM e 1 l + RR e l
  have t f : (Dg e f)ᵀ = Dg e f := by simp [Dg, dg_T]
  have : rM e 1 l + oM e l = (Dg e fun p => if p < 5 then 2 else 1) * rM e 1 l := by
    rw [← (K_hyp C h).2.1, Dg, add_mul, one_mul, ← act_occ, dg]; congr 2; /-> ⊢ act e occ = act e fun p q => ((if p < 5 then 2 else 1) - 1) * dl p q -/ exact act_congr fun p _ q _ => by unfold occ; /-> p : ℕ;  x✝¹ : p < M;  q : ℕ;  x✝ : q < M  ⊢ (if p < 5 then dl p q else 0) = ((if p < 5 then 2 else 1) - 1) * dl p q -/ split_ifs <;> ring
  have m := Dg_mul C (fun p => (√(spo p))⁻¹) (fun p => if p < 5 then 2 else 1) _ fun _ _ => rfl; rw [t] at m
  --> m : ((Dg e fun p => (√(spo p))⁻¹) * Dg e fun p => if p < 5 then 2 else 1) = Dg e fun x => (√(spo x))⁻¹ * if x < 5 then 2 else 1
  rw [this, ← mul_assoc (Dg _ _), m, transpose_mul, mul_assoc, ← mul_assoc (Dg _ _)ᵀ, Dg_mul C _ _ fun p => omr p + 1]
  --> ⊢ (rM e 1 l)ᵀ * ((Dg e fun p => omr p + 1) * rM e 1 l) = (rM e 1 l)ᵀ * rM e 1 l + RR e l
  · simp [Dg, RR, Matrix.add_mul, Matrix.mul_add]
  --> ⊢ ∀ p < M, ((√(spo p))⁻¹ * if p < 5 then 2 else 1) * ((√(spo p))⁻¹ * if p < 5 then 2 else 1) = omr p + 1
  · intro p h; rw [mul_mul_mul_comm, ← mul_inv, Real.mul_self_sqrt (s p h).1.le, omr]; /-> p : ℕ;  h : p < M  ⊢ (spo p)⁻¹ * ((if p < 5 then 2 else 1) * if p < 5 then 2 else 1) = (if p < 5 then 4 / spo p else 1 / spo p) - 1 + 1 -/ split_ifs <;> ring
lemma K_gr (C : Ctx e) : ∑ l ∈ range 3, γ x ((Dm e l * PO e 5)ᵀ * (Dm e l * PO e 5)) ≤ γ x (act e grO) := by
  rw [← map_sum, ← sub_nonneg, ← map_sub]; refine γ_pos x _ fun w => ?_
  --> w : Fin n → ℝ  ⊢ 0 ≤ w ⬝ᵥ (act e grO - ∑ x ∈ range 3, (Dm e x * PO e 5)ᵀ * (Dm e x * PO e 5)) *ᵥ w
  simp only [act_grO C, sub_mulVec, sum_mulVec, dotProduct_sub, dotProduct_sum, qf_T]; simp only [← mulVec_mulVec]; /-> ⊢ 0 ≤ PO e 5 *ᵥ w ⬝ᵥ GRm e *ᵥ PO e 5 *ᵥ w - ∑ x ∈ range 3, Dm e x *ᵥ PO e 5 *ᵥ w ⬝ᵥ Dm e x *ᵥ PO e 5 *ᵥ w -/ exact sub_nonneg.2 (GR_ge C _)
end QC
end

/-! ### Sums of squares -/
noncomputable section
namespace QC
open Finset Numerics Matrix
open scoped RealInnerProductSpace
variable {n : ℕ} {e : Fin n → F} (x : FS n)

syntax "resums" : tactic
macro_rules | `(tactic| resums) => `(tactic| first
  | ((with_reducible refine congrArg₂ (HAdd.hAdd : ℝ → ℝ → ℝ) ?_ ?_) <;> resums)
  | ((with_reducible refine congrArg₂ (HSub.hSub : ℝ → ℝ → ℝ) ?_ ?_) <;> resums)
  | resum
  | skip)
lemma gyy_eq (c i j) : gyy c i j = gy1 c i j := by
  have s i j : gy1 c i j = gy1 c j i := by by_cases h : glab c i = glab c j <;> simp [gy1, h, mul_comm, eq_comm (a := glab c j)]
  rw [gyy, gy0, show max i j - (max i j - min i j) = min i j by omega, max_min s]; /-> ⊢ (if glab c i = glab c j then gy1 c i j else 0) = gy1 c i j -/ split_ifs with h <;> simp [gy1, h]
lemma gyy_comm (c i j) : gyy c i j = gyy c j i := by simp only [gyy, max_comm, min_comm, eq_comm (a := glab c i)]
lemma gyy_psd (c) {ι K : Type} [Fintype ι] [Fintype K] (ρ : ι → ℕ) (v : ι → K → FS n) : 0 ≤ ∑ i, ∑ j, gyy c (ρ i) (ρ j) * ∑ k, ⟪v i k, v j k⟫ := by
  obtain ⟨f, hf⟩ : ∃ f : ℕ → ℕ → ι → ℝ, ∀ i j, gyy c (ρ i) (ρ j) = ∑ b ∈ univ.image fun i => glab c (ρ i), ∑ r ∈ range (grank c b), f b r i * f b r j :=
    ⟨fun b r i => if glab c (ρ i) = b then gfac (goff c (ρ i) + r) else 0, fun i j => by
      --> i j : ι
      --> ⊢ gyy c (ρ i) (ρ j) = ∑ b ∈ image (fun i => glab c (ρ i)) univ, ∑ r ∈ range (grank c b), (fun b r i => if glab c (ρ i) = b then gfac (goff c (ρ i) + r) else 0) b r i * (fun b r i => if glab c (ρ i) = b then gfac (goff c (ρ i) + r) else 0) b r j
      rw [sum_eq_single_of_mem (glab c (ρ i)) (by simp) fun b _ h => by simp [h.symm]]
      --> ⊢ gyy c (ρ i) (ρ j) = ∑ r ∈ range (grank c (glab c (ρ i))), … (glab c (ρ i)) r i * … (glab c (ρ i)) r j
      by_cases h : glab c (ρ i) = glab c (ρ j) <;> simp [gyy_eq, gy1, h, eq_comm (a := glab c (ρ j))]⟩
  generalize univ.image (fun i => glab c (ρ i)) = S at hf
  --> S : Finset ℕ
  --> hf : ∀ (i j : ι), gyy c (ρ i) (ρ j) = ∑ b ∈ S, ∑ r ∈ range (grank c b), f b r i * f b r j
  refine (sum_nonneg (s := S) fun b _ => sum_nonneg (s := range (grank c b)) fun r _ => sum_nonneg (s := univ) fun k _ => real_inner_self_nonneg (x := ∑ i, f b r i • v i k)).trans_eq ?_
  --> ⊢ ∑ i ∈ S, ∑ i_1 ∈ range (grank c i), ∑ i_2, ⟪∑ i_3, f i i_1 i_3 • v i_3 i_2, ∑ i_3, f i i_1 i_3 • v i_3 i_2⟫ = …
  ilin [hf, mul_sum, sum_mul]; /-> ⊢ ∑ x ∈ S, ∑ x_1 ∈ range (grank c x), ∑ x_2, ∑ x_3, ∑ x_4, f x x_1 x_3 * (f x x_1 x_4 * ⟪v x_4 x_2, v x_3 x_2⟫) = ∑ x, ∑ x_1, ∑ x_2, ∑ x_3 ∈ S, ∑ i ∈ range (grank c x_3), f x_3 i x * f x_3 i x_1 * ⟪v x x_2, v x_1 x_2⟫ -/ resum
lemma gyy_psd2 (c) {α β K : Type} [Fintype α] [Fintype β] [Fintype K] (ρ : α → ℕ) (σ : β → ℕ) (u : α → K → FS n) (v : β → K → FS n) :
    0 ≤ ∑ i, ∑ j, gyy c (ρ i) (ρ j) * ∑ k, ⟪u i k, u j k⟫ + 2 * ∑ i, ∑ j, gyy c (ρ i) (σ j) * ∑ k, ⟪u i k, v j k⟫ + ∑ i, ∑ j, gyy c (σ i) (σ j) * ∑ k, ⟪v i k, v j k⟫ := by
  have := gyy_psd c (Sum.elim ρ σ) (Sum.elim u v)
  --> this : 0 ≤ ∑ i, ∑ j, gyy c ((ρ ⊕ᵥ σ) i) ((ρ ⊕ᵥ σ) j) * ∑ k, ⟪(u ⊕ᵥ v) i k, (u ⊕ᵥ v) j k⟫
  have s : ∑ j, ∑ i, gyy c (σ j) (ρ i) * ∑ k, ⟪v j k, u i k⟫ = ∑ i, ∑ j, gyy c (ρ i) (σ j) * ∑ k, ⟪u i k, v j k⟫ := by rw [sum_comm]; /-> ⊢ ∑ y, ∑ x, gyy c (σ x) (ρ y) * ∑ k, ⟪v x k, u y k⟫ = ∑ i, ∑ j, gyy c (ρ i) (σ j) * ∑ k, ⟪u i k, v j k⟫ -/ simp only [gyy_comm c (σ _), real_inner_comm (u _ _)]
  simp only [Fintype.sum_sum_type, Sum.elim_inl, Sum.elim_inr, sum_add_distrib] at this; /-> this : 0 ≤ ∑ a₁, ∑ a₁_1, gyy c (ρ a₁) (ρ a₁_1) * ∑ k, ⟪u a₁ k, u a₁_1 k⟫ + ∑ a₂, ∑ a₁, gyy c (σ a₂) (ρ a₁) * ∑ k, ⟪v a₂ k, u a₁ k⟫ + (∑ a₁, ∑ a₂, gyy c (ρ a₁) (σ a₂) * ∑ k, ⟪u a₁ k, v a₂ k⟫ + ∑ a₂, ∑ a₂_1, gyy c (σ a₂) (σ a₂_1) * ∑ k, ⟪v a₂ k, v a₂_1 k⟫) -/ linarith
def sq1 (c q s : ℕ) := ∑ p ∈ range M, (gy c 0 p q p s + 3 * gy c 1 p q p s - 2 * gy c 2 p q p s - 2 * gy c 2 q p s p + gy c 2 p q s p + gy c 2 q p p s) + 2 * gy c 0 q s M M + t21 c q s
def sq2 (c p q r s : ℕ) := gy c 0 r p q s - gy c 1 r p q s - 2 * gy c 1 s p q r + gy c 2 p q r s + t22 c p q r s
def sq0 (c : ℕ) := gy c 0 M M M M + ∑ p ∈ range M, ∑ q ∈ range M, (4 * gy c 2 p q p q - 2 * gy c 2 p q q p) + 2 * ∑ p ∈ range M, gyy c (trl 1 p) (trl 1 p)
macro "flat" : tactic => `(tactic| simp only [L1, L2, mul_add, mul_sub, add_mul, sub_mul, sum_add_distrib, sum_sub_distrib, mul_ite, ite_mul, mul_zero, zero_mul, mul_one, one_mul,
  sum_ite_irrel, sum_const_zero, sum_ite_eq, sum_ite_eq', mem_univ, if_true, mul_sum, sum_mul])
set_option maxHeartbeats 2000000 in
lemma squares_a (C : Ctx e) (c : ℕ) : 0 ≤ L1 e x (fun q s => ∑ p : Fin M, gy c 0 p q p s) + L2 e x (fun p q r s => gy c 0 r p q s) + L1 e x (fun q s => 2 * gy c 0 q s M M) + gy c 0 M M M M * ⟪x, x⟫ := by
  have d (p q : Fin M) : xv e p ⬝ᵥ xv e q = if p = q then 1 else 0 := by simp only [C.xdot p.2 q.2, Fin.val_inj]
  have f1 p q : g1 x (xv e p) (xv e q) = G1 e x p q := rfl
  have f2 p q r s : g2 x (xv e p) (xv e q) (xv e r) (xv e s) = G2 e x p q r s := rfl
  have r1 p q : g1 x (xv e p) (xv e q) = G1 e x q p := g1_comm _ _ _
  have r2 p q r s : g2 x (xv e p) (xv e q) (xv e r) (xv e s) = G2 e x r s p q := g2_comm _ _ _ _ _
  have r3 p q r s : g2 x (xv e p) (xv e q) (xv e r) (xv e s) = G2 e x s r q p := by rw [g2_swap, r2]
  refine (gyy_psd2 c (α := Fin M × Fin M) (β := Unit) (K := Unit) (fun p => grow 0 p.1 p.2) (fun _ => grow 0 M M) (fun p _ => dG (vecMulVec (xv e p.1) (xv e p.2)) x) fun _ _ => x).trans_eq ?_
  --> ⊢ ∑ i, ∑ j, gyy c (grow 0 ↑i.1 ↑i.2) (grow 0 ↑j.1 ↑j.2) * ∑ k, ⟪(dG (vecMulVec (xv e ↑i.1) (xv e ↑i.2))) x, (dG (vecMulVec (xv e ↑j.1) (xv e ↑j.2))) x⟫ + 2 * ∑ i, ∑ j, gyy c (grow 0 ↑i.1 ↑i.2) (grow 0 M M) * ∑ k, ⟪(dG (vecMulVec (xv e ↑i.1) (xv e ↑i.2))) x, x⟫ + ∑ i, ∑ j, gyy c (grow 0 M M) (grow 0 M M) * ∑ k, ⟪x, x⟫ = …
  simp only [Fintype.sum_unique, Fintype.sum_prod_type, Gs_eq, real_inner_comm x (dG _ _), dG_in, γ_vv, d, f1, f2, gy]; flat; resums
set_option maxHeartbeats 2000000 in
lemma squares_b (C : Ctx e) (c : ℕ) : 0 ≤ 2 * (L1 e x (fun q s => ∑ p : Fin M, 3 * gy c 1 p q p s) - L2 e x (fun p q r s => gy c 1 r p q s) - L2 e x fun p q r s => 2 * gy c 1 s p q r) := by
  have d (p q : Fin M) : xv e p ⬝ᵥ xv e q = if p = q then 1 else 0 := by simp only [C.xdot p.2 q.2, Fin.val_inj]
  have f1 p q : g1 x (xv e p) (xv e q) = G1 e x p q := rfl
  have f2 p q r s : g2 x (xv e p) (xv e q) (xv e r) (xv e s) = G2 e x p q r s := rfl
  have r1 p q : g1 x (xv e p) (xv e q) = G1 e x q p := g1_comm _ _ _
  have r2 p q r s : g2 x (xv e p) (xv e q) (xv e r) (xv e s) = G2 e x r s p q := g2_comm _ _ _ _ _
  have r3 p q r s : g2 x (xv e p) (xv e q) (xv e r) (xv e s) = G2 e x s r q p := by rw [g2_swap, r2]
  refine (gyy_psd c (ι := Fin M × Fin M) (fun p => grow 1 p.1 p.2) fun p k => Gt x k (xv e p.1) (xv e p.2)).trans_eq ?_
  --> ⊢ ∑ i, ∑ j, gyy c (grow 1 ↑i.1 ↑i.2) (grow 1 ↑j.1 ↑j.2) * ∑ k, ⟪Gt x k (xv e ↑i.1) (xv e ↑i.2), Gt x k (xv e ↑j.1) (xv e ↑j.2)⟫ = …
  simp only [Gt_eq]; simp only [Fintype.sum_prod_type, d, f1, f2, gy]; flat; resums
set_option maxHeartbeats 2000000 in
lemma squares_q (C : Ctx e) (c : ℕ) : 0 ≤ (∑ p : Fin M, ∑ q : Fin M, (4 * gy c 2 p q p q - 2 * gy c 2 p q q p)) * ⟪x, x⟫ - L1 e x (fun q s => ∑ p : Fin M, 2 * gy c 2 p q p s) - L1 e x (fun q s => ∑ p : Fin M, 2 * gy c 2 q p s p) +
      L1 e x (fun q s => ∑ p : Fin M, gy c 2 p q s p) + L1 e x (fun q s => ∑ p : Fin M, gy c 2 q p p s) + L2 e x (fun p q r s => gy c 2 p q r s) := by
  have d (p q : Fin M) : xv e p ⬝ᵥ xv e q = if p = q then 1 else 0 := by simp only [C.xdot p.2 q.2, Fin.val_inj]
  have f1 p q : g1 x (xv e p) (xv e q) = G1 e x p q := rfl
  have f2 p q r s : g2 x (xv e p) (xv e q) (xv e r) (xv e s) = G2 e x p q r s := rfl
  have r1 p q : g1 x (xv e p) (xv e q) = G1 e x q p := g1_comm _ _ _
  have r2 p q r s : g2 x (xv e p) (xv e q) (xv e r) (xv e s) = G2 e x r s p q := g2_comm _ _ _ _ _
  have r3 p q r s : g2 x (xv e p) (xv e q) (xv e r) (xv e s) = G2 e x s r q p := by rw [g2_swap, r2]
  refine (gyy_psd c (ι := Fin M × Fin M) (fun p => grow 2 p.1 p.2) fun p (k : Bool × Bool) => cr k.2 (xv e p.2) (cr k.1 (xv e p.1) x)).trans_eq ?_
  --> ⊢ ∑ i, ∑ j, gyy c (grow 2 ↑i.1 ↑i.2) (grow 2 ↑j.1 ↑j.2) * ∑ k, ⟪((cr k.2) (xv e ↑i.2)) (((cr k.1) (xv e ↑i.1)) x), ((cr k.2) (xv e ↑j.2)) (((cr k.1) (xv e ↑j.1)) x)⟫ = …
  simp only [Q_eq]; simp only [Fintype.sum_prod_type, d, r1, r3, gy]; flat; resums
set_option maxHeartbeats 2000000 in
lemma squares_t (C : Ctx e) (c : ℕ) : 0 ≤ L1 e x (fun p q => gyy c (trl 0 p) (trl 0 q)) + L2 e x (fun p q r s => 2 * gyy c (trl 0 p) (tr q r s)) +
      (2 * (∑ p : Fin M, gyy c (trl 1 p) (trl 1 p)) * ⟪x, x⟫ - L1 e x (fun p q => gyy c (trl 1 p) (trl 1 q)) +
        (L1 e x (fun p q => ∑ i : Fin M, (4 * gyy c (trl 1 i) (tr p i q) - 2 * gyy c (trl 1 i) (tr p q i))) - L2 e x fun p q r s => 2 * gyy c (trl 1 p) (tr q r s))) +
      (L2 e x (fun p q r s => ∑ m : Fin M, gyy c (tr m p q) (tr m r s)) + L1 e x (fun p q => ∑ i : Fin M, ∑ j : Fin M, (2 * gyy c (tr p i j) (tr q i j) - gyy c (tr p i j) (tr q j i))) +
        L2 e x (fun p q r s => ∑ m : Fin M, 2 * gyy c (tr s m q) (tr p m r)) - L2 e x (fun p q r s => ∑ m : Fin M, gyy c (tr r q m) (tr p s m)) -
        L2 e x (fun p q r s => ∑ m : Fin M, gyy c (tr s q m) (tr p m r)) - L2 e x fun p q r s => ∑ m : Fin M, gyy c (tr s m q) (tr p r m)) := by
  have d (p q : Fin M) : xv e p ⬝ᵥ xv e q = if p = q then 1 else 0 := by simp only [C.xdot p.2 q.2, Fin.val_inj]
  have f1 p q : g1 x (xv e p) (xv e q) = G1 e x p q := rfl
  have f2 p q r s : g2 x (xv e p) (xv e q) (xv e r) (xv e s) = G2 e x p q r s := rfl
  have r1 p q : g1 x (xv e p) (xv e q) = G1 e x q p := g1_comm _ _ _
  have r2 p q r s : g2 x (xv e p) (xv e q) (xv e r) (xv e s) = G2 e x r s p q := g2_comm _ _ _ _ _
  have r3 p q r s : g2 x (xv e p) (xv e q) (xv e r) (xv e s) = G2 e x s r q p := by rw [g2_swap, r2]
  have u := gyy_psd2 c (α := Fin M) (β := Fin M × Fin M × Fin M) (fun p => trl 0 p) (fun p => tr p.1 p.2.1 p.2.2) (fun p σ => an σ (xv e p) x) fun p σ => th3 x σ (xv e p.1) (xv e p.2.1) (xv e p.2.2)
  --> u : 0 ≤ ∑ i, ∑ j, gyy c (trl 0 ↑i) (trl 0 ↑j) * ∑ k, ⟪((an k) (xv e ↑i)) x, ((an k) (xv e ↑j)) x⟫ + 2 * ∑ i, ∑ j, gyy c (trl 0 ↑i) (tr ↑j.1 ↑j.2.1 ↑j.2.2) * ∑ k, ⟪((an k) (xv e ↑i)) x, th3 x k (xv e ↑j.1) (xv e ↑j.2.1) (xv e ↑j.2.2)⟫ + ∑ i, ∑ j, gyy c (tr ↑i.1 ↑i.2.1 ↑i.2.2) (tr ↑j.1 ↑j.2.1 ↑j.2.2) * ∑ k, ⟪th3 x k (xv e ↑i.1) (xv e ↑i.2.1) (xv e ↑i.2.2), th3 x k (xv e ↑j.1) (xv e ↑j.2.1) (xv e ↑j.2.2)⟫
  have v := gyy_psd2 c (α := Fin M) (β := Fin M × Fin M × Fin M) (fun p => trl 1 p) (fun p => tr p.1 p.2.1 p.2.2) (fun p σ => cr σ (xv e p) x) fun p σ => th3' x σ (xv e p.1) (xv e p.2.1) (xv e p.2.2)
  --> v : 0 ≤ ∑ i, ∑ j, gyy c (trl 1 ↑i) (trl 1 ↑j) * ∑ k, ⟪((cr k) (xv e ↑i)) x, ((cr k) (xv e ↑j)) x⟫ + 2 * ∑ i, ∑ j, gyy c (trl 1 ↑i) (tr ↑j.1 ↑j.2.1 ↑j.2.2) * ∑ k, ⟪((cr k) (xv e ↑i)) x, th3' x k (xv e ↑j.1) (xv e ↑j.2.1) (xv e ↑j.2.2)⟫ + ∑ i, ∑ j, gyy c (tr ↑i.1 ↑i.2.1 ↑i.2.2) (tr ↑j.1 ↑j.2.1 ↑j.2.2) * ∑ k, ⟪th3' x k (xv e ↑i.1) (xv e ↑i.2.1) (xv e ↑i.2.2), th3' x k (xv e ↑j.1) (xv e ↑j.2.1) (xv e ↑j.2.2)⟫
  have w {β : Type} [Fintype β] (σ : β → ℕ) (A B : β → β → ℝ) : ∑ i, ∑ j, gyy c (σ i) (σ j) * A i j + ∑ i, ∑ j, gyy c (σ i) (σ j) * B i j = ∑ i, ∑ j, gyy c (σ i) (σ j) * (A i j + B j i) := by
    simp only [mul_add, sum_add_distrib]; rw [add_right_inj, sum_comm]; /-> ⊢ ∑ y, ∑ x, gyy c (σ x) (σ y) * B x y = ∑ x, ∑ x_1, gyy c (σ x) (σ x_1) * B x_1 x -/ simp only [gyy_comm c]
  refine (add_nonneg u v).trans_eq ?_
  rw [add_add_add_comm, w]; simp only [T2_33, r1]; simp only [T2_13, ← g1.eq_1, f1, f2]; simp only [T2_13', T2_11, Fintype.sum_prod_type, d, r1, r2]; flat; resums
lemma squares (C : Ctx e) {c} (c2 : c < 2) : 0 ≤ sq0 c * ⟪x, x⟫ + L1 e x (sq1 c) + L2 e x (sq2 c) := by
  have a := squares_a x C c; have b := squares_b x C c; have q := squares_q x C c; have t := squares_t x C c
  --> a : 0 ≤ (((L1 e x fun q s => ∑ p, gy c 0 (↑p) q (↑p) s) + L2 e x fun p q r s => gy c 0 r p q s) + L1 e x fun q s => 2 * gy c 0 q s M M) + gy c 0 M M M M * ⟪x, x⟫
  --> b : 0 ≤ 2 * (((L1 e x fun q s => ∑ p, 3 * gy c 1 (↑p) q (↑p) s) - L2 e x fun p q r s => gy c 1 r p q s) - L2 e x fun p q r s => 2 * gy c 1 s p q r)
  --> q : 0 ≤ (((((∑ p, ∑ q, (4 * gy c 2 ↑p ↑q ↑p ↑q - 2 * gy c 2 ↑p ↑q ↑q ↑p)) * ⟪x, x⟫ - L1 e x fun q s => ∑ p, 2 * gy c 2 (↑p) q (↑p) s) - L1 e x fun q s => ∑ p, 2 * gy c 2 q (↑p) s ↑p) + L1 e x fun q s => ∑ p, gy c 2 (↑p) q s ↑p) + L1 e x fun q s => ∑ p, gy c 2 q (↑p) (↑p) s) + L2 e x fun p q r s => gy c 2 p q r s
  have z j : gyy c 0 j = 0 := by simp [gyy_eq, gy1, (C.facts.fsdp c c2).1]
  have z' j := (gyy_comm c j 0).trans (z j)
  --> z' : ∀ (j : ℕ), gyy c j 0 = 0
  have s2 p q r s : t22 c p q r s = 2 * (gyy c (trl 0 p) (tr q r s) - gyy c (trl 1 p) (tr q r s)) + ∑ m ∈ range M, gyy c (tr m p q) (tr m r s) +
      ∑ m ∈ range M, (2 * gyy c (tr s m q) (tr p m r) - gyy c (tr s q m) (tr p m r) - gyy c (tr s m q) (tr p r m) - gyy c (tr r q m) (tr p s m)) := by
    have := sizes
    --> this : M = 2 * Mh ∧ 5 ≤ M ∧ Mh ≤ nh
    by_cases h : p < 5 <;> simp only [t22, h, if_true, if_false]
    --> h : ¬p < 5
    --> ⊢ … + ∑ x ∈ range 5, gyy c (tr x p q) (tr x r s) + ∑ x ∈ range (if r < 5 ∨ s < 5 then 5 else 0), (2 * gyy c (tr s x q) (tr p x r) - gyy c (tr s q x) (tr p x r) - gyy c (tr s x q) (tr p r x) - gyy c (tr r q x) (tr p s x)) = 2 * (gyy c (trl 0 p) (tr q r s) - gyy c (trl 1 p) (tr q r s)) + ∑ x ∈ range M, gyy c (tr x p q) (tr x r s) + …
    refine congrArg₂ _ (congrArg₂ _ rfl ?_) ?_ <;> refine sum_subset (range_mono (by (try split_ifs) <;> omega)) fun m _ k => ?_ <;> rw [mem_range] at k
    --> m : ℕ;  x✝ : m ∈ range M;  k : ¬m < 5  ⊢ gyy c (tr m p q) (tr m r s) = 0
    · simp [tr, h, k, z]
    --> m : ℕ;  x✝ : m ∈ range M;  k : ¬m < if r < 5 ∨ s < 5 then 5 else 0
    --> ⊢ … - gyy c (tr r q m) (tr p s m) = 0
    · simp [tr, h, z', show ¬(m < 5 ∧ r < 5) ∧ ¬(r < 5 ∧ m < 5) ∧ ¬(s < 5 ∧ m < 5) by split_ifs at k <;> omega]
  have l1 (A B : ℕ → ℕ → ℝ) : L1 e x (fun p q => A p q + B p q) = L1 e x A + L1 e x B ∧ L1 e x (fun p q => A p q - B p q) = L1 e x A - L1 e x B := by constructor <;> flat
  have l2 (A B : ℕ → ℕ → ℕ → ℕ → ℝ) : L2 e x (fun p q r s => A p q r s + B p q r s) = L2 e x A + L2 e x B ∧ L2 e x (fun p q r s => A p q r s - B p q r s) = L2 e x A - L2 e x B := by constructor <;> flat
  unfold sq0 sq1 sq2
  simp only [t21, s2, sum_range, sum_add_distrib, sum_sub_distrib, mul_sub, l1, l2] at q t ⊢
  --> q : 0 ≤ (((((∑ x, ∑ x_1, 4 * gy c 2 ↑x ↑x_1 ↑x ↑x_1 - ∑ x, ∑ x_1, 2 * gy c 2 ↑x ↑x_1 ↑x_1 ↑x) * ⟪x, x⟫ - …) - …) + …) + …) + …
  --> ⊢ (long)
  linear_combination a + b / 2 + q + t
end QC
end

/-! ### The remainder is positive -/
noncomputable section
namespace QC
open Finset Numerics Matrix
open scoped RealInnerProductSpace
variable {n : ℕ} {e : Fin n → F} (x : FS n)

lemma gm_exp (A : ℕ → ℕ → ℝ) : ∑ i ∈ range (M * M), (pmn (gk i) (A (i / M) (i % M)) (A (i % M) (i / M)) / cfw i) • gm i = ∑ p ∈ range M, ∑ q ∈ range M, A p q • tx (X p) (X q) := by
  have s {f g : ℕ → ℕ → T2} (h : ∀ p < M, ∀ q < M, f p q + f q p = g p q + g q p) : ∑ p ∈ range M, ∑ q ∈ range M, f p q = ∑ p ∈ range M, ∑ q ∈ range M, g p q := by
    have := sum_congr rfl fun p a => sum_congr rfl fun q b => h p (mem_range.1 a) q (mem_range.1 b)
    --> this : ∑ p ∈ range M, ∑ q ∈ range M, (f p q + f q p) = ∑ p ∈ range M, ∑ q ∈ range M, (g p q + g q p)
    simp only [sum_add_distrib] at this; rw [sum_comm (f := fun p q => f q p), sum_comm (f := fun p q => g q p)] at this
    --> this : ∑ x ∈ range M, ∑ x_1 ∈ range M, f x x_1 + ∑ y ∈ range M, ∑ x ∈ range M, f y x = ∑ x ∈ range M, ∑ x_1 ∈ range M, g x x_1 + ∑ y ∈ range M, ∑ x ∈ range M, g y x
    linear_combination (norm := module) (1 / 2 : ℝ) • this
  rw [sum_blocks]; refine s fun p a q b => ?_
  --> p : ℕ;  a : p < M;  q : ℕ;  b : q < M
  --> ⊢ (pmn (gk (p * M + q)) (A ((p * M + q) / M) ((p * M + q) % M)) (A ((p * M + q) % M) ((p * M + q) / M)) / ↑(cfw (p * M + q))) • gm (p * M + q) + (pmn (gk (q * M + p)) (A ((q * M + p) / M) ((q * M + p) % M)) (A ((q * M + p) % M) ((q * M + p) / M)) / ↑(cfw (q * M + p))) • gm (q * M + p) = A p q • (tx (X p)) (X q) + A q p • (tx (X q)) (X p)
  simp only [gm, gk, cfw, divmod _ a, divmod _ b, pmn_eq]
  --> ⊢ ((A p q + sgn (if q ≤ p then 0 else 1) * A q p) / ↑(if p = q then 4 else 2)) • ((tx (X p)) (X q) + sgn (if q ≤ p then 0 else 1) • (tx (X q)) (X p)) + ((A q p + sgn (if p ≤ q then 0 else 1) * A p q) / ↑(if q = p then 4 else 2)) • ((tx (X q)) (X p) + sgn (if p ≤ q then 0 else 1) • (tx (X p)) (X q)) = …
  rcases lt_trichotomy p q with h | rfl | h
  --> h : p < q
  · simp [h.le, h.ne, h.ne', h.not_ge]; /-> ⊢ ((A p q + -A q p) / 2) • (tx (X p)) (X q) + -(((A p q + -A q p) / 2) • (tx (X q)) (X p)) + (((A q p + A p q) / 2) • (tx (X q)) (X p) + ((A q p + A p q) / 2) • (tx (X p)) (X q)) = … -/ module
  --> b : p < M
  --> ⊢ ((A p p + sgn (if p ≤ p then 0 else 1) * A p p) / ↑(if p = p then 4 else 2)) • ((tx (X p)) (X p) + sgn (if p ≤ p then 0 else 1) • (tx (X p)) (X p)) + ((A p p + sgn (if p ≤ p then 0 else 1) * A p p) / ↑(if p = p then 4 else 2)) • ((tx (X p)) (X p) + sgn (if p ≤ p then 0 else 1) • (tx (X p)) (X p)) = A p p • (tx (X p)) (X p) + A p p • (tx (X p)) (X p)
  · simp; /-> ⊢ ((A p p + A p p) / 4) • (tx (X p)) (X p) + ((A p p + A p p) / 4) • (tx (X p)) (X p) + (((A p p + A p p) / 4) • (tx (X p)) (X p) + ((A p p + A p p) / 4) • (tx (X p)) (X p)) = … -/ module
  --> h : q < p
  · simp [h.le, h.ne, h.ne', h.not_ge]; /-> ⊢ ((A p q + A q p) / 2) • (tx (X p)) (X q) + ((A p q + A q p) / 2) • (tx (X q)) (X p) + (((A q p + -A p q) / 2) • (tx (X q)) (X p) + -(((A q p + -A p q) / 2) • (tx (X p)) (X q))) = … -/ module
lemma PP_eq (a) : PP a = ∑ p ∈ range M, ∑ q ∈ range M, (ul (th a 0) p * ul (th a 1) q) • tx (X p) (X q) := by
  lin [PP, Ph, smul_sum, smul_smul]; rw [sum_comm]; /-> ⊢ ∑ y ∈ range M, ∑ x ∈ range M, (ul (th a 1) x * ul (th a 0) y) • (tx (X y)) (X x) = … -/ simp only [mul_comm]
def DD (e : Fin n → F) (x : FS n) (c : ℕ) := ∑ i ∈ range (M * M), ∑ j ∈ range (M * M), v2 c i j * GG e x (gm i) (gm j)
lemma DD_eq (H : Facts) (c) : DD e x c = L2 e x (v4 c) + ∑ a ∈ range 57, GG e x (∑ i ∈ range (M * M), tt2 c i a • gm i) (PP a) := by
  simp only [DD, v2, add_mul, sum_add_distrib]; refine congrArg₂ _ ?_ ?_
  --> ⊢ ∑ x_1 ∈ range (M * M), ∑ x_2 ∈ range (M * M), pmn (gk x_1) (vv3 c (x_1 / M) (x_1 % M) x_2) (vv3 c (x_1 % M) (x_1 / M) x_2) / ↑(cfw x_1 * cfw x_2) * ((GG e x) (gm x_1)) (gm x_2) = L2 e x (v4 c)
  · have l (T : T2 →ₗ[ℝ] ℝ) A := congrArg T (gm_exp A)
    --> l : ∀ (T : T2 →ₗ[ℝ] ℝ) (A : ℕ → ℕ → ℝ), T (∑ i ∈ range (M * M), (pmn (gk i) (A (i / M) (i % M)) (A (i % M) (i / M)) / ↑(cfw i)) • gm i) = T (∑ p ∈ range M, ∑ q ∈ range M, A p q • (tx (X p)) (X q))
    lin [] at l
    --> l : ∀ (T : T2 →ₗ[ℝ] ℝ) (A : ℕ → ℕ → ℝ), ∑ x ∈ range (M * M), pmn (gk x) (A (x / M) (x % M)) (A (x % M) (x / M)) / ↑(cfw x) * T (gm x) = ∑ x ∈ range M, ∑ x_1 ∈ range M, A x x_1 * T ((tx (X x)) (X x_1))
    calc _ = ∑ j ∈ range (M * M), ∑ p ∈ range M, ∑ q ∈ range M, vv3 c p q j / cfw j * (GG e x).flip (gm j) (tx (X p) (X q)) := by
          refine (pull1 fun j _ => ?_).symm; rw [← l]; simp only [LinearMap.flip_apply, pmn_eq]; push_cast; /-> j : ℕ;  x✝ : j ∈ range (M * M)  ⊢ ∑ x_1 ∈ range (M * M), (vv3 c (x_1 / M) (x_1 % M) j / ↑(cfw j) + sgn (gk x_1) * (vv3 c (x_1 % M) (x_1 / M) j / ↑(cfw j))) / ↑(cfw x_1) * ((GG e x) (gm x_1)) (gm j) = ∑ x_1 ∈ range (M * M), (vv3 c (x_1 / M) (x_1 % M) j + sgn (gk x_1) * vv3 c (x_1 % M) (x_1 / M) j) / (↑(cfw x_1) * ↑(cfw j)) * ((GG e x) (gm x_1)) (gm j) -/ resum
      _ = ∑ p ∈ range M, ∑ q ∈ range M, ∑ r ∈ range M, ∑ s ∈ range M, v4 c p q r s * GG e x (tx (X p) (X q)) (tx (X r) (X s)) :=
          (pull1 fun p _ => pull1 fun q _ => by simp only [vv3, LinearMap.flip_apply]; rw [l _ (v4 c p q)]).symm
      _ = _ := by simp only [L2, sum_range, GG_tx, G2, xv]
  --> ⊢ ∑ x_1 ∈ range (M * M), ∑ x_2 ∈ range (M * M), (∑ a ∈ range (nuu x_2), uu x_2 a * tt2 c x_1 a) * ((GG e x) (gm x_1)) (gm x_2) = …
  · have p a : PP a = ∑ j ∈ range (M * M), uu j a • gm j := by rw [PP_eq, ← gm_exp]; /-> ⊢ ∑ i ∈ range (M * M), (pmn (gk i) (ul (th a 0) (i / M) * ul (th a 1) (i % M)) (ul (th a 0) (i % M) * ul (th a 1) (i / M)) / ↑(cfw i)) • gm i = ∑ j ∈ range (M * M), uu j a • gm j -/ simp only [uu]
    lin []; refine pull1 fun i _ => ?_; lin [p, mul_sum]; refine pull1 fun j h => ?_
    --> i : ℕ;  x✝ : i ∈ range (M * M);  j : ℕ;  h : j ∈ range (M * M)
    --> ⊢ (∑ a ∈ range (nuu j), uu j a * tt2 c i a) * ((GG e x) (gm i)) (gm j) = ∑ j_1 ∈ range 57, tt2 c i j_1 * (uu j j_1 * ((GG e x) (gm i)) (gm j))
    rw [sum_subset (s₂ := range 57) (range_mono (by unfold nuu; split_ifs <;> omega)) fun a k l => by
      --> a : ℕ;  k : a ∈ range 57;  l : a ∉ range (nuu j)  ⊢ uu j a * tt2 c i a = 0
      rw [(H.fuu j (mem_range.1 h) a (mem_range.1 k)).resolve_left (by simpa using l), zero_mul], sum_mul]; /-> ⊢ ∑ i_1 ∈ range 57, uu j i_1 * tt2 c i i_1 * ((GG e x) (gm i)) (gm j) = … -/ resum
def ZZ (e : Fin n → F) (x : FS n) := ∑ b ∈ range 4, ∑ i ∈ range (bsz b), ∑ j ∈ range (bsz b), (zr b i j - zq b (max i j) (min i j) / 2) * GG e x (gm (idx b i)) (gm (idx b j))
def mirE (e : Fin n → F) (p : Fin n) := Mi (e p)
lemma cv_mir (u) : cv (mirE e) u = cv e (Mi u) := by ext; /-> x✝ : Fin n  ⊢ (cv (mirE e)) u x✝ = (cv e) (Mi u) x✝ -/ rw [cv_apply, cv_apply, mirE, ← ip_Mi, Mi_Mi]
lemma DD_pos (H : Facts) {c} (c2 : c < 2) : 0 ≤ DD e x c + ZZ e x + (DD (mirE e) x c + ZZ (mirE e) x) := by
  have s a b : GG (mirE e) x a b = GG e x (Mr a) (Mr b) ∧ GG e x (Sw a) b = GG e x a (Sw b) := by
    induction a using T2.ind with
    --> h : ((GG (mirE e) x) a) b✝ = ((GG e x) (Mr a)) (Mr b✝) ∧ ((GG e x) (Sw a)) b✝ = ((GG e x) a) (Sw b✝)
    --> k : ((GG (mirE e) x) b) b✝ = ((GG e x) (Mr b)) (Mr b✝) ∧ ((GG e x) (Sw b)) b✝ = ((GG e x) b) (Sw b✝)
    --> ⊢ ((GG (mirE e) x) (a + b)) b✝ = ((GG e x) (Mr (a + b))) (Mr b✝) ∧ ((GG e x) (Sw (a + b))) b✝ = ((GG e x) (a + b)) (Sw b✝)
    | k a b h k => lin [h, k, and_self]
    --> u v : F
    --> ⊢ ((GG (mirE e) x) ((tx u) v)) b = ((GG e x) (Mr ((tx u) v))) (Mr b) ∧ ((GG e x) (Sw ((tx u) v))) b = ((GG e x) ((tx u) v)) (Sw b)
    | h u v => induction b using T2.ind with
      --> h : ((GG (mirE e) x) ((tx u) v)) a = ((GG e x) (Mr ((tx u) v))) (Mr a) ∧ ((GG e x) (Sw ((tx u) v))) a = ((GG e x) ((tx u) v)) (Sw a)
      --> k : ((GG (mirE e) x) ((tx u) v)) b = ((GG e x) (Mr ((tx u) v))) (Mr b) ∧ ((GG e x) (Sw ((tx u) v))) b = ((GG e x) ((tx u) v)) (Sw b)
      --> ⊢ ((GG (mirE e) x) ((tx u) v)) (a + b) = ((GG e x) (Mr ((tx u) v))) (Mr (a + b)) ∧ ((GG e x) (Sw ((tx u) v))) (a + b) = ((GG e x) ((tx u) v)) (Sw (a + b))
      | k a b h k => lin [h, k, and_self]
      --> a b : F
      --> ⊢ ((GG (mirE e) x) ((tx u) v)) ((tx a) b) = ((GG e x) (Mr ((tx u) v))) (Mr ((tx a) b)) ∧ ((GG e x) (Sw ((tx u) v))) ((tx a) b) = ((GG e x) ((tx u) v)) (Sw ((tx a) b))
      | h a b => simp only [Mr_tx, Sw_tx, GG_tx, cv_mir, true_and]; /-> ⊢ g2 x ((cv e) v) ((cv e) u) ((cv e) a) ((cv e) b) = g2 x ((cv e) u) ((cv e) v) ((cv e) b) ((cv e) a) -/ apply g2_swap
  have m i j : GG e x (gm i) (gm j) + GG (mirE e) x (gm i) (gm j) = if blk i = blk j then 2 * GG e x (gm i) (gm j) else 0 := by
    obtain ⟨a, b⟩ := s (gm i) (gm j); lin [Sw_gm, Mr_gm] at a b
    --> a : ((GG (mirE e) x) (gm i)) (gm j) = sgn (j / M + j % M) * (sgn (i / M + i % M) * ((GG e x) (gm i)) (gm j))
    --> b : sgn (gk i) * ((GG e x) (gm i)) (gm j) = sgn (gk j) * ((GG e x) (gm i)) (gm j)
    have := gk_lt i; have := gk_lt j
    --> this✝ : gk i < 2;  this : gk j < 2
    rw [a]; by_cases z : gk i = gk j; swap; /-> z : ¬gk i = gk j  ⊢ ((GG e x) (gm i)) (gm j) + sgn (j / M + j % M) * (sgn (i / M + i % M) * ((GG e x) (gm i)) (gm j)) = … -/ simp [sgn_ne b (by omega)]
    --> z : gk i = gk j
    --> ⊢ ((GG e x) (gm i)) (gm j) + sgn (j / M + j % M) * (sgn (i / M + i % M) * ((GG e x) (gm i)) (gm j)) = …
    unfold blk sgn; /-> ⊢ ((GG e x) (gm i)) (gm j) + (if (j / M + j % M) % 2 = 0 then 1 else -1) * ((if (i / M + i % M) % 2 = 0 then 1 else -1) * ((GG e x) (gm i)) (gm j)) = if 2 * gk i + (i / M + i % M) % 2 = 2 * gk j + (j / M + j % M) % 2 then 2 * ((GG e x) (gm i)) (gm j) else 0 -/ split_ifs <;> first | omega | ring
  refine (mul_nonneg two_pos.le (sum_nonneg (s := range 4) fun b h => psd_use ((H.fsdp c c2).2.2.2.2 b (mem_range.1 h)) (GG e x) (GG_pos x) (GG_comm x) fun i => gm (idx b i))).trans_eq ?_
  --> ⊢ 2 * ∑ i ∈ range 4, ∑ i_1 ∈ range (bsz i), ∑ j ∈ range (bsz i), dmat c i i_1 j * ((GG e x) (gm (idx i i_1))) (gm (idx i j)) = …
  have I {b i} (h : b ∈ range 4) (k : i ∈ range (bsz b)) := (H.fidx.2 b (mem_range.1 h) i (mem_range.1 k)).2.1
  --> I : ∀ {b i : ℕ}, b ∈ range 4 → i ∈ range (bsz b) → blk (idx b i) = b
  rw [add_add_add_comm]; simp only [DD, ZZ, ← sum_add_distrib, ← mul_add, m]; rw [sum_idx H]; simp only [← sum_add_distrib, mul_sum]
  refine sum_congr rfl fun b h => sum_congr rfl fun i k => ?_
  --> b : ℕ;  h : b ∈ range 4;  i : ℕ;  k : i ∈ range (bsz b)
  --> ⊢ ∑ i_1 ∈ range (bsz b), 2 * (dmat c b i i_1 * ((GG e x) (gm (idx b i))) (gm (idx b i_1))) = (∑ x_1 ∈ range (M * M), v2 c (idx b i) x_1 * if blk (idx b i) = blk x_1 then 2 * ((GG e x) (gm (idx b i))) (gm x_1) else 0) + ∑ x_1 ∈ range (bsz b), (zr b i x_1 - zq b (max i x_1) (min i x_1) / 2) * if blk (idx b i) = blk (idx b x_1) then 2 * ((GG e x) (gm (idx b i))) (gm (idx b x_1)) else 0
  rw [sum_idx H, sum_eq_single_of_mem b h fun d l z => sum_eq_zero fun j m => by rw [I h k, I l m, if_neg z.symm, mul_zero], ← sum_add_distrib]
  --> ⊢ … = ∑ x_1 ∈ range (bsz b), ((v2 c (idx b i) (idx b x_1) * …) + (zr b i x_1 - zq b (max i x_1) (min i x_1) / 2) * if blk (idx b i) = blk (idx b x_1) then 2 * ((GG e x) (gm (idx b i))) (gm (idx b x_1)) else 0)
  exact sum_congr rfl fun j m => by rw [I h k, I h m, if_pos rfl, dmat]; /-> j : ℕ;  m : j ∈ range (bsz b)  ⊢ 2 * ((v2 c (idx b i) (idx b j) + (zr b i j - zq b (max i j) (min i j) / 2)) * ((GG e x) (gm (idx b i))) (gm (idx b j))) = v2 c (idx b i) (idx b j) * (2 * ((GG e x) (gm (idx b i))) (gm (idx b j))) + (zr b i j - zq b (max i j) (min i j) / 2) * (2 * ((GG e x) (gm (idx b i))) (gm (idx b j))) -/ ring
lemma Ctx.mir (C : Ctx e) : Ctx (mirE e) := ⟨C.facts, fun p q => (ip_Mi _ _).trans (C.on p q), fun i h => by
  --> ⊢ G i ∈ (ev (mirE e)).range
  obtain ⟨w, k⟩ := C.mem (2 * (i / 2) + (i + 1) % 2) (by omega)
  --> w : Vec n;  k : (ev e) w = G (2 * (i / 2) + (i + 1) % 2)
  exact ⟨w, by rw [← Mi_G (2 * (i / 2) + (i + 1) % 2) i, ← k]; /-> ⊢ (ev (mirE e)) w = Mi ((ev e) w) -/ lin [ev_apply, mirE]⟩⟩
def Nb (e : Fin n → F) (x : FS n) := Nf (ph e) x
lemma mir_inv : En (mirE e) x = En e x ∧ Km (mirE e) x = Km e x ∧ Nb (mirE e) x = Nb e x := by
  have n1 R u : N1 R (Mi u) = N1 (mirL R) u := by
    simp only [N1_apply]; rw [← MeasureTheory.integral_comp mirL]; congr 1; ext y; /-> y : Space  ⊢ 1 / ‖mirL y - R‖ * (Mi u) (mirL y) = 1 / ‖y - mirL R‖ * u y -/ rw [Mi_apply, ← mirL.norm_map, map_sub, mirL2]
  have kc u v : KC (Mi u) (Mi v) = KC u v := by
    simp only [KC, K2_iter, ← N1_apply, n1]; rw [← MeasureTheory.integral_comp mirL]; /-> ⊢ ∫ (x : Space), (N1 (mirL (mirL x))) u * (Mi v) (mirL x) = ∫ (y : Space), (N1 y) u * v y -/ simp only [Mi_apply, mirL2]
  refine ⟨?_, ?_, ?_⟩
  --> ⊢ En (mirE e) x = En e x
  · have v a b c : mirL (v3 a b c) = v3 (-a) (-b) c := by ext k; /-> k : Fin 3  ⊢ (mirL (v3 a b c)).ofLp k = (v3 (-a) (-b) c).ofLp k -/ fin_cases k <;> simp [mirL_apply, ms]
    have this (f : Space → ℝ) : ∑ a, nZ a * f (mirL (nR a)) = ∑ a, nZ a * f (nR a) := by
      rw [sum_nuc fun z r => z * f (mirL r), sum_nuc fun z r => z * f r]; simp [sum_range_succ, nz, vz, nx, pick, v]; ring
    simp only [En, W2, mat, mirE, gr_Mi _ _, ← Mi_pm, n1, kc]; rw [this fun R => γ x (of fun p q => N1 R (pm (e p) (e q)))]
  --> ⊢ Km (mirE e) x = Km e x
  · have this k : dm (mirE e) k = ms 1 k • dm e k := by ext; /-> i✝ j✝ : Fin n  ⊢ dm (mirE e) k i✝ j✝ = (ms 1 ↑k • dm e k) i✝ j✝ -/ simp [dm, mat, mirE, D_Mi, ip_Mi _ _]
    simp [Km, this, ← mul_assoc]
  --> ⊢ Nb (mirE e) x = Nb e x
  · have this i j (h : ∀ p < 5, ul i p * sgn p = ul j p) : ph (mirE e) i = ph e j := by
      lin [ph, xv, cv_mir, par_iff.1 (X_par _), smul_smul]; refine sum_congr rfl fun p _ => ?_
      --> p : ℕ;  x✝ : p ∈ range M  ⊢ (ul i p * sgn p) • (cv e) (X p) = ul j p • (cv e) (X p)
      rcases lt_or_ge p 5 with k | k; rw [h p k]; /-> k : 5 ≤ p -/ simp [ul_zero _ k]
    simp only [Nb, Nf, sum_range_succ, sum_range_zero]; rw [this 0 1, this 1 0, this 2 3, this 3 2, this 4 4]; (norm_num [wt]; ring1)
    --> ⊢ ∀ p < 5, ul 4 p * sgn p = ul 4 p
    all_goals intro p h; interval_cases p <;> simp [ul, dl, sgn]
end QC
end

/-! ### The two certificates -/
noncomputable section
namespace QC
open Finset Numerics Matrix
open scoped RealInnerProductSpace
variable {n : ℕ} {e : Fin n → F} (x : FS n)

lemma tails_eq (H : Facts) (c) : ∑ a ∈ range 57, GG e x (∑ i ∈ range (M * M), tt2 c i a • gm i) (PP a) =
    ∑ a ∈ range 32, GG e x (RT a - ∑ b ∈ range 4, ∑ i ∈ range (bsz b), tw a b i • gm (idx b i) - ∑ d ∈ range 32, (wp d a / 2) • PP d) (PP a) - TT e c x - EE e (etl c) x + gap c * (Nb e x + 3 / 4 * ∑ i ∈ range 4, γ x (act e fun p q => ul i p * ul i q)) := by
  have nb : Nb e x + 3 / 4 * ∑ i ∈ range 4, γ x (act e fun p q => ul i p * ul i q) = ∑ a ∈ range 25, gw (th (32 + a) 0) (th (32 + a) 1) * GG e x (PP (32 + a)) (PP (32 + a)) := by
    have this i : γ x (act e fun p q => ul i p * ul i q) = g1 x (ph e i) (ph e i) := by ilin [γ_act, G1, g1, ph, mul_sum]; /-> ⊢ ∑ x_1 ∈ range M, ∑ q ∈ range M, ∑ i_1, ul i x_1 * ul i q * ⟪((an i_1) (xv e x_1)) x, ((an i_1) (xv e q)) x⟫ = ∑ x_1, ∑ x_2 ∈ range M, ∑ x_3 ∈ range M, ul i x_2 * (ul i x_3 * ⟪((an x_1) (xv e x_3)) x, ((an x_1) (xv e x_2)) x⟫) -/ resum
    simp only [this, Nb, Nf, sub_add_cancel]; rw [sum_blocks 5 5]; refine sum_congr rfl fun i _ => sum_congr rfl fun j h => ?_
    --> i : ℕ;  x✝ : i ∈ range 5;  j : ℕ;  h : j ∈ range 5
    --> ⊢ wt i j * g2 x (ph e i) (ph e j) (ph e i) (ph e j) = gw (th (32 + (i * 5 + j)) 0) (th (32 + (i * 5 + j)) 1) * ((GG e x) (PP (32 + (i * 5 + j)))) (PP (32 + (i * 5 + j)))
    simp only [PP, GG_tx, cv_Ph, th]; ifs; simp only [divmod i (mem_range.1 h)]; /-> ⊢ … = gw (if True then i else j) j * g2 x (ph e (if True then i else j)) (ph e j) (ph e (if True then i else j)) (ph e j) -/ rfl
  have t a : ∑ i ∈ range (M * M), tt2 c i a • gm i = ∑ p ∈ range M, ∑ q ∈ range M, tm c a p q • tx (X p) (X q) - if a < 32 then ∑ b ∈ range 4, ∑ i ∈ range (bsz b), tw a b i • gm (idx b i) else 0 := by
    simp only [tt2, sub_smul, sum_sub_distrib]; rw [gm_exp (tm c a), sub_right_inj]; split_ifs; swap; /-> h✝ : ¬a < 32  ⊢ ∑ x ∈ range (M * M), 0 • gm x = 0 -/ simp
    --> h✝ : a < 32
    --> ⊢ ∑ x ∈ range (M * M), tw a (blk x) (pos x) • gm x = ∑ b ∈ range 4, ∑ i ∈ range (bsz b), tw a b i • gm (idx b i)
    rw [sum_idx H]; /-> ⊢ ∑ b ∈ range 4, ∑ t ∈ range (bsz b), tw a (blk (idx b t)) (pos (idx b t)) • gm (idx b t) = … -/ exact sum_congr rfl fun b h => sum_congr rfl fun i k => by simp only [H.fidx.2 b (mem_range.1 h) i (mem_range.1 k)]
  rw [sum_range_add _ 32 25, TT_eq, EE, sum_comm (f := fun a d => etl c a d * _), ← sum_sub_distrib, ← sum_sub_distrib, nb, mul_sum]
  refine congrArg₂ _ ?_ ?_ <;> refine sum_congr rfl fun a h => ?_ <;> rw [mem_range] at h <;> simp only [t, tm] <;> ifs
  --> a : ℕ;  h : a < 32  ⊢ (long)
  · have u (T : T2 →ₗ[ℝ] ℝ) : ∑ p ∈ range M, ∑ q ∈ range M, (∑ u ∈ range (tn (a / 4)), tc (a / 4) u * (pif c (ta a u 0) p * pif c (ta a u 1) q)) * T (tx (X p) (X q)) =
        ∑ u ∈ range (tn (a / 4)), tc (a / 4) u * T (tx (PiF c (ta a u 0)) (PiF c (ta a u 1))) := by lin [PiF, mul_sum, sum_mul]; /-> ⊢ ∑ x ∈ range M, ∑ x_1 ∈ range M, ∑ i ∈ range (tn (a / 4)), tc (a / 4) i * (pif c (ta a i 0) x * pif c (ta a i 1) x_1) * T ((tx (X x)) (X x_1)) = ∑ x ∈ range (tn (a / 4)), ∑ x_1 ∈ range M, ∑ i ∈ range M, tc (a / 4) x * (pif c (ta a x 1) x_1 * (pif c (ta a x 0) i * T ((tx (X i)) (X x_1)))) -/ resum
    have v (T : T2 →ₗ[ℝ] ℝ) : ∑ p ∈ range M, ∑ q ∈ range M, (∑ d ∈ range 32, (wp d a / 2 + etl c d a) * (ul (th d 0) p * ul (th d 1) q)) * T (tx (X p) (X q)) =
        ∑ d ∈ range 32, (wp d a / 2 * T (PP d) + etl c d a * T (PP d)) := by lin [← add_mul]; lin [PP_eq, mul_sum, sum_mul]; /-> ⊢ ∑ x ∈ range M, ∑ x_1 ∈ range M, ∑ i ∈ range 32, (wp i a / 2 + etl c i a) * (ul (th i 0) x * ul (th i 1) x_1) * T ((tx (X x)) (X x_1)) = ∑ x ∈ range 32, ∑ x_1 ∈ range M, ∑ i ∈ range M, (wp x a / 2 + etl c x a) * (ul (th x 0) x_1 * ul (th x 1) i * T ((tx (X x_1)) (X i))) -/ resum
    specialize u ((GG e x).flip (PP a)); specialize v ((GG e x).flip (PP a))
    --> u : ∑ p ∈ range M, ∑ q ∈ range M, … * ((GG e x).flip (PP a)) ((tx (X p)) (X q)) = ∑ u ∈ range (tn (a / 4)), tc (a / 4) u * ((GG e x).flip (PP a)) …
    --> v : ∑ p ∈ range M, ∑ q ∈ range M, … * ((GG e x).flip (PP a)) ((tx (X p)) (X q)) = ∑ d ∈ range 32, (wp d a / 2 * ((GG e x).flip (PP a)) (PP d) + etl c d a * ((GG e x).flip (PP a)) (PP d))
    --> ⊢ (long)
    have w d : g2 x (ph e (th d 0)) (ph e (th d 1)) (ph e (th a 0)) (ph e (th a 1)) = GG e x (PP d) (PP a) := by simp only [PP, GG_tx, cv_Ph]
    simp only [LinearMap.flip_apply, sum_add_distrib] at u v; lin [sub_mul, sum_sub_distrib, u, v, w]; /-> u : ∑ p ∈ range M, ∑ q ∈ range M, … * ((GG e x) ((tx (X p)) (X q))) (PP a) = ∑ u ∈ range (tn (a / 4)), tc (a / 4) u * ((GG e x) …) (PP a);  v : ∑ p ∈ range M, ∑ q ∈ range M, … * ((GG e x) ((tx (X p)) (X q))) (PP a) = ∑ x_1 ∈ range 32, wp x_1 a / 2 * ((GG e x) (PP x_1)) (PP a) + ∑ x_1 ∈ range 32, etl c x_1 a * ((GG e x) (PP x_1)) (PP a)  ⊢ (long) -/ ring
  --> a : ℕ;  h : a < 25
  --> ⊢ ((GG e x) (∑ x ∈ range M, ∑ x_1 ∈ range M, (gap c * gw (th (32 + a) 0) (th (32 + a) 1) * (ul (th (32 + a) 0) x * ul (th (32 + a) 1) x_1)) • (tx (X x)) (X x_1) - 0)) (PP (32 + a)) = gap c * (gw (th (32 + a) 0) (th (32 + a) 1) * ((GG e x) (PP (32 + a))) (PP (32 + a)))
  · simp only [mul_smul (gap c * _), ← smul_sum, ← PP_eq]; lin []; /-> ⊢ … * … - 0 = gap c * (gw (th (32 + a) 0) (th (32 + a) 1) * ((GG e x) (PP (32 + a))) (PP (32 + a))) -/ ring
lemma sep_eq (H : Facts) {c} (c2 : c < 2) : L2 e x (v4 c) + L2 e x (sq2 c) = Γ x (act e (pot (2 * c)) - act e (pot c)) (B0 e) + Γ x (act e (tq1 c) - nq c • PO e M) (PO e M) +
    ∑ l ∈ range 3, (-lam c / 2 * (1 - c * kpar 2) * Γ x (act e (yk c l)) (act e (yk c l)) - c * kf * (Γ x (act e (m2 l))ᵀ (act e (m2 l)) + Γ x (act e (m4 l))ᵀ (act e (m4 l)) / kpar 0)) +
    1 / 2 * ∑ j ∈ range 14, Γ x (YA e c j) (act e (kya c j)) := by
  have a (p q r s : Fin M) : v4 c p q r s + sq2 c p q r s = ∑ k ∈ range 25, sa c p r k * sbb c q s k := by
    rw [v4, sq2, sum_subset (s₂ := range 25) (range_mono (by unfold nsep; split_ifs <;> omega)) fun k h l => by
      --> k : ℕ;  h : k ∈ range 25;  l : k ∉ range (nsep c ↑p ↑r)  ⊢ sa c (↑p) (↑r) k * sbb c (↑q) (↑s) k = 0
      rw [(H.fsa c c2 p p.2 r r.2 k (mem_range.1 h)).resolve_left (by simpa using l), zero_mul]]; /-> ⊢ ∑ x ∈ range 25, sa c (↑p) (↑r) x * sbb c (↑q) (↑s) x - (gy c 0 ↑r ↑p ↑q ↑s - gy c 1 ↑r ↑p ↑q ↑s - 2 * gy c 1 ↑s ↑p ↑q ↑r + gy c 2 ↑p ↑q ↑r ↑s) - t22 c ↑p ↑q ↑r ↑s + (gy c 0 ↑r ↑p ↑q ↑s - gy c 1 ↑r ↑p ↑q ↑s - 2 * gy c 1 ↑s ↑p ↑q ↑r + gy c 2 ↑p ↑q ↑r ↑s + t22 c ↑p ↑q ↑r ↑s) = … -/ ring
  have b : L2 e x (v4 c) + L2 e x (sq2 c) = ∑ k ∈ range 25, Γ x (act e fun p r => sa c p r k) (act e fun p r => sbb c p r k) := by
    simp only [L2, ← sum_add_distrib, ← add_mul, a, Γ_act, sum_range (n := M), sum_mul]; /-> ⊢ ∑ x_1, ∑ x_2, ∑ x_3, ∑ x_4, ∑ i ∈ range 25, sa c (↑x_1) (↑x_3) i * sbb c (↑x_2) (↑x_4) i * G2 e x ↑x_1 ↑x_2 ↑x_3 ↑x_4 = ∑ x_1 ∈ range 25, ∑ i, ∑ i_1, ∑ i_2, ∑ i_3, sa c (↑i) (↑i_2) x_1 * sbb c (↑i_1) (↑i_3) x_1 * G2 e x ↑i ↑i_1 ↑i_2 ↑i_3 -/ exact (pull4 fun _ _ => rfl).symm
  have d : ∑ j ∈ range 14, Γ x (act e fun p r => sa c p r (11 + j)) (act e fun p r => sbb c p r (11 + j)) = 1 / 2 * ∑ j ∈ range 14, Γ x (YA e c j) (act e (kya c j)) := by
    rw [mul_sum]; refine sum_congr rfl fun j _ => ?_; simp only [sa, sbb]; ifs; /-> j : ℕ;  x✝ : j ∈ range 14  ⊢ ((Γ x) (act e fun p r => 1 / 2 * ya c j p r)) (act e fun p r => kya c j p r) = 1 / 2 * … -/ lin [act_smul, YA]
  rw [b, sum_range_add _ 11 14, d, add_left_inj]
  --> ⊢ ∑ x_1 ∈ range 11, ((Γ x) (act e fun p r => sa c p r x_1)) (act e fun p r => sbb c p r x_1) = …
  simp only [sum_range_succ, sum_range_zero, sa, sbb, Nat.reduceEqDiff, Nat.reduceLT, Nat.reduceSub, lt_self_iff_false, if_true, if_false, one_ne_zero]
  lin [act_sub, act_smul, act_dl, B0, dg, act_T]; ring
lemma rest_eq (C : Ctx e) (c) : (9:ℝ) • act e (tq1 c) + act e (sq1 c) = (kappa c - kappa 0 + eb c / 8) • B0 e + (18 * nq c) • PO e M - (3 / 4 * gap c) • (∑ i ∈ range 4, act e fun p q => ul i p * ul i q) - (c * kf) • act e kone -
    (9:ℝ) • act e (pot (2 * c)) - (1 / 2 : ℝ) • ∑ j ∈ range 14, (YA e c j)ᵀ * act e (kya c j) := by
  rw [B0, dg, ← act_dl]; simp only [YA, ← act_tmul C, ← act_sum, ← act_smul, ← act_add, ← act_sub]
  --> ⊢ (act e fun p q => 9 * tq1 c p q + sq1 c p q) = act e fun p q => (kappa c - kappa 0 + eb c / 8) * ((1 - spo p) * dl p q) + 18 * nq c * dl p q - 3 / 4 * gap c * ∑ i ∈ range 4, ul i p * ul i q - ↑c * kf * kone p q - 9 * pot (2 * c) p q - 1 / 2 * ∑ i ∈ range 14, ∑ r ∈ range M, ya c i r p * kya c i r q
  exact act_congr fun p _ q _ => by rw [tq1, sq1]; /-> p : ℕ;  x✝¹ : p < M;  q : ℕ;  x✝ : q < M  ⊢ (long) -/ ring
lemma pot_eq (C : Ctx e) (k) : act e (pot k) = (1 / 9 : ℝ) • act e (nm2 k) + ((k / 2 : ℕ) * kf / kpar 1) • ∑ l ∈ range 3, (act e (m3 l))ᵀ * act e (m3 l) + (ntl k / 8) • Om e k := by
  simp only [Om, ← act_tmul C, ← act_sum, ← act_smul, ← act_add]; /-> ⊢ act e (pot k) = act e fun p q => 1 / 9 * nm2 k p q + ↑(k / 2) * kf / kpar 1 * ∑ i ∈ range 3, ∑ r ∈ range M, m3 i r p * m3 i r q + ntl k / 8 * (omega k p ^ 2 * dl p q) -/ exact act_congr fun p _ q _ => by rw [pot]
lemma kone_eq (C : Ctx e) : act e kone = act e grO + ∑ l ∈ range 3, (kpar 2 • ((act e (yk 1 l))ᵀ * act e (yk 1 l)) +
    (1 / kpar 0 + kpar 2) • ((act e (m4 l))ᵀ * act e (m4 l)) - (act e (dO l))ᵀ * act e (dO l)) := by
  simp only [← act_tmul C, ← act_sum, ← act_smul, ← act_add, ← act_sub]; /-> ⊢ act e kone = act e fun p q => grO p q + ∑ i ∈ range 3, (kpar 2 * ∑ r ∈ range M, yk 1 i r p * yk 1 i r q + (1 / kpar 0 + kpar 2) * ∑ r ∈ range M, m4 i r p * m4 i r q - ∑ r ∈ range M, dO i r p * dO i r q) -/ exact act_congr fun p _ q _ => by rw [kone]
set_option maxHeartbeats 2000000 in
lemma cert0 (C : Ctx e) (N : HasN x 10) {c} (c2 : c < 2) : (rho c + 2 * gap c) * ⟪x, x⟫ + (DD e x c + ZZ e x) ≤ En e x + lam c * Km e x + gap c * Nb e x := by
  have H := C.facts
  --> H : Facts
  have en : γ x (H1 e c) + W2 e x (KS · ·) / 2 + (vnn - elong - 45 * kp) * ⟪x, x⟫ - (∑ j ∈ range 14, γ x ((YA e c j)ᵀ * act e (kya c j))) / 2 +
      (∑ j ∈ range 14, Γ x (YA e c j) (act e (kya c j))) / 2 ≤ En e x := by
    have y j : (YA e c j)ᵀ = -YA e c j := by
      rw [YA, act_T, ← neg_one_smul ℝ, ← act_smul]; exact act_congr fun p _ q _ => by simp only [ya, add_comm p]; ring
    have y2 j B : Γ x (YA e c j)ᵀ B = -Γ x (YA e c j) B := by lin [y]
    have l := long2 x C N c
    --> l : (γ x) ((mm e) (∑ a ∈ range 7, nz a • Rad 0 (nx a) + ∑ j ∈ range 14, aqd (j / 2) • Ax j)) + ∑ j ∈ range 14, (γ x) ((mm e) (Ax j) * YA e c j) ≤ (W2 e x fun x1 x2 => ((KR 0) x1) x2) / 2 + elong * ⟪x, x⟫ + (∑ j ∈ range 14, ⟪(dG (YA e c j)) x, (dG (act e (kya c j))) x⟫) / 2
    have w : W2 e x (KS · ·) = W2 e x (KC · ·) - W2 e x (KR 0 · ·) + kp * Γ x 1 1 := by
      lin [W2, KS, K0_apply, ← ip_eq, C.on _ _, Γ_apply, Matrix.one_apply, mul_sum, ← sum_sub_distrib, ← sum_add_distrib]; resum
    rw [En, sum_nuc fun z r => z * γ x (mat e fun u v => N1 r (pm u v)), vnn_eq, w, N.Γ, N.γ]
    --> ⊢ (γ x) (H1 e c) + (((W2 e x fun x1 x2 => (KC x1) x2) - W2 e x fun x1 x2 => ((KR 0) x1) x2) + kp * (9 * (10 * ⟪x, x⟫))) / 2 + (vnn - elong - 45 * kp) * ⟪x, x⟫ - … + … ≤ (γ x) (mat e fun x1 x2 => (gr x1) x2) / 2 + ((W2 e x fun x1 x2 => (KC x1) x2) / 2 - ∑ a ∈ range 7, nz a * (γ x) (mat e fun u v => (N1 (vz (nx a))) ((pm u) v)) + vnn * ⟪x, x⟫)
    lin [H1, GRm, dG_dG, y2, sum_add_distrib, sum_neg_distrib] at l ⊢; /-> l : ∑ x_1 ∈ range 7, nz x_1 * (γ x) ((mm e) (Rad 0 (nx x_1))) + ∑ x_1 ∈ range 14, aqd (x_1 / 2) * (γ x) ((mm e) (Ax x_1)) + … ≤ … + (∑ x_1 ∈ range 14, (γ x) ((YA e c x_1)ᵀ * act e (kya c x_1)) + -∑ x_1 ∈ range 14, ((Γ x) (YA e c x_1)) (act e (kya c x_1))) / 2  ⊢ (long) -/ linarith
  have km : Km e x = (∑ l ∈ range 3, Γ x (Dm e l)ᵀ (Dm e l)) / 2 := by simp only [Km, sum_range, Dm, dm, Dn_val]
  have t : 0 ≤ Γ x (act e (tq1 c)) (1 - PO e M) := by
    rw [← spec1 x C.proj.co]; refine sum_nonneg fun _ _ => sum_nonneg fun _ _ => γ_pos _ _ fun w => ((H.fsdp c c2).2.2.2.1 fun p => ip (X p) (ev e w)).trans_eq ?_
    --> x✝³ : Fin n;  x✝² : x✝³ ∈ univ;  x✝¹ : Bool;  x✝ : x✝¹ ∈ univ;  w : Fin n → ℝ
    --> ⊢ ∑ i ∈ range M, ∑ j ∈ range M, (ip (X i)) ((ev e) w) * (fun p q => tq1 c p q) i j * (ip (X j)) ((ev e) w) = w ⬝ᵥ act e (tq1 c) *ᵥ w
    rw [dotProduct_comm]; lin [act_vec, sum_dotProduct, smul_dotProduct, xv, dot_cv, sum_mul]; /-> ⊢ ∑ x ∈ range M, ∑ x_1 ∈ range M, (ip (X x)) ((ev e) w) * tq1 c x x_1 * (ip (X x_1)) ((ev e) w) = ∑ x ∈ range M, ∑ i ∈ range M, tq1 c x i * (ip (X i)) ((ev e) w) * (ip (X x)) ((ev e) w) -/ resum
  have q := mul_nonneg (H.fsdp c c2).2.1.le (Γ_pos x (1 - PO e M) (1 - PO e M))
  --> q : 0 ≤ nq c * ((Γ x) ((1 - PO e M)ᵀ * (1 - PO e M))) ((1 - PO e M)ᵀ * (1 - PO e M))
  rw [C.proj.co.1, C.proj.co.2] at q
  --> q : 0 ≤ nq c * ((Γ x) (1 - PO e M)) (1 - PO e M)
  have s := squares x C c2
  --> s : 0 ≤ sq0 c * ⟪x, x⟫ + L1 e x (sq1 c) + L2 e x (sq2 c)
  rw [show L1 e x (sq1 c) = γ x (act e (sq1 c)) by simp only [L1, γ_act, sum_range]] at s
  --> s : 0 ≤ sq0 c * ⟪x, x⟫ + (γ x) (act e (sq1 c)) + L2 e x (sq2 c)
  have sh := short2 x C; rw [← ZZ] at sh
  --> sh : ZZ e x + ∑ a ∈ range 32, ((GG e x) (RT a - ∑ b ∈ range 4, ∑ i ∈ range (bsz b), tw a b i • gm (idx b i) - ∑ d ∈ range 32, (wp d a / 2) • PP d)) (PP a) ≤ (W2 e x fun x1 x2 => (KS x1) x2) / 2
  have tl := tail2 x C N c2; have sp := sep_eq (e := e) x H c2; have r := congrArg (γ x) (rest_eq C c)
  --> tl : 0 ≤ ((Γ x) ((8 / 9) • AA e c + ntl c • Om e c)) (B0 e) + ((Γ x) ((8 / 9) • AA e (2 * c) + ntl (2 * c) • Om e (2 * c))) (1 - B0 e) + 8 * (TT e c x + EE e (etl c) x) + eb c * (γ x) (1 - B0 e)
  --> sp : L2 e x (v4 c) + L2 e x (sq2 c) = ((Γ x) (act e (pot (2 * c)) - act e (pot c))) (B0 e) + ((Γ x) (act e (tq1 c) - nq c • PO e M)) (PO e M) + ∑ l ∈ range 3, (-lam c / 2 * (1 - ↑c * kpar 2) * ((Γ x) (act e (yk c l))) (act e (yk c l)) - ↑c * kf * (((Γ x) (act e (m2 l))ᵀ) (act e (m2 l)) + ((Γ x) (act e (m4 l))ᵀ) (act e (m4 l)) / kpar 0)) + 1 / 2 * ∑ j ∈ range 14, ((Γ x) (YA e c j)) (act e (kya c j))
  --> r : (γ x) (9 • act e (tq1 c) + act e (sq1 c)) = (γ x) (((kappa c - kappa 0 + eb c / 8) • B0 e + (18 * nq c) • PO e M - (3 / 4 * gap c) • ∑ i ∈ range 4, act e fun p q => ul i p * ul i q) - (↑c * kf) • act e kone - 9 • act e (pot (2 * c)) - (1 / 2) • ∑ j ∈ range 14, (YA e c j)ᵀ * act e (kya c j))
  rw [DD_eq x H, tails_eq x H, km, show rho c = vnn - elong - 45 * kp - 10 * (kappa c + eb c / 8) - 2 * gap c - 90 * nq c - sq0 c by rw [rho, sq0]; /-> ⊢ … - (gy c 0 M M M M + ∑ p ∈ range M, ∑ q ∈ range M, (4 * gy c 2 p q p q - 2 * gy c 2 p q q p)) - 2 * ∑ p ∈ range M, gyy c (trl 1 p) (trl 1 p) = vnn - elong - 45 * kp - 10 * (kappa c + eb c / 8) - 2 * gap c - 90 * nq c - (gy c 0 M M M M + ∑ p ∈ range M, ∑ q ∈ range M, (4 * gy c 2 p q p q - 2 * gy c 2 p q q p) + 2 * ∑ p ∈ range M, gyy c (trl 1 p) (trl 1 p)) -/ ring]
  generalize ∑ a ∈ range 32, GG e x (RT a - _ - _) (PP a) = R at sh ⊢
  --> R : ℝ;  sh : ZZ e x + R ≤ (W2 e x fun x1 x2 => (KS x1) x2) / 2
  --> ⊢ (vnn - elong - 45 * kp - 10 * (kappa c + eb c / 8) - 2 * gap c - 90 * nq c - sq0 c + 2 * gap c) * ⟪x, x⟫ + (L2 e x (v4 c) + (R - TT e c x - EE e (etl c) x + gap c * (Nb e x + 3 / 4 * ∑ i ∈ range 4, (γ x) (act e fun p q => ul i p * ul i q))) + ZZ e x) ≤ En e x + lam c * ((∑ l ∈ range 3, ((Γ x) (Dm e l)ᵀ) (Dm e l)) / 2) + gap c * Nb e x
  have m1' : min 2 1 = 1 := rfl
  have n1 A := (Γ_comm x 1 A).trans (N.Γ A)
  --> n1 : ∀ (A : Mat n), ((Γ x) 1) A = 9 * (γ x) A
  interval_cases c <;> lin [pot_eq C, kone_eq C, AA, sum_three, OM_eq C _ (l := 0) (by omega), OM_eq C _ (l := 1) (by omega), OM_eq C _ (l := 2) (by omega), N.Γ, N.γ, Nat.mul_zero, Nat.mul_one, Nat.zero_min, min_self, m1', n1, Nat.reduceDiv, Nat.cast_zero, Nat.cast_one,
    al, arr, Nat.reduceEqDiff, one_ne_zero, if_true, if_false] at tl sp r t q ⊢
  --> c2 : 0 < 2
  --> en : (γ x) (H1 e 0) + … + (vnn - elong - 45 * kp) * ⟪x, x⟫ - (∑ j ∈ range 14, (γ x) ((YA e 0 j)ᵀ * act e (kya 0 j))) / 2 + (∑ j ∈ range 14, ((Γ x) (YA e 0 j)) (act e (kya 0 j))) / 2 ≤ En e x
  --> s : 0 ≤ sq0 0 * ⟪x, x⟫ + (γ x) (act e (sq1 0)) + L2 e x (sq2 0)
  --> t : 0 ≤ 9 * (γ x) (act e (tq1 0)) - ((Γ x) (act e (tq1 0))) (PO e M)
  --> q : 0 ≤ nq 0 * (9 * (10 * ⟪x, x⟫) - 9 * (γ x) (PO e M) - (9 * (γ x) (PO e M) - ((Γ x) (PO e M)) (PO e M)))
  --> ⊢ (vnn - elong - 45 * kp - 10 * (kappa 0 + eb 0 / 8) - 2 * gap 0 - 90 * nq 0 - sq0 0 + 2 * gap 0) * ⟪x, x⟫ + (L2 e x (v4 0) + (R - TT e 0 x - EE e (etl 0) x + gap 0 * …) + ZZ e x) ≤ En e x + lam 0 * ((((Γ x) (Dm e 0)ᵀ) (Dm e 0) + ((Γ x) (Dm e 1)ᵀ) (Dm e 1) + ((Γ x) (Dm e 2)ᵀ) (Dm e 2)) / 2) + gap 0 * Nb e x
  · have k l := mul_le_mul_of_nonneg_left (K_down (e := e) x l) H.fkpar.1.le
    --> k : ∀ (l : ℕ), lam 0 * (-(γ x) ((rM e 0 l)ᵀ * rM e 0 l) - ((Γ x) (act e (yk 0 l))) (act e (yk 0 l))) ≤ lam 0 * ((Γ x) (Dm e l)ᵀ) (Dm e l)
    linear_combination en + sh + tl / 8 + t + q + s + sp + r + (k 0 + k 1 + k 2) / 2
  --> c2 : 1 < 2
  --> en : (γ x) (H1 e 1) + … + (vnn - elong - 45 * kp) * ⟪x, x⟫ - (∑ j ∈ range 14, (γ x) ((YA e 1 j)ᵀ * act e (kya 1 j))) / 2 + (∑ j ∈ range 14, ((Γ x) (YA e 1 j)) (act e (kya 1 j))) / 2 ≤ En e x
  --> s : 0 ≤ sq0 1 * ⟪x, x⟫ + (γ x) (act e (sq1 1)) + L2 e x (sq2 1)
  --> t : 0 ≤ 9 * (γ x) (act e (tq1 1)) - ((Γ x) (act e (tq1 1))) (PO e M)
  --> q : 0 ≤ nq 1 * (9 * (10 * ⟪x, x⟫) - 9 * (γ x) (PO e M) - (9 * (γ x) (PO e M) - ((Γ x) (PO e M)) (PO e M)))
  --> ⊢ (vnn - elong - 45 * kp - 10 * (kappa 1 + eb 1 / 8) - 2 * gap 1 - 90 * nq 1 - sq0 1 + 2 * gap 1) * ⟪x, x⟫ + (L2 e x (v4 1) + (R - TT e 1 x - EE e (etl 1) x + gap 1 * …) + ZZ e x) ≤ En e x + lam 1 * ((((Γ x) (Dm e 0)ᵀ) (Dm e 0) + ((Γ x) (Dm e 1)ᵀ) (Dm e 1) + ((Γ x) (Dm e 2)ᵀ) (Dm e 2)) / 2) + gap 1 * Nb e x
  · have f : 0 ≤ kf := by rw [kf]; /-> ⊢ 0 ≤ -lam 1 / 2 -/ linarith [H.fkpar.2.1]
    have p := H.fkpar.2.2.1
    --> p : ∀ i < 3, 0 < kpar i
    have k l (h : l < 3) := have a := K_hyp C h
      K_up x N C.projO (Dm_T l) a.1 a.2.1 a.2.2.1 (K_rho C h).1 (mG := act e (m4 l)) (mD := act e (m3 l)) (b := dg e fun p => √(1 - spo p)) (by rw [a.2.2.2.2.1]; exact a.2.2.2.2.2.1) (p 0 (by omega)) (p 1 (by omega)) (p 2 (by omega))
    simp +contextual only [fun l h => (K_hyp C (l := l) h).2.2.2.1, fun l h => (K_rho C (l := l) h).2, B_sq C, map_add, LinearMap.add_apply, fun l h => (K_hyp C (l := l) h).2.2.2.2.1, fun l h => (K_hyp C (l := l) h).2.2.2.2.2.2, map_sub, N.Γ] at k
    have g := K_gr x C; rw [sum_three] at g
    --> g : (γ x) ((Dm e 0 * PO e 5)ᵀ * (Dm e 0 * PO e 5)) + (γ x) ((Dm e 1 * PO e 5)ᵀ * (Dm e 1 * PO e 5)) + (γ x) ((Dm e 2 * PO e 5)ᵀ * (Dm e 2 * PO e 5)) ≤ (γ x) (act e grO)
    rw [show lam 1 = -2 * kf by rw [kf]; ring] at sp ⊢
    --> ⊢ … ≤ En e x + -2 * kf * … + gap 1 * Nb e x
    linear_combination en + sh + tl / 8 + t + q + s + sp + r + kf * (k 0 (by omega) + k 1 (by omega) + k 2 (by omega) + g)
lemma cert (C : Ctx e) : ∃ ℓ : FS n →ₗ[ℝ] ℝ, ∀ x ∈ Sc, ℓ x ^ 2 ≤ ⟪x, x⟫ ∧ ∑ i ∈ range 5, g2 x (ph e i) (ph e i) (ph e i) (ph e i) / 2 - 4 * ⟪x, x⟫ ≤ ℓ x ^ 2 ∧ ℓ x ^ 2 ≤ Γ x (PO e 5) (PO e 5) / 4 - 15 / 4 * γ x (PO e 5) + 16 * ⟪x, x⟫ ∧
    ∀ c < 2, (rho c + gap c) * ⟪x, x⟫ ≤ En e x + lam c * Km e x + gap c * ℓ x ^ 2 := by
  obtain ⟨ℓ, l1, l2, l3⟩ := ex_ref2 (ph e) (fun i h => by rw [C.phdot h h, if_pos rfl]) fun i h j k => by rw [C.phdot (by omega) h, if_neg k.ne]
  --> ℓ : FS n →ₗ[ℝ] ℝ;  l1 : ∀ (x : FS n), ℓ x ^ 2 ≤ ⟪x, x⟫
  --> l2 : ∀ (O : Mat n), (∀ (i : ℕ), Oᵀ *ᵥ ph e i = ph e i) → ∀ (x : FS n), ℓ ((dG O) x) = 10 * ℓ x
  --> l3 : ∀ x ∈ Deg 10, ∑ i ∈ range 5, g2 x (ph e i) (ph e i) (ph e i) (ph e i) / 2 - 4 * ⟪x, x⟫ ≤ ℓ x ^ 2 ∧ Nf (ph e) x - ⟪x, x⟫ ≤ ℓ x ^ 2
  refine ⟨ℓ, fun x h => ?_⟩
  --> x : FS n;  h : x ∈ Sc
  obtain ⟨b', (b : Nb e x - _ ≤ _)⟩ := l3 x (by simpa only [List.length_ofFn] using sec_deg _ h)
  --> b' : ∑ i ∈ range 5, g2 x (ph e i) (ph e i) (ph e i) (ph e i) / 2 - 4 * ⟪x, x⟫ ≤ ℓ x ^ 2
  --> b : Nb e x - ⟪x, x⟫ ≤ ℓ x ^ 2
  have N : HasN x 10 := by simpa only [List.length_ofFn, Nat.cast_ofNat] using sec_N _ x h
  refine ⟨l1 x, b', ?_, fun c c2 => ?_⟩
  --> ⊢ ℓ x ^ 2 ≤ ((Γ x) (PO e 5)) (PO e 5) / 4 - 15 / 4 * (γ x) (PO e 5) + 16 * ⟪x, x⟫
  · have o := l2 (PO e 5) (fun i => by
      --> i : ℕ  ⊢ (PO e 5)ᵀ *ᵥ ph e i = ph e i
      simp only [PO_T, ph, mulVec_sum, mulVec_smul]; refine sum_congr rfl fun p a => ?_
      --> p : ℕ;  a : p ∈ range M  ⊢ ul i p • PO e 5 *ᵥ xv e p = ul i p • xv e p
      rcases le_or_gt 5 p with k | k; simp [ul_zero _ k]
      --> k : p < 5
      rw [PO, sum_mulVec, sum_congr rfl fun q l => by rw [vv_mul, C.xdot ((mem_range.1 l).trans_le sizes.2.1) (mem_range.1 a)]]; simp [k]) x
    --> o : ℓ ((dG (PO e 5)) x) = 10 * ℓ x
    have := l1 (dG (PO e 5) x - (8:ℝ) • x)
    --> this : ℓ ((dG (PO e 5)) x - 8 • x) ^ 2 ≤ ⟪(dG (PO e 5)) x - 8 • x, (dG (PO e 5)) x - 8 • x⟫
    rw [real_inner_sub_sub_self] at this; ilin [o, dG_dG, real_inner_comm x (dG _ _), dG_in, PO_T, C.projO.2] at this; /-> this : (10 * ℓ x - 8 * ℓ x) ^ 2 ≤ (γ x) (PO e 5) + ((Γ x) (PO e 5)) (PO e 5) - 2 * (8 * (γ x) (PO e 5)) + 8 * (8 * ⟪x, x⟫) -/ linarith
  --> c : ℕ;  c2 : c < 2
  · have m := cert0 x C.mir N c2; simp only [mir_inv] at m
    --> m : (rho c + 2 * gap c) * ⟪x, x⟫ + (DD (mirE e) x c + ZZ (mirE e) x) ≤ En e x + lam c * Km e x + gap c * Nb e x
    linarith [cert0 x C N c2, DD_pos (e := e) x C.facts c2, mul_le_mul_of_nonneg_left b (C.facts.fsdp c c2).2.2.1.le]
end QC
end

/-! ### The plane of the ground state and the trial function -/
noncomputable section
namespace QC
open Finset Numerics

lemma plane (H : Facts) {side} (s2 : side < 2) {c d δ m X k u v : ℝ} (d0 : 0 ≤ d) (δ1 : δ ≤ 1e-16) (v0 : vlo ≤ v ^ 2) (v1 : v ^ 2 ≤ vhi) (v2 : v ^ 2 ≤ 1)
    (hv : ∀ s, 0 ≤ δ - 2 * s * m + s ^ 2 * d) (hl : ∀ s, (u - s * v) ^ 2 ≤ 1 - 2 * s * c + s ^ 2)
    (h : ∀ t < 2, ∀ s, 0 ≤ (EU + lam t * KU - rho t - gap t) * (1 - 2 * s * c + s ^ 2) - d * (1 - 2 * s * c) + δ - 2 * s * m + lam t * (X - 2 * s * k) + gap t * (u - s * v) ^ 2) :
    -sgn side * X + 5e-7 ≤ if side = 0 then KU - lower else upper - KU := by
  have c1 : c ^ 2 ≤ 1 := by nlinarith [hl c, sq_nonneg (u - c * v)]
  have r : (u - c * v) ^ 2 ≤ (1 - c ^ 2) * (1 - v ^ 2) := by
    have := discrim_le_zero (a := 1 - v ^ 2) (b := 2 * (u * v - c)) (c := 1 - u ^ 2) fun s => by linarith [hl s]
    --> this : discrim (1 - v ^ 2) (2 * (u * v - c)) (1 - u ^ 2) ≤ 0
    rw [discrim] at this; /-> this : (2 * (u * v - c)) ^ 2 - 4 * (1 - v ^ 2) * (1 - u ^ 2) ≤ 0 -/ linarith
  obtain ⟨i, i0, i1, i2⟩ : ∃ i < 64, ((i + 0 : ℕ) : ℝ) / 64 ≤ c ^ 2 ∧ c ^ 2 ≤ ((i + 1 : ℕ) : ℝ) / 64 := by
    rcases c1.eq_or_lt with e | e; /-> e : c ^ 2 = 1 -/ exact ⟨63, by norm_num [e]⟩
    --> e : c ^ 2 < 1
    have p : 0 ≤ 64 * c ^ 2 := by positivity
    exact ⟨⌊64 * c ^ 2⌋₊, (Nat.floor_lt p).2 (by push_cast; linarith), by push_cast; linarith [Nat.floor_le p], by push_cast; /-> ⊢ c ^ 2 ≤ (↑⌊64 * c ^ 2⌋₊ + 1) / 64 -/ linarith [Nat.lt_floor_add_one (64 * c ^ 2)]⟩
  obtain ⟨a0, θ0, big, ok⟩ := H.ffin side s2 i i0
  --> a0 : 0 < lw8 side i 0;  θ0 : 0 < lw8 side i 2
  --> big : lsum side i 0 + 1000 * lsum side i 1 ^ 2 < 1000000000
  --> ok : ∀ e < 2, 2 * (↑(i + e) / 64) * lsum side i 1 + 1 / 1000 < lsum side i 0 ∧ max (lbd side i (↑(i + e) / 64) vlo) (lbd side i (↑(i + e) / 64) vhi) + 1e-6 < if side = 0 then KU - lower else upper - KU
  have aff {f : ℝ → ℝ} {a b x B : ℝ} (l : a ≤ x) (r : x ≤ b) (p : f a < B) (q : f b < B) (e : ∀ x, f x = f 0 + x * (f 1 - f 0)) : f x < B := by
    rw [e] at p q ⊢; /-> p : f 0 + a * (f 1 - f 0) < B;  q : f 0 + b * (f 1 - f 0) < B  ⊢ f 0 + x * (f 1 - f 0) < B -/ rcases le_total 0 (f 1 - f 0) with h | h <;> nlinarith
  generalize (if side = 0 then KU - lower else upper - KU) = B at *
  --> B : ℝ;  ok : ∀ e < 2, … ∧ … < B  ⊢ -sgn side * X + 5e-7 ≤ B
  simp only [← max_add_add_right, max_lt_iff] at ok
  --> ok : ∀ e < 2, … ∧ lbd side i (↑(i + e) / 64) vlo + 1e-6 < B ∧ lbd side i (↑(i + e) / 64) vhi + 1e-6 < B
  have o1 := aff (f := fun x => 2 * x * lsum side i 1 + 1 / 1000) i1 i2 (ok 0 (by omega)).1 (ok 1 (by omega)).1 fun x => by ring
  --> o1 : 2 * c ^ 2 * lsum side i 1 + 1 / 1000 < lsum side i 0
  have o2 e l := aff (f := fun v => lbd side i (((i + e : ℕ) : ℝ) / 64) v + 0.000001) v0 v1 (ok e l).2.1 (ok e l).2.2 fun x => by simp only [lbd]; /-> e : ℕ;  l : e < 2;  x : ℝ  ⊢ (long) -/ ring
  --> o2 : ∀ e < 2, lbd side i (↑(i + e) / 64) (v ^ 2) + 1e-6 < B
  have o3 := aff (f := fun x => lbd side i x (v ^ 2) + 0.000001) i1 i2 (o2 0 (by omega)) (o2 1 (by omega)) fun x => by simp only [lbd, sum_two]; /-> x : ℝ  ⊢ (long) -/ ring
  --> o3 : lbd side i (c ^ 2) (v ^ 2) + 1e-6 < B
  clear ok o2 aff i1 i2
  have p t : 0 < lw8 side i 0 + dl t side := by rw [dl_eq]; /-> ⊢ 0 < lw8 side i 0 + if t = side then 1 else 0 -/ split_ifs <;> linarith
  have w0 t : 0 ≤ lwt side i t := div_nonneg (p t).le (abs_nonneg _)
  obtain ⟨l0, l1, -⟩ := H.fkpar
  --> l0 : 0 < lam 0;  l1 : lam 1 < 0
  have e0 : lwt side i 0 * lam 0 = lw8 side i 0 + dl 0 side := by rw [lwt, abs_of_pos l0, div_mul_cancel₀ _ l0.ne']
  have e1 : lwt side i 1 * lam 1 = -(lw8 side i 0 + dl 1 side) := by rw [lwt, abs_of_neg l1, div_neg, neg_mul, div_mul_cancel₀ _ l1.ne]
  have x1 : lwt side i 0 * lam 0 + lwt side i 1 * lam 1 = sgn side := by rw [e0, e1]; /-> ⊢ lw8 side i 0 + dl 0 side + -(lw8 side i 0 + dl 1 side) = sgn side -/ interval_cases side <;> simp [dl_eq]
  have x2 : lwt side i 0 * lam 0 * lsg side i 0 + lwt side i 1 * lam 1 * lsg side i 1 = 0 := by
    rw [e0, e1, lsg, lsg, neg_mul, mul_div_cancel₀ _ (p 0).ne', mul_div_cancel₀ _ (p 1).ne', add_neg_cancel]
  have hh t l := mul_nonneg (w0 t) (h t l (lsg side i t * c))
  --> hh : ∀ t < 2, 0 ≤ lwt side i t * ((EU + lam t * KU - rho t - gap t) * (1 - 2 * (lsg side i t * c) * c + (lsg side i t * c) ^ 2) - d * (1 - 2 * (lsg side i t * c) * c) + δ - 2 * (lsg side i t * c) * m + lam t * (X - 2 * (lsg side i t * c) * k) + gap t * (u - lsg side i t * c * v) ^ 2)
  have g0 : 0 ≤ lmo side i 0 := sum_nonneg fun t l => by simpa using mul_nonneg (w0 t) (H.fsdp t (mem_range.1 l)).2.2.1.le
  have s0 : 0 ≤ lsum side i 0 := sum_nonneg fun t _ => by simpa using w0 t
  have cs : 2 * lmo side i 1 * (u - c * v) * (c * v) ≤ lw8 side i 2 * (u - c * v) ^ 2 + lmo side i 1 ^ 2 / lw8 side i 2 * c ^ 2 * v ^ 2 := by
    field_simp; /-> ⊢ 2 * lmo side i 1 * c * v * (u - c * v) * lw8 side i 2 ≤ (u - c * v) ^ 2 * lw8 side i 2 ^ 2 + lmo side i 1 ^ 2 * c ^ 2 * v ^ 2 -/ linarith [sq_nonneg (lw8 side i 2 * (u - c * v) - lmo side i 1 * c * v)]
  have er : δ * (lsum side i 0 + 1000 * (lsum side i 1 * c) ^ 2) ≤ 1e-16 * 1000000000 := by
    gcongr; /-> ⊢ lsum side i 0 + 1000 * (lsum side i 1 * c) ^ 2 ≤ 1000000000 -/ nlinarith [sq_nonneg (lsum side i 1)]
  have vm S : 0 ≤ 1000 * S ^ 2 * δ + 2 * S * m + d / 1000 := by
    by_cases z : S = 0; simp [z]; /-> z : S = 0  ⊢ 0 ≤ d / 1000 -/ positivity
    --> z : ¬S = 0
    exact (mul_nonneg (by positivity : 0 ≤ 1000 * S ^ 2) (hv (-1 / (1000 * S)))).trans_eq (by field_simp; /-> ⊢ 1000 * S * (1000 * S * δ - -(2 * m)) + d = 1000 * S * (1000 * S * δ + 2 * m) + d -/ ring)
  specialize vm (lsum side i 1 * c)
  --> vm : 0 ≤ 1000 * (lsum side i 1 * c) ^ 2 * δ + 2 * (lsum side i 1 * c) * m + d / 1000
  replace r := mul_le_mul_of_nonneg_left r (add_nonneg g0 θ0.le)
  --> r : (lmo side i 0 + lw8 side i 2) * (u - c * v) ^ 2 ≤ (lmo side i 0 + lw8 side i 2) * ((1 - c ^ 2) * (1 - v ^ 2))
  replace o1 := mul_le_mul_of_nonneg_left o1.le d0
  --> o1 : d * (2 * c ^ 2 * lsum side i 1 + 1 / 1000) ≤ d * lsum side i 0
  simp only [lbd] at o3; generalize lmo side i 1 ^ 2 / lw8 side i 2 = Q at *
  --> Q : ℝ
  --> o3 : ∑ c_1 ∈ range 2, lwt side i c_1 * (EU + lam c_1 * KU - rho c_1 - gap c_1) * (1 + (lsg side i c_1 ^ 2 - 2 * lsg side i c_1) * c ^ 2) + (lmo side i 0 + lw8 side i 2) * (1 - c ^ 2) * (1 - v ^ 2) + (lmo side i 2 + Q) * c ^ 2 * v ^ 2 + 1e-6 < B
  --> cs : 2 * lmo side i 1 * (u - c * v) * (c * v) ≤ lw8 side i 2 * (u - c * v) ^ 2 + Q * c ^ 2 * v ^ 2
  simp only [lmo, lsum, sum_two] at o1 o3 r cs er vm
  --> o1 : d * (2 * c ^ 2 * (lwt side i 0 * lsg side i 0 ^ 1 + lwt side i 1 * lsg side i 1 ^ 1) + 1 / 1000) ≤ d * (lwt side i 0 * lsg side i 0 ^ 0 + lwt side i 1 * lsg side i 1 ^ 0)
  --> r : (lwt side i 0 * gap 0 * (1 - lsg side i 0) ^ 0 + lwt side i 1 * gap 1 * (1 - lsg side i 1) ^ 0 + lw8 side i 2) * (u - c * v) ^ 2 ≤ (lwt side i 0 * gap 0 * (1 - lsg side i 0) ^ 0 + lwt side i 1 * gap 1 * (1 - lsg side i 1) ^ 0 + lw8 side i 2) * ((1 - c ^ 2) * (1 - v ^ 2))
  --> cs : 2 * (lwt side i 0 * gap 0 * (1 - lsg side i 0) ^ 1 + lwt side i 1 * gap 1 * (1 - lsg side i 1) ^ 1) * (u - c * v) * (c * v) ≤ …
  --> er : δ * (lwt side i 0 * lsg side i 0 ^ 0 + lwt side i 1 * lsg side i 1 ^ 0 + 1000 * ((lwt side i 0 * lsg side i 0 ^ 1 + lwt side i 1 * lsg side i 1 ^ 1) * c) ^ 2) ≤ 1e-16 * 1000000000
  --> vm : 0 ≤ 1000 * ((lwt side i 0 * lsg side i 0 ^ 1 + lwt side i 1 * lsg side i 1 ^ 1) * c) ^ 2 * δ + 2 * ((lwt side i 0 * lsg side i 0 ^ 1 + lwt side i 1 * lsg side i 1 ^ 1) * c) * m + d / 1000
  linear_combination hh 0 (by omega) + hh 1 (by omega) + o1 + o3.le + r + cs + er + vm + X * x1 - 2 * c * k * x2
end QC
end

/-! ### The bounds -/
noncomputable section
namespace QC
open Finset Numerics
open scoped RealInnerProductSpace

theorem bounds (H : Facts) : Claim lower ∧ ¬Claim upper := by
  classical
  refine reduce ((range (2 * (nh + oT + nT + oU + nU))).image G) _ (lower + 5e-7) (upper - 5e-7) _ ((lam 0 * rho 1 - lam 1 * rho 0) / (lam 0 - lam 1)) 1e-16
    (by norm_num) (by norm_num) (by norm_num) fun n e on mem => ?_
  --> n : ℕ;  e : Fin n → F;  on : ON e
  --> mem : ∀ u ∈ image G (range (2 * (nh + oT + nT + oU + nU))), u ∈ (ev e).range
  --> ⊢ (∃ y ∈ Sc, ⟪y, y⟫ = 1) ∧ ∀ x ∈ Sc, ⟪x, x⟫ = 1 → (lam 0 * rho 1 - lam 1 * rho 0) / (lam 0 - lam 1) ≤ En e x ∧ ∀ (E : ℝ), (∀ y ∈ Sc, E * ⟪y, y⟫ ≤ En e y) → En e x ≤ E + 1e-16 → lower + 5e-7 ≤ Km e x ∧ Km e x ≤ upper - 5e-7
  have C : Ctx e := ⟨H, on, fun i h => mem _ (mem_image_of_mem _ (mem_range.2 h))⟩
  obtain ⟨y, y0, y1, y2, y3, y4, y5⟩ := trial C
  --> y : FS n;  y0 : y ∈ Sc;  y1 : ⟪y, y⟫ = 1;  y2 : En e y = EU;  y3 : Km e y = KU
  --> y4 : ∑ i ∈ range 5, g2 y (ph e i) (ph e i) (ph e i) (ph e i) / 2 - 4 = vlo
  --> y5 : ((Γ y) (PO e 5)) (PO e 5) / 4 - 15 / 4 * (γ y) (PO e 5) + 16 = vhi
  obtain ⟨ℓ, L⟩ := cert C
  --> ℓ : FS n →ₗ[ℝ] ℝ
  --> L : ∀ x ∈ Sc, ℓ x ^ 2 ≤ ⟪x, x⟫ ∧ ∑ i ∈ range 5, g2 x (ph e i) (ph e i) (ph e i) (ph e i) / 2 - 4 * ⟪x, x⟫ ≤ ℓ x ^ 2 ∧ ℓ x ^ 2 ≤ ((Γ x) (PO e 5)) (PO e 5) / 4 - 15 / 4 * (γ x) (PO e 5) + 16 * ⟪x, x⟫ ∧ ∀ c < 2, (rho c + gap c) * ⟪x, x⟫ ≤ En e x + lam c * Km e x + gap c * ℓ x ^ 2
  refine ⟨⟨y, y0, y1⟩, fun x x0 x1 => ⟨?_, fun E var near => ?_⟩⟩
  --> x : FS n;  x0 : x ∈ Sc;  x1 : ⟪x, x⟫ = 1
  --> ⊢ (lam 0 * rho 1 - lam 1 * rho 0) / (lam 0 - lam 1) ≤ En e x
  · obtain ⟨l0, l1, -⟩ := H.fkpar
    --> l0 : 0 < lam 0;  l1 : lam 1 < 0
    obtain ⟨a, -, -, b⟩ := L x x0; rw [x1] at a b
    --> a : ℓ x ^ 2 ≤ 1;  b : ∀ c < 2, (rho c + gap c) * 1 ≤ En e x + lam c * Km e x + gap c * ℓ x ^ 2
    have this c (h : c < 2) : rho c ≤ En e x + lam c * Km e x := by nlinarith [b c h, (H.fsdp c h).2.2.1]
    rw [div_le_iff₀ (by linarith)]; /-> ⊢ lam 0 * rho 1 - lam 1 * rho 0 ≤ En e x * (lam 0 - lam 1) -/ nlinarith [this 0 (by omega), this 1 (by omega)]
  --> x : FS n;  x0 : x ∈ Sc;  x1 : ⟪x, x⟫ = 1;  E : ℝ;  var : ∀ y ∈ Sc, E * ⟪y, y⟫ ≤ En e y
  --> near : En e x ≤ E + 1e-16
  obtain ⟨m, qe⟩ := (isQ e).1 x y; obtain ⟨k, qk⟩ := (isQ e).2.1 x y; obtain ⟨c, qn⟩ := (isQ e).2.2 x y
  --> m : ℝ;  qe : ∀ (a b : ℝ), En e (a • x + b • y) = a ^ 2 * En e x + 2 * a * b * m + b ^ 2 * En e y
  --> k : ℝ;  qk : ∀ (a b : ℝ), Km e (a • x + b • y) = a ^ 2 * Km e x + 2 * a * b * k + b ^ 2 * Km e y
  --> c : ℝ
  --> qn : ∀ (a b : ℝ), (fun x => ⟪x, x⟫) (a • x + b • y) = a ^ 2 * (fun x => ⟪x, x⟫) x + 2 * a * b * c + b ^ 2 * (fun x => ⟪x, x⟫) y
  have z (s : ℝ) : (1:ℝ) • x + (-s) • y ∈ Sc := add_mem (Sc.smul_mem _ x0) (Sc.smul_mem _ y0)
  obtain ⟨a1, a2, a3, -⟩ := L y y0
  --> a1 : ℓ y ^ 2 ≤ ⟪y, y⟫
  --> a2 : ∑ i ∈ range 5, g2 y (ph e i) (ph e i) (ph e i) (ph e i) / 2 - 4 * ⟪y, y⟫ ≤ ℓ y ^ 2
  --> a3 : ℓ y ^ 2 ≤ ((Γ y) (PO e 5)) (PO e 5) / 4 - 15 / 4 * (γ y) (PO e 5) + 16 * ⟪y, y⟫
  have d := var y y0
  --> d : E * ⟪y, y⟫ ≤ En e y
  simp only [y1, y2, y3, x1, Nb] at a1 a2 a3 d qe qk qn
  --> a1 : ℓ y ^ 2 ≤ 1;  a2 : ∑ i ∈ range 5, g2 y (ph e i) (ph e i) (ph e i) (ph e i) / 2 - 4 * 1 ≤ ℓ y ^ 2
  --> a3 : ℓ y ^ 2 ≤ ((Γ y) (PO e 5)) (PO e 5) / 4 - 15 / 4 * (γ y) (PO e 5) + 16 * 1;  d : E * 1 ≤ EU
  --> qe : ∀ (a b : ℝ), En e (a • x + b • y) = a ^ 2 * En e x + 2 * a * b * m + b ^ 2 * EU
  --> qk : ∀ (a b : ℝ), Km e (a • x + b • y) = a ^ 2 * Km e x + 2 * a * b * k + b ^ 2 * KU
  --> qn : ∀ (a b : ℝ), ⟪a • x + b • y, a • x + b • y⟫ = a ^ 2 * 1 + 2 * a * b * c + b ^ 2 * 1
  have this side (h : side < 2) := plane H h (c := c) (d := EU - E) (δ := En e x - E) (m := m - E * c) (X := Km e x - KU) (k := k - KU * c) (u := ℓ x) (v := ℓ y)
    (by linarith) (by linarith) (by linarith) (by linarith) a1 (fun s => by have := var _ (z s); rw [qe, qn] at this; /-> side : ℕ;  h : side < 2;  s : ℝ;  this : E * (1 ^ 2 * 1 + 2 * 1 * -s * c + (-s) ^ 2 * 1) ≤ 1 ^ 2 * En e x + 2 * 1 * -s * m + (-s) ^ 2 * EU  ⊢ 0 ≤ En e x - E - 2 * s * (m - E * c) + s ^ 2 * (EU - E) -/ linarith)
    (fun s => by have := (L _ (z s)).1; rw [qn] at this; lin [] at this; /-> side : ℕ;  h : side < 2;  s : ℝ;  this : (1 * ℓ x + -s * ℓ y) ^ 2 ≤ 1 ^ 2 * 1 + 2 * 1 * -s * c + (-s) ^ 2 * 1  ⊢ (ℓ x - s * ℓ y) ^ 2 ≤ 1 - 2 * s * c + s ^ 2 -/ linarith)
    fun t h s => by have := (L _ (z s)).2.2.2 t h; rw [qe, qn, qk] at this; lin [] at this; linarith
  --> this : ∀ side < 2, -sgn side * (Km e x - KU) + 5e-7 ≤ if side = 0 then KU - lower else upper - KU
  have a := this 0 (by omega); have b := this 1 (by omega)
  --> a : -sgn 0 * (Km e x - KU) + 5e-7 ≤ if 0 = 0 then KU - lower else upper - KU
  --> b : -sgn 1 * (Km e x - KU) + 5e-7 ≤ if 1 = 0 then KU - lower else upper - KU
  simp only [sgn_0, sgn_1, if_true, one_ne_zero, if_false] at a b
  --> a : -1 * (Km e x - KU) + 5e-7 ≤ KU - lower;  b : - -1 * (Km e x - KU) + 5e-7 ≤ upper - KU
  constructor <;> linarith
end QC
end

theorem main : Facts → Claim (-3.72400) ∧ ¬Claim (9.78756) :=
  fun H => QC.bounds H
```
